# Free energy of a self-attracting polymer under tension: bounds proved in Lean

## Problem

A polymer is an n-step self-avoiding walk from the origin of the square lattice. A contact is a pair of its sites that are nearest neighbours on the lattice but not consecutive along the walk. A walk with c contacts that ends at (x, y) has weight (3/2)^c 2^x, where the second factor comes from a force that pulls on its end. Let Z(n) be the total weight of the n-step walks. The number is the limit superior of log Z(n) / n.

## Result

The exact value is between 1.3258244521101712884713199477089583015223204197444622308 and 1.3258244521101712884713199477089583015223204250645524038. The gap is 4.0e-45 of its size. This result is probabilistic: some of the numerical facts use random numbers, and the proof shows that the chance of a false bound passing is at most 10⁻⁹.

## The claim in Lean 4

```lean
import Mathlib

namespace Problem

noncomputable section

abbrev Site := ℤ × ℤ

def step : Fin 4 → Site := ![(1, 0), (0, 1), (-1, 0), (0, -1)]

/-- Where the walk `w` is after `k` steps. -/
def position {n : ℕ} (w : Fin n → Fin 4) (k : ℕ) : Site :=
  ∑ i : Fin n, if i.val < k then step (w i) else 0

def SelfAvoiding {n : ℕ} (w : Fin n → Fin 4) : Prop :=
  ∀ j k : ℕ, j < k → k ≤ n → position w j ≠ position w k

def contacts {n : ℕ} (w : Fin n → Fin 4) : ℕ :=
  ∑ k ∈ Finset.range (n + 1), ∑ j ∈ Finset.range k,
    if j + 1 < k ∧ ∃ d, position w k = position w j + step d then 1 else 0

open Classical in
def partition (n : ℕ) : ℝ :=
  ∑ w : Fin n → Fin 4, if SelfAvoiding w then (3 / 2) ^ contacts w * 2 ^ (position w n).1 else 0

end

end Problem

noncomputable def value : ℝ :=
  Filter.limsup (fun n : ℕ => Real.log (Problem.partition n) / (n : ℝ)) Filter.atTop

def Lower (b : ℝ) : Prop := b ≤ value

def Upper (b : ℝ) : Prop := value ≤ b
```

## Numerical facts for the lower bound

The proof assumes some finite numerical facts, as the proposition `Facts`, with their definitions in the namespace `Numerics`. They were checked in ball arithmetic by a generated program, which isn't shown.

Some assertions are random. `Passes d` says that those hold for a draw `d` of independent uniform numbers, whose law is `Chance.law`. Of them, `Facts` says only that they hold with probability above 10⁻⁹.

## Proof for the lower bound

Comments that start with `-->` or `/->` are Lean's own output: what is new in the first goal and its hypotheses before the next tactic, apart from very long entries. In them, … is a subterm that hasn't changed since that goal or hypothesis was last shown.

```lean
section -- S.Base

/-! Words, the gate, the column operator and the supercharges. -/
namespace SA
noncomputable section
open Finset

abbrev L := Fin 4
abbrev P := ZMod 2 × ZMod 2
abbrev Vec := List L → ℂ
def pa (a : L) : P := if a = 2 then (1, 0) else if a = 3 then (0, 1) else 0
@[simp] def par : List L → P | [] => 0 | a :: w => pa a + par w
def fl (a : L) : L := if a = 2 then 3 else if a = 3 then 2 else a
def sh (a : L) : L := if a = 3 then 2 else a
def st (a : L) : Bool := a = 2 ∨ a = 3
def sg (x : ZMod 2) : ℤ := if x = 0 then 1 else -1
def cap (p : P) (a : L) : ℤ := if a = 3 then sg p.2 else 1
def cup (p : P) (a : L) : ℤ := if a = 3 then -sg p.2 else 1
def okS (v a a' v' : L) : Bool := (v = 0 ∧ a = 0 ∧ a' = 0 ∧ v' = 0) ∨
  ((st v).toNat + (st a).toNat + (st a').toNat + (st v').toNat = 2 ∧ pa v + pa a = pa a' + pa v')
def gate (p : P) (v a a' v' : L) : ℤ :=
  if okS v a a' v' then (if a' = v' then cap p a' else 1) * (if a = v then cup p a else 1) else 0
def qf (e : Bool) (p : P) (a : L) : ℤ := if st a then (if e then sg (p.1 + p.2 + (pa a).2) else 1) else 0
def qk (p : P) (a : L) : ℤ := if st a then -sg (pa a + p).2 else 1

lemma gate_par : ∀ p v a a' v', gate p v a a' v' ≠ 0 → pa v + pa a = pa a' + pa v' := by decide +kernel
lemma gate_k : ∀ p v a a' v', qk (pa a + p) v * qk p a * gate (p + 1) v a a' v' =
    gate p v a a' v' * qk (pa v' + p) a' * qk p v' := by decide +kernel
lemma gate_f : ∀ e p v a a' v', qf e (pa a + p) v * gate p (fl v) a a' v' + qk (pa a + p) v * qf e p a * gate p v (fl a) a' v' =
    gate p v a (fl a') v' * qf e (pa v' + p) (fl a') + gate p v a a' (fl v') * qk (pa (fl v') + p) a' * qf e p (fl v') := by
  decide +kernel
@[simp] lemma fl_fl : ∀ a, fl (fl a) = a := by decide
@[simp] lemma sh_fl : ∀ a, sh (fl a) = sh a := by decide
@[simp] lemma st_fl : ∀ a, st (fl a) = st a := by decide
@[simp] lemma st_sh : ∀ a, st (sh a) = st a := by decide
@[simp] lemma st0 : st 0 = false := (rfl)
@[simp] lemma st1 : st 1 = false := (rfl)
@[simp] lemma st2 : st 2 = true := (rfl)
@[simp] lemma st3 : st 3 = true := (rfl)
@[simp] lemma pa_in : ∀ {a}, st a = false → pa a = 0 := by decide
@[simp] lemma pa0 : pa 0 = 0 := (rfl)
@[simp] lemma qf_in {e p a} (h : st a = false) : qf e p a = 0 := by simp [qf, h]
@[simp] lemma qk_in {p a} (h : st a = false) : qk p a = 1 := by simp [qk, h]
@[simp] lemma P_add : ∀ p q : P, p + q + q = p := by decide
lemma qk_sq (p a) : (qk p a : ℂ) * qk p a = 1 := by norm_cast; revert p a; /-> ⊢ ∀ (p : P) (a : L), qk p a * qk p a = 1 -/ decide
lemma sum_fl {M} [AddCommMonoid M] (f : L → M) : ∑ a, f (fl a) = ∑ a, f a :=
  (Function.Involutive.bijective fl_fl).sum_comp f

def words : ℕ → Finset (List L)
  | 0 => {[]}
  | n + 1 => (univ ×ˢ words n).image fun p => p.1 :: p.2

@[simp] lemma mem_words {n w} : w ∈ words n ↔ w.length = n := by
  induction n generalizing w <;> cases w <;> simp [words, *]

@[simp] lemma sum_words0 {M} [AddCommMonoid M] (f : List L → M) : ∑ w ∈ words 0, f w = f [] := by simp [words]
lemma sum_words {M} [AddCommMonoid M] (n) (f : List L → M) :
    ∑ w ∈ words (n + 1), f w = ∑ a, ∑ w ∈ words n, f (a :: w) := by
  rw [words, sum_image (by intro a _ b _ h; grind), sum_product]
lemma sum_words_add {M} [AddCommMonoid M] (n m) (f : List L → M) :
    ∑ w ∈ words (n + m), f w = ∑ u ∈ words m, ∑ w ∈ words n, f (u ++ w) := by
  induction m generalizing f with
  --> ⊢ ∑ w ∈ words (n + 0), f w = ∑ u ∈ words 0, ∑ w ∈ words n, f (u ++ w)
  | zero => simp
  --> ih : ∀ (f : List L → M), ∑ w ∈ words (n + m), f w = ∑ u ∈ words m, ∑ w ∈ words n, f (u ++ w)
  --> ⊢ ∑ w ∈ words (n + (m + 1)), f w = ∑ u ∈ words (m + 1), ∑ w ∈ words n, f (u ++ w)
  | succ m ih => simp only [← add_assoc, sum_words, ih]; /-> ⊢ ∑ x, ∑ u ∈ words m, ∑ w ∈ words n, f (x :: (u ++ w)) = ∑ a, ∑ w ∈ words m, ∑ w_1 ∈ words n, f (a :: w ++ w_1) -/ rfl

macro "scongr" x:rcasesPat h:rcasesPat : tactic =>
  `(tactic| ((first | refine Finset.sum_congr rfl ?_ | refine Finset.sum_le_sum ?_ | refine Finset.sum_eq_zero ?_ | refine Finset.prod_congr rfl ?_); rintro $x $h))

def Q (e : Bool) (q : ℕ → Bool) : Vec → Vec
  | _, [] => 0
  | y, a :: w => (q w.length).toNat * qf e (par w) a * y (fl a :: w) + qk (par w) a * Q e q (fun u => y (a :: u)) w

variable {e : Bool} {q : ℕ → Bool}

lemma Q_add (y y' : Vec) (w) : Q e q (fun u => y u + y' u) w = Q e q y w + Q e q y' w := by
  induction w generalizing y y' <;> simp only [Q, *] <;> ring
lemma Q_mul (F : ℕ → P → ℂ) (y : Vec) (w) :
    Q e q (fun u => F u.length (par u) * y u) w = F w.length (par w + 1) * Q e q y w := by
  induction w generalizing y F with
  --> ⊢ Q e q (fun u => F u.length (par u) * y u) [] = F [].length (par [] + 1) * Q e q y []
  | nil => simp [Q]
  | cons a w ih =>
    --> a : L
    --> ih : ∀ (F : ℕ → P → ℂ) (y : Vec), Q e q (fun u => F u.length (par u) * y u) w = F w.length (par w + 1) * Q e q y w
    --> ⊢ Q e q (fun u => F u.length (par u) * y u) (a :: w) = F (a :: w).length (par (a :: w) + 1) * Q e q y (a :: w)
    simp only [Q, par, List.length_cons, ih fun n p => F (n + 1) (pa a + p), add_assoc]
    --> ⊢ ↑(q w.length).toNat * ↑(qf e (par w) a) * (F (w.length + 1) (pa (fl a) + par w) * y (fl a :: w)) + ↑(qk (par w) a) * (F (w.length + 1) (pa a + (par w + 1)) * Q e q (fun u => y (a :: u)) w) = F (w.length + 1) (pa a + (par w + 1)) * (↑(q w.length).toNat * ↑(qf e (par w) a) * y (fl a :: w) + ↑(qk (par w) a) * Q e q (fun u => y (a :: u)) w)
    rcases (by decide : ∀ a p, st a = false ∨ pa (fl a) + p = pa a + (p + 1)) a (par w) with h | h <;> simp [h] <;> ring
lemma Q_smul (c : ℂ) (y : Vec) (w) : Q e q (fun u => c * y u) w = c * Q e q y w := Q_mul (fun _ _ => c) y w
@[simp] lemma Q_zero (w) : Q e q (fun _ => 0) w = 0 := by simpa using Q_smul 0 0 w
lemma Q_sum {ι} (s : Finset ι) (y : ι → Vec) (w) : Q e q (fun u => ∑ i ∈ s, y i u) w = ∑ i ∈ s, Q e q (y i) w := by
  classical induction s using Finset.induction_on <;> simp [Q_add, *]
lemma Q_congr {y y' : Vec} {w} (h : ∀ u, u.length = w.length → y u = y' u) : Q e q y w = Q e q y' w := by
  induction w generalizing y y' with
  --> h : ∀ (u : List L), u.length = [].length → y u = y' u  ⊢ Q e q y [] = Q e q y' []
  | nil => rfl
  --> a : L
  --> ih : ∀ {y y' : Vec}, (∀ (u : List L), u.length = w.length → y u = y' u) → Q e q y w = Q e q y' w
  --> h : ∀ (u : List L), u.length = (a :: w).length → y u = y' u  ⊢ Q e q y (a :: w) = Q e q y' (a :: w)
  | cons a w ih => rw [Q, Q, h _ (by simp), ih fun u hu => h _ (by simpa)]

@[simp] def mk (q : ℕ → Bool) : List L → Bool | [] => false | a :: w => (q w.length && st a) || mk q w

lemma Q_unm {y w} (h : mk q w = false) : Q e q y w = 0 := by
  induction w generalizing y with
  --> h : mk q [] = false  ⊢ Q e q y [] = 0
  | nil => rfl
  --> a : L;  ih : ∀ {y : Vec}, mk q w = false → Q e q y w = 0;  h : mk q (a :: w) = false
  --> ⊢ Q e q y (a :: w) = 0
  | cons a w ih => cases h1 : q w.length <;> simp_all [Q]

lemma Q_exact (n : ℕ) (y : Vec) (h : ∀ w, w.length = n → Q false q y w = 0 ∧ (mk q w = false → y w = 0)) :
    ∃ x, ∀ w, w.length = n → y w = Q false q x w := by
  induction n generalizing y with
  --> h : ∀ (w : List L), w.length = 0 → Q false q y w = 0 ∧ (mk q w = false → y w = 0)
  --> ⊢ ∃ x, ∀ (w : List L), w.length = 0 → y w = Q false q x w
  | zero => simpa [Q] using h
  | succ n ih =>
    --> ih : ∀ (y : Vec), (∀ (w : List L), w.length = n → Q false q y w = 0 ∧ (mk q w = false → y w = 0)) → ∃ x, ∀ (w : List L), w.length = n → y w = Q false q x w
    --> h : ∀ (w : List L), w.length = n + 1 → Q false q y w = 0 ∧ (mk q w = false → y w = 0)
    --> ⊢ ∃ x, ∀ (w : List L), w.length = n + 1 → y w = Q false q x w
    have H (a) (ha : (q n && st a) = false) := ih (fun u => y (a :: u)) fun w hw => by
      --> a : L;  ha : (q n && st a) = false;  w : List L;  hw : w.length = n
      --> ⊢ Q false q (fun u => y (a :: u)) w = 0 ∧ (mk q w = false → y (a :: w) = 0)
      have := h (a :: w) (by simpa)
      --> this : Q false q y (a :: w) = 0 ∧ (mk q (a :: w) = false → y (a :: w) = 0)
      have h2 := left_ne_zero_of_mul_eq_one (qk_sq (par w) a)
      --> h2 : ↑(qk (par w) a) ≠ 0
      clear h ih
      cases h1 : q n <;> simp_all [Q]
    --> H : ∀ (a : L), (q n && st a) = false → ∃ x, ∀ (w : List L), w.length = n → y (a :: w) = Q false q x w
    choose! x hx using H
    --> x : L → Vec
    --> hx : ∀ (a : L), (q n && st a) = false → ∀ (w : List L), w.length = n → y (a :: w) = Q false q (x a) w
    refine ⟨fun | [] => 0 | a :: w => if q n && st a then (if a = 2 then y (3 :: w) else 0) else qk (par w + 1) a * x a w, ?_⟩
    --> ⊢ ∀ (w : List L), w.length = n + 1 → y w = Q false q (fun x_1 => match x_1 with | [] => 0 | a :: w => if (q n && st a) = true then if a = 2 then y (3 :: w) else 0 else ↑(qk (par w + 1) a) * x a w) w
    rintro (_ | ⟨a, w⟩) hw <;> simp at hw
    --> a : L;  w : List L;  hw : w.length = n  ⊢ y (a :: w) = Q false q … (a :: w)
    have h3 := (h (3 :: w) (by simpa)).1
    --> h3 : Q false q y (3 :: w) = 0
    cases ha : q n && st a
    --> ha : (q n && st a) = false
    · simp only [Q, ha, hx a ha w hw, Bool.false_eq_true, if_false, Q_mul fun _ p => qk (p + 1) a, P_add, ← mul_assoc, qk_sq, hw]
      --> ⊢ Q false q (x a) w = (↑(q n).toNat * ↑(qf false (par w) a) * if (q n && st (fl a)) = true then if fl a = 2 then y (3 :: w) else 0 else ↑(qk (par w + 1) (fl a)) * x (fl a) w) + 1 * Q false q (x a) w
      cases h1 : q n <;> simp [h1] at ha ⊢; /-> h1 : q n = true;  ha : st a = false  ⊢ (if st a = true then if fl a = 2 then ↑(qf false (par w) a) * y (3 :: w) else 0 else ↑(qf false (par w) a) * (↑(qk (par w + 1) (fl a)) * x (fl a) w)) = 0 -/ simp [ha]
    --> ha : (q n && st a) = true
    · simp [st] at ha
      --> ha : q n = true ∧ (a = 2 ∨ a = 3)
      have : ∀ p, qk p 3 = -qk p 2 := by decide
      rcases ha with ⟨h1, rfl | rfl⟩ <;> simp [Q, hw, h1, qf, fl, this] at h3 ⊢
      --> h1 : q n = true;  h3 : y (2 :: w) + -(↑(qk (par w) 2) * Q false q (fun u => y (3 :: u)) w) = 0
      --> ⊢ y (2 :: w) = ↑(qk (par w) 2) * Q false q (fun u => y (3 :: u)) w
      linear_combination h3

abbrev Wt := ℕ → L → L → L → L → ℂ

def ker (c : Wt) (v0 : L) : L → List L → List L → ℂ
  | v, [], [] => if v = v0 then 1 else 0
  | v, a :: w, a' :: u => ∑ v', gate (par w) v a a' v' * c w.length (sh v) (sh a) (sh a') (sh v') * ker c v0 v' w u
  | _, _, _ => 0

def col (c : Wt) (v0 : L) (y : Vec) (v : L) : Vec := fun w => ∑ u ∈ words w.length, ker c v0 v w u * y u

variable {c : Wt} {v0 : L}

lemma ker_par {v w u} (h : ker c v0 v w u ≠ 0) : pa v0 + par u = pa v + par w := by
  induction w generalizing v u with
  --> h : ker c v0 v [] u ≠ 0  ⊢ pa v0 + par u = pa v + par []
  | nil => cases u <;> simp_all [ker]
  | cons a w ih =>
    --> a : L;  ih : ∀ {v : L} {u : List L}, ker c v0 v w u ≠ 0 → pa v0 + par u = pa v + par w
    --> h : ker c v0 v (a :: w) u ≠ 0  ⊢ pa v0 + par u = pa v + par (a :: w)
    rcases u with _ | ⟨a', u⟩
    --> h : ker c v0 v (a :: w) [] ≠ 0  ⊢ pa v0 + par [] = pa v + par (a :: w)
    · simp [ker] at h
    --> a' : L;  h : ker c v0 v (a :: w) (a' :: u) ≠ 0  ⊢ pa v0 + par (a' :: u) = pa v + par (a :: w)
    obtain ⟨v', -, h⟩ := exists_ne_zero_of_sum_ne_zero h
    --> v' : L
    --> h : ↑(gate (par w) v a a' v') * c w.length (sh v) (sh a) (sh a') (sh v') * ker c v0 v' w u ≠ 0
    simp at h ⊢
    --> h : (¬gate (par w) v a a' v' = 0 ∧ ¬c w.length (sh v) (sh a) (sh a') (sh v') = 0) ∧ ¬ker c v0 v' w u = 0
    --> ⊢ pa v0 + (pa a' + par u) = pa v + (pa a + par w)
    linear_combination ih h.2 - gate_par _ _ _ _ _ h.1.1

@[simp] lemma col_nil (y v) : col c v0 y v [] = if v = v0 then y [] else 0 := by simp [col, ker]
lemma col_cons (y v a w) : col c v0 y v (a :: w) =
    ∑ a', ∑ v', gate (par w) v a a' v' * c w.length (sh v) (sh a) (sh a') (sh v') * col c v0 (fun u => y (a' :: u)) v' w := by
  simp only [col, List.length_cons, sum_words, ker, sum_mul, mul_sum, mul_assoc]
  --> ⊢ ∑ x, ∑ x_1 ∈ words w.length, ∑ x_2, ↑(gate (par w) v a x x_2) * (c w.length (sh v) (sh a) (sh x) (sh x_2) * (ker c v0 x_2 w x_1 * y (x :: x_1))) = ∑ x, ∑ x_1, ∑ x_2 ∈ words w.length, ↑(gate (par w) v a x x_1) * (c w.length (sh v) (sh a) (sh x) (sh x_1) * (ker c v0 x_1 w x_2 * y (x :: x_2)))
  scongr _ _; /-> a✝ : x✝ ∈ univ  ⊢ ∑ x ∈ words w.length, ∑ x_1, ↑(gate (par w) v a x✝ x_1) * (c w.length (sh v) (sh a) (sh x✝) (sh x_1) * (ker c v0 x_1 w x * y (x✝ :: x))) = ∑ x, ∑ x_1 ∈ words w.length, ↑(gate (par w) v a x✝ x) * (c w.length (sh v) (sh a) (sh x✝) (sh x) * (ker c v0 x w x_1 * y (x✝ :: x_1))) -/ exact sum_comm
lemma col_add (y y' : Vec) (v w) : col c v0 (fun u => y u + y' u) v w = col c v0 y v w + col c v0 y' v w := by
  simp [col, mul_add, sum_add_distrib]
lemma col_sum {ι} (s : Finset ι) (y : ι → Vec) (v w) : col c v0 (fun u => ∑ i ∈ s, y i u) v w = ∑ i ∈ s, col c v0 (y i) v w := by
  simp only [col, mul_sum]; /-> ⊢ ∑ x ∈ words w.length, ∑ i ∈ s, ker c v0 v w x * y i x = ∑ i ∈ s, ∑ u ∈ words w.length, ker c v0 v w u * y i u -/ exact sum_comm
lemma col_smul (k : ℂ) (y : Vec) (v w) : col c v0 (fun u => k * y u) v w = k * col c v0 y v w := by
  simp only [col, mul_sum, mul_left_comm]
@[simp] lemma col_zero (v w) : col c v0 (fun _ => 0) v w = 0 := by simp [col]
lemma col_congr (h0 : st v0 = false) {y y' : Vec} {v w} (h : ∀ u, u.length = w.length → par u = pa v + par w → y u = y' u) :
    col c v0 y v w = col c v0 y' v w := by
  scongr u hu
  --> u : List L;  hu : u ∈ words w.length  ⊢ ker c v0 v w u * y u = ker c v0 v w u * y' u
  by_cases hk : ker c v0 v w u = 0
  --> hk : ker c v0 v w u = 0
  · simp [hk]
  --> hk : ¬ker c v0 v w u = 0
  · rw [h u (mem_words.1 hu) (by simpa [h0] using ker_par hk)]

lemma qf_mark {q m : Bool} {a} (h : st a → q = m) (e p) : (q.toNat : ℂ) * qf e p a = m.toNat * qf e p a := by
  cases h1 : st a <;> simp_all

lemma col_Q (h0 : st v0 = false) {qi qo : ℕ → Bool} (qv : ℕ → Bool)
    (hc : ∀ n v a a' v', c n (sh v) (sh a) (sh a') (sh v') ≠ 0 →
      ∃ m, (st v → qv (n + 1) = m) ∧ (st a → qo n = m) ∧ (st (fl a') → qi n = m) ∧ (st (fl v') → qv n = m)) (y v w) :
    col c v0 (Q e qi y) v w = (qv w.length).toNat * qf e (par w) v * col c v0 y (fl v) w + qk (par w) v * Q e qo (col c v0 y v) w := by
  induction w generalizing y v with
  --> ⊢ col c v0 (Q e qi y) v [] = ↑(qv [].length).toNat * ↑(qf e (par []) v) * col c v0 y (fl v) [] + ↑(qk (par []) v) * Q e qo (col c v0 y v) []
  | nil => simp [Q]; rintro rfl; /-> h0 : st (fl v) = false  ⊢ (qv 0 = false ∨ qf e 0 v = 0) ∨ y [] = 0 -/ simp_all
  | cons a w ih =>
    --> a : L
    --> ih : ∀ (y : Vec) (v : L), col c v0 (Q e qi y) v w = ↑(qv w.length).toNat * ↑(qf e (par w) v) * col c v0 y (fl v) w + ↑(qk (par w) v) * Q e qo (col c v0 y v) w
    --> ⊢ col c v0 (Q e qi y) v (a :: w) = ↑(qv (a :: w).length).toNat * ↑(qf e (par (a :: w)) v) * col c v0 y (fl v) (a :: w) + ↑(qk (par (a :: w)) v) * Q e qo (col c v0 y v) (a :: w)
    have h1 (a' v') : col c v0 (fun u => Q e qi y (a' :: u)) v' w =
        (qi w.length).toNat * qf e (pa v' + par w) a' * col c v0 (fun u => y (fl a' :: u)) v' w +
        qk (pa v' + par w) a' * col c v0 (Q e qi fun u => y (a' :: u)) v' w := by
      rw [← col_smul, ← col_smul, ← col_add]
      --> ⊢ … = col c v0 (fun u => … * y (fl a' :: u) + ↑(qk (pa v' + par w) a') * Q e qi (fun u => y (a' :: u)) u) v' w
      exact col_congr h0 fun u h1 h2 => by rw [Q, h1, h2]
    rw [Q]
    --> ⊢ col c v0 (Q e qi y) v (a :: w) = … + ↑(qk (par (a :: w)) v) * (↑(qo w.length).toNat * ↑(qf e (par w) a) * col c v0 y v (fl a :: w) + ↑(qk (par w) a) * Q e qo (fun u => col c v0 y v (a :: u)) w)
    simp only [col_cons, h1, ih, Q_sum, fun a' v' => @Q_mul e qo fun n p => gate p v a a' v' * c n (sh v) (sh a) (sh a') (sh v'),
      mul_add, mul_sum, sum_add_distrib]
    conv_lhs => arg 1; rw [← sum_fl]
    conv_lhs => enter [2, 1, 2, a']; rw [← sum_fl]
    simp only [← sum_add_distrib, sh_fl, fl_fl, par, List.length_cons]
    scongr a' _; scongr v' _
    --> a' : L;  a✝¹ : a' ∈ univ;  v' : L;  a✝ : v' ∈ univ  ⊢ (long)
    by_cases h : c w.length (sh v) (sh a) (sh a') (sh v') = 0
    --> h : c w.length (sh v) (sh a) (sh a') (sh v') = 0  ⊢ (long)
    · simp [h]
    --> h : ¬c w.length (sh v) (sh a) (sh a') (sh v') = 0  ⊢ (long)
    obtain ⟨m, m1, m2, m3, m4⟩ := hc _ _ _ _ _ h
    --> m : Bool;  m1 : st v = true → qv (w.length + 1) = m;  m2 : st a = true → qo w.length = m
    --> m3 : st (fl a') = true → qi w.length = m;  m4 : st (fl v') = true → qv w.length = m  ⊢ (long)
    rw [qf_mark m1, qf_mark m2, qf_mark m3, qf_mark m4]
    have g1 := congrArg (Int.cast (R := ℂ)) (gate_k (par w) v a a' v')
    --> g1 : ↑(qk (pa a + par w) v * qk (par w) a * gate (par w + 1) v a a' v') = ↑(gate (par w) v a a' v' * qk (pa v' + par w) a' * qk (par w) v')
    --> ⊢ (long)
    have g2 := congrArg (Int.cast (R := ℂ)) (gate_f e (par w) v a a' v')
    --> g2 : ↑(qf e (pa a + par w) v * gate (par w) (fl v) a a' v' + qk (pa a + par w) v * qf e (par w) a * gate (par w) v (fl a) a' v') = ↑(gate (par w) v a (fl a') v' * qf e (pa v' + par w) (fl a') + gate (par w) v a a' (fl v') * qk (pa (fl v') + par w) a' * qf e (par w) (fl v'))
    --> ⊢ (long)
    push_cast at g1 g2
    --> g1 : ↑(qk (pa a + par w) v) * ↑(qk (par w) a) * ↑(gate (par w + 1) v a a' v') = ↑(gate (par w) v a a' v') * ↑(qk (pa v' + par w) a') * ↑(qk (par w) v')
    --> g2 : ↑(qf e (pa a + par w) v) * ↑(gate (par w) (fl v) a a' v') + ↑(qk (pa a + par w) v) * ↑(qf e (par w) a) * ↑(gate (par w) v (fl a) a' v') = ↑(gate (par w) v a (fl a') v') * ↑(qf e (pa v' + par w) (fl a')) + ↑(gate (par w) v a a' (fl v')) * ↑(qk (pa (fl v') + par w) a') * ↑(qf e (par w) (fl v'))
    --> ⊢ (long)
    linear_combination -c w.length (sh v) (sh a) (sh a') (sh v') *
      (g1 * Q e qo (col c v0 (fun u => y (a' :: u)) v') w + g2 * m.toNat * col c v0 (fun u => y (a' :: u)) v' w)

def mu (z : ℝ) (a : L) : ℝ := if st a then z else if a = 1 then 1 / 2 else 1
@[simp] lemma mu_sh (z a) : mu z (sh a) = mu z a := by fin_cases a <;> rfl
@[simp] lemma mu0 (z) : mu z 0 = 1 := (rfl)
def ms (z : ℝ) : Vec | [] => 1 | a :: w => mu z a * cup (par w) a * ms z w
def pr (z : ℝ) (n : ℕ) (x y : Vec) : ℂ := ∑ w ∈ words n, ms z w * x w * y w
def tw (τ : ℂ) (v : L) : ℂ := if st v then τ else 1
def std (z : ℝ) (τ : ℕ → ℂ) : Wt := fun n _ _ a' v' => mu z a' * mu z v' * tw (τ n) v'
abbrev al : ℕ → Bool := fun _ => true

variable {z : ℝ} {τ : ℕ → ℂ}

@[simp] lemma std_sh (n v a a' v') : std z τ n v a (sh a') (sh v') = mu z a' * mu z v' * tw (τ n) v' := by simp [std, tw]

lemma Q_adj (n) (F : P → ℂ) (x y : Vec) : ∑ w ∈ words n, F (par w) * (ms z w * x w * Q false al y w) =
    ∑ w ∈ words n, F (par w + 1) * sg (par w).1 * (ms z w * Q true al x w * y w) := by
  induction n generalizing F x y with
  --> ⊢ ∑ w ∈ words 0, … = ∑ w ∈ words 0, …
  | zero => simp [Q]
  | succ n ih =>
    --> ih : ∀ (F : P → ℂ) (x y : Vec), ∑ w ∈ words n, F (par w) * (ms z w * x w * Q false al y w) = ∑ w ∈ words n, F (par w + 1) * ↑(sg (par w).1) * (ms z w * Q true al x w * y w)
    --> ⊢ ∑ w ∈ words (n + 1), … = ∑ w ∈ words (n + 1), …
    simp only [sum_words, Q, ms, par, mul_add, add_mul, sum_add_distrib]
    congr 1
    --> ⊢ ∑ x_1, ∑ x_2 ∈ words n, F (pa x_1 + par x_2) * (↑(mu z x_1) * ↑(cup (par x_2) x_1) * ms z x_2 * x (x_1 :: x_2) * (↑(al x_2.length).toNat * ↑(qf false (par x_2) x_1) * y (fl x_1 :: x_2))) = ∑ x_1, ∑ x_2 ∈ words n, F (pa x_1 + par x_2 + 1) * ↑(sg (pa x_1 + par x_2).1) * (↑(mu z x_1) * ↑(cup (par x_2) x_1) * ms z x_2 * (↑(al x_2.length).toNat * ↑(qf true (par x_2) x_1) * x (fl x_1 :: x_2)) * y (x_1 :: x_2))
    · rw [← sum_fl]; scongr a _; scongr w _
      --> a : L;  a✝¹ : a ∈ univ;  w : List L;  a✝ : w ∈ words n
      --> ⊢ F (pa (fl a) + par w) * (↑(mu z (fl a)) * ↑(cup (par w) (fl a)) * ms z w * x (fl a :: w) * (↑(al w.length).toNat * ↑(qf false (par w) (fl a)) * y (fl (fl a) :: w))) = F (pa a + par w + 1) * ↑(sg (pa a + par w).1) * (↑(mu z a) * ↑(cup (par w) a) * ms z w * (↑(al w.length).toNat * ↑(qf true (par w) a) * x (fl a :: w)) * y (a :: w))
      rcases (by decide : ∀ a p, st a = false ∨ pa (fl a) + p = pa a + p + 1 ∧
        cup p (fl a) * qf false p (fl a) = sg (pa a + p).1 * cup p a * qf true p a) a (par w) with h | ⟨h, g⟩
      --> h : st a = false
      · simp [h]
      --> h : pa (fl a) + par w = pa a + par w + 1
      --> g : cup (par w) (fl a) * qf false (par w) (fl a) = sg (pa a + par w).1 * cup (par w) a * qf true (par w) a
      rw [h, ← mu_sh, sh_fl, mu_sh, fl_fl]
      --> ⊢ F (pa a + par w + 1) * (↑(mu z a) * ↑(cup (par w) (fl a)) * ms z w * x (fl a :: w) * (… * y (a :: w))) = …
      apply_fun Int.cast (R := ℂ) at g; push_cast at g; /-> g : ↑(cup (par w) (fl a)) * ↑(qf false (par w) (fl a)) = ↑(sg (pa a + par w).1) * ↑(cup (par w) a) * ↑(qf true (par w) a) -/ grind
    --> ⊢ ∑ x_1, ∑ x_2 ∈ words n, F (pa x_1 + par x_2) * (↑(mu z x_1) * ↑(cup (par x_2) x_1) * ms z x_2 * x (x_1 :: x_2) * (↑(qk (par x_2) x_1) * Q false al (fun u => y (x_1 :: u)) x_2)) = ∑ x_1, ∑ x_2 ∈ words n, F (pa x_1 + par x_2 + 1) * ↑(sg (pa x_1 + par x_2).1) * (↑(mu z x_1) * ↑(cup (par x_2) x_1) * ms z x_2 * (↑(qk (par x_2) x_1) * Q true al (fun u => x (x_1 :: u)) x_2) * y (x_1 :: x_2))
    · scongr a _
      --> a : L;  a✝ : a ∈ univ
      --> ⊢ ∑ x_1 ∈ words n, F (pa a + par x_1) * (↑(mu z a) * ↑(cup (par x_1) a) * ms z x_1 * x (a :: x_1) * (↑(qk (par x_1) a) * Q false al (fun u => y (a :: u)) x_1)) = ∑ x_1 ∈ words n, F (pa a + par x_1 + 1) * ↑(sg (pa a + par x_1).1) * (↑(mu z a) * ↑(cup (par x_1) a) * ms z x_1 * (↑(qk (par x_1) a) * Q true al (fun u => x (a :: u)) x_1) * y (a :: x_1))
      convert ih (fun p => F (pa a + p) * mu z a * cup p a * qk p a) (fun u => x (a :: u)) (fun u => y (a :: u)) using 2 with w _ w _
      --> w : List L;  a✝ : w ∈ words n
      --> ⊢ F (pa a + par w) * (↑(mu z a) * ↑(cup (par w) a) * ms z w * x (a :: w) * (↑(qk (par w) a) * Q false al (fun u => y (a :: u)) w)) = F (pa a + par w) * ↑(mu z a) * ↑(cup (par w) a) * ↑(qk (par w) a) * (ms z w * x (a :: w) * Q false al (fun u => y (a :: u)) w)
      · ring
      --> w : List L;  a✝ : w ∈ words n
      --> ⊢ F (pa a + par w + 1) * ↑(sg (pa a + par w).1) * (↑(mu z a) * ↑(cup (par w) a) * ms z w * (↑(qk (par w) a) * Q true al (fun u => x (a :: u)) w) * y (a :: w)) = F (pa a + (par w + 1)) * ↑(mu z a) * ↑(cup (par w + 1) a) * ↑(qk (par w + 1) a) * ↑(sg (par w).1) * (ms z w * Q true al (fun u => x (a :: u)) w * y (a :: w))
      have g := (by decide : ∀ a p, sg (pa a + p).1 * cup p a * qk p a = cup (p + 1) a * qk (p + 1) a * sg p.1) a (par w)
      --> g : sg (pa a + par w).1 * cup (par w) a * qk (par w) a = cup (par w + 1) a * qk (par w + 1) a * sg (par w).1
      rw [add_assoc]
      --> ⊢ F (pa a + (par w + 1)) * ↑(sg (pa a + par w).1) * … = …
      apply_fun Int.cast (R := ℂ) at g; push_cast at g; /-> g : ↑(sg (pa a + par w).1) * ↑(cup (par w) a) * ↑(qk (par w) a) = ↑(cup (par w + 1) a) * ↑(qk (par w + 1) a) * ↑(sg (par w).1) -/ grind

lemma ker_symm (v w u) : ms z w * ker (std z τ) 0 v w u = ms z u * ker (std z τ) 0 v u w := by
  have hl : ∀ w v u, w.length ≠ u.length → ker (std z τ) 0 v w u = 0 := by
    intro w; /-> ⊢ ∀ (v : L) (u : List L), w.length ≠ u.length → ker (std z τ) 0 v w u = 0 -/ induction w <;> rintro v (_ | _) h <;> simp_all [ker]
  induction w generalizing v u with
  --> ⊢ ms z [] * ker (std z τ) 0 v [] u = ms z u * ker (std z τ) 0 v u []
  | nil => cases u <;> simp +contextual [ker, cap]
  | cons a w ih =>
    --> a : L;  ih : ∀ (v : L) (u : List L), ms z w * ker (std z τ) 0 v w u = ms z u * ker (std z τ) 0 v u w
    --> ⊢ ms z (a :: w) * ker (std z τ) 0 v (a :: w) u = ms z u * ker (std z τ) 0 v u (a :: w)
    by_cases h : (a :: w).length = u.length
    swap; /-> h : ¬(a :: w).length = u.length -/ simp [hl _ _ _ h, hl _ _ _ (Ne.symm h)]
    --> h : (a :: w).length = u.length
    rcases u with _ | ⟨a', u⟩ <;> simp at h
    --> a' : L;  h : w.length = u.length
    --> ⊢ ms z (a :: w) * ker (std z τ) 0 v (a :: w) (a' :: u) = ms z (a' :: u) * ker (std z τ) 0 v (a' :: u) (a :: w)
    simp only [ker, ms, mul_sum, sum_mul, std_sh, h, par]
    --> ⊢ ∑ i, ↑(mu z a) * ↑(cup (par w) a) * ms z w * (↑(gate (par w) v a a' i) * (↑(mu z a') * ↑(mu z i) * tw (τ u.length) i) * ker (std z τ) 0 i w u) = ∑ i, ↑(mu z a') * ↑(cup (par u) a') * ms z u * (↑(gate (par u) v a' a i) * (↑(mu z a) * ↑(mu z i) * tw (τ u.length) i) * ker (std z τ) 0 i u w)
    scongr v' _
    --> v' : L;  a✝ : v' ∈ univ
    --> ⊢ … * (↑(gate (par w) v a a' v') * (↑(mu z a') * ↑(mu z v') * tw (τ u.length) v') * ker (std z τ) 0 v' w u) = … * (↑(gate (par u) v a' a v') * (↑(mu z a) * ↑(mu z v') * tw (τ u.length) v') * ker (std z τ) 0 v' u w)
    have i := ih v' u
    --> i : ms z w * ker (std z τ) 0 v' w u = ms z u * ker (std z τ) 0 v' u w
    clear ih hl
    by_cases hk : ker (std z τ) 0 v' w u = 0
    --> hk : ker (std z τ) 0 v' w u = 0
    · grind
    --> hk : ¬ker (std z τ) 0 v' w u = 0
    have g := (by decide +kernel : ∀ p v a a' v', cup p a * gate p v a a' v' =
      cup (pa v' + p) a' * gate (pa v' + p) v a' a v') (par w) v a a' v'
    --> g : cup (par w) a * gate (par w) v a a' v' = cup (pa v' + par w) a' * gate (pa v' + par w) v a' a v'
    rw [← ker_par hk, pa_in st0, zero_add] at g
    --> g : cup (par w) a * gate (par w) v a a' v' = cup (par u) a' * gate (par u) v a' a v'
    apply_fun Int.cast (R := ℂ) at g; push_cast at g; /-> g : ↑(cup (par w) a) * ↑(gate (par w) v a a' v') = ↑(cup (par u) a') * ↑(gate (par u) v a' a v') -/ grind

def T (z : ℝ) (τ : ℕ → ℂ) : Module.End ℂ Vec where
  toFun y := col (std z τ) 0 y 0
  map_add' _ _ := funext (col_add _ _ _)
  map_smul' _ _ := funext (col_smul _ _ _)

lemma T_apply (y) : T z τ y = col (std z τ) 0 y 0 := rfl
lemma pr_comm (n x y) : pr z n x y = pr z n y x := by simp only [pr, mul_right_comm]
lemma pr_T (n x y) : pr z n x (T z τ y) = pr z n (T z τ x) y := by
  have H (x y) : pr z n x (T z τ y) = ∑ w ∈ words n, ∑ u ∈ words n, ms z w * ker (std z τ) 0 0 w u * (x w * y u) := by
    scongr w hw; rw [T_apply, col, mem_words.1 hw, mul_sum]; scongr _ _; /-> w : List L;  hw : w ∈ words n;  x✝ : List L;  a✝ : x✝ ∈ words n  ⊢ ms z w * x w * (ker (std z τ) 0 0 w x✝ * y x✝) = ms z w * ker (std z τ) 0 0 w x✝ * (x w * y x✝) -/ ring
  rw [pr_comm _ _ y, H, H, sum_comm]
  --> ⊢ ∑ y_1 ∈ words n, ∑ x_1 ∈ words n, ms z x_1 * ker (std z τ) 0 0 x_1 y_1 * (x x_1 * y y_1) = ∑ w ∈ words n, ∑ u ∈ words n, ms z w * ker (std z τ) 0 0 w u * (y w * x u)
  scongr w _; scongr u _
  --> w : List L;  a✝¹ : w ∈ words n;  u : List L;  a✝ : u ∈ words n
  --> ⊢ ms z u * ker (std z τ) 0 0 u w * (x u * y w) = ms z w * ker (std z τ) 0 0 w u * (y w * x u)
  simp [← ker_symm 0 w u, cap, mul_comm]

def zs (n : ℕ) : List L := List.replicate n 0

/-- Vacuum-like vectors of length `n` with value `k`. -/
structure Vl (n : ℕ) (y : Vec) (k : ℂ) : Prop where
  cl : ∀ e w, w.length = n → Q e al y w = 0
  tr : ∀ w, w.length = n → mk al w = false → y w = if w = zs n then k else 0
  ev : ∀ w, w.length = n → par w ≠ 0 → y w = 0

namespace Vl
variable {n : ℕ} {x y : Vec} {k l : ℂ}
lemma congr (h : Vl n y k) (hy : ∀ w, w.length = n → x w = y w) (hk : l = k) : Vl n x l :=
  ⟨fun e w hw => (Q_congr fun u hu => hy u (hu.trans hw)).trans (h.cl e w hw),
    fun w hw => hy w hw ▸ hk ▸ h.tr w hw, fun w hw => hy w hw ▸ h.ev w hw⟩
lemma zero : Vl n (fun _ => 0) 0 := by constructor <;> simp
lemma add (h : Vl n x k) (g : Vl n y l) : Vl n (fun w => x w + y w) (k + l) :=
  ⟨by simp +contextual [Q_add, h.cl, g.cl], fun w a b => by rw [h.tr w a b, g.tr w a b]; /-> ⊢ ((if w = zs n then k else 0) + if w = zs n then l else 0) = if w = zs n then k + l else 0 -/ split_ifs <;> simp,
    by simp +contextual [h.ev, g.ev]⟩
lemma smul (h : Vl n x k) (l : ℂ) : Vl n (fun w => l * x w) (l * k) :=
  ⟨by simp +contextual [Q_smul, h.cl], by simp +contextual [h.tr], by simp +contextual [h.ev]⟩
lemma sum {ι} {s : Finset ι} {y : ι → Vec} {k : ι → ℂ} (h : ∀ i ∈ s, Vl n (y i) (k i)) :
    Vl n (fun w => ∑ i ∈ s, y i w) (∑ i ∈ s, k i) := by
  induction s using Finset.cons_induction with
  --> h : ∀ i ∈ ∅, Vl n (y i) (k i)  ⊢ Vl n (fun w => ∑ i ∈ ∅, y i w) (∑ i ∈ ∅, k i)
  | empty => exact zero
  --> a : ι;  ha : a ∉ s;  ih : (∀ i ∈ s, Vl n (y i) (k i)) → Vl n (fun w => ∑ i ∈ s, y i w) (∑ i ∈ s, k i)
  --> h : ∀ i ∈ cons a s ha, Vl n (y i) (k i)
  --> ⊢ Vl n (fun w => ∑ i ∈ cons a s ha, y i w) (∑ i ∈ cons a s ha, k i)
  | cons a s ha ih => rw [forall_mem_cons] at h; /-> h : Vl n (y a) (k a) ∧ ∀ x ∈ s, Vl n (y x) (k x) -/ simpa only [sum_cons] using h.1.add (ih h.2)
lemma tail (h : Vl (n + 1) y k) {a} (ha : st a = false) : Vl n (fun w => y (a :: w)) (if a = 0 then k else 0) where
  cl e w hw := by simpa [Q, ha, hw] using h.cl e (a :: w)
  tr w hw hm := by rw [h.tr _ (by simpa) (by simp [*])]; simp [zs, List.replicate_succ]; /-> ⊢ (if a = 0 ∧ w = List.replicate n 0 then k else 0) = if w = List.replicate n 0 then if a = 0 then k else 0 else 0 -/ grind
  ev w hw := by simpa [ha, hw] using h.ev (a :: w)
lemma two (h : Vl (n + 1) y k) (e) {w} (hw : w.length = n) :
    y (2 :: w) = (-qf e (par w) 3 * qk (par w) 3 : ℤ) * Q e al (fun u => y (3 :: u)) w := by
  have h1 := h.cl e (3 :: w) (by simpa)
  --> h1 : Q e al y (3 :: w) = 0
  have g := congrArg (Int.cast (R := ℂ)) ((by decide : ∀ e p, qf e p 3 * qf e p 3 = 1) e (par w))
  --> g : ↑(qf e (par w) 3 * qf e (par w) 3) = ↑1
  simp [Q, fl] at h1 g ⊢; /-> h1 : ↑(qf e (par w) 3) * y (2 :: w) + ↑(qk (par w) 3) * Q e al (fun u => y (3 :: u)) w = 0;  g : ↑(qf e (par w) 3) * ↑(qf e (par w) 3) = 1  ⊢ y (2 :: w) = -(↑(qf e (par w) 3) * ↑(qk (par w) 3) * Q e al (fun u => y (3 :: u)) w) -/ grind
lemma pr (h : Vl n x k) (g : Vl n y l) : pr z n x y = k * l := by
  induction n generalizing x y k l with
  --> h : Vl 0 x k;  g : Vl 0 y l  ⊢ SA.pr z 0 x y = k * l
  | zero => simp [SA.pr, ms, h.tr [] rfl rfl, g.tr [] rfl rfl, zs]
  | succ n ih =>
    --> ih : ∀ {x y : Vec} {k l : ℂ}, Vl n x k → Vl n y l → SA.pr z n x y = k * l;  h : Vl (n + 1) x k
    --> g : Vl (n + 1) y l  ⊢ SA.pr z (n + 1) x y = k * l
    have h1 (a) (ha : st a = false) : ∑ w ∈ words n, ms z (a :: w) * x (a :: w) * y (a :: w) =
        mu z a * ((if a = 0 then k else 0) * if a = 0 then l else 0) := by
      rw [← ih (h.tail ha) (g.tail ha), SA.pr, mul_sum]
      --> ⊢ … = ∑ i ∈ words n, ↑(mu z a) * (ms z i * x (a :: i) * y (a :: i))
      simp [st] at ha; /-> ha : ¬a = 2 ∧ ¬a = 3 -/ simp [ms, cup, ha, mul_assoc]
    have h2 := Q_adj (z := z) n (fun p => -z * sg p.2) (fun u => x (2 :: u)) fun u => y (3 :: u)
    --> h2 : ∑ w ∈ words n, -↑z * ↑(sg (par w).2) * (ms z w * x (2 :: w) * Q false al (fun u => y (3 :: u)) w) = ∑ w ∈ words n, -↑z * ↑(sg (par w + 1).2) * ↑(sg (par w).1) * (ms z w * Q true al (fun u => x (2 :: u)) w * y (3 :: w))
    rw [SA.pr, sum_words, Fin.sum_univ_four, h1 0 rfl, h1 1 rfl]
    --> ⊢ ↑(mu z 0) * ((if 0 = 0 then k else 0) * if 0 = 0 then l else 0) + ↑(mu z 1) * ((if 1 = 0 then k else 0) * if 1 = 0 then l else 0) + ∑ w ∈ words n, ms z (2 :: w) * x (2 :: w) * y (2 :: w) + ∑ w ∈ words n, ms z (3 :: w) * x (3 :: w) * y (3 :: w) = k * l
    simp [add_assoc]
    --> ⊢ ∑ w ∈ words n, ms z (2 :: w) * x (2 :: w) * y (2 :: w) + ∑ w ∈ words n, ms z (3 :: w) * x (3 :: w) * y (3 :: w) = 0
    rw [add_eq_zero_iff_eq_neg, ← sum_neg_distrib]
    --> ⊢ … = ∑ x_1 ∈ words n, -(ms z (3 :: x_1) * x (3 :: x_1) * y (3 :: x_1))
    convert h2 using 2 with w hw w hw <;> simp at hw
    --> w : List L;  hw : w.length = n
    --> ⊢ … = -↑z * ↑(sg (par w).2) * (ms z w * x (2 :: w) * Q false al (fun u => y (3 :: u)) w)
    · rw [g.two false hw, (by decide : ∀ p, -qf false p 3 * qk p 3 = -sg p.2)]; simp [ms, mu, cup]; /-> ⊢ ↑z * ms z w * x (2 :: w) * (↑(sg (par w).2) * Q false al (fun u => y (3 :: u)) w) = ↑z * ↑(sg (par w).2) * … -/ ring
    --> w : List L;  hw : w.length = n
    --> ⊢ -(ms z (3 :: w) * x (3 :: w) * y (3 :: w)) = -↑z * ↑(sg (par w + 1).2) * ↑(sg (par w).1) * (ms z w * Q true al (fun u => x (2 :: u)) w * y (3 :: w))
    · have h1 := h.cl true (2 :: w) (by simpa)
      --> h1 : Q true al x (2 :: w) = 0
      simp [Q, fl, ms, mu] at h1 ⊢
      --> h1 : ↑(qf true (par w) 2) * x (3 :: w) + ↑(qk (par w) 2) * Q true al (fun u => x (2 :: u)) w = 0
      --> ⊢ ↑z * ↑(cup (par w) 3) * ms z w * x (3 :: w) * y (3 :: w) = ↑z * ↑(sg ((par w).2 + 1)) * ↑(sg (par w).1) * …
      generalize par w = p at h1 ⊢
      --> p : P;  h1 : ↑(qf true p 2) * x (3 :: w) + ↑(qk p 2) * Q true al (fun u => x (2 :: u)) w = 0
      --> ⊢ ↑z * ↑(cup p 3) * ms z w * x (3 :: w) * y (3 :: w) = ↑z * ↑(sg (p.2 + 1)) * ↑(sg p.1) * …
      clear h2 ih
      rcases (by decide : ∀ p : P, p = (0, 0) ∨ p = (0, 1) ∨ p = (1, 0) ∨ p = (1, 1)) p with rfl | rfl | rfl | rfl <;>
        simp +decide [qf, qk, cup, sg] at h1 ⊢ <;> grind

lemma col (h : Vl n y k) (z τ) {v} (h0 : st v0 = false) (hv : st v = false) (hz : v = 0 ∨ v0 = 0) :
    Vl n (col (std z τ) v0 y v) (if v = v0 then k else 0) := by
  have hQ (e) := @col_Q e (std z τ) v0 h0 al al al (by simp)
  --> hQ : ∀ (e : Bool) (y : Vec) (v : L) (w : List L), SA.col (std z τ) v0 (Q e al y) v w = ↑(al w.length).toNat * ↑(qf e (par w) v) * SA.col (std z τ) v0 y (fl v) w + ↑(qk (par w) v) * Q e al (SA.col (std z τ) v0 y v) w
  refine ⟨fun e w hw => ?_, fun w hw hm => ?_, fun w hw hp => ?_⟩
  --> e : Bool;  w : List L;  hw : w.length = n  ⊢ Q e al (SA.col (std z τ) v0 y v) w = 0
  · have := hQ e y v w
    --> this : SA.col (std z τ) v0 (Q e al y) v w = ↑(al w.length).toNat * ↑(qf e (par w) v) * SA.col (std z τ) v0 y (fl v) w + ↑(qk (par w) v) * Q e al (SA.col (std z τ) v0 y v) w
    rw [col_congr h0 fun u hu _ => h.cl e u (hu.trans hw)] at this
    --> this : SA.col (std z τ) v0 (fun u => 0) v w = …
    simpa [hv] using this.symm
  --> w : List L;  hw : w.length = n;  hm : SA.mk al w = false
  --> ⊢ SA.col (std z τ) v0 y v w = if w = zs n then if v = v0 then k else 0 else 0
  · subst hw
    --> h : Vl w.length y k
    --> ⊢ SA.col (std z τ) v0 y v w = if w = zs w.length then if v = v0 then k else 0 else 0
    induction w generalizing y k v with
    --> hm : SA.mk al [] = false;  h : Vl [].length y k
    --> ⊢ SA.col (std z τ) v0 y v [] = if [] = zs [].length then if v = v0 then k else 0 else 0
    | nil => simp [h.tr [] rfl rfl, zs]
    | cons a w ih =>
      --> a : L
      --> ih : ∀ {y : Vec} {k : ℂ} {v : L}, st v = false → v = 0 ∨ v0 = 0 → SA.mk al w = false → Vl w.length y k → SA.col (std z τ) v0 y v w = if w = zs w.length then if v = v0 then k else 0 else 0
      --> hm : SA.mk al (a :: w) = false;  h : Vl (a :: w).length y k
      --> ⊢ SA.col (std z τ) v0 y v (a :: w) = if a :: w = zs (a :: w).length then if v = v0 then k else 0 else 0
      simp at hm
      --> hm : st a = false ∧ SA.mk al w = false
      have h1 := ih rfl (.inl rfl) hm.2 (h.tail st0)
      --> h1 : SA.col (std z τ) v0 (fun w => y (0 :: w)) 0 w = if w = zs w.length then if 0 = v0 then if 0 = 0 then k else 0 else 0 else 0
      have h2 : SA.col (std z τ) v0 (fun u => y (2 :: u)) 2 w = -sg (par w).2 * SA.col (std z τ) v0 (fun u => y (3 :: u)) 3 w := by
        rw [col_congr h0 (y' := fun u => -sg (par w).2 * Q false al (fun u => y (3 :: u)) u), col_smul, hQ, Q_unm hm.2]
        --> ⊢ -↑(sg (par w).2) * (↑(al w.length).toNat * ↑(qf false (par w) 2) * SA.col (std z τ) v0 (fun u => y (3 :: u)) (fl 2) w + ↑(qk (par w) 2) * 0) = …
        · simp [qf, fl]
        --> ⊢ ∀ (u : List L), u.length = w.length → par u = pa 2 + par w → y (2 :: u) = -↑(sg (par w).2) * Q false al (fun u => y (3 :: u)) u
        intro u hu hp
        --> u : List L;  hu : u.length = w.length;  hp : par u = pa 2 + par w
        rw [h.two false hu, hp, (by decide : ∀ p, -qf false (pa 2 + p) 3 * qk (pa 2 + p) 3 = -sg p.2)]; /-> ⊢ ↑(-sg (par w).2) * Q false al (fun u => y (3 :: u)) u = -↑(sg (par w).2) * Q false al (fun u => y (3 :: u)) u -/ simp
      have g := (by decide +kernel : ∀ v a, st v = false → st a = false → ∀ p a' v', gate p v a a' v' =
        if a' = v' then (if a' = 0 then (if v = 0 ∧ a = 0 then 1 else 0) else if a' = 1 then 0 else cap p a') else 0) v a hv hm.1
      --> g : ∀ (p : P) (a' v' : L), gate p v a a' v' = if a' = v' then if a' = 0 then if v = 0 ∧ a = 0 then 1 else 0 else if a' = 1 then 0 else cap p a' else 0
      simp [col_cons, g, Fin.sum_univ_four, h1, h2, cap, mu, tw, zs, List.replicate_succ]
      --> ⊢ (if v = 0 ∧ a = 0 then if w = List.replicate w.length 0 then if 0 = v0 then k else 0 else 0 else 0) + -(↑z * ↑z * τ w.length * (↑(sg (par w).2) * SA.col (std z τ) v0 (fun u => y (3 :: u)) 3 w)) + ↑(sg (par w).2) * (↑z * ↑z * τ w.length) * SA.col (std z τ) v0 (fun u => y (3 :: u)) 3 w = if a = 0 ∧ w = List.replicate w.length 0 then if v = v0 then k else 0 else 0
      clear * - hz
      grind
  --> w : List L;  hw : w.length = n;  hp : par w ≠ 0  ⊢ SA.col (std z τ) v0 y v w = 0
  · rw [col_congr h0 fun u hu hq => h.ev u (hu.trans hw) (by simpa [hq, hv]), col_zero]
end Vl

end
end SA
end

section -- S.Fam

/-! Additive families. -/
namespace SA
noncomputable section
open Finset
variable {z : ℝ} {τ : ℕ → ℂ} {n : ℕ}

def od : P := (1, 0)
def nz (w : List L) : ℕ := w.countP (· ≠ 0)
abbrev keep (w : List L) : Prop := par w = od ∧ nz w ≠ 1
def Tab : Module.End ℂ Vec where
  toFun y w := if keep w then y w else 0
  map_add' _ _ := by ext; simp only [Pi.add_apply]; /-> x✝ : List L  ⊢ (if keep x✝ then x✝² x✝ + x✝¹ x✝ else 0) = (if keep x✝ then x✝² x✝ else 0) + if keep x✝ then x✝¹ x✝ else 0 -/ split_ifs <;> simp
  map_smul' _ _ := by ext; /-> x✝ : List L  ⊢ (if keep x✝ then (x✝² • x✝¹) x✝ else 0) = ((RingHom.id ℂ) x✝² • fun w => if keep w then x✝¹ w else 0) x✝ -/ simp
lemma Tab_apply (y w) : Tab y w = if keep w then y w else 0 := rfl
def U (z : ℝ) (τ : ℕ → ℂ) : Module.End ℂ Vec := Tab * T z τ
def shf (n : ℕ) (τ : ℕ → ℂ) (i : ℕ) : ℂ := τ (n + i)

@[simp] lemma par_app (u w) : par (u ++ w) = par u + par w := by induction u <;> simp [*, add_assoc]
@[simp] lemma par_zs : par (zs n) = 0 := by induction n <;> simp_all [zs, List.replicate_succ]
lemma zs_succ : zs (n + 1) = 0 :: zs n := rfl
@[simp] lemma len_zs : (zs n).length = n := by simp [zs]
@[simp] lemma od_ne : od ≠ 0 := by decide
lemma nz_zero {w} : nz w = 0 ↔ w = zs w.length := by simp [nz, zs, List.eq_replicate_iff]
lemma nz_od {w} (h : par w = od) : nz w ≠ 0 := fun g => by rw [nz_zero.1 g] at h; /-> h : par (zs w.length) = od  ⊢ False -/ simp [eq_comm] at h

lemma Vl.delta (n) : Vl n (fun w => if w = zs n then 1 else 0) 1 := by
  refine ⟨?_, by simp, by grind [par_zs]⟩
  --> ⊢ ∀ (e : Bool) (w : List L), w.length = n → Q e al (fun w => if w = zs n then 1 else 0) w = 0
  rintro e w rfl
  --> e : Bool;  w : List L  ⊢ Q e al (fun w_1 => if w_1 = zs w.length then 1 else 0) w = 0
  induction w with
  --> ⊢ Q e al (fun w => if w = zs [].length then 1 else 0) [] = 0
  | nil => rfl
  --> a : L;  ih : Q e al (fun w_1 => if w_1 = zs w.length then 1 else 0) w = 0
  --> ⊢ Q e al (fun w_1 => if w_1 = zs (a :: w).length then 1 else 0) (a :: w) = 0
  | cons a w ih => fin_cases a <;> simp [Q, zs_succ, fl, ih, qf]

lemma Vl.tab {y k u} (h : Vl n y k) (hu : par u = od) (g : List L → List L)
    (hg : ∀ w, par (g w) = par u + par w ∧ nz (g w) = nz u + nz w) :
    Vl n (fun w => if keep (g w) then y w else 0) (if keep u then k else 0) := by
  refine (h.add ((delta n).smul (if nz u = 1 then -k else 0))).congr (fun w hw => ?_) (by grind)
  --> w : List L;  hw : w.length = n
  --> ⊢ (if keep (g w) then y w else 0) = y w + (if nz u = 1 then -k else 0) * if w = zs n then 1 else 0
  have h1 := nz_od hu
  --> h1 : nz u ≠ 0
  have h2 := hw ▸ @nz_zero w
  --> h2 : nz w = 0 ↔ w = zs n
  have h3 := h.ev w hw
  --> h3 : par w ≠ 0 → y w = 0
  have h4 := h.tr (zs n) len_zs (by clear * -; /-> ⊢ SA.mk al (zs n) = false -/ induction n <;> simp_all [zs, List.replicate_succ])
  --> h4 : y (zs n) = if zs n = zs n then k else 0
  simp only [keep, hg, hu, add_eq_left]
  --> ⊢ (if par w = 0 ∧ nz u + nz w ≠ 1 then y w else 0) = …
  grind [par_zs]

lemma Vl.colsum {c v0 v u} {F : List L → Vec} {x : Vec} (h0 : st v0 = false) (hv : st v = false)
    (h : ∀ u', u'.length = u.length → par u' = par u → Vl n (F u') (x u')) :
    Vl n (fun w => SA.col c v0 (F · w) v u) (SA.col c v0 x v u) := Vl.sum fun u' hu => by
  --> ⊢ Vl n (fun w => ker c v0 v u u' * (fun x => F x w) u') (ker c v0 v u u' * x u')
  by_cases hk : ker c v0 v u u' = 0
  --> hk : ker c v0 v u u' = 0
  · simpa [hk] using zero
  --> hk : ¬ker c v0 v u u' = 0
  exact (h u' (mem_words.1 hu) (by simpa [h0, hv] using ker_par hk)).smul _

structure Sp (n : ℕ) (V x y : Vec) : Prop where
  up : ∀ u, par u = od → Vl n (fun w => V (u ++ w)) (x u)
  lo : ∀ m w, w.length = n → par w = od → Vl m (fun u => V (u ++ w)) (y w)
  no : ∀ u w, w.length = n → par u ≠ od → par w ≠ od → V (u ++ w) = 0

namespace Sp
variable {V x y V' x' y' : Vec}
lemma supp (h : Sp n V x y) {u w} (hw : w.length = n) (g : V (u ++ w) ≠ 0) :
    par u = od ∧ par w = 0 ∨ par u = 0 ∧ par w = od := by
  have := fun k => (h.up u k).ev w hw
  --> this : par u = od → par w ≠ 0 → V (u ++ w) = 0
  have := fun k => (h.lo _ w hw k).ev u rfl
  --> this : par w = od → par u ≠ 0 → V (u ++ w) = 0
  have := h.no u w hw
  --> this : par u ≠ od → par w ≠ od → V (u ++ w) = 0
  tauto

lemma tab (h : Sp n V x y) : Sp n (Tab V) (Tab x) (Tab y) :=
  ⟨fun u hu => (h.up u hu).tab hu _ (by simp [nz]), fun m w hw hp => (h.lo m w hw hp).tab hp _ (by simp [nz, add_comm]),
    by simp +contextual [Tab_apply, h.no]⟩

lemma col_app (hτ : τ n = 0) {w} (hw : w.length = n) (u v)
    (h : (par w).2 = 0 ∨ ∀ u v, st v = false → col (std z τ) 0 (fun w => V (u ++ w)) v w = 0) :
    tw (τ (n + u.length)) v * col (std z τ) 0 V v (u ++ w) = tw (τ (n + u.length)) v *
      ∑ v' ∈ {0, 1}, col (std z (shf n τ)) v' (fun u => col (std z τ) 0 (fun w => V (u ++ w)) v' w) v u := by
  rw [sum_pair (by decide)]
  --> ⊢ … = tw (τ (n + u.length)) v * (col (std z (shf n τ)) 0 (fun u => col (std z τ) 0 (fun w => V (u ++ w)) 0 w) v u + col (std z (shf n τ)) 1 (fun u => col (std z τ) 0 (fun w => V (u ++ w)) 1 w) v u)
  induction u generalizing V v with
  --> ⊢ tw (τ (n + [].length)) v * col (std z τ) 0 V v ([] ++ w) = tw (τ (n + [].length)) v * (col (std z (shf n τ)) 0 … v [] + col (std z (shf n τ)) 1 … v [])
  | nil => fin_cases v <;> simp [tw, hτ]
  | cons a u ih =>
    --> a : L
    --> ih : ∀ {V : Vec} (v : L), ((par w).2 = 0 ∨ ∀ (u : List L) (v : L), st v = false → col (std z τ) 0 (fun w => V (u ++ w)) v w = 0) → tw (τ (n + u.length)) v * col (std z τ) 0 V v (u ++ w) = tw (τ (n + u.length)) v * (col (std z (shf n τ)) 0 (fun u => col (std z τ) 0 (fun w => V (u ++ w)) 0 w) v u + col (std z (shf n τ)) 1 (fun u => col (std z τ) 0 (fun w => V (u ++ w)) 1 w) v u)
    --> ⊢ tw (τ (n + (a :: u).length)) v * col (std z τ) 0 V v (a :: u ++ w) = tw (τ (n + (a :: u).length)) v * (col (std z (shf n τ)) 0 … v (a :: u) + col (std z (shf n τ)) 1 … v (a :: u))
    have this (a v) := @ih (fun u => V (a :: u)) v (h.imp id fun h u => h (a :: u))
    --> this : ∀ (a v : L), tw (τ (n + u.length)) v * col (std z τ) 0 (fun u => V (a :: u)) v (u ++ w) = tw (τ (n + u.length)) v * (col (std z (shf n τ)) 0 (fun u => col (std z τ) 0 (fun w => V (a :: (u ++ w))) 0 w) v u + col (std z (shf n τ)) 1 (fun u => col (std z τ) 0 (fun w => V (a :: (u ++ w))) 1 w) v u)
    congr 1
    --> ⊢ col (std z τ) 0 V v (a :: u ++ w) = … + …
    simp only [List.cons_append, col_cons, std_sh, mul_assoc, List.length_append, hw, add_comm _ n, this, ← sum_add_distrib, ← mul_add, shf]
    scongr a' _; scongr v' _
    --> a' : L;  a✝¹ : a' ∈ univ;  v' : L;  a✝ : v' ∈ univ  ⊢ (long)
    rcases h with h | h
    --> h : (par w).2 = 0  ⊢ (long)
    · simp only [gate, cap, cup, par_app, Prod.snd_add, h, add_zero]
    --> h : ∀ (u : List L) (v : L), st v = false → col (std z τ) 0 (fun w => V (u ++ w)) v w = 0  ⊢ (long)
    · have := fun u => h (a' :: u); simp only [List.cons_append] at this; /-> this : ∀ (u : List L) (v : L), st v = false → col (std z τ) 0 (fun w => V (a' :: (u ++ w))) v w = 0  ⊢ (long) -/ simp [this]

lemma T (h : Sp n V x y) (hτ : τ n = 0) : Sp n (T z τ V) (T z (shf n τ) x) (T z τ y) := by
  have H (u w) (hw : w.length = n) := @col_app z τ n V hτ w hw u 0 <| or_iff_not_imp_left.2 fun hp u v hv => by
    --> u✝ w : List L;  hw : w.length = n;  hp : ¬(par w).2 = 0;  u : List L;  v : L;  hv : st v = false
    --> ⊢ col (std z τ) 0 (fun w => V (u ++ w)) v w = 0
    rw [← col_zero]
    --> ⊢ col (std z τ) 0 (fun w => V (u ++ w)) v w = col ?m.36 ?m.37 (fun x => 0) ?v ?w
    refine col_congr rfl fun w' h1 h2 => by_contra fun g => hp ?_
    --> w' : List L;  h1 : w'.length = w.length;  h2 : par w' = pa v + par w;  g : ¬V (u ++ w') = 0
    --> ⊢ (par w).2 = 0
    simp [hv] at h2
    --> h2 : par w' = par w
    rcases h.supp (h1.trans hw) g with g | g <;> rw [← h2, g.2] <;> rfl
  --> H : ∀ (u w : List L), w.length = n → tw (τ (n + u.length)) 0 * col (std z τ) 0 V 0 (u ++ w) = tw (τ (n + u.length)) 0 * ∑ v' ∈ {0, 1}, col (std z (shf n τ)) v' (fun u => col (std z τ) 0 (fun w => V (u ++ w)) v' w) 0 u
  simp only [tw, st0, Bool.false_eq_true, if_false, one_mul] at H
  --> H : ∀ (u w : List L), w.length = n → col (std z τ) 0 V 0 (u ++ w) = …
  have hi : ∀ v ∈ ({0, 1} : Finset L), st v = false := by decide
  refine ⟨fun u hu => ?_, fun m w hw hp => ?_, fun u w hw hu hp => (H u w hw).trans ?_⟩
  --> u : List L;  hu : par u = od  ⊢ Vl n (fun w => (SA.T z τ) V (u ++ w)) ((SA.T z (shf n τ)) x u)
  · exact (Vl.sum fun v hv => Vl.colsum (hi v hv) rfl fun u' _ g => (h.up u' (g.trans hu)).col z τ rfl (hi v hv) (.inr rfl)).congr
      (H u) (by simp [T_apply])
  --> m : ℕ;  w : List L;  hw : w.length = n;  hp : par w = od
  --> ⊢ Vl m (fun u => (SA.T z τ) V (u ++ w)) ((SA.T z τ) y w)
  · exact (Vl.sum fun v hv => (Vl.colsum rfl (hi v hv) fun w' l g => h.lo m w' (l.trans hw) (g.trans hp)).col z _ (hi v hv) rfl
      (.inl rfl)).congr (fun u _ => H u w hw) (by simp [T_apply])
  --> u w : List L;  hw : w.length = n;  hu : par u ≠ od;  hp : par w ≠ od
  --> ⊢ ∑ v' ∈ {0, 1}, col (std z (shf n τ)) v' (fun u => col (std z τ) 0 (fun w => V (u ++ w)) v' w) 0 u = 0
  · scongr v hv
    --> v : L;  hv : v ∈ {0, 1}
    --> ⊢ col (std z (shf n τ)) v (fun u => col (std z τ) 0 (fun w => V (u ++ w)) v w) 0 u = 0
    refine (col_congr (hi v hv) fun u' _ g => ?_).trans (col_zero _ _)
    --> u' : List L;  x✝ : u'.length = u.length;  g : par u' = pa 0 + par u
    --> ⊢ col (std z τ) 0 (fun w => V (u' ++ w)) v w = 0
    exact (col_congr rfl fun w' l g' => h.no _ _ (l.trans hw) (by simpa [g]) (by simpa [g', hi v hv])).trans (col_zero _ _)

lemma pr (h : Sp n V x y) (g : Sp n V' x' y') (hx : ∀ w, par w ≠ od → x w = 0) (hy : ∀ w, par w ≠ od → y w = 0) (m) :
    pr z (n + m) V V' = pr z m x x' + pr z n y y' := by
  have H (m n) {x x' : Vec} (F F' : List L → Vec) (hx : ∀ w, par w ≠ od → x w = 0)
      (h : ∀ u, u.length = m → par u = od → SA.pr z n (F u) (F' u) = x u * x' u) : SA.pr z m x x' =
      ∑ u ∈ words m, ∑ w ∈ words n, if par u = od then ms z u * (ms z w * F u w * F' u w) else 0 := by
    scongr u hu
    --> u : List L;  hu : u ∈ words m
    --> ⊢ ms z u * x u * x' u = ∑ w ∈ words n, if par u = od then ms z u * (ms z w * F u w * F' u w) else 0
    split_ifs with hp
    --> hp : par u = od  ⊢ ms z u * x u * x' u = ∑ x ∈ words n, ms z u * (ms z x * F u x * F' u x)
    · rw [mul_assoc, ← h u (mem_words.1 hu) hp, SA.pr, mul_sum]
    --> hp : ¬par u = od  ⊢ ms z u * x u * x' u = ∑ x ∈ words n, 0
    · simp [hx u hp]
  rw [H m n _ _ hx fun u _ hu => (h.up u hu).pr (g.up u hu), H n m _ _ hy fun w a b => (h.lo m w a b).pr (g.lo m w a b),
    sum_comm (s := words n), SA.pr, sum_words_add]
  --> ⊢ ∑ u ∈ words m, ∑ w ∈ words n, ms z (u ++ w) * V (u ++ w) * V' (u ++ w) = (∑ u ∈ words m, ∑ w ∈ words n, if par u = od then ms z u * (ms z w * V (u ++ w) * V' (u ++ w)) else 0) + ∑ y ∈ words m, ∑ x ∈ words n, if par x = od then ms z x * (ms z y * V (y ++ x) * V' (y ++ x)) else 0
  simp only [← sum_add_distrib]
  --> ⊢ … = ∑ x ∈ words m, ∑ x_1 ∈ words n, ((if par x = od then ms z x * (ms z x_1 * V (x ++ x_1) * V' (x ++ x_1)) else 0) + if par x_1 = od then ms z x_1 * (ms z x * V (x ++ x_1) * V' (x ++ x_1)) else 0)
  scongr u _; scongr w hw
  --> u : List L;  a✝ : u ∈ words m;  w : List L;  hw : w ∈ words n
  --> ⊢ … = (if par u = od then ms z u * (ms z w * V (u ++ w) * V' (u ++ w)) else 0) + if par w = od then ms z w * (ms z u * V (u ++ w) * V' (u ++ w)) else 0
  by_cases hV : V (u ++ w) = 0
  --> hV : V (u ++ w) = 0
  · simp [hV]
  --> hV : ¬V (u ++ w) = 0
  have (u) (h : (par w).2 = 0) : ms z (u ++ w) = ms z u * ms z w := by
    induction u with
    --> hV : ¬V (u ++ w) = 0  ⊢ ms z ([] ++ w) = ms z [] * ms z w
    | nil => simp [ms]
    --> a : L;  ih : ms z (u ++ w) = ms z u * ms z w  ⊢ ms z (a :: u ++ w) = ms z (a :: u) * ms z w
    | cons a u ih => simp only [List.cons_append, ms, ih, cup, par_app, Prod.snd_add, h, add_zero, mul_assoc]
  rcases h.supp (mem_words.1 hw) hV with k | k <;> simp +decide [this, k, od, mul_assoc]
  --> k : par u = 0 ∧ par w = od
  --> ⊢ ms z u * (ms z w * (V (u ++ w) * V' (u ++ w))) = ms z w * (ms z u * (V (u ++ w) * V' (u ++ w)))
  ring
end Sp

inductive Poly : ((ℕ → ℂ) → ℂ) → Prop
  | const (c) : Poly fun _ => c
  | var (i) : Poly fun τ => τ i
  | add {f g} : Poly f → Poly g → Poly fun τ => f τ + g τ
  | mul {f g} : Poly f → Poly g → Poly fun τ => f τ * g τ

lemma Poly.sum {ι} {s : Finset ι} {f : ι → _} (h : ∀ i, Poly (f i)) : Poly fun τ => ∑ i ∈ s, f i τ := by
  induction s using Finset.cons_induction with
  --> ⊢ Poly fun τ => ∑ i ∈ ∅, f i τ
  | empty => exact const 0
  --> a : ι;  ha : a ∉ s;  ih : Poly fun τ => ∑ i ∈ s, f i τ  ⊢ Poly fun τ => ∑ i ∈ cons a s ha, f i τ
  | cons a s ha ih => simpa only [sum_cons] using (h a).add ih

lemma Poly.div {f} (h : Poly f) (i) : ∃ g, Poly g ∧ ∀ τ, f τ = f (Function.update τ i 0) + τ i * g τ := by
  induction h with
  --> c : ℂ
  --> ⊢ ∃ g, Poly g ∧ ∀ (τ : ℕ → ℂ), (fun x => c) τ = (fun x => c) (Function.update τ i 0) + τ i * g τ
  | const c => exact ⟨_, const 0, by simp⟩
  --> j : ℕ
  --> ⊢ ∃ g, Poly g ∧ ∀ (τ : ℕ → ℂ), (fun τ => τ j) τ = (fun τ => τ j) (Function.update τ i 0) + τ i * g τ
  | var j => exact ⟨_, const (if j = i then 1 else 0), by grind⟩
  | add _ _ a b =>
    --> a✝¹ : Poly f✝;  a✝ : Poly g✝
    --> a : ∃ g, Poly g ∧ ∀ (τ : ℕ → ℂ), f✝ τ = f✝ (Function.update τ i 0) + τ i * g τ
    --> b : ∃ g, Poly g ∧ ∀ (τ : ℕ → ℂ), g✝ τ = g✝ (Function.update τ i 0) + τ i * g τ
    --> ⊢ ∃ g, Poly g ∧ ∀ (τ : ℕ → ℂ), (fun τ => f✝ τ + g✝ τ) τ = (fun τ => f✝ τ + g✝ τ) (Function.update τ i 0) + τ i * g τ
    obtain ⟨a, p, ha⟩ := a; obtain ⟨b, q, hb⟩ := b
    --> a : (ℕ → ℂ) → ℂ;  p : Poly a;  ha : ∀ (τ : ℕ → ℂ), f✝ τ = f✝ (Function.update τ i 0) + τ i * a τ
    --> b : (ℕ → ℂ) → ℂ;  q : Poly b;  hb : ∀ (τ : ℕ → ℂ), g✝ τ = g✝ (Function.update τ i 0) + τ i * b τ
    exact ⟨_, p.add q, fun τ => by linear_combination ha τ + hb τ⟩
  | mul f g a b =>
    --> f : Poly f✝;  g : Poly g✝
    --> a : ∃ g, Poly g ∧ ∀ (τ : ℕ → ℂ), f✝ τ = f✝ (Function.update τ i 0) + τ i * g τ
    --> b : ∃ g, Poly g ∧ ∀ (τ : ℕ → ℂ), g✝ τ = g✝ (Function.update τ i 0) + τ i * g τ
    --> ⊢ ∃ g, Poly g ∧ ∀ (τ : ℕ → ℂ), (fun τ => f✝ τ * g✝ τ) τ = (fun τ => f✝ τ * g✝ τ) (Function.update τ i 0) + τ i * g τ
    obtain ⟨a, p, ha⟩ := a; obtain ⟨b, q, hb⟩ := b
    --> a : (ℕ → ℂ) → ℂ;  p : Poly a;  ha : ∀ (τ : ℕ → ℂ), f✝ τ = f✝ (Function.update τ i 0) + τ i * a τ
    --> b : (ℕ → ℂ) → ℂ;  q : Poly b;  hb : ∀ (τ : ℕ → ℂ), g✝ τ = g✝ (Function.update τ i 0) + τ i * b τ
    exact ⟨_, ((f.mul q).add (g.mul p)).add (((const (-1)).mul (var i)).mul (p.mul q)), fun τ => by simp only [ha τ, hb τ]; /-> τ : ℕ → ℂ  ⊢ (f✝ (Function.update τ i 0) + τ i * a τ) * (g✝ (Function.update τ i 0) + τ i * b τ) = f✝ (Function.update τ i 0) * g✝ (Function.update τ i 0) + τ i * ((f✝ (Function.update τ i 0) + τ i * a τ) * b τ + (g✝ (Function.update τ i 0) + τ i * b τ) * a τ + -1 * τ i * (a τ * b τ)) -/ ring⟩

lemma Poly.diff {f} (h : Poly f) : Differentiable ℂ fun s : ℂ => f fun _ => s := by
  induction h
  --> c✝ : ℂ  ⊢ Differentiable ℂ fun s => (fun x => c✝) fun x => s
  exacts [differentiable_const _, differentiable_id, .add ‹_› ‹_›, .mul ‹_› ‹_›]

lemma Poly.van {f} (h : Poly f) (o n : ℕ) (hz : ∀ i m, n = i + m → ∀ τ : ℕ → ℂ, τ (o + i) = 0 → f τ = 0) :
    ∃ g : ℂ → ℂ, Differentiable ℂ g ∧ ∀ s, f (fun _ => s) = s ^ (n + 1) * g s := by
  have : ∀ k ≤ n + 1, ∃ g, Poly g ∧ ∀ τ, f τ = (∏ i ∈ range k, τ (o + i)) * g τ := by
    intro k hk
    --> k : ℕ;  hk : k ≤ n + 1
    induction k with
    --> hk : 0 ≤ n + 1  ⊢ ∃ g, Poly g ∧ ∀ (τ : ℕ → ℂ), f τ = (∏ i ∈ range 0, τ (o + i)) * g τ
    | zero => exact ⟨f, h, by simp⟩
    | succ k ih =>
      --> ih : k ≤ n + 1 → ∃ g, Poly g ∧ ∀ (τ : ℕ → ℂ), f τ = (∏ i ∈ range k, τ (o + i)) * g τ
      --> hk : k + 1 ≤ n + 1  ⊢ ∃ g, Poly g ∧ ∀ (τ : ℕ → ℂ), f τ = (∏ i ∈ range (k + 1), τ (o + i)) * g τ
      obtain ⟨g, p, hg⟩ := ih (by omega)
      --> g : (ℕ → ℂ) → ℂ;  p : Poly g;  hg : ∀ (τ : ℕ → ℂ), f τ = (∏ i ∈ range k, τ (o + i)) * g τ
      obtain ⟨a, q, ha⟩ := p.div (o + k)
      --> a : (ℕ → ℂ) → ℂ;  q : Poly a
      --> ha : ∀ (τ : ℕ → ℂ), g τ = g (Function.update τ (o + k) 0) + τ (o + k) * a τ
      refine ⟨a, q, fun τ => ?_⟩
      --> τ : ℕ → ℂ  ⊢ f τ = (∏ i ∈ range (k + 1), τ (o + i)) * a τ
      have := hz k (n - k) (by omega) (Function.update τ (o + k) 0) (by simp)
      --> this : f (Function.update τ (o + k) 0) = 0
      rw [hg, prod_congr (g := fun i => τ (o + i)) rfl fun i hi => by simp [(mem_range.1 hi).ne]] at this
      --> this : (∏ i ∈ range k, τ (o + i)) * g (Function.update τ (o + k) 0) = 0
      rw [hg, ha, prod_range_succ]; /-> ⊢ (∏ i ∈ range k, τ (o + i)) * (g (Function.update τ (o + k) 0) + τ (o + k) * a τ) = (∏ x ∈ range k, τ (o + x)) * τ (o + k) * a τ -/ linear_combination this
  obtain ⟨g, p, hg⟩ := this _ le_rfl
  --> g : (ℕ → ℂ) → ℂ;  p : Poly g;  hg : ∀ (τ : ℕ → ℂ), f τ = (∏ i ∈ range (n + 1), τ (o + i)) * g τ
  exact ⟨_, p.diff, by simp [hg]⟩

abbrev Fam := (ℕ → ℂ) → Vec
structure Ad (v : Fam) : Prop where
  od : ∀ τ w, par w ≠ od → v τ w = 0
  poly : ∀ w, Poly (v · w)
  sp : ∀ τ n, τ n = 0 → Sp n (v τ) (v (shf n τ)) (v τ)

namespace Ad
variable {u v : Fam}
lemma sub (h : Ad u) (g : Ad v) : Ad (u - v) := by
  rw [show u - v = fun τ w => u τ w + -1 * v τ w by ext; /-> x✝¹ : ℕ → ℂ;  x✝ : List L  ⊢ (u - v) x✝¹ x✝ = u x✝¹ x✝ + -1 * v x✝¹ x✝ -/ simp [sub_eq_add_neg]]
  --> ⊢ Ad fun τ w => u τ w + -1 * v τ w
  refine ⟨by simp +contextual [h.od, g.od], fun w => (h.poly w).add (.mul (.const _) (g.poly w)), fun τ n k => ?_⟩
  --> τ : ℕ → ℂ;  n : ℕ;  k : τ n = 0
  --> ⊢ Sp n (fun w => u τ w + -1 * v τ w) (fun w => u (shf n τ) w + -1 * v (shf n τ) w) fun w => u τ w + -1 * v τ w
  have a := h.sp τ n k; have b := g.sp τ n k
  --> a : Sp n (u τ) (u (shf n τ)) (u τ);  b : Sp n (v τ) (v (shf n τ)) (v τ)
  exact ⟨fun u k => (a.up u k).add ((b.up u k).smul _), fun m w k l => (a.lo m w k l).add ((b.lo m w k l).smul _),
    fun u w i j k => by simp [a.no u w i j k, b.no u w i j k]⟩
lemma tab (h : Ad v) : Ad fun τ => Tab (v τ) :=
  ⟨by simp +contextual [Tab_apply], fun w => by simp only [Tab_apply]; split_ifs; /-> h✝ : keep w  ⊢ Poly fun x => v x w -/ exacts [h.poly w, .const _],
    fun τ n k => (h.sp τ n k).tab⟩
lemma T (h : Ad v) : Ad fun τ => T z τ (v τ) := by
  refine ⟨fun τ w k => (col_congr rfl fun u _ g => h.od τ u (by simpa [g])).trans (col_zero _ _),
    fun w => Poly.sum fun u => .mul ?_ (h.poly u), fun τ n k => (h.sp τ n k).T k⟩
  --> w u : List L  ⊢ Poly fun x => ker (std z x) 0 0 w u
  suffices ∀ v, Poly fun τ => ker (std z τ) 0 v w u from this 0
  induction w generalizing u with
  --> ⊢ ∀ (v : L), Poly fun τ => ker (std z τ) 0 v [] u
  | nil => cases u <;> intro <;> simp only [ker] <;> exact .const _
  | cons a w ih =>
    --> a : L;  ih : ∀ (u : List L) (v : L), Poly fun τ => ker (std z τ) 0 v w u
    --> ⊢ ∀ (v : L), Poly fun τ => ker (std z τ) 0 v (a :: w) u
    cases u <;> intro <;> simp only [ker, std_sh, tw]
    --> ⊢ Poly fun τ => 0
    · exact .const _
    --> ⊢ Poly fun τ => ∑ x, ↑(gate (par w) v✝ a head✝ x) * (↑(mu z head✝) * ↑(mu z x) * if st x = true then τ w.length else 1) * ker (std z τ) 0 x w tail✝
    refine .sum fun v => .mul (.mul (.const _) (.mul (.const _) ?_)) (ih _ _)
    --> h : Ad v✝¹;  v : L  ⊢ Poly fun τ => if st v = true then τ w.length else 1
    split_ifs <;> constructor
lemma U (h : Ad v) (k) : Ad fun τ => (U z τ ^ k) (v τ) := by
  induction k with
  --> ⊢ Ad fun τ => (SA.U z τ ^ 0) (v τ)
  | zero => exact h
  --> ih : Ad fun τ => (SA.U z τ ^ k) (v τ)  ⊢ Ad fun τ => (SA.U z τ ^ (k + 1)) (v τ)
  | succ k ih => simp only [pow_succ']; /-> ⊢ Ad fun τ => (SA.U z τ * SA.U z τ ^ k) (v τ) -/ exact ih.T.tab
end Ad

end
end SA
end

section -- S.Conn

/-! Connected sums and the Schur identity. -/
namespace SA
noncomputable section
open Finset Filter Topology
variable {z t x C : ℝ} {K : ℕ → ℝ}

def Lim (a : ℕ → ℂ) (m : ℂ) : Prop := Tendsto (fun n => a n / n) atTop (𝓝 m)

lemma Lim.diff {a : ℕ → ℂ} {m} (h0 : a 0 = 0) (h : Tendsto (fun n => a (n + 1) - a n) atTop (𝓝 m)) : Lim a m :=
  h.cesaro_smul.congr fun n => by rw [sum_range_sub]; /-> ⊢ (↑n)⁻¹ • (a n - a 0) = a n / ↑n -/ simp [h0, div_eq_inv_mul]
lemma Lim.add {a b m k} (h : Lim a m) (g : Lim b k) : Lim (fun n => a n + b n) (m + k) := by
  simpa only [Lim, add_div] using Tendsto.add h g
lemma Lim.sub {a b m k} (h : Lim a m) (g : Lim b k) : Lim (fun n => a n - b n) (m - k) := by
  simpa only [Lim, sub_div] using Tendsto.sub h g
lemma Lim.mul {a m} (h : Lim a m) (c) : Lim (fun n => c * a n) (c * m) := by
  simpa only [Lim, mul_div_assoc] using Tendsto.const_mul c h
lemma Lim.sum {a : ℕ → ℕ → ℂ} {m : ℕ → ℂ} (h : ∀ k, Lim (a k) (m k)) (s) : Lim (fun n => ∑ k ∈ s, a k n) (∑ k ∈ s, m k) := by
  simpa only [Lim, sum_div] using tendsto_finset_sum s fun k _ => h k

lemma maxp (ht : 1 < t) {g : ℂ → ℂ} (hg : ∀ s, ‖s‖ ≤ t → DifferentiableAt ℂ g s) (h : ∀ s, ‖s‖ = t → ‖g s‖ ≤ C) : ‖g 1‖ ≤ C :=
  Complex.norm_le_of_forall_mem_frontier_norm_le (Metric.isBounded_ball (x := 0) (r := t))
    (DifferentiableOn.diffContOnCl fun s hs => (hg s (by simpa using Metric.closure_ball_subset_closedBall hs)).differentiableWithinAt)
    (fun s hs => h s (by simpa using Metric.frontier_ball_subset_sphere hs)) (subset_closure (by simpa))

structure Af (t q B : ℝ) (f : (ℕ → ℂ) → ℕ → ℂ) : Prop where
  t1 : 1 < t
  q0 : 0 ≤ q
  q1 : q < 1
  f0 : ∀ τ, f τ 0 = 0
  poly : ∀ n o, Poly fun τ => f (shf o τ) n
  add : ∀ τ n m k, τ n = 0 → k = n + m → f τ k = f (shf n τ) m + f τ n
  bd : ∀ s : ℂ, ‖s‖ = t → ∀ n, ‖f (fun _ => s) n‖ ≤ B * q ^ n * t ^ n

lemma Poly.sub {f g} (h : Poly f) (k : Poly g) : Poly fun τ => f τ - g τ := by
  simpa [sub_eq_add_neg] using h.add ((const (-1)).mul k)
lemma Poly.shf {f} (h : Poly f) (o) : Poly fun τ => f (shf o τ) := by
  induction h
  --> c✝ : ℂ  ⊢ Poly fun τ => (fun x => c✝) (SA.shf o τ)
  exacts [const _, var _, .add ‹_› ‹_›, .mul ‹_› ‹_›]
@[simp] lemma shf0 (τ) : shf 0 τ = τ := by ext; /-> x✝ : ℕ  ⊢ shf 0 τ x✝ = τ x✝ -/ simp [shf]
@[simp] lemma shf_shf (a b τ) : shf a (shf b τ) = shf (b + a) τ := by ext; /-> ⊢ shf a (shf b τ) x✝ = shf (b + a) τ x✝ -/ simp [shf, add_assoc]
@[simp] lemma shf_c (a s) : shf a (fun _ => s) = fun _ => s := (rfl)

lemma maxp' (ht : 1 < t) {f g : ℂ → ℂ} {n} (hg : Differentiable ℂ g ∧ ∀ s, f s = s ^ (n + 1) * g s)
    (h : ∀ s, ‖s‖ = t → ‖f s‖ ≤ t ^ (n + 1) * C) : ‖f 1‖ ≤ C := by
  simpa [hg.2] using maxp ht (fun s _ => hg.1 s) fun s hs =>
    le_of_mul_le_mul_left (by simpa [hg.2, hs] using h s hs) (by positivity : 0 < t ^ (n + 1))

namespace Af
variable {q B : ℝ} {f : (ℕ → ℂ) → ℕ → ℂ} (h : Af t q B f)
include h
lemma p (n) : Poly (f · n) := by simpa using h.poly n 0

lemma null (hn : (∀ τ n, τ 0 = 0 → f τ n = 0) ∨ ∀ τ n, τ n = 0 → f τ n = 0) : Lim (f 1) 0 := by
  have ht := h.t1
  --> ht : 1 < t
  refine .diff (h.f0 _) (squeeze_zero_norm (fun n => ?_)
    (by simpa using (tendsto_pow_atTop_nhds_zero_of_lt_one h.q0 h.q1).const_mul (B * (q + t⁻¹))))
  --> n : ℕ  ⊢ ‖f 1 (n + 1) - f 1 n‖ ≤ B * (q + t⁻¹) * q ^ n
  obtain ⟨g, hg⟩ : ∃ g : ℂ → ℂ, Differentiable ℂ g ∧ ∀ s, f (fun _ => s) (n + 1) - f (fun _ => s) n = s ^ (n + 1) * g s := by
    rcases hn with hn | hn
    --> hn : ∀ (τ : ℕ → ℂ) (n : ℕ), τ 0 = 0 → f τ n = 0
    · refine ((h.p _).sub (h.p _)).van 0 n fun i m e τ k => ?_
      --> i m : ℕ;  e : n = i + m;  τ : ℕ → ℂ;  k : τ (0 + i) = 0  ⊢ f τ (n + 1) - f τ n = 0
      rw [zero_add] at k
      --> k : τ i = 0
      rw [h.add τ i m n k e, h.add τ i (m + 1) _ k (by omega), hn (shf i τ) _ k, hn (shf i τ) _ k, sub_self]
    --> hn : ∀ (τ : ℕ → ℂ) (n : ℕ), τ n = 0 → f τ n = 0
    · refine ((h.p _).sub (h.poly _ 1)).van 1 n fun i m e τ k => ?_
      --> i m : ℕ;  e : n = i + m;  τ : ℕ → ℂ;  k : τ (1 + i) = 0  ⊢ f τ (n + 1) - f (shf 1 τ) n = 0
      simp [h.add (shf 1 τ) i m n k e, h.add τ _ m (n + 1) k (by omega), hn _ _ k, hn (shf 1 τ) i k]
  --> g : ℂ → ℂ
  --> hg : Differentiable ℂ g ∧ ∀ (s : ℂ), f (fun x => s) (n + 1) - f (fun x => s) n = s ^ (n + 1) * g s
  refine maxp' ht hg fun s hs => ?_
  --> s : ℂ;  hs : ‖s‖ = t
  --> ⊢ ‖f (fun x => s) (n + 1) - f (fun x => s) n‖ ≤ t ^ (n + 1) * (B * (q + t⁻¹) * q ^ n)
  grw [norm_sub_le, h.bd s hs, h.bd s hs]
  --> ⊢ B * q ^ (n + 1) * t ^ (n + 1) + B * q ^ n * t ^ n ≤ t ^ (n + 1) * (B * (q + t⁻¹) * q ^ n)
  apply le_of_eq; field_simp; /-> ⊢ B * (q ^ (n + 1) * t ^ (n + 1) + q ^ n * t ^ n) * t = B * t ^ (n + 1) * q ^ n * (q * t + 1) -/ ring

lemma conn {S} (hS : ∀ s : ℂ, ‖s‖ = t → ∀ n, ∑ i ∈ range n, ‖f (fun _ => s) i‖ / t ^ i ≤ S) :
    ∃ m, Lim (f 1) m ∧ ‖m‖ ≤ (t ^ 2 - 1) ^ 2 / t ^ 3 * S := by
  have ht := h.t1
  --> ht : 1 < t
  have hq := h.q0
  --> hq : 0 ≤ q
  choose g hg using fun n => (((h.p (n + 2)).sub (h.p (n + 1))).sub ((h.poly (n + 1) 1).sub (h.poly n 1))).van 1 n
    fun i m e τ k => by
      --> n i m : ℕ;  e : n = i + m;  τ : ℕ → ℂ;  k : τ (1 + i) = 0
      --> ⊢ f τ (n + 2) - f τ (n + 1) - (f (shf 1 τ) (n + 1) - f (shf 1 τ) n) = 0
      simp [h.add (shf 1 τ) i m n k e, h.add (shf 1 τ) i (m + 1) (n + 1) k (by omega), h.add τ _ m (n + 1) k (by omega),
        h.add τ _ (m + 1) (n + 2) k (by omega)]
  --> g : ℕ → ℂ → ℂ
  --> hg : ∀ (n : ℕ), Differentiable ℂ (g n) ∧ ∀ (s : ℂ), f (fun x => s) (n + 2) - f (fun x => s) (n + 1) - (f (shf 1 fun x => s) (n + 1) - f (shf 1 fun x => s) n) = s ^ (n + 1) * g n s
  simp only [shf_c] at hg
  --> hg : ∀ (n : ℕ), Differentiable ℂ (g n) ∧ ∀ (s : ℂ), … - (f (fun x => s) (n + 1) - f (fun x => s) n) = s ^ (n + 1) * g n s
  obtain ⟨m, hm⟩ := cauchySeq_tendsto_of_complete <| cauchySeq_of_le_geometric (f := fun n => f 1 (n + 1) - f 1 n)
    q (B * (q ^ 2 * t + 2 * q + t⁻¹)) h.q1 fun n => by
      --> n : ℕ
      --> ⊢ dist (f 1 (n + 1) - f 1 n) (f 1 (n + 1 + 1) - f 1 (n + 1)) ≤ B * (q ^ 2 * t + 2 * q + t⁻¹) * q ^ n
      rw [dist_eq_norm']
      --> ⊢ ‖f 1 (n + 1 + 1) - f 1 (n + 1) - (f 1 (n + 1) - f 1 n)‖ ≤ B * (q ^ 2 * t + 2 * q + t⁻¹) * q ^ n
      refine maxp' ht (hg n) fun s hs => ?_
      --> s : ℂ;  hs : ‖s‖ = t
      --> ⊢ ‖f (fun x => s) (n + 2) - f (fun x => s) (n + 1) - (f (fun x => s) (n + 1) - f (fun x => s) n)‖ ≤ t ^ (n + 1) * (B * (q ^ 2 * t + 2 * q + t⁻¹) * q ^ n)
      grw [norm_sub_le, norm_sub_le, norm_sub_le, h.bd s hs, h.bd s hs, h.bd s hs]
      --> ⊢ B * q ^ (n + 2) * t ^ (n + 2) + B * q ^ (n + 1) * t ^ (n + 1) + (B * q ^ (n + 1) * t ^ (n + 1) + B * q ^ n * t ^ n) ≤ …
      apply le_of_eq; field_simp; /-> ⊢ B * (q ^ (n + 2) * t ^ (n + 2) + q ^ (n + 1) * t ^ (n + 1) + (q ^ (n + 1) * t ^ (n + 1) + q ^ n * t ^ n)) * t = B * t ^ (n + 1) * q ^ n * (q * t * (q * t + 2) + 1) -/ ring
  --> m : ℂ;  hm : Tendsto (fun n => f 1 (n + 1) - f 1 n) atTop (𝓝 m)
  refine ⟨m, .diff (h.f0 _) hm, ?_⟩
  --> ⊢ ‖m‖ ≤ (t ^ 2 - 1) ^ 2 / t ^ 3 * S
  have t2 : 0 < t ^ 2 - t := by nlinarith
  have t3 : 0 < t ^ 2 - 1 := by nlinarith
  refine le_of_le_of_eq (le_of_tendsto_of_tendsto' hm.norm (((((tendsto_pow_atTop_nhds_zero_of_lt_one hq h.q1).const_mul
    (B * (q * t + t⁻¹))).div_const ((t ^ 2 - t) ^ 2)).const_add (S / t ^ 3)).mul_const ((t ^ 2 - 1) ^ 2)) fun n => ?_) (by ring)
  --> n : ℕ
  --> ⊢ ‖f 1 (n + 1) - f 1 n‖ ≤ (S / t ^ 3 + B * (q * t + t⁻¹) * q ^ n / (t ^ 2 - t) ^ 2) * (t ^ 2 - 1) ^ 2
  have H (s : ℂ) (hs : s ≠ 0) : f (fun _ => s) 1 + ∑ i ∈ range n, g i s = (s - 1) ^ 2 / s *
      ∑ i ∈ range (n + 1), f (fun _ => s) i / s ^ i + (f (fun _ => s) (n + 1) / s ^ n - f (fun _ => s) n / s ^ (n + 1)) := by
    induction n with
    --> ⊢ f (fun x => s) 1 + ∑ i ∈ range 0, g i s = (s - 1) ^ 2 / s * ∑ i ∈ range (0 + 1), f (fun x => s) i / s ^ i + (f (fun x => s) (0 + 1) / s ^ 0 - f (fun x => s) 0 / s ^ (0 + 1))
    | zero => simp [h.f0]
    | succ n ih =>
      --> ih : f (fun x => s) 1 + ∑ i ∈ range n, g i s = (s - 1) ^ 2 / s * ∑ i ∈ range (n + 1), f (fun x => s) i / s ^ i + (f (fun x => s) (n + 1) / s ^ n - f (fun x => s) n / s ^ (n + 1))
      --> ⊢ f (fun x => s) 1 + ∑ i ∈ range (n + 1), g i s = (s - 1) ^ 2 / s * ∑ i ∈ range (n + 1 + 1), f (fun x => s) i / s ^ i + (f (fun x => s) (n + 1 + 1) / s ^ (n + 1) - f (fun x => s) (n + 1) / s ^ (n + 1 + 1))
      rw [sum_range_succ, ← add_assoc, ih, sum_range_succ _ (n + 1), ← mul_div_cancel_left₀ (g n s) (pow_ne_zero (n + 1) hs), ← (hg n).2]
      --> ⊢ (s - 1) ^ 2 / s * ∑ i ∈ range (n + 1), f (fun x => s) i / s ^ i + (f (fun x => s) (n + 1) / s ^ n - f (fun x => s) n / s ^ (n + 1)) + (f (fun x => s) (n + 2) - f (fun x => s) (n + 1) - (f (fun x => s) (n + 1) - f (fun x => s) n)) / s ^ (n + 1) = (s - 1) ^ 2 / s * (∑ x ∈ range (n + 1), f (fun x => s) x / s ^ x + f (fun x => s) (n + 1) / s ^ (n + 1)) + …
      generalize ∑ i ∈ range (n + 1), f (fun _ => s) i / s ^ i = X
      --> X : ℂ  ⊢ (s - 1) ^ 2 / s * X + … + … = (s - 1) ^ 2 / s * (X + …) + …
      field_simp; /-> ⊢ ((s - 1) ^ 2 * X * s ^ n * s ^ (n + 1) + s * (f (fun x => s) (n + 1) * s ^ (n + 1) - s ^ n * f (fun x => s) n) + s * s ^ n * …) * s ^ (n + 1 + 1) = s ^ n * ((s - 1) ^ 2 * (X * s ^ (n + 1) + f (fun x => s) (n + 1)) * s ^ (n + 1 + 1) + s * (f (fun x => s) (n + 2) * s ^ (n + 1 + 1) - f (fun x => s) (n + 1) * s ^ (n + 1))) -/ ring

  --> H : ∀ (s : ℂ), s ≠ 0 → f (fun x => s) 1 + ∑ i ∈ range n, g i s = (s - 1) ^ 2 / s * ∑ i ∈ range (n + 1), f (fun x => s) i / s ^ i + (f (fun x => s) (n + 1) / s ^ n - f (fun x => s) n / s ^ (n + 1))
  have hl (s : ℂ) (hs : ‖s‖ ≤ t) : t ^ 2 - t ≤ ‖t ^ 2 - s‖ := by grw [← norm_sub_norm_le, hs]; /-> ⊢ t ^ 2 - t ≤ ‖↑t ^ 2‖ - t -/ simp
  rw [← div_le_iff₀ (by positivity)]
  --> ⊢ ‖f 1 (n + 1) - f 1 n‖ / (t ^ 2 - 1) ^ 2 ≤ S / t ^ 3 + B * (q * t + t⁻¹) * q ^ n / (t ^ 2 - t) ^ 2
  convert! maxp ht (g := fun s => (f (fun _ => s) 1 + ∑ i ∈ range n, g i s) / (t ^ 2 - s) ^ 2) (fun s hs => ?_) fun s hs => ?_ using 1
  --> ⊢ ‖f 1 (n + 1) - f 1 n‖ / (t ^ 2 - 1) ^ 2 = ‖(f (fun x => 1) 1 + ∑ i ∈ range n, g i 1) / (↑t ^ 2 - 1) ^ 2‖
  · rw [H 1 one_ne_zero, norm_div, norm_pow]; congr 1
    --> ⊢ ‖f 1 (n + 1) - f 1 n‖ = ‖(1 - 1) ^ 2 / 1 * ∑ i ∈ range (n + 1), f (fun x => 1) i / 1 ^ i + (f (fun x => 1) (n + 1) / 1 ^ n - f (fun x => 1) n / 1 ^ (n + 1))‖
    · simp; /-> ⊢ ‖f 1 (n + 1) - f 1 n‖ = ‖f (fun x => 1) (n + 1) - f (fun x => 1) n‖ -/ rfl
    --> ⊢ (t ^ 2 - 1) ^ 2 = ‖↑t ^ 2 - 1‖ ^ 2
    · norm_cast; /-> ⊢ (t ^ 2 - 1) ^ 2 = ‖t ^ 2 - 1‖ ^ 2 -/ simp
  --> s : ℂ;  hs : ‖s‖ ≤ t
  --> ⊢ DifferentiableAt ℂ (fun s => (f (fun x => s) 1 + ∑ i ∈ range n, g i s) / (↑t ^ 2 - s) ^ 2) s
  · exact (((h.p 1).diff s).add (DifferentiableAt.fun_sum fun n _ => (hg n).1 s)).div (by fun_prop)
      (pow_ne_zero 2 (norm_pos_iff.1 (t2.trans_le (hl s hs))))
  --> s : ℂ;  hs : ‖s‖ = t  ⊢ ‖(f (fun x => s) 1 + ∑ i ∈ range n, g i s) / (↑t ^ 2 - s) ^ 2‖ ≤ …
  have e : ‖s - 1‖ ^ 2 = ‖t ^ 2 - s‖ ^ 2 / t ^ 2 := by
    have := Complex.sq_norm s
    --> this : ‖s‖ ^ 2 = Complex.normSq s
    rw [hs] at this
    --> this : t ^ 2 = Complex.normSq s
    rw [eq_div_iff (by positivity), ← Complex.ofReal_pow, this]
    --> ⊢ ‖s - 1‖ ^ 2 * Complex.normSq s = ‖↑(Complex.normSq s) - s‖ ^ 2
    simp [Complex.sq_norm, Complex.normSq_apply]; /-> ⊢ ((s.re - 1) * (s.re - 1) + s.im * s.im) * (s.re * s.re + s.im * s.im) = (s.re * s.re + s.im * s.im - s.re) * (s.re * s.re + s.im * s.im - s.re) + s.im * s.im -/ ring
  have := t2.trans_le (hl s hs.le)
  --> this : 0 < ‖↑t ^ 2 - s‖
  grw [H s (norm_pos_iff.1 (by linarith)), add_div, norm_add_le]
  --> ⊢ ‖((s - 1) ^ 2 / s * ∑ i ∈ range (n + 1), f (fun x => s) i / s ^ i) / (↑t ^ 2 - s) ^ 2‖ + ‖(f (fun x => s) (n + 1) / s ^ n - f (fun x => s) n / s ^ (n + 1)) / (↑t ^ 2 - s) ^ 2‖ ≤ …
  simp only [norm_div, norm_mul, norm_pow, e, hs]
  --> ⊢ ‖↑t ^ 2 - s‖ ^ 2 / t ^ 2 / t * ‖…‖ / ‖↑t ^ 2 - s‖ ^ 2 + ‖f (fun x => s) (n + 1) / s ^ n - f (fun x => s) n / s ^ (n + 1)‖ / ‖↑t ^ 2 - s‖ ^ 2 ≤ …
  apply add_le_add
  --> ⊢ ‖↑t ^ 2 - s‖ ^ 2 / t ^ 2 / t * ‖∑ i ∈ range (n + 1), f (fun x => s) i / s ^ i‖ / ‖↑t ^ 2 - s‖ ^ 2 ≤ S / t ^ 3
  · grw [norm_sum_le]
    --> ⊢ (‖↑t ^ 2 - s‖ ^ 2 / t ^ 2 / t * ∑ i ∈ range (n + 1), ‖f (fun x => s) i / s ^ i‖) / ‖↑t ^ 2 - s‖ ^ 2 ≤ S / t ^ 3
    simp only [norm_div, norm_pow, hs]
    --> ⊢ (‖↑t ^ 2 - s‖ ^ 2 / t ^ 2 / t * ∑ x ∈ range (n + 1), ‖f (fun x => s) x‖ / t ^ x) / ‖↑t ^ 2 - s‖ ^ 2 ≤ S / t ^ 3
    grw [hS s hs]
    --> ⊢ ‖↑t ^ 2 - s‖ ^ 2 / t ^ 2 / t * S / ‖↑t ^ 2 - s‖ ^ 2 ≤ S / t ^ 3
    apply le_of_eq; /-> ⊢ ‖↑t ^ 2 - s‖ ^ 2 / t ^ 2 / t * S / ‖↑t ^ 2 - s‖ ^ 2 = S / t ^ 3 -/ field_simp
  --> ⊢ ‖f (fun x => s) (n + 1) / s ^ n - f (fun x => s) n / s ^ (n + 1)‖ / ‖↑t ^ 2 - s‖ ^ 2 ≤ B * (q * t + t⁻¹) * q ^ n / (t ^ 2 - t) ^ 2
  · grw [← hl s hs.le, norm_sub_le, norm_div, norm_div, h.bd s hs, h.bd s hs]
    --> ⊢ (B * q ^ (n + 1) * t ^ (n + 1) / ‖s ^ n‖ + B * q ^ n * t ^ n / ‖s ^ (n + 1)‖) / (t ^ 2 - t) ^ 2 ≤ …
    simp only [norm_pow, hs]
    --> ⊢ (B * q ^ (n + 1) * t ^ (n + 1) / t ^ n + B * q ^ n * t ^ n / t ^ (n + 1)) / (t ^ 2 - t) ^ 2 ≤ …
    apply le_of_eq; congr 1; field_simp; /-> ⊢ B * (q ^ (n + 1) * (t ^ (n + 1)) ^ 2 + (t ^ n) ^ 2 * q ^ n) * t = B * t ^ (n + 1) * t ^ n * q ^ n * (q * t ^ 2 + 1) -/ ring
end Af

@[simp] def mw (m : L → ℝ) : List L → ℝ | [] => 1 | a :: w => m a * mw m w
def nr (z : ℝ) (n : ℕ) (y : Vec) : ℝ := ∑ w ∈ words n, mw (mu z) w * ‖y w‖ ^ 2
lemma mu_pos (hz : 0 < z) (a) : 0 < mu z a := by unfold mu; /-> ⊢ 0 < if st a = true then z else if a = 1 then 1 / 2 else 1 -/ split_ifs <;> positivity
lemma mw_pos (hz : 0 < z) (w) : 0 < mw (mu z) w := by induction w <;> simp [*, mu_pos]
lemma nr_nn (hz : 0 < z) (n y) : 0 ≤ nr z n y := sum_nonneg fun w _ => by have := mw_pos hz w; /-> this : 0 < mw (mu z) w  ⊢ 0 ≤ mw (mu z) w * ‖y w‖ ^ 2 -/ positivity
lemma norm_ms (hz : 0 < z) (w) : ‖ms z w‖ = mw (mu z) w := by
  have : ∀ p a, |cup p a| = 1 := by decide
  induction w <;> simp [*, ms, (mu_pos hz _).le, ← Int.cast_abs]
lemma pr_le (hz : 0 < z) (n u v) : ‖pr z n u v‖ ≤ √(nr z n u) * √(nr z n v) := by
  have := fun w => (mw_pos hz w).le
  --> this : ∀ (w : List L), 0 ≤ mw (mu z) w
  grw [pr, nr, nr, ← Real.sum_sqrt_mul_sqrt_le _ (fun w => mul_nonneg (this w) (sq_nonneg _))
    fun w => mul_nonneg (this w) (sq_nonneg _), norm_sum_le]
  --> ⊢ ∑ i ∈ words n, ‖ms z i * u i * v i‖ ≤ ∑ i ∈ words n, √(mw (mu z) i * ‖u i‖ ^ 2) * √(mw (mu z) i * ‖v i‖ ^ 2)
  scongr w _
  --> w : List L;  a✝ : w ∈ words n
  --> ⊢ ‖ms z w * u w * v w‖ ≤ √(mw (mu z) w * ‖u w‖ ^ 2) * √(mw (mu z) w * ‖v w‖ ^ 2)
  simp [norm_ms hz]
  --> ⊢ mw (mu z) w * ‖u w‖ * ‖v w‖ ≤ √(mw (mu z) w) * ‖u w‖ * (√(mw (mu z) w) * ‖v w‖)
  rw [mul_mul_mul_comm, Real.mul_self_sqrt (this w), mul_assoc]

def Bd (z t x : ℝ) (v : Fam) (B : ℝ) : Prop := ∀ s : ℂ, ‖s‖ = t → ∀ n, ∑ i ∈ range n, x ^ i * nr z i (v fun _ => s) ≤ B
def Ob (z t : ℝ) (k : ℕ) (K C : ℝ) : Prop := 0 ≤ K ∧ 0 ≤ C ∧
  ∀ s : ℂ, ‖s‖ = t → ∀ n y, nr z n ((U z (fun _ => s) ^ k) (Tab y)) ≤ (K * C ^ n) ^ 2 * nr z n y

def Nul (d : Fam) : Prop := (∀ τ w, τ 0 = 0 → d τ w = 0) ∨ ∀ τ (w : List L), τ w.length = 0 → d τ w = 0

def G (z : ℝ) (k : ℕ) (u v : Vec) (n : ℕ) : ℂ := pr z n u ((U z 1 ^ k) (Tab v))

lemma pr_Tab (n u v) : pr z n u (Tab v) = pr z n (Tab u) v := by simp [pr, Tab_apply]
@[simp] lemma Tab_Tab (v) : Tab (Tab v) = Tab v := by ext; simp only [Tab_apply]; /-> x✝ : List L  ⊢ (if keep x✝ then if keep x✝ then v x✝ else 0 else 0) = if keep x✝ then v x✝ else 0 -/ grind
lemma pr_add (n u v w) : pr z n u (v + w) = pr z n u v + pr z n u w := by simp [pr, mul_add, sum_add_distrib]
lemma pr_sub (n u v w) : pr z n u (v - w) = pr z n u v - pr z n u w := by simp [pr, mul_sub]
lemma pr_smul (n u v) (c : ℂ) : pr z n u (c • v) = c * pr z n u v := by simp [pr, mul_sum, mul_left_comm]
lemma G_r (k u v n) : G z (k + 1) u v n = G z k u (T z 1 (Tab v)) n := rfl
lemma G_l (k u v n) : G z (k + 1) u v n = G z k (T z 1 (Tab u)) v n := by
  rw [G, G, ← pr_T, ← pr_Tab, pow_succ']; /-> ⊢ pr z n u ((U z 1 * U z 1 ^ k) (Tab v)) = pr z n u (Tab ((T z 1) ((U z 1 ^ k) (Tab v)))) -/ rfl
lemma G_comm (k u v) : G z k u v = G z k v u := by
  ext n
  --> n : ℕ  ⊢ G z k u v n = G z k v u n
  induction k generalizing u v with
  --> ⊢ G z 0 u v n = G z 0 v u n
  | zero => exact (pr_Tab ..).trans (pr_comm ..)
  --> ih : ∀ (u v : Vec), G z k u v n = G z k v u n  ⊢ G z (k + 1) u v n = G z (k + 1) v u n
  | succ k ih => rw [G_r, G_l, ih]
lemma G_add (k u v w) : G z k u (v + w) = fun n => G z k u v n + G z k u w n := by ext; /-> ⊢ G z k u (v + w) x✝ = G z k u v x✝ + G z k u w x✝ -/ simp [G, pr_add]

structure Apr (z t x C : ℝ) (K : ℕ → ℝ) : Prop where
  z0 : 0 < z
  t1 : 1 < t
  lt : C < x * t
  ob : ∀ k, Ob z t k (K k) C

lemma Apr.fam (H : Apr z t x C K) {u v A B} (hu : Ad u) (hv : Ad v) (a : Bd z t x u A) (b : Bd z t x v B) (k) :
    (Nul u → Lim (G z k (u 1) (v 1)) 0) ∧ ∃ m, Lim (G z k (u 1) (v 1)) m ∧ ‖m‖ ≤ (t ^ 2 - 1) ^ 2 / t ^ 3 * (K k * (√A * √B)) := by
  obtain ⟨hz, ht, hC, ob⟩ := H
  --> hz : 0 < z;  ht : 1 < t;  hC : C < x * t;  ob : ∀ (k : ℕ), Ob z t k (K k) C
  obtain ⟨K0, C0, ob⟩ := ob k
  --> K0 : 0 ≤ K k;  C0 : 0 ≤ C
  --> ob : ∀ (s : ℂ), ‖s‖ = t → ∀ (n : ℕ) (y : Vec), nr z n (((U z fun x => s) ^ k) (Tab y)) ≤ (K k * C ^ n) ^ 2 * nr z n y
  have x0 : 0 < x := by nlinarith
  let f (τ n) := pr z n (u τ) ((U z τ ^ k) (Tab (v τ)))
  let c (s : ℂ) (n) := √(x ^ n * nr z n (u fun _ => s)) * √(x ^ n * nr z n (v fun _ => s))
  have nn (n y) : 0 ≤ x ^ n * nr z n y := mul_nonneg (by positivity) (nr_nn hz _ _)
  have h1 (s : ℂ) (hs : ‖s‖ = t) (n) : ∑ i ∈ range n, c s i ≤ √A * √B := by
    grw [← a s hs n, ← b s hs n]
    --> ⊢ ∑ i ∈ range n, c s i ≤ √(∑ i ∈ range n, x ^ i * nr z i (u fun x => s)) * √(∑ i ∈ range n, x ^ i * nr z i (v fun x => s))
    exact Real.sum_sqrt_mul_sqrt_le _ (fun _ => nn ..) fun _ => nn ..
  have h2 (s : ℂ) (hs : ‖s‖ = t) (n) : ‖f (fun _ => s) n‖ ≤ K k * c s n * (C / (x * t)) ^ n * t ^ n := by
    simp only [f, c]
    --> ⊢ ‖pr z n (u fun x => s) (((U z fun x => s) ^ k) (Tab (v fun x => s)))‖ ≤ K k * (√(x ^ n * nr z n (u fun x => s)) * √(x ^ n * nr z n (v fun x => s))) * (C / (x * t)) ^ n * t ^ n
    grw [pr_le hz, ob s hs]
    --> ⊢ √(nr z n (u fun x => s)) * √((K k * C ^ n) ^ 2 * nr z n (v fun x => s)) ≤ …
    simp (disch := positivity) only [Real.sqrt_mul, Real.sqrt_sq]
    --> ⊢ √(nr z n (u fun x => s)) * (K k * C ^ n * √(nr z n (v fun x => s))) ≤ K k * (√(x ^ n) * √(nr z n (u fun x => s)) * (√(x ^ n) * √(nr z n (v fun x => s)))) * (C / (x * t)) ^ n * t ^ n
    rw [div_pow, mul_pow]; field_simp; /-> ⊢ √(nr z n (u fun x => s)) * K k * C ^ n * √(nr z n (v fun x => s)) * x ^ n ≤ √(nr z n (u fun x => s)) * K k * C ^ n * √(nr z n (v fun x => s)) * √(x ^ n) ^ 2 -/ rw [Real.sq_sqrt (by positivity)]
  --> h2 : ∀ (s : ℂ), ‖s‖ = t → ∀ (n : ℕ), ‖f (fun x => s) n‖ ≤ K k * c s n * (C / (x * t)) ^ n * t ^ n
  have hw := hv.tab.U (z := z) k
  --> hw : Ad fun τ => (U z τ ^ k) (Tab (v τ))
  have h : Af t (C / (x * t)) (K k * (√A * √B)) f := by
    refine ⟨ht, by positivity, (div_lt_one (by positivity)).2 hC, fun τ => ?_, fun n => ?_, ?_, fun s hs n => ?_⟩
    --> τ : ℕ → ℂ  ⊢ f τ 0 = 0
    · simp [f, pr, hu.od τ [] (by decide)]
    --> n : ℕ  ⊢ ∀ (o : ℕ), Poly fun τ => f (shf o τ) n
    · exact (Poly.sum fun w => ((Poly.const _).mul (hu.poly w)).mul (hw.poly w)).shf
    --> ⊢ ∀ (τ : ℕ → ℂ) (n m k : ℕ), τ n = 0 → k = n + m → f τ k = f (shf n τ) m + f τ n
    · rintro τ n m _ h rfl
      --> τ : ℕ → ℂ;  n m : ℕ;  h : τ n = 0  ⊢ f τ (n + m) = f (shf n τ) m + f τ n
      exact (hu.sp τ n h).pr (hw.sp τ n h) (hu.od _) (hu.od _) m
    --> s : ℂ;  hs : ‖s‖ = t;  n : ℕ  ⊢ ‖f (fun x => s) n‖ ≤ K k * (√A * √B) * (C / (x * t)) ^ n * t ^ n
    · grw [h2 s hs, ← h1 s hs (n + 1), ← single_le_sum (fun i _ => by positivity) (self_mem_range_succ n)]
  refine ⟨fun g => h.null (g.imp ?_ ?_), h.conn fun s hs n => ?_⟩
  --> g : Nul u
  --> ⊢ (∀ (τ : ℕ → ℂ) (w : List L), τ 0 = 0 → u τ w = 0) → ∀ (τ : ℕ → ℂ) (n : ℕ), τ 0 = 0 → f τ n = 0
  iterate 2 exact fun g τ n h => sum_eq_zero fun w hw => by simp [g τ w (by simp_all only [mem_words])]
  --> s : ℂ;  hs : ‖s‖ = t;  n : ℕ  ⊢ ∑ i ∈ range n, ‖f (fun x => s) i‖ / t ^ i ≤ K k * (√A * √B)
  grw [← h1 s hs n, mul_sum]
  --> ⊢ ∑ i ∈ range n, ‖f (fun x => s) i‖ / t ^ i ≤ ∑ i ∈ range n, K k * c s i
  scongr i _
  --> i : ℕ;  a✝ : i ∈ range n  ⊢ ‖f (fun x => s) i‖ / t ^ i ≤ K k * c s i
  grw [h2 s hs, h.q1]
  --> ⊢ K k * c s i * 1 ^ i * t ^ i / t ^ i ≤ K k * c s i
  field_simp; /-> ⊢ K k * c s i * 1 ^ i ≤ K k * c s i -/ simp

inductive Good (z t x A : ℝ) : Vec → Prop
  | base {v} : Ad v → Bd z t x v A → Good z t x A (v 1)
  | add {u d B} : Good z t x A u → Ad d → Bd z t x d B → Nul d → Good z t x A (u + d 1)

lemma Apr.good (H : Apr z t x C K) {u v A B} (a : Good z t x A u) (b : Good z t x B v) (k) :
    ∃ m, Lim (G z k u v) m ∧ ‖m‖ ≤ (t ^ 2 - 1) ^ 2 / t ^ 3 * (K k * (√A * √B)) := by
  have h {d B v A u m} (hd : Ad d) (b : Bd z t x d B) (n : Nul d) (g : Good z t x A v) (h : Lim (G z k v u) m) :
      Lim (G z k v (u + d 1)) m := by
    rw [G_add, ← add_zero m, G_comm _ _ (d 1)]
    --> ⊢ Lim (fun n => G z k v u n + G z k (d 1) v n) (m + 0)
    refine h.add ?_; clear h
    --> ⊢ Lim (G z k (d 1) v) 0
    induction g with
    --> b✝ : Good z t x B✝ v✝¹;  hv : Ad v✝;  a : Bd z t x v✝ A  ⊢ Lim (G z k (d 1) (v✝ 1)) 0
    | base hv a => exact (H.fam hd hv b a k).1 n
    --> a✝² : Good z t x A✝ u✝¹;  b✝ : Good z t x B✝¹ v✝;  a✝¹ : Good z t x A u✝;  hv : Ad d✝
    --> a : Bd z t x d✝ B✝;  a✝ : Nul d✝;  ih : Lim (G z k (d 1) u✝) 0  ⊢ Lim (G z k (d 1) (u✝ + d✝ 1)) 0
    | add _ hv a _ ih => simpa [G_add] using ih.add ((H.fam hd hv b a k).1 n)
  induction b with
  --> d✝ : Fam;  a✝ : Good z t x B u✝;  p : Ad d✝;  q : Bd z t x d✝ B✝;  r : Nul d✝
  --> ih : ∃ m, Lim (G z k u u✝) m ∧ ‖m‖ ≤ (t ^ 2 - 1) ^ 2 / t ^ 3 * (K k * (√A * √B))
  --> ⊢ ∃ m, Lim (G z k u (u✝ + d✝ 1)) m ∧ ‖m‖ ≤ (t ^ 2 - 1) ^ 2 / t ^ 3 * (K k * (√A * √B))
  | add _ p q r ih => exact ih.imp fun m => And.imp_left (h p q r a)
  | base hv b =>
    --> v✝ : Fam;  hv : Ad v✝;  b : Bd z t x v✝ B
    --> ⊢ ∃ m, Lim (G z k u (v✝ 1)) m ∧ ‖m‖ ≤ (t ^ 2 - 1) ^ 2 / t ^ 3 * (K k * (√A * √B))
    induction a with
    --> hv : Ad v✝¹;  b : Bd z t x v✝¹ B;  hu : Ad v✝;  a : Bd z t x v✝ A
    --> ⊢ ∃ m, Lim (G z k (v✝ 1) (v✝¹ 1)) m ∧ ‖m‖ ≤ (t ^ 2 - 1) ^ 2 / t ^ 3 * (K k * (√A * √B))
    | base hu a => exact (H.fam hu hv a b k).2
    --> a✝ : Good z t x A u✝;  p : Ad d✝;  q : Bd z t x d✝ B✝;  r : Nul d✝
    --> ih : ∃ m, Lim (G z k u✝ (v✝ 1)) m ∧ ‖m‖ ≤ (t ^ 2 - 1) ^ 2 / t ^ 3 * (K k * (√A * √B))
    --> ⊢ ∃ m, Lim (G z k (u✝ + d✝ 1) (v✝ 1)) m ∧ ‖m‖ ≤ (t ^ 2 - 1) ^ 2 / t ^ 3 * (K k * (√A * √B))
    | add _ p q r ih => rw [G_comm] at ih ⊢; /-> ih : ∃ m, Lim (G z k (v✝ 1) u✝) m ∧ ‖m‖ ≤ (t ^ 2 - 1) ^ 2 / t ^ 3 * (K k * (√A * √B))  ⊢ ∃ m, Lim (G z k (v✝ 1) (u✝ + d✝ 1)) m ∧ ‖m‖ ≤ (t ^ 2 - 1) ^ 2 / t ^ 3 * (K k * (√A * √B)) -/ exact ih.imp fun m => And.imp_left (h p q r (.base hv b))

lemma schur_id {b ψ ρ : Vec} (hb : b = ψ - Tab ψ) (hρ : ρ = (2 : ℂ) • T z 1 ψ - ψ) (N n) :
    ∑ k ∈ range (n + 1), 2 ^ (k + 1) * pr z N b (T z 1 ((U z 1 ^ k) b)) = pr z N b b + pr z N ψ ρ +
      ∑ k ∈ range n, 2 ^ k * G z k ρ ρ N - 2 * (2 ^ n * G z n ρ ψ N) - 2 ^ n * G z n ψ ψ N + 2 ^ (n + 1) * G z (n + 1) ψ ψ N := by
  induction n with
  | zero =>
    --> ⊢ ∑ k ∈ range (0 + 1), … = pr z N b b + pr z N ψ ρ + ∑ k ∈ range 0, 2 ^ k * G z k ρ ρ N - 2 * (2 ^ 0 * G z 0 ρ ψ N) - 2 ^ 0 * G z 0 ψ ψ N + 2 ^ (0 + 1) * G z (0 + 1) ψ ψ N
    have h (v) : pr z N b v = pr z N ψ v - pr z N (Tab ψ) v := by simp only [pr_comm _ _ v, hb, pr_sub]
    simp [G, h]
    --> ⊢ 2 * (pr z N ψ ((T z 1) b) - pr z N (Tab ψ) ((T z 1) b)) = pr z N ψ b - pr z N (Tab ψ) b + pr z N ψ ρ - 2 * pr z N ρ (Tab ψ) - pr z N ψ (Tab ψ) + 2 * pr z N ψ ((U z 1) (Tab ψ))
    rw [pr_comm _ ρ]
    --> ⊢ … = … - 2 * pr z N (Tab ψ) ρ - pr z N ψ (Tab ψ) + 2 * pr z N ψ ((U z 1) (Tab ψ))
    simp [hb, hρ, pr_sub, pr_smul, U, pr_Tab, pr_T N ψ (Tab ψ), pr_comm N (T z 1 ψ)]; /-> ⊢ 2 * (pr z N ψ ((T z 1) ψ) - pr z N (Tab ψ) ((T z 1) ψ) - (pr z N (Tab ψ) ((T z 1) ψ) - pr z N (Tab ψ) ((T z 1) (Tab ψ)))) = 2 * pr z N ψ ((T z 1) ψ) - pr z N (Tab ψ) ψ - 2 * (2 * pr z N (Tab ψ) ((T z 1) ψ) - pr z N (Tab ψ) ψ) - pr z N (Tab ψ) ψ + 2 * pr z N (Tab ψ) ((T z 1) (Tab ψ)) -/ ring
  | succ n ih =>
    --> ih : ∑ k ∈ range (n + 1), 2 ^ (k + 1) * pr z N b ((T z 1) ((U z 1 ^ k) b)) = pr z N b b + pr z N ψ ρ + ∑ k ∈ range n, 2 ^ k * G z k ρ ρ N - 2 * (2 ^ n * G z n ρ ψ N) - 2 ^ n * G z n ψ ψ N + 2 ^ (n + 1) * G z (n + 1) ψ ψ N
    --> ⊢ ∑ k ∈ range (n + 1 + 1), … = pr z N b b + pr z N ψ ρ + ∑ k ∈ range (n + 1), 2 ^ k * G z k ρ ρ N - 2 * (2 ^ (n + 1) * G z (n + 1) ρ ψ N) - 2 ^ (n + 1) * G z (n + 1) ψ ψ N + 2 ^ (n + 1 + 1) * G z (n + 1 + 1) ψ ψ N
    have e : Tab (T z 1 b) = (2⁻¹ : ℂ) • (Tab ρ + Tab ψ) - Tab (T z 1 (Tab ψ)) := by simp [hb, hρ]
    have h (v) : G z n (T z 1 b) v N = 2⁻¹ * (G z n v ρ N + G z n v ψ N) - G z (n + 1) v ψ N := by
      rw [G_comm, G_r]; /-> ⊢ G z n v ((T z 1) b) N = 2⁻¹ * (G z n v ρ N + G z n v ψ N) - G z n v ((T z 1) (Tab ψ)) N -/ simp only [G, e, map_sub, map_add, map_smul, pr_sub, pr_add, pr_smul]
    have e : pr z N b (T z 1 ((U z 1 ^ (n + 1)) b)) = G z n (T z 1 b) (T z 1 b) N := pr_T ..
    rw [sum_range_succ, ih, sum_range_succ, e, h, G_l (n + 1)]
    simp only [G_r, G_comm _ _ (T z 1 b), h, G_comm _ _ ρ, G_comm _ (T z 1 (Tab ψ)) ψ]
    ring

theorem Apr.schur (H : Apr z t x C K) {Kt} (hK : HasSum (fun k => 2 ^ k * K k) Kt) {b ψ ρ : Vec} (hb : b = ψ - Tab ψ)
    (hρ : ρ = (2 : ℂ) • T z 1 ψ - ψ) {A ε R b0} {J : ℕ → ℂ} (e0 : 0 ≤ ε) (a : Good z t x A ψ) (r : Good z t x ε ρ)
    (hB : Lim (pr z · b b) b0) (hR : Lim (pr z · ψ ρ) R) (hJ : ∀ k, Lim (pr z · b (T z 1 ((U z 1 ^ k) b))) (J k))
    {I} (hI : HasSum (fun k => 2 ^ (k + 1) * J k) I) : ‖I - b0 - R‖ ≤ (t ^ 2 - 1) ^ 2 / t ^ 3 * ε * Kt := by
  choose m1 l1 b1 using H.good r r
  --> m1 : ℕ → ℂ;  l1 : ∀ (k : ℕ), Lim (G z k ρ ρ) (m1 k)
  --> b1 : ∀ (k : ℕ), ‖m1 k‖ ≤ (t ^ 2 - 1) ^ 2 / t ^ 3 * (K k * (√ε * √ε))
  choose m2 l2 b2 using H.good r a
  --> m2 : ℕ → ℂ;  l2 : ∀ (k : ℕ), Lim (G z k ρ ψ) (m2 k)
  --> b2 : ∀ (k : ℕ), ‖m2 k‖ ≤ (t ^ 2 - 1) ^ 2 / t ^ 3 * (K k * (√ε * √A))
  choose m3 l3 b3 using H.good a a
  --> m3 : ℕ → ℂ;  l3 : ∀ (k : ℕ), Lim (G z k ψ ψ) (m3 k)
  --> b3 : ∀ (k : ℕ), ‖m3 k‖ ≤ (t ^ 2 - 1) ^ 2 / t ^ 3 * (K k * (√A * √A))
  have e (n) := tendsto_nhds_unique ((Lim.sum (fun k => (hJ k).mul (2 ^ (k + 1))) _).congr fun N => by
    --> n N : ℕ
    --> ⊢ (fun n_1 => ∑ k ∈ ?m.336 n, 2 ^ (k + 1) * pr z n_1 b ((T z 1) ((U z 1 ^ k) b))) N / ↑N = (fun n_1 => pr z n_1 b b + pr z n_1 ψ ρ + ∑ k ∈ range n, 2 ^ k * G z k ρ ρ n_1 - 2 * (2 ^ n * G z n ρ ψ n_1) - 2 ^ n * G z n ψ ψ n_1 + 2 ^ (n + 1) * G z (n + 1) ψ ψ n_1) N / ↑N
    beta_reduce; rw [schur_id hb hρ N n]) (((((hB.add hR).add (Lim.sum (fun k => (l1 k).mul (2 ^ k)) (range n))).sub
      (((l2 n).mul (2 ^ n)).mul 2)).sub ((l3 n).mul (2 ^ n))).add ((l3 (n + 1)).mul (2 ^ (n + 1))))
  --> e : ∀ (n : ℕ), ∑ k ∈ range (n + 1), 2 ^ (k + 1) * J k = b0 + R + ∑ k ∈ range n, 2 ^ k * m1 k - 2 * (2 ^ n * m2 n) - 2 ^ n * m3 n + 2 ^ (n + 1) * m3 (n + 1)
  have s {m : ℕ → ℂ} {c d} (h : ∀ k, ‖m k‖ ≤ c * (K k * d)) (k) : ‖2 ^ k * m k‖ ≤ c * d * (2 ^ k * K k) := by
    grw [norm_mul, h]; simp; apply le_of_eq; /-> ⊢ 2 ^ k * (c * (K k * d)) = c * d * (2 ^ k * K k) -/ ring
  have s' {m c d} (h) := (hK.mul_left _).summable.of_norm_bounded (@s m c d h)
  --> s' : ∀ {m : ℕ → ℂ} {c d : ℝ}, (∀ (k : ℕ), ‖m k‖ ≤ c * (K k * d)) → Summable fun i => 2 ^ i * m i
  rw [tendsto_nhds_unique ((hI.tendsto_sum_nat.comp (tendsto_add_atTop_nat 1)).congr e)
    (((((s' b1).hasSum.tendsto_sum_nat.const_add _).sub ((s' b2).tendsto_atTop_zero.const_mul _)).sub
      (s' b3).tendsto_atTop_zero).add ((s' b3).tendsto_atTop_zero.comp (tendsto_add_atTop_nat 1)))]
  --> ⊢ ‖b0 + R + ∑' (b : ℕ), 2 ^ b * m1 b - 2 * 0 - 0 + 0 - b0 - R‖ ≤ (t ^ 2 - 1) ^ 2 / t ^ 3 * ε * Kt
  convert! tsum_of_norm_bounded (hK.mul_left _) (s b1) using 2
  --> ⊢ b0 + R + ∑' (b : ℕ), 2 ^ b * m1 b - 2 * 0 - 0 + 0 - b0 - R = ∑' (i : ℕ), 2 ^ i * m1 i
  · ring
  --> ⊢ (t ^ 2 - 1) ^ 2 / t ^ 3 * ε = (t ^ 2 - 1) ^ 2 / t ^ 3 * (√ε * √ε)
  · rw [Real.mul_self_sqrt e0]

end
end SA
end

section -- S.Mat

/-! Weighted norms and Hermitian forms. -/
namespace SA
noncomputable section
open Finset Matrix
variable {ι κ : Type} [Fintype ι] [DecidableEq ι] [Fintype κ] [DecidableEq κ]

abbrev Mx (ι κ : Type) := Matrix ι κ ℂ
abbrev Sq (ι : Type) := Mx ι ι
def ns (w : ι → ℝ) (x : ι → ℂ) : ℝ := ∑ i, w i * ‖x i‖ ^ 2
def di (w : ι → ℝ) : Sq ι := diagonal fun i => w i
def dp (x y : ι → ℂ) : ℝ := (star x ⬝ᵥ y).re
def nq (M : Sq ι) (x : ι → ℂ) : ℝ := dp x (M *ᵥ x)
def sw (B : Mx κ ι) (M : Sq κ) : Sq ι := Bᴴ * M * B
variable {w v : ι → ℝ} {x y u : ι → ℂ} {M N : Sq ι} {c : ℝ}

lemma ns_nn (h : ∀ i, 0 ≤ w i) (x) : 0 ≤ ns w x := sum_nonneg fun i _ => mul_nonneg (h i) (sq_nonneg _)
@[simp] lemma ns_zero : ns w 0 = 0 := by simp [ns]
lemma ns_smul (s : ℂ) : ns w (s • x) = ‖s‖ ^ 2 * ns w x := by simp [ns, mul_sum, mul_pow, mul_left_comm]
lemma ns_le (h : ∀ i, 0 ≤ w i) (x i) : w i * ‖x i‖ ^ 2 ≤ ns w x := single_le_sum (f := fun i => w i * ‖x i‖ ^ 2) (fun i _ => mul_nonneg (h i) (sq_nonneg _)) (mem_univ i)
@[simp] lemma di_apply (i) : (di w *ᵥ x) i = w i * x i := mulVec_diagonal ..
@[simp] lemma di_H : (di w)ᴴ = di w := by simp [di]
@[simp] lemma di_T : (di w)ᵀ = di w := by simp [di]
@[simp] lemma di_one : di (1 : ι → ℝ) = 1 := by simp [di]
lemma di_mul : di w * di v = di (w * v) := by simp [di]
lemma dp_comm (x y : ι → ℂ) : dp x y = dp y x := by simp [dp, dotProduct, mul_comm]
lemma dp_add : dp x (y + u) = dp x y + dp x u := by simp [dp]
lemma add_dp : dp (y + u) x = dp y x + dp u x := by simp [dp]
lemma dp_smul : dp x (c • y) = c * dp x y := by simp [dp]
lemma dp_sum (y : L → ι → ℂ) : dp x (∑ a, y a) = ∑ a, dp x (y a) := by simp [dp, dotProduct_sum]
lemma dp_H (B : Mx κ ι) (y) : dp x (Bᴴ *ᵥ y) = dp (B *ᵥ x) y := by simp [dp, star_mulVec, dotProduct_mulVec]
@[simp] lemma nq_add : nq (M + N) x = nq M x + nq N x := by simp [nq, add_mulVec, dp_add]
@[simp] lemma nq_sub : nq (M - N) x = nq M x - nq N x := by simp [nq, sub_mulVec, dp]
@[simp] lemma nq_smul : nq (c • M) x = c * nq M x := by simp [nq, smul_mulVec, dp_smul]
@[simp] lemma nq_sum (M : L → Sq ι) : nq (∑ a, M a) x = ∑ a, nq (M a) x := by simp [nq, sum_mulVec, dp_sum]
@[simp] lemma nq_sw (B : Mx κ ι) (M) : nq (sw B M) x = nq M (B *ᵥ x) := by simp only [nq, sw, ← mulVec_mulVec, dp_H]
@[simp] lemma nq_di : nq (di w) x = ns w x := by
  simp [nq, dp, ns, dotProduct, Complex.sq_norm, Complex.normSq_apply]; scongr _ _; /-> x✝ : ι;  a✝ : x✝ ∈ univ  ⊢ (x x✝).re * (w x✝ * (x x✝).re) + (x x✝).im * (w x✝ * (x x✝).im) = w x✝ * ((x x✝).re * (x x✝).re + (x x✝).im * (x x✝).im) -/ ring
@[simp] lemma nq_one : nq 1 x = ns 1 x := by rw [← nq_di, di_one]
@[simp] lemma nq_zero : nq M 0 = 0 := by simp [nq, dp]
@[simp] lemma sw_H (B : Mx κ ι) (M) : (sw B M)ᴴ = sw B Mᴴ := by simp [sw, Matrix.mul_assoc]
lemma nq_two (h : Mᴴ = M) : nq M (x + y) = nq M x + 2 * dp x (M *ᵥ y) + nq M y := by
  have := dp_H M y (x := x)
  --> this : dp x (Mᴴ *ᵥ y) = dp (M *ᵥ x) y
  rw [h, dp_comm _ y] at this
  --> this : dp x (M *ᵥ y) = dp y (M *ᵥ x)
  simp only [nq, mulVec_add, dp_add, add_dp, this]; /-> ⊢ dp x (M *ᵥ x) + dp y (M *ᵥ x) + (dp y (M *ᵥ x) + dp y (M *ᵥ y)) = dp x (M *ᵥ x) + 2 * dp y (M *ᵥ x) + dp y (M *ᵥ y) -/ ring

lemma amg (h : 0 < c) (a b : ℝ) : 2 * (a * b) ≤ c⁻¹ * a ^ 2 + c * b ^ 2 := by
  field_simp; /-> ⊢ 2 * a * b * c ≤ a ^ 2 + b ^ 2 * c ^ 2 -/ nlinarith [sq_nonneg (a - c * b)]
lemma dp_le (x y : ι → ℂ) : dp x y ≤ ∑ i, ‖x i‖ * ‖y i‖ := by
  grw [dp, Complex.re_le_norm, dotProduct, norm_sum_le]; /-> ⊢ ∑ i, ‖star x i * y i‖ ≤ ∑ i, ‖x i‖ * ‖y i‖ -/ simp
lemma dp_ns (h : ∀ i, 0 < w i) (x y) : 2 * dp x y ≤ ns w⁻¹ x + ns w y := by
  grw [dp_le, mul_sum, ns, ns, ← sum_add_distrib]
  --> ⊢ ∑ i, 2 * (‖x i‖ * ‖y i‖) ≤ ∑ x_1, (w⁻¹ x_1 * ‖x x_1‖ ^ 2 + w x_1 * ‖y x_1‖ ^ 2)
  scongr i _; /-> i : ι;  a✝ : i ∈ univ  ⊢ 2 * (‖x i‖ * ‖y i‖) ≤ w⁻¹ i * ‖x i‖ ^ 2 + w i * ‖y i‖ ^ 2 -/ apply amg (h i)
lemma dot_ns (h : ∀ i, 0 < w i) (x y) : ‖x ⬝ᵥ y‖ ^ 2 ≤ ns w⁻¹ x * ns w y := by
  grw [dotProduct, norm_sum_le]
  --> ⊢ (∑ i, ‖x i * y i‖) ^ 2 ≤ ns w⁻¹ x * ns w y
  refine sum_sq_le_sum_mul_sum_of_sq_eq_mul _ ?_ ?_ ?_ <;> intro i _ <;> have := h i <;> simp [this]
  --> i : ι;  a✝ : i ∈ univ;  this : 0 < w i
  --> ⊢ (‖x i‖ * ‖y i‖) ^ 2 = (w i)⁻¹ * ‖x i‖ ^ 2 * (w i * ‖y i‖ ^ 2)
  field_simp
lemma sq_add {a b : ℝ} (h : 1 < a) (g : a + b ≤ a * b) (x y : ℂ) : ‖x + y‖ ^ 2 ≤ a * ‖x‖ ^ 2 + b * ‖y‖ ^ 2 := by
  have := amg (sub_pos.2 h) ‖y‖ ‖x‖
  --> this : 2 * (‖y‖ * ‖x‖) ≤ (a - 1)⁻¹ * ‖y‖ ^ 2 + (a - 1) * ‖x‖ ^ 2
  grw [(inv_le_iff_one_le_mul₀ (sub_pos.2 h)).2 (by linarith : 1 ≤ (b - 1) * _)] at this
  --> this : 2 * (‖y‖ * ‖x‖) ≤ (b - 1) * ‖y‖ ^ 2 + (a - 1) * ‖x‖ ^ 2
  grw [norm_add_le]; /-> ⊢ (‖x‖ + ‖y‖) ^ 2 ≤ a * ‖x‖ ^ 2 + b * ‖y‖ ^ 2 -/ linarith

end
end SA
end

section -- S.Geo


/-! Edge sets on a cylinder of circumference `M` (the plane if `M = 0`). -/
namespace SA
noncomputable section
open Finset Problem

abbrev Ed := ℤ × ℤ × Bool
def eg (M : ℕ) (s : Site) (d : L) : Ed :=
  ((s.1 + if d = 0 then 1 else 0) % M, s.2 + if d = 1 then 1 else 0, d = 1 ∨ d = 3)
def red (M : ℕ) (s : Site) : Site := (s.1 % M, s.2)
variable {M K N k : ℕ} {D F : Finset Ed} {s s' : Site} {d d' : L} {e : Ed}

lemma red_add (v : Site) : red M (s + v) = red M (s' + v) ↔ red M s = red M s' := by
  simp [red, Int.emod_add_cancel_right]
@[simp] lemma step_eq : step 0 = (1, 0) ∧ step 1 = (0, 1) ∧ step 2 = (-1, 0) ∧ step 3 = (0, -1) := by decide
lemma step_rev : ∀ d, step (d + 2) = -step d := by decide
lemma eg_eq : eg M s' d' = eg M s d ↔ d' = d ∧ red M s' = red M s ∨ d' = d + 2 ∧ red M s' = red M (s + step d) := by
  have : s'.1 % M = (s.1 + -1) % M ↔ (s'.1 + 1) % M = s.1 % M := by rw [← Int.emod_add_cancel_right 1]; /-> ⊢ (s'.1 + 1) % ↑M = (s.1 + -1 + 1) % ↑M ↔ (s'.1 + 1) % ↑M = s.1 % ↑M -/ simp
  fin_cases d <;> fin_cases d' <;> simp [eg, red, step, Int.emod_add_cancel_right, this]
  --> ⊢ s'.1 % ↑M = s.1 % ↑M → (s'.2 + 1 = s.2 ↔ s'.2 = s.2 + -1)
  omega
lemma eg_rev : eg M (s + step d) (d + 2) = eg M s d := by simp [eg_eq]
lemma eg_red (h : red M s = red M s') : eg M s = eg M s' := by ext1; /-> x✝ : L  ⊢ eg M s x✝ = eg M s' x✝ -/ simp [eg_eq, h]

def pat (M : ℕ) (D : Finset Ed) (s : Site) : Finset L := {d | eg M s d ∈ D}
@[simp] lemma mem_pat : d ∈ pat M D s ↔ eg M s d ∈ D := by simp [pat]
lemma pat_union : pat M (D ∪ F) s = pat M D s ∪ pat M F s := by ext; /-> a✝ : L  ⊢ a✝ ∈ pat M (D ∪ F) s ↔ a✝ ∈ pat M D s ∪ pat M F s -/ simp
lemma pat_sdiff : pat M (D \ F) s = pat M D s \ pat M F s := by ext; /-> a✝ : L  ⊢ a✝ ∈ pat M (D \ F) s ↔ a✝ ∈ pat M D s \ pat M F s -/ simp
lemma pat_mono (h : F ⊆ D) : pat M F s ⊆ pat M D s := fun _ => by simpa using @h _
@[simp] lemma pat_empty : pat M ∅ s = ∅ := by ext; /-> a✝ : L  ⊢ a✝ ∈ pat M ∅ s ↔ a✝ ∈ ∅ -/ simp
lemma pat_red (h : red M s = red M s') : pat M D s = pat M D s' := by rw [pat, eg_red h, pat]
abbrev ok2 (p : Finset L) : Prop := p = ∅ ∨ #p = 2
abbrev Rg (M K : ℕ) (x : ℤ) : Prop := 0 ≤ x % M ∧ x % M < K
def nc (M K : ℕ) : ℕ := if M = 0 then K + 1 else K
def Mid (M K : ℕ) (e : Ed) : Prop := M = 0 → e.2.2 = false → e.1 ≠ 0 ∧ e.1 ≠ K
def Val (M K : ℕ) (D : Finset Ed) : Prop := ∀ s : Site, Rg M K s.1 → ok2 (pat M D s)
def Anc (M K k : ℕ) (D : Finset Ed) : Prop := Val M K D ∧ ∀ F ⊆ D, Val M K F → (∀ e ∈ F, e.2.2 = false → ¬ (k : ℤ) ∣ e.1) → F = ∅
def Bx (M K N : ℕ) : Finset Ed := {e ∈ Ico (0 : ℤ) (nc M K) ×ˢ Ico (0 : ℤ) N ×ˢ univ | e.2.2 → e.1 < K ∧ 0 < e.2.1}
lemma mem_Bx : e ∈ Bx M K N ↔ 0 ≤ e.1 ∧ e.1 < nc M K ∧ 0 ≤ e.2.1 ∧ e.2.1 < N ∧ (e.2.2 → e.1 < K ∧ 0 < e.2.1) := by
  simp only [Bx, mem_filter, mem_product, mem_Ico, mem_univ, and_assoc, true_and]
def cnt (D : Finset Ed) (x : ℤ) : ℕ := #{e ∈ D | e.1 = x ∧ e.2.2 = false}

structure Geo (M K k : ℕ) : Prop where
  pos : 0 < K
  dvd : k ∣ K
  eq : M = K ∨ M = 0

lemma Geo.mod (g : Geo M K k) {x : ℕ} (h : x < nc M K) : (x : ℤ) % M = x := by
  by_cases m : M = 0
  --> m : M = 0
  · simp [m]
  --> m : ¬M = 0
  exact Int.emod_eq_of_lt (by omega) (by have := g.eq; /-> this : M = K ∨ M = 0  ⊢ ↑x < ↑M -/ grind [nc])
lemma le_nc : K ≤ nc M K ∧ nc M K ≤ K + 1 := by grind [nc]
lemma Geo.mod' (g : Geo M K k) {x : ℕ} (h : x < K) : (x : ℤ) % M = x := g.mod (h.trans_le le_nc.1)
lemma Geo.lt (g : Geo M K k) {x : ℕ} (h : x < K) : Rg M K x := by simpa [Rg, g.mod' h]
lemma Geo.rg (g : Geo K K k) (x) : Rg K K x :=
  have := g.pos; ⟨Int.emod_nonneg _ (by omega), Int.emod_lt_of_pos _ (by omega)⟩
lemma Geo.cover (g : Geo M K k) (h : e ∈ Bx M K N) : ∃ x < K, ∃ y < N, ∃ d, eg M ((x : ℕ), (y : ℕ)) d = e := by
  obtain ⟨x, y, b⟩ := e
  --> x y : ℤ;  b : Bool;  h : (x, y, b) ∈ Bx M K N
  --> ⊢ ∃ x_1 < K, ∃ y_1 < N, ∃ d, eg M (↑x_1, ↑y_1) d = (x, y, b)
  have := g.pos; have := @le_nc M K
  --> this✝ : 0 < K;  this : K ≤ nc M K ∧ nc M K ≤ K + 1
  simp [mem_Bx] at h
  --> h : 0 ≤ x ∧ x < ↑(nc M K) ∧ 0 ≤ y ∧ y < ↑N ∧ (b = true → x < ↑K ∧ 0 < y)
  lift x to ℕ using h.1; lift y to ℕ using h.2.2.1
  --> x y : ℕ;  h : 0 ≤ ↑x ∧ ↑x < ↑(nc M K) ∧ 0 ≤ ↑y ∧ ↑y < ↑N ∧ (b = true → ↑x < ↑K ∧ 0 < ↑y)
  --> ⊢ ∃ x_1 < K, ∃ y_1 < N, ∃ d, eg M (↑x_1, ↑y_1) d = (↑x, ↑y, b)
  have m := g.mod (x := x) (by omega)
  --> m : ↑x % ↑M = ↑x
  by_cases hx : x < K
  --> hx : x < K
  · exact ⟨x, hx, y, by omega, if b then 3 else 2, by cases b <;> simpa [eg]⟩
  --> hx : ¬x < K
  · exact ⟨x - 1, by omega, y, by omega, 0, by rw [Nat.cast_sub (by omega)]; simp [eg, m]; /-> ⊢ b = false -/ grind⟩

@[simp] lemma cnt_empty (x) : cnt ∅ x = 0 := (rfl)
lemma cnt_insert (h : e ∉ D) (x) : cnt (insert e D) x = cnt D x + if e.1 = x ∧ e.2.2 = false then 1 else 0 := by
  simp only [cnt, card_filter, sum_insert h, add_comm]
lemma cnt_union (h : Disjoint D F) (x) : cnt (D ∪ F) x = cnt D x + cnt F x := by simp only [cnt, card_filter, sum_union h]
lemma cnt_eq (h : D ⊆ Bx M K N) (x) : cnt D x = ∑ y ∈ range N, if (x, (y : ℤ), false) ∈ D then 1 else 0 := by
  rw [← card_filter]
  --> ⊢ cnt D x = #({i ∈ range N | (x, ↑i, false) ∈ D})
  refine (card_nbij (fun y : ℕ => (x, (y : ℤ), false)) (by intro; simp) (by intro; simp) ?_).symm
  --> ⊢ Set.SurjOn (fun y => (x, ↑y, false)) ↑… ↑({e ∈ D | e.1 = x ∧ e.2.2 = false})
  rintro ⟨a, b, c⟩ he
  --> a b : ℤ;  c : Bool;  he : (a, b, c) ∈ ↑({e ∈ D | e.1 = x ∧ e.2.2 = false})
  --> ⊢ (a, b, c) ∈ (fun y => (x, ↑y, false)) '' ↑({i ∈ range N | (x, ↑i, false) ∈ D})
  simp at he
  --> he : (a, b, c) ∈ D ∧ a = x ∧ c = false
  have := mem_Bx.1 (h he.1)
  --> this : 0 ≤ (a, b, c).1 ∧ (a, b, c).1 < ↑(nc M K) ∧ 0 ≤ (a, b, c).2.1 ∧ (a, b, c).2.1 < ↑N ∧ ((a, b, c).2.2 = true → (a, b, c).1 < ↑K ∧ 0 < (a, b, c).2.1)
  lift b to ℕ using this.2.2.1
  --> b : ℕ;  he : (a, ↑b, c) ∈ D ∧ a = x ∧ c = false
  --> this : 0 ≤ (a, ↑b, c).1 ∧ (a, ↑b, c).1 < ↑(nc M K) ∧ 0 ≤ (a, ↑b, c).2.1 ∧ (a, ↑b, c).2.1 < ↑N ∧ ((a, ↑b, c).2.2 = true → (a, ↑b, c).1 < ↑K ∧ 0 < (a, ↑b, c).2.1)
  --> ⊢ (a, ↑b, c) ∈ (fun y => (x, ↑y, false)) '' ↑({i ∈ range N | (x, ↑i, false) ∈ D})
  exact ⟨b, by grind, by simp [he]⟩

lemma Val.empty : Val M K ∅ := by simp [Val, ok2]
instance (p) : Decidable (ok2 p) := inferInstance
lemma Val.loc (h : Val M K D) (a : Val M K F) (f : F ⊆ D) (r : Rg M K s.1) (e : eg M s d ∈ D) : eg M s d ∈ F ↔ pat M F s ≠ ∅ :=
  mem_pat.symm.trans <| (by decide +kernel : ∀ p q d, ok2 p → ok2 q → q ⊆ p → d ∈ p → (d ∈ q ↔ q ≠ ∅)) _ _ _
    (h s r) (a s r) (pat_mono f) (mem_pat.2 e)
lemma Val.sdiff {G} (h : Val M K D) (a : Val M K F) (b : Val M K G) (f : F ⊆ D) (g : G ⊆ D) : Val M K (F \ G) := fun s k =>
  pat_sdiff ▸ (by decide +kernel : ∀ p q r, ok2 p → ok2 q → ok2 r → q ⊆ p → r ⊆ p → ok2 (q \ r)) _ _ _
    (h s k) (a s k) (b s k) (pat_mono f) (pat_mono g)

lemma Val.tele (h : Val M K D) (b : D ⊆ Bx M K N) {x : ℤ} (hx : Rg M K x) (n : ℕ) :
    ((∑ y ∈ range n, if (x % M, (y : ℤ), false) ∈ D then 1 else 0) + (∑ y ∈ range n, if ((x + 1) % M, (y : ℤ), false) ∈ D then 1 else 0)
      + if (x % M, (n : ℤ), true) ∈ D then 1 else 0) % 2 = 0 := by
  induction n with
  --> ⊢ (((∑ y ∈ range 0, …) + ∑ y ∈ range 0, …) + if (x % ↑M, ↑0, true) ∈ D then 1 else 0) % 2 = 0
  | zero => rw [if_neg fun k => by simpa using mem_Bx.1 (b k)]; /-> ⊢ (… + 0) % 2 = 0 -/ rfl
  | succ n ih =>
    --> ih : (((∑ y ∈ range n, if (x % ↑M, ↑y, false) ∈ D then 1 else 0) + ∑ y ∈ range n, if ((x + 1) % ↑M, ↑y, false) ∈ D then 1 else 0) + if (x % ↑M, ↑n, true) ∈ D then 1 else 0) % 2 = 0
    --> ⊢ (((∑ y ∈ range (n + 1), …) + ∑ y ∈ range (n + 1), …) + if (x % ↑M, ↑(n + 1), true) ∈ D then 1 else 0) % 2 = 0
    have := (by decide : ∀ p, ok2 p → (∑ d, if d ∈ p then 1 else 0) % 2 = 0) _ (h (x, n) hx)
    --> this : (∑ d, if d ∈ pat M D (x, ↑n) then 1 else 0) % 2 = 0
    rw [Fin.sum_univ_four] at this
    --> this : ((((if 0 ∈ pat M D (x, ↑n) then 1 else 0) + if 1 ∈ pat M D (x, ↑n) then 1 else 0) + if 2 ∈ pat M D (x, ↑n) then 1 else 0) + if 3 ∈ pat M D (x, ↑n) then 1 else 0) % 2 = 0
    simp [eg] at this
    --> this : ((((if ((x + 1) % ↑M, ↑n, false) ∈ D then 1 else 0) + if (x % ↑M, ↑n + 1, true) ∈ D then 1 else 0) + if (x % ↑M, ↑n, false) ∈ D then 1 else 0) + if (x % ↑M, ↑n, true) ∈ D then 1 else 0) % 2 = 0
    simp only [sum_range_succ, Nat.cast_succ]; /-> ⊢ (((∑ y ∈ range n, …) + if (x % ↑M, ↑n, false) ∈ D then 1 else 0) + ((∑ y ∈ range n, …) + if ((x + 1) % ↑M, ↑n, false) ∈ D then 1 else 0) + if (x % ↑M, ↑n + 1, true) ∈ D then 1 else 0) % 2 = 0 -/ omega

lemma Val.par (h : Val M K D) (g : Geo M K k) (b : D ⊆ Bx M K N) {x : ℕ} (hx : x < nc M K) : cnt D x % 2 = cnt D 0 % 2 := by
  induction x with
  --> hx : 0 < nc M K  ⊢ cnt D ↑0 % 2 = cnt D 0 % 2
  | zero => rfl
  | succ x ih =>
    --> ih : x < nc M K → cnt D ↑x % 2 = cnt D 0 % 2;  hx : x + 1 < nc M K
    --> ⊢ cnt D ↑(x + 1) % 2 = cnt D 0 % 2
    have l : x < K := by have := @le_nc M K; /-> this : K ≤ nc M K ∧ nc M K ≤ K + 1 -/ omega
    have := h.tele b (g.lt l) N
    --> this : (((∑ y ∈ range N, if (↑x % ↑M, ↑y, false) ∈ D then 1 else 0) + ∑ y ∈ range N, if ((↑x + 1) % ↑M, ↑y, false) ∈ D then 1 else 0) + if (↑x % ↑M, ↑N, true) ∈ D then 1 else 0) % 2 = 0
    rw [g.mod' l, ← Nat.cast_succ, g.mod hx, if_neg fun k => by simpa using mem_Bx.1 (b k), ← cnt_eq b, ← cnt_eq b] at this
    --> this : (cnt D ↑x + cnt D ↑(x + 1) + 0) % 2 = 0
    omega

lemma Val.col (h : Val M K D) (b : D ⊆ Bx M K N) (r : Rg M K s.1)
    (g : ∀ y, (s.1 % M, y, false) ∉ D ∧ ((s.1 + 1) % M, y, false) ∉ D) : eg M s d ∉ D := by
  have this (y) : (s.1 % M, y, true) ∉ D := fun he => by
    --> y : ℤ;  he : (s.1 % ↑M, y, true) ∈ D  ⊢ False
    lift y to ℕ using (mem_Bx.1 (b he)).2.2.1
    --> y : ℕ;  he : (s.1 % ↑M, ↑y, true) ∈ D
    simpa [g, he] using h.tele b r y
  fin_cases d <;> simp [eg, this, g]

lemma Val.hor (h : Val M K D) (g : Geo M K k) (b : D ⊆ Bx M K N) (n : ∀ x y, (x, y, false) ∉ D) : D = ∅ :=
  eq_empty_of_forall_notMem fun e he => by
    --> ⊢ False
    obtain ⟨x, hx, y, -, d, rfl⟩ := g.cover (b he)
    --> x : ℕ;  hx : x < K;  y : ℕ;  d : L;  he : eg M (↑x, ↑y) d ∈ D
    exact h.col b (g.lt hx) (by simp [n]) he

def In (M : ℕ) (X : Finset Site) : Finset Ed :=
  {p ∈ X ×ˢ (univ : Finset L) | red M p.1 ∈ X ∧ red M (p.1 + step p.2) ∈ X}.image fun p => eg M p.1 p.2
variable {X : Finset Site}
@[simp] lemma red_red : red M (red M s) = red M s := by simp [red]
@[simp] lemma red_red_add : red M (red M s + s') = red M (s + s') := by simp [red]
@[simp] lemma red0 : red 0 s = s := by simp [red]
@[simp] lemma eg_In : eg M s d ∈ In M X ↔ red M s ∈ X ∧ red M (s + step d) ∈ X := by
  refine ⟨fun h => ?_, fun h => mem_image.2 ⟨(red M s, d), by simp [h, eg_eq]⟩⟩
  --> h : eg M s d ∈ In M X  ⊢ red M s ∈ X ∧ red M (s + step d) ∈ X
  obtain ⟨p, h, e⟩ := mem_image.1 h
  --> p : Site × L;  h : p ∈ {p ∈ X ×ˢ univ | red M p.1 ∈ X ∧ red M (p.1 + step p.2) ∈ X}
  --> e : eg M p.1 p.2 = eg M s d
  replace h := (mem_filter.1 h).2
  --> h : red M p.1 ∈ X ∧ red M (p.1 + step p.2) ∈ X
  rw [← red_red_add] at h
  --> h : red M p.1 ∈ X ∧ red M (red M p.1 + step p.2) ∈ X
  rcases eg_eq.1 e with e | e <;> simp [e.1, e.2, step_rev] at h <;> tauto
lemma In_eg (h : e ∈ In M X) : ∃ s d, eg M s d = e := let ⟨_, _, e⟩ := mem_image.1 h; ⟨_, _, e⟩
lemma In_mono {Y} (h : X ⊆ Y) : In M X ⊆ In M Y := fun e g => by
  --> ⊢ e ∈ In M Y
  obtain ⟨s, d, rfl⟩ := In_eg g
  --> s : Site;  d : L;  g : eg M s d ∈ In M X  ⊢ eg M s d ∈ In M Y
  exact eg_In.2 ((eg_In.1 g).imp (@h _) (@h _))
lemma red_ne (hM : M ≠ 1) {v : Site} (h : |v.1| ≤ 1 ∧ v ≠ 0) : red M (s + v) ≠ red M s := fun g => by
  --> ⊢ False
  rw [add_comm, ← zero_add s, ← add_assoc, red_add] at g
  --> g : red M (v + 0) = red M 0
  simp [red] at g
  --> g : ↑M ∣ v.1 ∧ v.2 = 0
  have : v.1 ≠ 0 := fun k => h.2 (Prod.ext k g.2)
  rw [← dvd_abs, show |v.1| = 1 by grind] at g
  --> g : ↑M ∣ 1 ∧ v.2 = 0
  exact hM (Nat.dvd_one.1 (mod_cast g.1))
@[to_additive] lemma prod_In {R} [CommMonoid R] (hM : M ≠ 1) (h : red M s ∉ X) (f : Ed → R) :
    ∏ e ∈ In M (insert (red M s) X), f e = (∏ e ∈ In M X, f e) * ∏ d, if red M (s + step d) ∈ X then f (eg M s d) else 1 := by
  have ne (s d) : red M (s + step d) ≠ red M s := red_ne hM (by revert d; /-> h : red M s✝ ∉ X  ⊢ ∀ (d : Fin 4), |(step d).1| ≤ 1 ∧ step d ≠ 0 -/ decide)
  rw [← prod_filter, ← prod_image (g := eg M s) (by intro a _ b _; simp [eg_eq, (ne s b).symm]), ← prod_union]
  swap; simp +contextual only [disjoint_right, forall_mem_image, eg_In, h]; /-> ⊢ ∀ ⦃x : L⦄, x ∈ {a | red M (s + step a) ∈ X} → ¬(False ∧ red M (s + step x) ∈ X) -/ simp
  --> ⊢ ∏ e ∈ In M (insert (red M s) X), f e = ∏ x ∈ In M X ∪ image (eg M s) {a | red M (s + step a) ∈ X}, f x
  congr 1
  --> ⊢ In M (insert (red M s) X) = In M X ∪ image (eg M s) {a | red M (s + step a) ∈ X}
  refine subset_antisymm (fun e g => ?_) (union_subset (In_mono (subset_insert _ _)) (by simp +contextual [image_subset_iff]))
  --> e : Ed;  g : e ∈ In M (insert (red M s) X)
  --> ⊢ e ∈ In M X ∪ image (eg M s) {a | red M (s + step a) ∈ X}
  obtain ⟨s', d, rfl⟩ := In_eg g
  --> s' : Site;  d : L;  g : eg M s' d ∈ In M (insert (red M s) X)
  --> ⊢ eg M s' d ∈ In M X ∪ image (eg M s) {a | red M (s + step a) ∈ X}
  have := ne s' d
  --> this : red M (s' + step d) ≠ red M s'
  simp at g ⊢
  --> g : (red M s' = red M s ∨ red M s' ∈ X) ∧ (red M (s' + step d) = red M s ∨ red M (s' + step d) ∈ X)
  --> ⊢ red M s' ∈ X ∧ red M (s' + step d) ∈ X ∨ ∃ a, red M (s + step a) ∈ X ∧ eg M s a = eg M s' d
  rcases g with ⟨a | a, b | b⟩
  --> a : red M s' = red M s;  b : red M (s' + step d) = red M s
  · grind
  --> a : red M s' = red M s;  b : red M (s' + step d) ∈ X
  · exact .inr ⟨d, by rwa [← (red_add _).2 a], by rw [eg_red a]⟩
  --> a : red M s' ∈ X;  b : red M (s' + step d) = red M s
  · exact .inr ⟨d + 2, by rw [← (red_add _).2 b]; simpa [step_rev], by rw [← eg_red b, eg_rev]⟩
  --> a : red M s' ∈ X;  b : red M (s' + step d) ∈ X
  · exact .inl ⟨a, b⟩

def occ (M K N : ℕ) (D : Finset Ed) : Finset Site := {s ∈ Ico (0 : ℤ) K ×ˢ Ico (0 : ℤ) N | pat M D s ≠ ∅}
def Con (M K N : ℕ) (D : Finset Ed) : Finset Ed := In M (occ M K N D) \ D
lemma row (b : D ⊆ Bx M K N) (h : pat M D s ≠ ∅) : 0 ≤ s.2 ∧ s.2 < N := by
  obtain ⟨d, h⟩ := nonempty_of_ne_empty h
  --> d : L;  h : d ∈ pat M D s
  have := mem_Bx.1 (b (mem_pat.1 h))
  --> this : 0 ≤ (eg M s d).1 ∧ (eg M s d).1 < ↑(nc M K) ∧ 0 ≤ (eg M s d).2.1 ∧ (eg M s d).2.1 < ↑N ∧ ((eg M s d).2.2 = true → (eg M s d).1 < ↑K ∧ 0 < (eg M s d).2.1)
  grind [eg]
lemma mem_occ (b : D ⊆ Bx M K N) : red M s ∈ occ M K N D ↔ Rg M K s.1 ∧ pat M D s ≠ ∅ := by
  rw [occ, mem_filter, pat_red red_red]
  --> ⊢ red M s ∈ Ico 0 ↑K ×ˢ Ico 0 ↑N ∧ pat M D s ≠ ∅ ↔ Rg M K s.1 ∧ pat M D s ≠ ∅
  simp +contextual [red, row b]

lemma Geo.inner (g : Geo M K k) (h : 0 ≤ s.2 ∧ s.2 < N) (h' : 0 ≤ (s + step d).2 ∧ (s + step d).2 < N) (a : Rg M K s.1) :
    eg M s d ∈ Bx M K N ∧ (Rg M K (s + step d).1 ↔ Mid M K (eg M s d)) := by
  have := g.pos
  --> this : 0 < K
  rcases g.eq with rfl | rfl
  --> g : Geo M M k;  a : Rg M M s.1;  this : 0 < M
  --> ⊢ eg M s d ∈ Bx M M N ∧ (Rg M M (s + step d).1 ↔ Mid M M (eg M s d))
  · have r := g.rg (s.1 + 1); have r := g.rg (s.1 + -1)
    --> r✝ : Rg M M (s.1 + 1);  r : Rg M M (s.1 + -1)
    simp [mem_Bx, Mid, nc, this.ne', eg]
    --> ⊢ (0 ≤ (s.1 + if d = 0 then 1 else 0) % ↑M ∧ (s.1 + if d = 0 then 1 else 0) % ↑M < ↑M ∧ (0 ≤ s.2 + if d = 1 then 1 else 0) ∧ (s.2 + if d = 1 then 1 else 0) < ↑N ∧ (d = 1 ∨ d = 3 → (s.1 + if d = 0 then 1 else 0) % ↑M < ↑M ∧ 0 < s.2 + if d = 1 then 1 else 0)) ∧ Rg M M (s.1 + (step d).1)
    fin_cases d <;> simp at h' ⊢ <;> omega
  --> g : Geo 0 K k;  a : Rg 0 K s.1  ⊢ eg 0 s d ∈ Bx 0 K N ∧ (Rg 0 K (s + step d).1 ↔ Mid 0 K (eg 0 s d))
  · simp [Rg] at a
    --> a : 0 ≤ s.1 ∧ s.1 < ↑K
    fin_cases d <;> simp [mem_Bx, Mid, nc, eg, step, Rg] at h' ⊢ <;> omega

lemma Geo.con (g : Geo M K k) (b : D ⊆ Bx M K N) : e ∈ In M (occ M K N D) ↔
    e ∈ Bx M K N ∧ Mid M K e ∧ ∀ s d, Rg M K s.1 → eg M s d = e → pat M D s ≠ ∅ := by
  constructor
  --> ⊢ e ∈ In M (occ M K N D) → …
  · intro h
    --> h : e ∈ In M (occ M K N D)
    obtain ⟨s, d, rfl⟩ := In_eg h
    --> s : Site;  d : L;  h : eg M s d ∈ In M (occ M K N D)
    --> ⊢ eg M s d ∈ Bx M K N ∧ Mid M K (eg M s d) ∧ ∀ (s_1 : Site) (d_1 : L), Rg M K s_1.1 → eg M s_1 d_1 = eg M s d → pat M D s_1 ≠ ∅
    have h' := h
    --> h' : eg M s d ∈ In M (occ M K N D)
    simp only [eg_In, mem_occ b] at h'
    --> h' : (Rg M K s.1 ∧ pat M D s ≠ ∅) ∧ Rg M K (s + step d).1 ∧ pat M D (s + step d) ≠ ∅
    have := g.inner (row b h'.1.2) (row b h'.2.2) h'.1.1
    --> this : eg M s d ∈ Bx M K N ∧ (Rg M K (s + step d).1 ↔ Mid M K (eg M s d))
    exact ⟨this.1, this.2.1 h'.2.1, fun s d _ e => ((mem_occ b).1 (eg_In.1 (e ▸ h)).1).2⟩
  --> ⊢ (e ∈ Bx M K N ∧ …) → e ∈ In M (occ M K N D)
  rintro ⟨h, m, H⟩
  --> h : e ∈ Bx M K N;  m : Mid M K e;  H : ∀ (s : Site) (d : L), Rg M K s.1 → eg M s d = e → pat M D s ≠ ∅
  obtain ⟨x, hx, y, hy, d, rfl⟩ := g.cover h
  --> x : ℕ;  hx : x < K;  y : ℕ;  hy : y < N;  d : L;  h : eg M (↑x, ↑y) d ∈ Bx M K N
  --> m : Mid M K (eg M (↑x, ↑y) d)
  --> H : ∀ (s : Site) (d_1 : L), Rg M K s.1 → eg M s d_1 = eg M (↑x, ↑y) d → pat M D s ≠ ∅
  --> ⊢ eg M (↑x, ↑y) d ∈ In M (occ M K N D)
  have r := g.lt hx
  --> r : Rg M K ↑x
  have := (g.inner (s := (x, y)) (d := d) (by simpa) (row Subset.rfl (ne_empty_of_mem (mem_pat.2 (eg_rev ▸ h)))) r).2.2 m
  --> this : Rg M K ((↑x, ↑y) + step d).1
  simp only [eg_In, mem_occ b]
  --> ⊢ (Rg M K ↑x ∧ pat M D (↑x, ↑y) ≠ ∅) ∧ Rg M K ((↑x, ↑y) + step d).1 ∧ pat M D ((↑x, ↑y) + step d) ≠ ∅
  exact ⟨⟨r, H _ _ r rfl⟩, this, H _ _ this eg_rev⟩

end
end SA
end

section -- S.Cyl


/-! The product of column operators as a sum over anchored edge sets. -/
namespace SA
noncomputable section
open Finset Problem Function
open scoped Classical

section
variable {α : Type} [Zero α] {s : Finset α}
def fns (s : Finset α) : ℕ → Finset (ℤ → α)
  | 0 => {0}
  | n + 1 => (s ×ˢ fns s n).image fun p => update p.2 n p.1

lemma mem_fns {n f} : f ∈ fns s n ↔ ∀ i : ℤ, if 0 ≤ i ∧ i < n then f i ∈ s else f i = 0 := by
  induction n generalizing f with
  --> ⊢ f ∈ fns s 0 ↔ ∀ (i : ℤ), if 0 ≤ i ∧ i < ↑0 then f i ∈ s else f i = 0
  | zero => simp [fns, funext_iff]; /-> ⊢ (∀ (x : ℤ), f x = 0) ↔ ∀ (i : ℤ), if 0 ≤ i ∧ i < 0 then f i ∈ s else f i = 0 -/ grind
  | succ n ih =>
    --> ih : ∀ {f : ℤ → α}, f ∈ fns s n ↔ ∀ (i : ℤ), if 0 ≤ i ∧ i < ↑n then f i ∈ s else f i = 0
    --> ⊢ f ∈ fns s (n + 1) ↔ ∀ (i : ℤ), if 0 ≤ i ∧ i < ↑(n + 1) then f i ∈ s else f i = 0
    simp only [fns, mem_image, mem_product, ih]
    --> ⊢ (∃ a, (a.1 ∈ s ∧ ∀ (i : ℤ), if 0 ≤ i ∧ i < ↑n then a.2 i ∈ s else a.2 i = 0) ∧ update a.2 (↑n) a.1 = f) ↔ …
    refine ⟨?_, fun h => ⟨(f n, update f n 0), ⟨by grind, fun i => by have := h i; clear h ih; grind⟩, by simp⟩⟩
    --> ⊢ (∃ a, (a.1 ∈ s ∧ ∀ (i : ℤ), if 0 ≤ i ∧ i < ↑n then a.2 i ∈ s else a.2 i = 0) ∧ update a.2 (↑n) a.1 = f) → ∀ (i : ℤ), if 0 ≤ i ∧ i < ↑(n + 1) then f i ∈ s else f i = 0
    rintro ⟨p, ⟨a, h⟩, rfl⟩ i
    --> p : α × (ℤ → α);  a : p.1 ∈ s;  h : ∀ (i : ℤ), if 0 ≤ i ∧ i < ↑n then p.2 i ∈ s else p.2 i = 0;  i : ℤ
    --> ⊢ if 0 ≤ i ∧ i < ↑(n + 1) then update p.2 (↑n) p.1 i ∈ s else update p.2 (↑n) p.1 i = 0
    have := h i; clear h ih; /-> this : if 0 ≤ i ∧ i < ↑n then p.2 i ∈ s else p.2 i = 0 -/ grind

lemma sum_fns (n : ℕ) (F : _ → ℂ) : ∑ f ∈ fns s (n + 1), F f = ∑ a ∈ s, ∑ f ∈ fns s n, F (update f n a) := by
  rw [fns, sum_image, sum_product]
  --> ⊢ Set.InjOn (fun p => update p.2 (↑n) p.1) ↑(s ×ˢ fns s n)
  intro p hp q hq h
  --> p : α × (ℤ → α);  hp : p ∈ ↑(s ×ˢ fns s n);  q : α × (ℤ → α);  hq : q ∈ ↑(s ×ˢ fns s n)
  --> h : (fun p => update p.2 (↑n) p.1) p = (fun p => update p.2 (↑n) p.1) q  ⊢ p = q
  have a := mem_fns.1 (mem_product.1 hp).2 n
  --> a : if 0 ≤ ↑n ∧ ↑n < ↑n then p.2 ↑n ∈ s else p.2 ↑n = 0
  have b := mem_fns.1 (mem_product.1 hq).2 n
  --> b : if 0 ≤ ↑n ∧ ↑n < ↑n then q.2 ↑n ∈ s else q.2 ↑n = 0
  ext i
  --> ⊢ p.1 = q.1
  · simpa using congrFun h n
  --> i : ℤ  ⊢ p.2 i = q.2 i
  · have := congrFun h i; clear h; /-> this : (fun p => update p.2 (↑n) p.1) p i = (fun p => update p.2 (↑n) p.1) q i -/ grind

lemma prod_fns (n : ℕ) (F : ℕ → α → ℂ) : ∏ x ∈ range n, ∑ a ∈ s, F x a = ∑ f ∈ fns s n, ∏ x ∈ range n, F x (f x) := by
  induction n with
  --> ⊢ ∏ x ∈ range 0, ∑ a ∈ s, F x a = ∑ f ∈ fns s 0, ∏ x ∈ range 0, F x (f ↑x)
  | zero => simp [fns]
  | succ n ih =>
    --> ih : ∏ x ∈ range n, ∑ a ∈ s, F x a = ∑ f ∈ fns s n, ∏ x ∈ range n, F x (f ↑x)
    --> ⊢ ∏ x ∈ range (n + 1), ∑ a ∈ s, F x a = ∑ f ∈ fns s (n + 1), ∏ x ∈ range (n + 1), F x (f ↑x)
    simp only [prod_range_succ_comm, ih, sum_fns, sum_mul_sum, update_self]
    --> ⊢ ∑ i ∈ s, ∑ j ∈ fns s n, F n i * ∏ x ∈ range n, F x (j ↑x) = ∑ x ∈ s, ∑ x_1 ∈ fns s n, F n x * ∏ x_2 ∈ range n, F x_2 (update x_1 (↑n) x ↑x_2)
    congr! 5 with a _ f _ x hx; /-> a : α;  a✝¹ : a ∈ s;  f : ℤ → α;  a✝ : f ∈ fns s n;  x : ℕ;  hx : x ∈ range n  ⊢ f ↑x = update f (↑n) a ↑x -/ grind

lemma chain (F : ℕ → α → ℂ) (A : ℕ → α → α → ℂ) (h : ∀ x a, F (x + 1) a = ∑ c ∈ s, A x a c * F x c) (n : ℕ) (a) :
    F n a = ∑ f ∈ fns s n, F 0 (update f n a 0) * ∏ x ∈ range n, A x (update f n a (x + 1)) (update f n a x) := by
  induction n generalizing a with
  --> ⊢ F 0 a = ∑ f ∈ fns s 0, F 0 (update f (↑0) a 0) * ∏ x ∈ range 0, A x (update f (↑0) a (↑x + 1)) (update f (↑0) a ↑x)
  | zero => simp [fns]
  | succ n ih =>
    --> ih : ∀ (a : α), F n a = ∑ f ∈ fns s n, F 0 (update f (↑n) a 0) * ∏ x ∈ range n, A x (update f (↑n) a (↑x + 1)) (update f (↑n) a ↑x)
    --> ⊢ F (n + 1) a = ∑ f ∈ fns s (n + 1), F 0 (update f (↑(n + 1)) a 0) * ∏ x ∈ range (n + 1), A x (update f (↑(n + 1)) a (↑x + 1)) (update f (↑(n + 1)) a ↑x)
    simp only [h, ih, sum_fns, mul_sum, prod_range_succ_comm]
    scongr c _; scongr f _
    --> c : α;  a✝¹ : c ∈ s;  f : ℤ → α;  a✝ : f ∈ fns s n
    --> ⊢ A n a c * (F 0 (update f (↑n) c 0) * ∏ x ∈ range n, A x (update f (↑n) c (↑x + 1)) (update f (↑n) c ↑x)) = F 0 (update (update f (↑n) c) (↑(n + 1)) a 0) * (A n (update (update f (↑n) c) (↑(n + 1)) a (↑n + 1)) (update (update f (↑n) c) (↑(n + 1)) a ↑n) * ∏ x ∈ range n, A x (update (update f (↑n) c) (↑(n + 1)) a (↑x + 1)) (update (update f (↑n) c) (↑(n + 1)) a ↑x))
    have (i : ℤ) (h : i ≤ n) : update (update f n c) (n + 1 : ℕ) a i = update f n c i := update_of_ne (by omega) ..
    rw [mul_left_comm, this _ le_rfl, this 0 (by omega)]
    --> ⊢ F 0 (update f (↑n) c 0) * (A n a c * …) = F 0 (update f (↑n) c 0) * (A n … (update f (↑n) c ↑n) * …)
    congr 2
    --> ⊢ A n a c = A n (update (update f (↑n) c) (↑(n + 1)) a (↑n + 1)) (update f (↑n) c ↑n)
    · simp
    --> ⊢ ∏ x ∈ range n, A x (update f (↑n) c (↑x + 1)) (update f (↑n) c ↑x) = ∏ x ∈ range n, A x (update (update f (↑n) c) (↑(n + 1)) a (↑x + 1)) (update (update f (↑n) c) (↑(n + 1)) a ↑x)
    · scongr x hx; rw [mem_range] at hx; /-> x : ℕ;  hx : x < n  ⊢ A x (update f (↑n) c (↑x + 1)) (update f (↑n) c ↑x) = A x (update (update f (↑n) c) (↑(n + 1)) a (↑x + 1)) (update (update f (↑n) c) (↑(n + 1)) a ↑x) -/ rw [this, this] <;> omega
end

@[simp] def rd (f : ℤ → L) : ℕ → List L | 0 => [] | n + 1 => f n :: rd f n
@[simp] lemma len_rd (f n) : (rd f n).length = n := by induction n <;> simp [*]
lemma rd_eq {f g n} : rd f n = rd g n ↔ ∀ i < n, f i = g i := by
  induction n <;> simp only [rd, List.cons.injEq, Nat.forall_lt_succ_right, *] <;> tauto
abbrev lines (N : ℕ) := fns (univ : Finset L) N
lemma sum_rd (n) (F : Vec) : ∑ w ∈ words n, F w = ∑ f ∈ lines n, F (rd f n) := by
  induction n generalizing F with
  --> ⊢ ∑ w ∈ words 0, F w = ∑ f ∈ lines 0, F (rd f 0)
  | zero => simp [fns]
  --> ih : ∀ (F : Vec), ∑ w ∈ words n, F w = ∑ f ∈ lines n, F (rd f n)
  --> ⊢ ∑ w ∈ words (n + 1), F w = ∑ f ∈ lines (n + 1), F (rd f (n + 1))
  | succ n ih => simp only [sum_words, sum_fns, ih, rd, update_self]; congr! 4; /-> x✝¹ : L;  a✝¹ : x✝¹ ∈ univ;  x✝ : ℤ → L;  a✝ : x✝ ∈ fns univ n  ⊢ rd x✝ n = rd (update x✝ (↑n) x✝¹) n -/ exact rd_eq.2 (by grind)
lemma rd_inj {f g n} (a : f ∈ lines n) (b : g ∈ lines n) : rd f n = rd g n ↔ f = g := by
  refine ⟨fun h => funext fun i => ?_, fun h => h ▸ rfl⟩
  --> h : rd f n = rd g n;  i : ℤ  ⊢ f i = g i
  have := mem_fns.1 a i; have := mem_fns.1 b i; have := rd_eq.1 h i.toNat
  --> this✝¹ : if 0 ≤ i ∧ i < ↑n then f i ∈ univ else f i = 0
  --> this✝ : if 0 ≤ i ∧ i < ↑n then g i ∈ univ else g i = 0;  this : i.toNat < n → f ↑i.toNat = g ↑i.toNat
  grind

lemma ker_rd (c f g N) : ker c 0 0 (rd f N) (rd g N) = ∑ v ∈ lines N with v 0 = 0, ∏ y ∈ range N,
    gate (par (rd f y)) (v (y + 1)) (f y) (g y) (v y) * c y (sh (v (y + 1))) (sh (f y)) (sh (g y)) (sh (v y)) := by
  rw [chain (fun n v => ker c 0 v (rd f n) (rd g n)) (fun y v v' => gate (par (rd f y)) v (f y) (g y) v' *
    c y (sh v) (sh (f y)) (sh (g y)) (sh v')) (s := univ) (by simp [ker]), sum_filter]
  scongr v hv
  --> v : ℤ → L;  hv : v ∈ lines N
  --> ⊢ ker c 0 (update v (↑N) 0 0) (rd f 0) (rd g 0) * ∏ x ∈ range N, ↑(gate (par (rd f x)) (update v (↑N) 0 (↑x + 1)) (f ↑x) (g ↑x) (update v (↑N) 0 ↑x)) * c x (sh (update v (↑N) 0 (↑x + 1))) (sh (f ↑x)) (sh (g ↑x)) (sh (update v (↑N) 0 ↑x)) = if v 0 = 0 then … else 0
  rw [update_eq_self_iff.2 (Eq.symm (by simpa using mem_fns.1 hv N))]
  --> ⊢ ker c 0 (v 0) (rd f 0) (rd g 0) * ∏ x ∈ range N, ↑(gate (par (rd f x)) (v (↑x + 1)) (f ↑x) (g ↑x) (v ↑x)) * c x (sh (v (↑x + 1))) (sh (f ↑x)) (sh (g ↑x)) (sh (v ↑x)) = …
  simp [ker]

variable (M K N : ℕ) (c : ℕ → Wt) (φ : ℕ → Vec)

def itr (y : Vec) : ℕ → Vec | 0 => y | x + 1 => col (c x) 0 (fun u => φ x u * itr y x u) 0

def ZZ : ℂ := ∑ h ∈ fns (lines N) (nc M K), (∏ x ∈ range (nc M K), φ x (rd (h x) N)) *
  ∏ x ∈ range K, ker (c x) 0 0 (rd (h ((x + 1) % M)) N) (rd (h x) N)

lemma itr_rd (y a) : itr c φ y K (rd a N) = ∑ f ∈ fns (lines N) K, y (rd (update f K a 0) N) * ∏ x ∈ range K,
    φ x (rd (update f K a x) N) * ker (c x) 0 0 (rd (update f K a (x + 1)) N) (rd (update f K a x) N) :=
  chain (fun n a => itr c φ y n (rd a N)) (fun x a b => φ x (rd b N) * ker (c x) 0 0 (rd a N) (rd b N))
    (fun x a => by rw [itr, col, sum_rd, len_rd]; scongr _ _; ring) K a

def dl (w : List L) : Vec := fun u => if u = w then 1 else 0

lemma ZZ_open : ZZ 0 K N c φ = ∑ w ∈ words N, φ K w * itr c φ 1 K w := by
  simp only [ZZ, nc, if_true, Nat.cast_zero, Int.emod_zero, sum_fns, sum_rd, itr_rd, mul_sum, prod_range_succ_comm, prod_mul_distrib, Pi.one_apply, one_mul, mul_assoc, update_self]


lemma ZZ_tr (hK : 0 < K) : ZZ K K N c φ = ∑ w ∈ words N, itr c φ (dl w) K w := by
  simp only [ZZ, nc, if_neg hK.ne', sum_rd, itr_rd, dl, ← prod_mul_distrib]
  --> ⊢ ∑ x ∈ fns (lines N) K, ∏ x_1 ∈ range K, φ x_1 (rd (x ↑x_1) N) * ker (c x_1) 0 0 (rd (x ((↑x_1 + 1) % ↑K)) N) (rd (x ↑x_1) N) = ∑ f ∈ lines N, ∑ f_1 ∈ fns (lines N) K, (if rd (update f_1 (↑K) f 0) N = rd f N then 1 else 0) * ∏ x ∈ range K, φ x (rd (update f_1 (↑K) f ↑x) N) * ker (c x) 0 0 (rd (update f_1 (↑K) f (↑x + 1)) N) (rd (update f_1 (↑K) f ↑x) N)
  rw [sum_comm]
  --> ⊢ … = ∑ y ∈ fns (lines N) K, ∑ x ∈ lines N, (if rd (update y (↑K) x 0) N = rd x N then 1 else 0) * ∏ x_1 ∈ range K, φ x_1 (rd (update y (↑K) x ↑x_1) N) * ker (c x_1) 0 0 (rd (update y (↑K) x (↑x_1 + 1)) N) (rd (update y (↑K) x ↑x_1) N)
  scongr f hf
  --> f : ℤ → ℤ → L;  hf : f ∈ fns (lines N) K
  --> ⊢ ∏ x ∈ range K, φ x (rd (f ↑x) N) * ker (c x) 0 0 (rd (f ((↑x + 1) % ↑K)) N) (rd (f ↑x) N) = ∑ x ∈ lines N, (if rd (update f (↑K) x 0) N = rd x N then 1 else 0) * ∏ x_1 ∈ range K, φ x_1 (rd (update f (↑K) x ↑x_1) N) * ker (c x_1) 0 0 (rd (update f (↑K) x (↑x_1 + 1)) N) (rd (update f (↑K) x ↑x_1) N)
  have h : f 0 ∈ lines N := by simpa [hK] using mem_fns.1 hf 0
  have h0 : (0 : ℤ) ≠ K := by omega
  rw [sum_eq_single_of_mem _ h fun a ha g => by simp [h0, rd_inj h ha, g.symm], update_of_ne h0, if_pos rfl, one_mul]
  --> ⊢ … = ∏ x ∈ range K, φ x (rd (update f (↑K) (f 0) ↑x) N) * ker (c x) 0 0 (rd (update f (↑K) (f 0) (↑x + 1)) N) (rd (update f (↑K) (f 0) ↑x) N)
  scongr x hx
  --> x : ℕ;  hx : x ∈ range K
  --> ⊢ φ x (rd (f ↑x) N) * ker (c x) 0 0 (rd (f ((↑x + 1) % ↑K)) N) (rd (f ↑x) N) = φ x (rd (update f (↑K) (f 0) ↑x) N) * ker (c x) 0 0 (rd (update f (↑K) (f 0) (↑x + 1)) N) (rd (update f (↑K) (f 0) ↑x) N)
  rw [mem_range] at hx
  --> hx : x < K
  rw [update_of_ne (by omega), update_apply]
  --> ⊢ … = φ x (rd (f ↑x) N) * ker (c x) 0 0 (rd (if ↑x + 1 = ↑K then f 0 else f (↑x + 1)) N) (rd (f ↑x) N)
  split_ifs with g
  --> g : ↑x + 1 = ↑K  ⊢ … = φ x (rd (f ↑x) N) * ker (c x) 0 0 (rd (f 0) N) (rd (f ↑x) N)
  · simp [g]
  --> g : ¬↑x + 1 = ↑K  ⊢ … = φ x (rd (f ↑x) N) * ker (c x) 0 0 (rd (f (↑x + 1)) N) (rd (f ↑x) N)
  · rw [Int.emod_eq_of_lt] <;> omega

variable {M K N c φ} {k : ℕ} {D C F : Finset Ed}

def Shp (f : Vec) : Prop := ∀ w u, w.map sh = u.map sh → f w = f u

lemma Q_shp {e q f} (h : Shp f) (y : Vec) (w) : Q e q (fun u => f u * y u) w = f w * Q e q y w := by
  induction w generalizing f y with
  --> ⊢ Q e q (fun u => f u * y u) [] = f [] * Q e q y []
  | nil => simp [Q]
  --> a : L;  ih : ∀ {f : Vec}, Shp f → ∀ (y : Vec), Q e q (fun u => f u * y u) w = f w * Q e q y w
  --> ⊢ Q e q (fun u => f u * y u) (a :: w) = f (a :: w) * Q e q y (a :: w)
  | cons a w ih => rw [Q, Q, ih fun _ _ g => h _ _ (by simp [g]), h (fl a :: w) (a :: w) (by simp)]; /-> ⊢ ↑(q w.length).toNat * ↑(qf e (par w) a) * (f (a :: w) * y (fl a :: w)) + ↑(qk (par w) a) * (f (a :: w) * Q e q (fun u => y (a :: u)) w) = f (a :: w) * (↑(q w.length).toNat * ↑(qf e (par w) a) * y (fl a :: w) + ↑(qk (par w) a) * Q e q (fun u => y (a :: u)) w) -/ ring
lemma Q_none {e y} : Q e (fun _ => false) y = fun _ => 0 := funext fun w => Q_unm (by induction w <;> simp [*])

lemma itr_van (q : ℕ → ℕ → Bool) (h0 : q 0 = fun _ => false) (hK : q K = fun _ => false)
    (hφ : ∀ x < K, Shp (φ x) ∨ q x = fun _ => false)
    (hc : ∀ x < K, ∀ y, col (c x) 0 (Q false (q x) y) 0 = Q false (q (x + 1)) (col (c x) 0 y 0))
    {x n} (hx : x < K) (hn : n < N) (hq : q (x + 1) n) (hs : ∀ v a a' v', st a = false → c x n v a a' v' = 0)
    (y) {w} (hw : w.length = N) : itr c φ y K w = 0 := by
  have H (x) (hx : x < K) (y) : col (c x) 0 (fun u => φ x u * Q false (q x) y u) 0 = Q false (q (x + 1)) (col (c x) 0 (fun u => φ x u * y u) 0) := by
    rw [← hc x hx]; congr; ext u
    --> u : List L  ⊢ φ x u * Q false (q x) y u = Q false (q x) (fun u => φ x u * y u) u
    rcases hφ x hx with h | h <;> simp [h, Q_none, Q_shp]
  have h1 (x) (hx : x ≤ K) : Q false (q x) (itr c φ y x) = fun _ => 0 := by
    induction x with
    --> hq : q (x + 1) n = true;  hs : ∀ (v a a' v' : L), st a = false → c x n v a a' v' = 0;  hx : 0 ≤ K
    --> ⊢ Q false (q 0) (itr c φ y 0) = fun x => 0
    | zero => rw [h0, Q_none]
    --> ih : x ≤ K → Q false (q x) (itr c φ y x) = fun x => 0;  hx : x + 1 ≤ K
    --> ⊢ Q false (q (x + 1)) (itr c φ y (x + 1)) = fun x => 0
    | succ x ih => ext; rw [itr, ← H x hx, ih (by omega)]; /-> hx✝ : x✝¹ < K;  hq : q (x✝¹ + 1) n = true;  hs : ∀ (v a a' v' : L), st a = false → c x✝¹ n v a a' v' = 0  ⊢ col (c x) 0 (fun u => φ x u * (fun x => 0) u) 0 x✝ = 0 -/ simp
  --> h1 : ∀ x ≤ K, Q false (q x) (itr c φ y x) = fun x => 0
  suffices ∀ i, x + 1 ≤ i → i ≤ K → ∃ v, ∀ w, w.length = N → itr c φ y i w = Q false (q i) v w by
    --> this : ∀ (i : ℕ), x + 1 ≤ i → i ≤ K → ∃ v, ∀ (w : List L), w.length = N → itr c φ y i w = Q false (q i) v w
    obtain ⟨v, h⟩ := this K hx le_rfl
    --> v : Vec;  h : ∀ (w : List L), w.length = N → itr c φ y K w = Q false (q K) v w
    rw [h w hw, hK, Q_none]
  intro i hi h
  --> i : ℕ;  hi : x + 1 ≤ i;  h : i ≤ K
  induction i, hi using Nat.le_induction with
  | succ i _ ih =>
    --> ih : i ≤ K → ∃ v, ∀ (w : List L), w.length = N → itr c φ y i w = Q false (q i) v w;  h : i + 1 ≤ K
    --> ⊢ ∃ v, ∀ (w : List L), w.length = N → itr c φ y (i + 1) w = Q false (q (i + 1)) v w
    obtain ⟨v, g⟩ := ih (by omega)
    --> v : Vec;  g : ∀ (w : List L), w.length = N → itr c φ y i w = Q false (q i) v w
    exact ⟨_, fun w hw => .trans (col_congr rfl fun u l _ => by rw [g u (l.trans hw)]) (congrFun (H i h v) w)⟩
  | base =>
    --> h : x + 1 ≤ K  ⊢ ∃ v, ∀ (w : List L), w.length = N → itr c φ y (x + 1) w = Q false (q (x + 1)) v w
    have : ∀ w, n < w.length → mk (q (x + 1)) w = false → ∀ y v, col (c x) 0 y v w = 0 := by
      clear * - hq hs
      intro w a b y v
      --> a : n < w.length;  b : mk (q (x + 1)) w = false;  v : L
      induction w generalizing y v with
      --> a : n < [].length;  b : mk (q (x + 1)) [] = false  ⊢ col (c x) 0 y v [] = 0
      | nil => simp at a
      | cons a w ih =>
        --> ih : n < w.length → mk (q (x + 1)) w = false → ∀ (y : Vec) (v : L), col (c x) 0 y v w = 0
        --> a : n < (a✝ :: w).length;  b : mk (q (x + 1)) (a✝ :: w) = false  ⊢ col (c x) 0 y v (a✝ :: w) = 0
        simp at a b
        --> a : n ≤ w.length;  b : (q (x + 1) w.length = true → st a✝ = false) ∧ mk (q (x + 1)) w = false
        rcases a.eq_or_lt with rfl | a
        --> hq : q (x + 1) w.length = true;  hs : ∀ (v a a' v' : L), st a = false → c x w.length v a a' v' = 0
        --> ih : w.length < w.length → mk (q (x + 1)) w = false → ∀ (y : Vec) (v : L), col (c x) 0 y v w = 0
        --> a : w.length ≤ w.length
        · simp [col_cons, hs, b.1 hq]
        --> b : (q (x + 1) w.length = true → st a✝¹ = false) ∧ mk (q (x + 1)) w = false;  a : n < w.length
        --> ⊢ col (c x) 0 y v (a✝¹ :: w) = 0
        · simp [col_cons, ih a b.2]
    exact Q_exact _ _ fun w hw => ⟨by rw [h1 _ h], fun g => this w (by omega) g _ _⟩

def cf (D C F : Finset Ed) (e : Ed) : L := if e ∈ D then (if e ∈ F then 3 else 2) else if e ∈ C then 1 else 0
def hw (σ : Ed → L) (x : ℤ) (N : ℕ) : List L := rd (fun y => σ (x, y, false)) N
def at4 {α} (M : ℕ) (σ : Ed → L) (x y : ℕ) (f : L → L → L → L → α) : α :=
  f (σ (eg M (x, y) 1)) (σ (eg M (x, y) 0)) (σ (eg M (x, y) 2)) (σ (eg M (x, y) 3))
variable (M K N c φ) in
def wσ (σ : Ed → L) : ℂ := (∏ x ∈ range (nc M K), φ x (hw σ x N)) * ∏ x ∈ range K, ∏ y ∈ range N,
  (at4 M σ x y (gate (par (hw σ ((x + 1) % M) y))) : ℤ) * at4 M (fun e => sh (σ e)) x y (c x y)

@[simp] lemma st_cf (e) : st (cf D C F e) = decide (e ∈ D) := by unfold cf; /-> ⊢ st (if e ∈ D then if e ∈ F then 3 else 2 else if e ∈ C then 1 else 0) = decide (e ∈ D) -/ split_ifs <;> simp [*]
@[simp] lemma sh_cf (e) : sh (cf D C F e) = cf D C ∅ e := by unfold cf; /-> ⊢ sh (if e ∈ D then if e ∈ F then 3 else 2 else if e ∈ C then 1 else 0) = if e ∈ D then if e ∈ ∅ then 3 else 2 else if e ∈ C then 1 else 0 -/ split_ifs <;> simp_all [sh]

lemma ZZ_cf (g : Geo M K k) : ZZ M K N c φ =
    ∑ D ∈ (Bx M K N).powerset, ∑ C ∈ (Bx M K N \ D).powerset, ∑ F ∈ D.powerset, wσ M K N c φ (cf D C F) := by
  simp only [ZZ, ker_rd, prod_fns, mul_sum, sum_sigma']
  have l := @le_nc M K
  --> l : K ≤ nc M K ∧ nc M K ≤ K + 1  ⊢ (long)
  let σ (p : (_ : ℤ → ℤ → L) × (ℤ → ℤ → L)) (e : Ed) := if e.2.2 then p.2 e.1 e.2.1 else p.1 e.1 e.2.1
  refine (sum_nbij' (fun p => ⟨fun x y => cf p.1 p.2.1 p.2.2 (x, y, false), fun x y => cf p.1 p.2.1 p.2.2 (x, y, true)⟩)
    (fun p => ⟨{e ∈ Bx M K N | st (σ p e)}, {e ∈ Bx M K N | σ p e = 1}, {e ∈ Bx M K N | σ p e = 3}⟩) ?_ ?_ ?_ ?_ ?_).symm
  --> ⊢ ∀ a ∈ (Bx M K N).powerset.sigma fun a => (Bx M K N \ a).powerset.sigma fun a_1 => a.powerset, ⟨fun x y => cf a.fst a.snd.fst a.snd.snd (x, y, false), fun x y => cf a.fst a.snd.fst a.snd.snd (x, y, true)⟩ ∈ (fns (lines N) (nc M K)).sigma fun a => fns ({v ∈ lines N | v 0 = 0}) K
  · rintro ⟨D, C, F⟩ h
    --> D C F : Finset Ed
    --> h : ⟨D, ⟨C, F⟩⟩ ∈ (Bx M K N).powerset.sigma fun a => (Bx M K N \ a).powerset.sigma fun a_1 => a.powerset
    --> ⊢ ⟨fun x y => cf ⟨D, ⟨C, F⟩⟩.fst ⟨D, ⟨C, F⟩⟩.snd.fst ⟨D, ⟨C, F⟩⟩.snd.snd (x, y, false), fun x y => cf ⟨D, ⟨C, F⟩⟩.fst ⟨D, ⟨C, F⟩⟩.snd.fst ⟨D, ⟨C, F⟩⟩.snd.snd (x, y, true)⟩ ∈ …
    have : ∀ e, e ∉ Bx M K N → cf D C F e = 0 := by simp at h; /-> h : D ⊆ Bx M K N ∧ C ⊆ Bx M K N \ D ∧ F ⊆ D -/ grind [cf]
    simp only [mem_sigma, mem_fns, mem_filter, funext_iff, mem_Bx, mem_univ, Pi.zero_apply] at this ⊢
    --> this : ∀ (e : Ed), ¬(0 ≤ e.1 ∧ e.1 < ↑(nc M K) ∧ 0 ≤ e.2.1 ∧ e.2.1 < ↑N ∧ (e.2.2 = true → e.1 < ↑K ∧ 0 < e.2.1)) → cf D C F e = 0
    --> ⊢ (∀ (i : ℤ), if 0 ≤ i ∧ i < ↑(nc M K) then ∀ (i_1 : ℤ), if 0 ≤ i_1 ∧ i_1 < ↑N then True else cf D C F (i, i_1, false) = 0 else ∀ (x : ℤ), cf D C F (i, x, false) = 0) ∧ ∀ (i : ℤ), if 0 ≤ i ∧ i < ↑K then (∀ (i_1 : ℤ), if 0 ≤ i_1 ∧ i_1 < ↑N then True else cf D C F (i, i_1, true) = 0) ∧ cf D C F (i, 0, true) = 0 else ∀ (x : ℤ), cf D C F (i, x, true) = 0
    clear h σ; grind
  --> ⊢ ∀ a ∈ (fns (lines N) (nc M K)).sigma fun a => fns ({v ∈ lines N | v 0 = 0}) K, ⟨{e ∈ Bx M K N | st (σ a e) = true}, ⟨{e ∈ Bx M K N | σ a e = 1}, {e ∈ Bx M K N | σ a e = 3}⟩⟩ ∈ (Bx M K N).powerset.sigma fun a => (Bx M K N \ a).powerset.sigma fun a_2 => a.powerset
  · simp +contextual [subset_iff]
  · rintro ⟨D, C, F⟩ h
    --> D C F : Finset Ed
    --> h : ⟨D, ⟨C, F⟩⟩ ∈ (Bx M K N).powerset.sigma fun a => (Bx M K N \ a).powerset.sigma fun a_1 => a.powerset
    --> ⊢ (long)
    simp [subset_iff] at h
    --> h : (∀ (a a_1 : ℤ), ((a, a_1, false) ∈ D → (a, a_1, false) ∈ Bx M K N) ∧ ((a, a_1, true) ∈ D → (a, a_1, true) ∈ Bx M K N)) ∧ (∀ (a a_1 : ℤ), ((a, a_1, false) ∈ C → (a, a_1, false) ∈ Bx M K N ∧ (a, a_1, false) ∉ D) ∧ ((a, a_1, true) ∈ C → (a, a_1, true) ∈ Bx M K N ∧ (a, a_1, true) ∉ D)) ∧ ∀ (a a_1 : ℤ), ((a, a_1, false) ∈ F → (a, a_1, false) ∈ D) ∧ ((a, a_1, true) ∈ F → (a, a_1, true) ∈ D)
    --> ⊢ (long)
    simp [Finset.ext_iff, σ, cf]
    clear σ; grind [st]
  · rintro ⟨f, g⟩ h
    --> f g : ℤ → ℤ → L;  h : ⟨f, g⟩ ∈ (fns (lines N) (nc M K)).sigma fun a => fns ({v ∈ lines N | v 0 = 0}) K
    --> ⊢ (long)
    have this (e) : cf {e ∈ Bx M K N | st (σ ⟨f, g⟩ e)} {e ∈ Bx M K N | σ ⟨f, g⟩ e = 1} {e ∈ Bx M K N | σ ⟨f, g⟩ e = 3} e = σ ⟨f, g⟩ e := by
      by_cases he : e ∈ Bx M K N <;> simp only [cf, mem_filter, he]
      --> he : e ∈ Bx M K N
      --> ⊢ (if True ∧ st (σ ⟨f, g⟩ e) = true then if True ∧ σ ⟨f, g⟩ e = 3 then 3 else 2 else if True ∧ σ ⟨f, g⟩ e = 1 then 1 else 0) = σ ⟨f, g⟩ e
      · generalize σ _ e = a; revert a; /-> ⊢ ∀ (a : L), (if True ∧ st a = true then if True ∧ a = 3 then 3 else 2 else if True ∧ a = 1 then 1 else 0) = a -/ decide
      --> he : e ∉ Bx M K N
      --> ⊢ (if False ∧ st (σ ⟨f, g⟩ e) = true then if False ∧ σ ⟨f, g⟩ e = 3 then 3 else 2 else if False ∧ σ ⟨f, g⟩ e = 1 then 1 else 0) = σ ⟨f, g⟩ e
      simp only [mem_sigma, mem_fns, mem_filter, funext_iff, mem_Bx, Pi.zero_apply, σ] at h he ⊢
      --> h : (∀ (i : ℤ), if 0 ≤ i ∧ i < ↑(nc M K) then ∀ (i_1 : ℤ), if 0 ≤ i_1 ∧ i_1 < ↑N then f i i_1 ∈ univ else f i i_1 = 0 else ∀ (x : ℤ), f i x = 0) ∧ ∀ (i : ℤ), if 0 ≤ i ∧ i < ↑K then (∀ (i_1 : ℤ), if 0 ≤ i_1 ∧ i_1 < ↑N then g i i_1 ∈ univ else g i i_1 = 0) ∧ g i 0 = 0 else ∀ (x : ℤ), g i x = 0
      --> he : ¬(0 ≤ e.1 ∧ e.1 < ↑(nc M K) ∧ 0 ≤ e.2.1 ∧ e.2.1 < ↑N ∧ (e.2.2 = true → e.1 < ↑K ∧ 0 < e.2.1))
      --> ⊢ (if False ∧ st (if e.2.2 = true then g e.1 e.2.1 else f e.1 e.2.1) = true then if False ∧ (if e.2.2 = true then g e.1 e.2.1 else f e.1 e.2.1) = 3 then 3 else 2 else if False ∧ (if e.2.2 = true then g e.1 e.2.1 else f e.1 e.2.1) = 1 then 1 else 0) = if e.2.2 = true then g e.1 e.2.1 else f e.1 e.2.1
      have := h.1 e.1; have := h.2 e.1
      --> this✝ : if 0 ≤ e.1 ∧ e.1 < ↑(nc M K) then ∀ (i : ℤ), if 0 ≤ i ∧ i < ↑N then f e.1 i ∈ univ else f e.1 i = 0 else ∀ (x : ℤ), f e.1 x = 0
      --> this : if 0 ≤ e.1 ∧ e.1 < ↑K then (∀ (i : ℤ), if 0 ≤ i ∧ i < ↑N then g e.1 i ∈ univ else g e.1 i = 0) ∧ g e.1 0 = 0 else ∀ (x : ℤ), g e.1 x = 0
      clear h σ; grind
    simp only [this]; /-> ⊢ ⟨fun x y => σ ⟨f, g⟩ (x, y, false), fun x y => σ ⟨f, g⟩ (x, y, true)⟩ = ⟨f, g⟩ -/ rfl
  · intro p _
    --> p : (_ : Finset Ed) × (_ : Finset Ed) × Finset Ed
    --> a✝ : p ∈ (Bx M K N).powerset.sigma fun a => (Bx M K N \ a).powerset.sigma fun a_1 => a.powerset
    --> ⊢ (long)
    unfold wσ; congr 1
    scongr x hx
    --> x : ℕ;  hx : x ∈ range K  ⊢ (long)
    simp [at4, eg, g.mod' (mem_range.1 hx), hw]

lemma wσ_van (g : Geo M K k) (b : D ⊆ Bx M K N) (hC : C ⊆ Bx M K N \ D) (v : Val M K D) (h : ¬ Anc M K k D)
    (hφ : ∀ x, ¬ k ∣ x → Shp (φ x)) : ∑ F ∈ D.powerset, wσ M K N c φ (cf D C F) = 0 := by
  simp only [Anc, v, true_and, not_forall] at h
  --> h : ∃ x, ∃ (_ : x ⊆ D) (_ : Val M K x) (_ : ∀ e ∈ x, e.2.2 = false → ¬↑k ∣ e.1), ¬x = ∅
  obtain ⟨G, sub, vG, hG, ne⟩ := h
  --> G : Finset Ed;  sub : G ⊆ D;  vG : Val M K G;  hG : ∀ e ∈ G, e.2.2 = false → ¬↑k ∣ e.1;  ne : ¬G = ∅
  let c' : ℕ → Wt := fun x y v a a' v' => if ∀ d, ![a, v, a', v'] d = cf D C ∅ (eg M (x, y) d) then c x y v a a' v' else 0
  have h1 (σ) : wσ M K N c' φ σ = if ∀ x < K, ∀ y < N, ∀ d, sh (σ (eg M (x, y) d)) = cf D C ∅ (eg M (x, y) d) then wσ M K N c φ σ else 0 := by
    simp [wσ, at4, c', Fin.forall_fin_succ, prod_ite_zero]
  have h2 {D' C'} (a : D' ∈ (Bx M K N).powerset) (b' : C' ∈ (Bx M K N \ D').powerset) (h : ¬ (D' = D ∧ C' = C)) :
      ∑ F ∈ D'.powerset, wσ M K N c' φ (cf D' C' F) = 0 := by
    scongr F _
    --> F : Finset Ed;  a✝ : F ∈ D'.powerset
    refine (h1 _).trans (if_neg fun H => h ?_)
    --> H : ∀ x < K, ∀ y < N, ∀ (d : L), sh (cf D' C' F (eg M (↑x, ↑y) d)) = cf D C ∅ (eg M (↑x, ↑y) d)
    --> ⊢ D' = D ∧ C' = C
    simp only [Finset.ext_iff, ← forall_and]
    --> ⊢ ∀ (x : Ed), (x ∈ D' ↔ x ∈ D) ∧ (x ∈ C' ↔ x ∈ C)
    intro e
    --> e : Ed  ⊢ (e ∈ D' ↔ e ∈ D) ∧ (e ∈ C' ↔ e ∈ C)
    have (h : e ∈ Bx M K N) : cf D' C' ∅ e = cf D C ∅ e := by
      obtain ⟨x, hx, y, hy, d, rfl⟩ := g.cover h
      --> x : ℕ;  hx : x < K;  y : ℕ;  hy : y < N;  d : L;  h : eg M (↑x, ↑y) d ∈ Bx M K N
      --> ⊢ cf D' C' ∅ (eg M (↑x, ↑y) d) = cf D C ∅ (eg M (↑x, ↑y) d)
      simpa using H x hx y hy d
    clear * - this a b b' hC
    simp only [mem_powerset, subset_iff] at *
    --> b : ∀ ⦃x : Ed⦄, x ∈ D → x ∈ Bx M K N;  hC : ∀ ⦃x : Ed⦄, x ∈ C → x ∈ Bx M K N \ D
    --> a : ∀ ⦃x : Ed⦄, x ∈ D' → x ∈ Bx M K N;  b' : ∀ ⦃x : Ed⦄, x ∈ C' → x ∈ Bx M K N \ D'
    grind [cf]
  have := @ZZ_cf M K N c' φ k g
  --> this : ZZ M K N c' φ = ∑ D ∈ (Bx M K N).powerset, ∑ C ∈ (Bx M K N \ D).powerset, ∑ F ∈ D.powerset, wσ M K N c' φ (cf D C F)
  rw [sum_eq_single_of_mem D (by simpa) fun _ a h => sum_eq_zero fun _ b => h2 a b (by simp [h]),
    sum_eq_single_of_mem C (by simpa) fun _ b h => h2 (by simpa) b (by simp [h])] at this
  --> this : ZZ M K N c' φ = ∑ F ∈ D.powerset, wσ M K N c' φ (cf D C F)
  simp only [h1, sh_cf, implies_true, if_true] at this
  --> this : ZZ M K N c' φ = ∑ x ∈ D.powerset, wσ M K N c φ (cf D C x)
  rw [← this]
  --> ⊢ ZZ M K N c' φ = 0
  suffices H : ∀ y, ∀ w ∈ words N, itr c' φ y K w = 0 by
    --> H : ∀ (y : Vec), ∀ w ∈ words N, itr c' φ y K w = 0
    rcases g.eq with rfl | rfl
    --> g : Geo M M k;  b : D ⊆ Bx M M N;  hC : C ⊆ Bx M M N \ D;  v : Val M M D;  vG : Val M M G
    --> h1 : ∀ (σ : Ed → L), wσ M M N c' φ σ = if ∀ x < M, … then wσ M M N c φ σ else 0
    --> h2 : ∀ {D' C' : Finset Ed}, D' ∈ (Bx M M N).powerset → C' ∈ (Bx M M N \ D').powerset → ¬(D' = D ∧ C' = C) → ∑ F ∈ D'.powerset, wσ M M N c' φ (cf D' C' F) = 0
    --> this : ZZ M M N c' φ = ∑ x ∈ D.powerset, wσ M M N c φ (cf D C x)
    --> H : ∀ (y : Vec), ∀ w ∈ words N, itr c' φ y M w = 0  ⊢ ZZ M M N c' φ = 0
    · simp +contextual only [ZZ_tr _ _ _ _ g.pos, H, sum_const_zero]
    --> g : Geo 0 K k;  b : D ⊆ Bx 0 K N;  hC : C ⊆ Bx 0 K N \ D;  v : Val 0 K D;  vG : Val 0 K G
    --> h1 : ∀ (σ : Ed → L), wσ 0 K N c' φ σ = if ∀ x < K, ∀ y < N, ∀ (d : L), sh (σ (eg 0 (↑x, ↑y) d)) = cf D C ∅ (eg 0 (↑x, ↑y) d) then wσ 0 K N c φ σ else 0
    --> h2 : ∀ {D' C' : Finset Ed}, D' ∈ (Bx 0 K N).powerset → C' ∈ (Bx 0 K N \ D').powerset → ¬(D' = D ∧ C' = C) → ∑ F ∈ D'.powerset, wσ 0 K N c' φ (cf D' C' F) = 0
    --> this : ZZ 0 K N c' φ = ∑ x ∈ D.powerset, wσ 0 K N c φ (cf D C x)  ⊢ ZZ 0 K N c' φ = 0
    · simp +contextual only [ZZ_open, H, mul_zero, sum_const_zero]
  clear this h1 h2
  intro y w hw
  --> y : Vec;  w : List L;  hw : w ∈ words N
  have hq {x} (h : k ∣ x) (n : ℕ) : ((x : ℤ) % M, (n : ℤ), false) ∉ G := fun e => hG _ e rfl <| by
    --> x : ℕ;  h : k ∣ x;  n : ℕ;  e : (↑x % ↑M, ↑n, false) ∈ G  ⊢ ↑k ∣ (↑x % ↑M, ↑n, false).1
    dsimp only; norm_cast; rwa [Nat.dvd_mod_iff]
    --> ⊢ k ∣ M
    rcases g.eq with rfl | rfl <;> simp [g.dvd]
  obtain ⟨x, n, he⟩ : ∃ x y, (x, y, false) ∈ G := by simpa using mt (vG.hor g (sub.trans b)) ne
  have m := mem_Bx.1 (b (sub he))
  --> m : 0 ≤ (x, n, false).1 ∧ (x, n, false).1 < ↑(nc M K) ∧ 0 ≤ (x, n, false).2.1 ∧ (x, n, false).2.1 < ↑N ∧ ((x, n, false).2.2 = true → (x, n, false).1 < ↑K ∧ 0 < (x, n, false).2.1)
  lift x to ℕ using m.1; lift n to ℕ using m.2.2.1
  --> x n : ℕ;  he : (↑x, ↑n, false) ∈ G
  --> m : 0 ≤ (↑x, ↑n, false).1 ∧ (↑x, ↑n, false).1 < ↑(nc M K) ∧ 0 ≤ (↑x, ↑n, false).2.1 ∧ (↑x, ↑n, false).2.1 < ↑N ∧ ((↑x, ↑n, false).2.2 = true → (↑x, ↑n, false).1 < ↑K ∧ 0 < (↑x, ↑n, false).2.1)
  simp at m
  --> m : x < nc M K ∧ n < N
  rw [← g.mod m.1] at he
  --> he : (↑x % ↑M, ↑n, false) ∈ G
  rcases x with _ | x
  --> he : (↑0 % ↑M, ↑n, false) ∈ G;  m : 0 < nc M K ∧ n < N
  · cases hq (dvd_zero _) _ he
  --> he : (↑(x + 1) % ↑M, ↑n, false) ∈ G;  m : x + 1 < nc M K ∧ n < N
  refine itr_van (fun x n => ((x : ℤ) % M, (n : ℤ), false) ∈ G) (funext fun _ => decide_eq_false (hq (dvd_zero _) _)) (by simp [hq g.dvd])
    (fun x _ => (em' _).imp (hφ x) fun h => by simp [hq h]) (fun x hx y => ?_) (x := x) (by have := @le_nc M K; omega) m.2
    (decide_eq_true he) (fun v a a' v' h => if_neg fun H => ?_) y (mem_words.1 hw)
  --> he : (↑(x✝ + 1) % ↑M, ↑n, false) ∈ G;  m : x✝ + 1 < nc M K ∧ n < N;  hx : x < K
  --> ⊢ col (c' x) 0 (Q false (fun n => decide ((↑x % ↑M, ↑n, false) ∈ G)) y) 0 = Q false (fun n => decide ((↑(x + 1) % ↑M, ↑n, false) ∈ G)) (col (c' x) 0 y 0)
  · ext w
    --> hw : w✝ ∈ words N  ⊢ col (c' x) 0 … 0 w = Q false … (col (c' x) 0 y 0) w
    refine (col_Q rfl (qo := fun n => (((x + 1 : ℕ) : ℤ) % M, (n : ℤ), false) ∈ G) (fun n => ((x : ℤ) % M, (n : ℤ), true) ∈ G) (fun n u a a' v' h => ?_) ..).trans (by simp)
    --> he : (↑(x✝ + 1) % ↑M, ↑n✝, false) ∈ G;  m : x✝ + 1 < nc M K ∧ n✝ < N;  u a a' v' : L
    --> h : c' x n (sh u) (sh a) (sh a') (sh v') ≠ 0
    --> ⊢ ∃ m, (st u = true → decide ((↑x % ↑M, ↑(n + 1), true) ∈ G) = m) ∧ (st a = true → … = m) ∧ (st (fl a') = true → decide ((↑x % ↑M, ↑n, false) ∈ G) = m) ∧ (st (fl v') = true → decide ((↑x % ↑M, ↑n, true) ∈ G) = m)
    have (d) (e : st (![sh a, sh u, sh a', sh v'] d)) := v.loc vG sub (s := (x, n)) (d := d) (g.lt hx)
      (by simpa [(ite_ne_right_iff.1 h).1 d] using e)
    --> this : ∀ (d : Fin (Nat.succ 0).succ.succ.succ), st (![sh a, sh u, sh a', sh v'] d) = true → (eg M (↑x, ↑n) d ∈ G ↔ pat M G (↑x, ↑n) ≠ ∅)
    use pat M G (x, n) ≠ ∅
    --> ⊢ (st u = true → … = decide (pat M G (↑x, ↑n) ≠ ∅)) ∧ (st a = true → … = decide (pat M G (↑x, ↑n) ≠ ∅)) ∧ (st (fl a') = true → decide ((↑x % ↑M, ↑n, false) ∈ G) = decide (pat M G (↑x, ↑n) ≠ ∅)) ∧ (st (fl v') = true → decide ((↑x % ↑M, ↑n, true) ∈ G) = decide (pat M G (↑x, ↑n) ≠ ∅))
    simp [Fin.forall_fin_succ, eg] at this
    --> this : (st a = true → (((↑x + 1) % ↑M, ↑n, false) ∈ G ↔ ¬pat M G (↑x, ↑n) = ∅)) ∧ (st u = true → ((↑x % ↑M, ↑n + 1, true) ∈ G ↔ ¬pat M G (↑x, ↑n) = ∅)) ∧ (st a' = true → ((↑x % ↑M, ↑n, false) ∈ G ↔ ¬pat M G (↑x, ↑n) = ∅)) ∧ (st v' = true → ((↑x % ↑M, ↑n, true) ∈ G ↔ ¬pat M G (↑x, ↑n) = ∅))
    simp +contextual [this]
  --> v a a' v' : L;  h : st a = false
  --> H : ∀ (d : Fin (Nat.succ 0).succ.succ.succ), ![a, v, a', v'] d = cf D C ∅ (eg M (↑x, ↑n) d)  ⊢ False
  · obtain rfl : a = _ := H 0
    --> h : st (cf D C ∅ (eg M (↑x, ↑n) 0)) = false
    --> H : ∀ (d : Fin (Nat.succ 0).succ.succ.succ), ![cf D C ∅ (eg M (↑x, ↑n) 0), v, a', v'] d = cf D C ∅ (eg M (↑x, ↑n) d)
    simp at h
    --> h : eg M (↑x, ↑n) 0 ∉ D
    exact h (by simpa [eg] using sub he)

def Ok (M K N : ℕ) (σ : Ed → L) : Prop := ∀ x < K, ∀ y < N, at4 M σ x y okS = true

def okP (D C F : Finset L) : Bool := ok2 D ∧ ok2 F ∧ ∀ d ∈ C, D ≠ ∅
lemma Ok_iff (g : Geo M K k) (b : D ⊆ Bx M K N) (hC : C ⊆ Bx M K N) (f : F ⊆ D) :
    Ok M K N (cf D C F) ∧ (∀ e ∈ C, Mid M K e) ↔ Val M K D ∧ Val M K F ∧ C ⊆ In M (occ M K N D) := by
  have h (x y : ℕ) : at4 M (cf D C F) x y okS = okP (pat M D (x, y)) (pat M C (x, y)) (pat M F (x, y)) := by
    simpa [at4, cf] using (by decide +kernel : ∀ D F : Finset L, F ⊆ D → ∀ C : Finset L, (fun f : L → L => okS (f 1) (f 0) (f 2) (f 3))
      (fun e => if e ∈ D then (if e ∈ F then 3 else 2) else if e ∈ C then 1 else 0) = okP D C F) _ _ (@pat_mono M _ _ (x, y) f) (pat M C (x, y))
  have : Ok M K N (cf D C F) ↔ ∀ s : Site, Rg M K s.1 → okP (pat M D s) (pat M C s) (pat M F s) := by
    simp only [Ok, h]
    --> ⊢ (∀ x < K, ∀ y < N, okP (pat M D (↑x, ↑y)) (pat M C (↑x, ↑y)) (pat M F (↑x, ↑y)) = true) ↔ …
    refine ⟨fun H s r => ?_, fun H x hx y _ => H (x, y) (g.lt hx)⟩
    --> H : ∀ x < K, ∀ y < N, okP (pat M D (↑x, ↑y)) (pat M C (↑x, ↑y)) (pat M F (↑x, ↑y)) = true;  s : Site
    --> r : Rg M K s.1
    by_cases hy : 0 ≤ s.2 ∧ s.2 < N
    --> hy : 0 ≤ s.2 ∧ s.2 < ↑N
    · convert H (s.1 % M).toNat (by omega) s.2.toNat (by omega) using 2 <;> apply pat_red <;> simp [red, r.1, hy]
    --> hy : ¬(0 ≤ s.2 ∧ s.2 < ↑N)
    · have {D} (b : D ⊆ Bx M K N) : pat M D s = ∅ := by_contra (mt (row b) hy)
      rw [this b, this hC, this (f.trans b)]; /-> ⊢ okP ∅ ∅ ∅ = true -/ rfl
  simp only [this, okP, decide_eq_true_eq, subset_iff, g.con b, mem_pat]
  --> ⊢ ((∀ (s : Site), Rg M K s.1 → ok2 (pat M D s) ∧ ok2 (pat M F s) ∧ ∀ (d : L), eg M s d ∈ C → pat M D s ≠ ∅) ∧ ∀ e ∈ C, Mid M K e) ↔ Val M K D ∧ Val M K F ∧ ∀ ⦃x : Ed⦄, x ∈ C → x ∈ Bx M K N ∧ Mid M K x ∧ ∀ (s : Site) (d : L), Rg M K s.1 → eg M s d = x → pat M D s ≠ ∅
  exact ⟨fun ⟨h, m⟩ => ⟨fun s r => (h s r).1, fun s r => (h s r).2.1, fun e i => ⟨hC i, m e i, fun s d r e => (h s r).2.2 d (e ▸ i)⟩⟩,
    fun ⟨a, b, h⟩ => ⟨fun s r => ⟨a s r, b s r, fun d i => (h i).2.2 s d r rfl⟩, fun e i => (h i).2.1⟩⟩

lemma countP_hw (b : D ⊆ Bx M K N) {σ} {p : L → Bool} (h : ∀ e, p (σ e) ↔ e ∈ D) (x) : (hw σ x N).countP p = cnt D x := by
  rw [cnt_eq b, hw]; clear b
  --> ⊢ List.countP p (rd (fun y => σ (x, y, false)) N) = ∑ y ∈ range N, if (x, ↑y, false) ∈ D then 1 else 0
  induction N <;> simp only [rd, sum_range_succ, List.countP_cons, *]; /-> ⊢ List.countP p [] = ∑ y ∈ range 0, if (x, ↑y, false) ∈ D then 1 else 0 -/ rfl

abbrev Cut := ℕ → ℕ → ℝ × ℝ
def ev (p : ℝ × ℝ) (r : ℝ) : ℝ := p.1 + p.2 * r
def cutw (Φ : Cut) (x : ℕ) : Vec := fun w => ev (Φ x (w.countP st)) (0 ^ w.count 1)
lemma shp_cutw (Φ x) : Shp (cutw Φ x) := fun w u h => by
  --> ⊢ cutw Φ x w = cutw Φ x u
  have this (w) : cutw Φ x (w.map sh) = cutw Φ x w := by
    simp only [cutw, List.count, List.countP_map, comp_def, st_sh, (by decide : ∀ a, (sh a == 1) = (a == 1))]
  rw [← this, h, this]

def wC (M K : ℕ) (Φ : Cut) (D C : Finset Ed) (a r : ℝ) : ℝ := a ^ #C * ∏ x ∈ range (nc M K), ev (Φ x (cnt D x)) (r ^ cnt C x)
lemma sum_wC (Φ) : ∑ C ∈ F.powerset, wC M K Φ D C (1 / 2) 0 = wC M K Φ D F (3 / 2) (2 / 3) := by
  induction F using Finset.induction_on generalizing Φ with
  --> ⊢ ∑ C ∈ ∅.powerset, wC M K Φ D C (1 / 2) 0 = wC M K Φ D ∅ (3 / 2) (2 / 3)
  | empty => simp [wC]
  | insert e F h ih =>
    --> e : Ed;  h : e ∉ F
    --> ih : ∀ (Φ : Cut), ∑ C ∈ F.powerset, wC M K Φ D C (1 / 2) 0 = wC M K Φ D F (3 / 2) (2 / 3)
    --> ⊢ ∑ C ∈ (insert e F).powerset, wC M K Φ D C (1 / 2) 0 = wC M K Φ D (insert e F) (3 / 2) (2 / 3)
    let Ψ (r : ℝ) : Cut := fun x m => ((Φ x m).1, (Φ x m).2 * if e.1 = x ∧ e.2.2 = false then r else 1)
    have H {C} (h : e ∉ C) (a r) : wC M K Φ D (insert e C) a r = a * wC M K (Ψ r) D C a r := by
      simp only [wC, card_insert_of_notMem h, cnt_insert h, pow_succ', mul_assoc]
      --> ⊢ a * (a ^ #C * ∏ x ∈ range (nc M K), ev (Φ x (cnt D ↑x)) (r ^ (cnt C ↑x + if e.1 = ↑x ∧ e.2.2 = false then 1 else 0))) = a * (a ^ #C * ∏ x ∈ range (nc M K), ev (Ψ r x (cnt D ↑x)) (r ^ cnt C ↑x))
      congr! 3; simp only [ev, Ψ]; /-> a✝ : x✝ ∈ range (nc M K)  ⊢ (Φ x✝ (cnt D ↑x✝)).1 + (Φ x✝ (cnt D ↑x✝)).2 * r ^ (cnt C ↑x✝ + if e.1 = ↑x✝ ∧ e.2.2 = false then 1 else 0) = (Φ x✝ (cnt D ↑x✝)).1 + ((Φ x✝ (cnt D ↑x✝)).2 * if e.1 = ↑x✝ ∧ e.2.2 = false then r else 1) * r ^ cnt C ↑x✝ -/ split_ifs <;> ring
    rw [sum_powerset_insert h, sum_congr rfl fun C g => H (notMem_of_mem_powerset_of_notMem g h) .., ← mul_sum, ih, ih, H h]
    --> ⊢ wC M K Φ D F (3 / 2) (2 / 3) + 1 / 2 * wC M K (Ψ 0) D F (3 / 2) (2 / 3) = 3 / 2 * wC M K (Ψ (2 / 3)) D F (3 / 2) (2 / 3)
    have this (r) : wC M K (Ψ r) D F (3 / 2) (2 / 3) = r * wC M K (Ψ 1) D F (3 / 2) (2 / 3) + (1 - r) * wC M K (Ψ 0) D F (3 / 2) (2 / 3) := by
      unfold wC
      --> ⊢ (3 / 2) ^ #F * ∏ x ∈ range (nc M K), ev (Ψ r x (cnt D ↑x)) ((2 / 3) ^ cnt F ↑x) = r * ((3 / 2) ^ #F * ∏ x ∈ range (nc M K), ev (Ψ 1 x (cnt D ↑x)) ((2 / 3) ^ cnt F ↑x)) + (1 - r) * ((3 / 2) ^ #F * ∏ x ∈ range (nc M K), ev (Ψ 0 x (cnt D ↑x)) ((2 / 3) ^ cnt F ↑x))
      by_cases g : ∃ x ∈ range (nc M K), e.1 = x ∧ e.2.2 = false
      --> g : ∃ x ∈ range (nc M K), e.1 = ↑x ∧ e.2.2 = false
      · obtain ⟨x, hx, g⟩ := g
        --> x : ℕ;  hx : x ∈ range (nc M K);  g : e.1 = ↑x ∧ e.2.2 = false
        have (y) (h : y ∈ (range (nc M K)).erase x) : x ≠ y := (ne_of_mem_erase h).symm
        simp +contextual only [← mul_prod_erase _ _ hx, Ψ, g, Nat.cast_inj, this, and_true, if_true, if_false, ev]; ring
      --> g : ¬∃ x ∈ range (nc M K), e.1 = ↑x ∧ e.2.2 = false
      · simp only [not_exists, @not_and (_ ∈ _)] at g
        --> g : ∀ x ∈ range (nc M K), ¬(e.1 = ↑x ∧ e.2.2 = false)
        simp +contextual only [Ψ, g, if_false]; /-> ⊢ (3 / 2) ^ #F * ∏ x ∈ range (nc M K), ev ((Φ x (cnt D ↑x)).1, (Φ x (cnt D ↑x)).2 * 1) ((2 / 3) ^ cnt F ↑x) = r * ((3 / 2) ^ #F * ∏ x ∈ range (nc M K), ev ((Φ x (cnt D ↑x)).1, (Φ x (cnt D ↑x)).2 * 1) ((2 / 3) ^ cnt F ↑x)) + (1 - r) * ((3 / 2) ^ #F * ∏ x ∈ range (nc M K), ev ((Φ x (cnt D ↑x)).1, (Φ x (cnt D ↑x)).2 * 1) ((2 / 3) ^ cnt F ↑x)) -/ ring
    rw [this (2 / 3), show Ψ 1 = Φ by simp [Ψ]]; /-> ⊢ … = 3 / 2 * (2 / 3 * wC M K Φ D F (3 / 2) (2 / 3) + (1 - 2 / 3) * wC M K (Ψ 0) D F (3 / 2) (2 / 3)) -/ ring

def uw {R} [Monoid R] (K : ℕ) (z s : R) (e : Ed) : R := if e.1 < K then (if e.2.2 then z * s else z) else 1
def sgn (M K N : ℕ) (σ : Ed → L) : ℤ := ∏ x ∈ range K, ∏ y ∈ range N, at4 M σ x y (gate (par (hw σ ((x + 1) % M) y)))
def AnS (M K N k : ℕ) : Finset (Finset Ed) := {D ∈ (Bx M K N).powerset | Anc M K k D}
def VS (M K : ℕ) (D : Finset Ed) : Finset (Finset Ed) := {F ∈ D.powerset | Val M K F}
@[simp] lemma mem_AS : D ∈ AnS M K N k ↔ D ⊆ Bx M K N ∧ Anc M K k D := by simp [AnS]
@[simp] lemma mem_VS : F ∈ VS M K D ↔ F ⊆ D ∧ Val M K F := by simp [VS]
lemma cnt_zero {x} : cnt D x = 0 ↔ ∀ y, (x, y, false) ∉ D := by simp [cnt]; /-> ⊢ (∀ (a a_1 : ℤ), (a, a_1, false) ∈ D → ¬a = x) ↔ ∀ (y : ℤ), (x, y, false) ∉ D -/ grind
lemma Geo.con_sub (g : Geo M K k) (b : D ⊆ Bx M K N) : Con M K N D ⊆ Bx M K N \ D :=
  sdiff_subset_sdiff (fun _ h => ((g.con b).1 h).1) Subset.rfl

variable {z : ℝ} {s : ℂ} {Φ : Cut} {ξ : ℕ → Vec}

lemma wσ_std (g : Geo M K k) (b : D ⊆ Bx M K N) (hC : C ⊆ Bx M K N \ D) :
    wσ M K N (fun _ => std z fun _ => s) (cutw Φ * ξ) (cf D C F) = (∏ x ∈ range (nc M K), ξ x (hw (cf D C F) x N)) * sgn M K N (cf D C F) *
      ((∏ e ∈ D, uw K (z : ℂ) s e) * ((∏ e ∈ C, uw K (1 / 2) 1 e) * wC M K Φ D C 1 0)) := by
  obtain ⟨c, d⟩ := subset_sdiff.1 hC
  --> c : C ⊆ Bx M K N;  d : Disjoint C D
  rw [disjoint_left] at d
  --> d : ∀ ⦃a : Ed⦄, a ∈ C → a ∉ D
  have H {D} (b : D ⊆ Bx M K N) (z s : ℂ) : ∏ e ∈ D, uw K z s e =
      ∏ x ∈ range K, ∏ y ∈ range N, ∏ v, if ((x : ℤ), (y : ℤ), v) ∈ D then (if v then z * s else z) else 1 := by
    simp only [← prod_product']; simp only [uw, ← prod_filter]
    --> ⊢ (∏ a ∈ D with a.1 < ↑K, if a.2.2 = true then z * s else z) = ∏ a ∈ range K ×ˢ range N ×ˢ univ with (↑a.1, ↑a.2.1, a.2.2) ∈ D, if a.2.2 = true then z * s else z
    have b := fun e h => mem_Bx.1 (@b e h)
    --> b : ∀ e ∈ D, 0 ≤ e.1 ∧ e.1 < ↑(nc M K) ∧ 0 ≤ e.2.1 ∧ e.2.1 < ↑N ∧ (e.2.2 = true → e.1 < ↑K ∧ 0 < e.2.1)
    clear * - b
    apply prod_nbij' (fun e : Ed => (e.1.toNat, e.2.1.toNat, e.2.2)) (fun e : ℕ × ℕ × Bool => ((e.1 : ℤ), (e.2.1 : ℤ), e.2.2)) <;>
      simp +contextual [-Prod.forall, fun e h => (b e h).1, fun e h => (b e h).2.2.1, fun e h => (b e h).2.2.2.1]
  have : ∏ x ∈ range K, ∏ y ∈ range N, at4 M (fun e => sh (cf D C F e)) x y (std z (fun _ => s) y) =
      (∏ e ∈ D, uw K (z : ℂ) s e) * ∏ e ∈ C, uw K (1 / 2) 1 e := by
    simp only [H b, H c, ← prod_mul_distrib, sh_cf]
    --> ⊢ ∏ x ∈ range K, ∏ x_1 ∈ range N, at4 M (fun e => cf D C ∅ e) x x_1 (std z (fun x => s) x_1) = ∏ x ∈ range K, ∏ x_1 ∈ range N, ∏ x_2, (if (↑x, ↑x_1, x_2) ∈ D then if x_2 = true then ↑z * s else ↑z else 1) * if (↑x, ↑x_1, x_2) ∈ C then if x_2 = true then 1 / 2 * 1 else 1 / 2 else 1
    scongr x hx; scongr y _
    --> x : ℕ;  hx : x ∈ range K;  y : ℕ;  a✝ : y ∈ range N
    --> ⊢ at4 M (fun e => cf D C ∅ e) x y (std z (fun x => s) y) = ∏ x_1, (if (↑x, ↑y, x_1) ∈ D then if x_1 = true then ↑z * s else ↑z else 1) * if (↑x, ↑y, x_1) ∈ C then if x_1 = true then 1 / 2 * 1 else 1 / 2 else 1
    simp only [Fintype.prod_bool, at4, std]
    --> ⊢ ↑(mu z (cf D C ∅ (eg M (↑x, ↑y) 2))) * ↑(mu z (cf D C ∅ (eg M (↑x, ↑y) 3))) * tw s (cf D C ∅ (eg M (↑x, ↑y) 3)) = ((if (↑x, ↑y, true) ∈ D then if True then ↑z * s else ↑z else 1) * if (↑x, ↑y, true) ∈ C then if True then 1 / 2 * 1 else 1 / 2 else 1) * ((if (↑x, ↑y, false) ∈ D then if false = true then ↑z * s else ↑z else 1) * if (↑x, ↑y, false) ∈ C then if false = true then 1 / 2 * 1 else 1 / 2 else 1)
    rw [mul_assoc, mul_comm]; congr 1 <;> simp [eg, g.mod' (mem_range.1 hx), cf] <;> split_ifs <;>
      first | cases d ‹_› ‹_› | simp [mu, tw]
  --> this : ∏ x ∈ range K, ∏ y ∈ range N, at4 M (fun e => sh (cf D C F e)) x y (std z (fun x => s) y) = (∏ e ∈ D, uw K (↑z) s e) * ∏ e ∈ C, uw K (1 / 2) 1 e
  simp only [wσ, Pi.mul_apply, prod_mul_distrib, this, sgn, wC, cutw, List.count, countP_hw b (σ := cf D C F) (p := st) (by simp),
    countP_hw c (σ := cf D C F) (p := (· == 1)) (by clear * - d; /-> ⊢ ∀ (e : Ed), (cf D C F e == 1) = true ↔ e ∈ C -/ grind [cf])]
  push_cast; ring

theorem ZZ_anc (g : Geo M K k) (h1 : ∀ x, ¬ k ∣ x → ξ x = 1) (h2 : M = 0 → ∀ w, w.count 1 ≠ 0 → ξ 0 w = 0 ∧ ξ K w = 0) :
    ZZ M K N (fun _ => std z fun _ => s) (cutw Φ * ξ) = ∑ D ∈ AnS M K N k, ∑ C ∈ (Con M K N D).powerset, ∑ F ∈ VS M K D,
      (∏ x ∈ range (nc M K), ξ x (hw (cf D C F) x N)) * sgn M K N (cf D C F) * ((∏ e ∈ D, uw K (z : ℂ) s e) * wC M K Φ D C (1 / 2) 0) := by
  have H {D C F} (b : D ∈ (Bx M K N).powerset) (c : C ∈ (Bx M K N \ D).powerset) (f : F ∈ D.powerset)
      (h : ¬ (Val M K D ∧ Val M K F ∧ C ⊆ In M (occ M K N D))) : wσ M K N (fun _ => std z fun _ => s) (cutw Φ * ξ) (cf D C F) = 0 := by
    rw [mem_powerset] at b c f
    --> b : D ⊆ Bx M K N;  c : C ⊆ Bx M K N \ D;  f : F ⊆ D
    rw [wσ_std g b c]
    --> ⊢ (∏ x ∈ range (nc M K), ξ x (hw (cf D C F) (↑x) N)) * ↑(sgn M K N (cf D C F)) * ((∏ e ∈ D, uw K (↑z) s e) * ((∏ e ∈ C, uw K (1 / 2) 1 e) * ↑(wC M K Φ D C 1 0))) = 0
    obtain ⟨c, d⟩ := subset_sdiff.1 c
    --> c : C ⊆ Bx M K N;  d : Disjoint C D
    rw [← Ok_iff g b c f] at h
    --> h : ¬(Ok M K N (cf D C F) ∧ ∀ e ∈ C, Mid M K e)
    contrapose h
    --> h : ¬(∏ x ∈ range (nc M K), ξ x (hw (cf D C F) (↑x) N)) * ↑(sgn M K N (cf D C F)) * ((∏ e ∈ D, uw K (↑z) s e) * ((∏ e ∈ C, uw K (1 / 2) 1 e) * ↑(wC M K Φ D C 1 0))) = 0
    --> ⊢ Ok M K N (cf D C F) ∧ ∀ e ∈ C, Mid M K e
    simp only [mul_eq_zero, sgn, Int.cast_eq_zero, prod_eq_zero_iff, mem_range] at h
    --> h : ¬(((∃ a < nc M K, ξ a (hw (cf D C F) (↑a) N) = 0) ∨ ∃ a < K, ∃ a_1 < N, at4 M (cf D C F) a a_1 (gate (par (hw (cf D C F) ((↑a + 1) % ↑M) a_1))) = 0) ∨ (∃ a ∈ D, uw K (↑z) s a = 0) ∨ (∃ a ∈ C, uw K (1 / 2) 1 a = 0) ∨ ↑(wC M K Φ D C 1 0) = 0)
    push Not at h
    --> h : ((∀ a < nc M K, ξ a (hw (cf D C F) (↑a) N) ≠ 0) ∧ ∀ a < K, ∀ a_1 < N, … ≠ 0) ∧ (∀ a ∈ D, uw K (↑z) s a ≠ 0) ∧ (∀ a ∈ C, uw K (1 / 2) 1 a ≠ 0) ∧ ↑(wC M K Φ D C 1 0) ≠ 0
    refine ⟨fun x a y b => (ite_ne_right_iff.1 (h.1.2 x a y b)).1, ?_⟩
    --> ⊢ ∀ e ∈ C, Mid M K e
    rintro ⟨x, y, _⟩ he rfl rfl
    --> x y : ℤ;  g : Geo 0 K k;  h2 : 0 = 0 → ∀ (w : List L), List.count 1 w ≠ 0 → ξ 0 w = 0 ∧ ξ K w = 0
    --> b : D ⊆ Bx 0 K N;  c✝ : C ⊆ Bx 0 K N \ D;  c : C ⊆ Bx 0 K N
    --> h : ((∀ a < nc 0 K, ξ a (hw (cf D C F) (↑a) N) ≠ 0) ∧ ∀ a < K, ∀ a_1 < N, at4 0 (cf D C F) a a_1 (gate (par (hw (cf D C F) ((↑a + 1) % ↑0) a_1))) ≠ 0) ∧ (∀ a ∈ D, uw K (↑z) s a ≠ 0) ∧ (∀ a ∈ C, uw K (1 / 2) 1 a ≠ 0) ∧ ↑(wC 0 K Φ D C 1 0) ≠ 0
    --> he : (x, y, false) ∈ C  ⊢ (x, y, false).1 ≠ 0 ∧ (x, y, false).1 ≠ ↑K
    have := h2 rfl (hw (cf D C F) x N) (by
      --> ⊢ List.count 1 (hw (cf D C F) x N) ≠ 0
      rw [List.count, countP_hw c (by clear * - d; rw [disjoint_left] at d; grind [cf])]; /-> ⊢ cnt C x ≠ 0 -/ exact fun h => cnt_zero.1 h _ he)
    --> this : ξ 0 (hw (cf D C F) x N) = 0 ∧ ξ K (hw (cf D C F) x N) = 0
    constructor <;> rintro (rfl : x = _)
    --> he : (0, y, false) ∈ C;  this : ξ 0 (hw (cf D C F) 0 N) = 0 ∧ ξ K (hw (cf D C F) 0 N) = 0  ⊢ False
    exacts [h.1.1 0 K.succ_pos this.1, h.1.1 K K.lt_succ_self this.2]
  --> H : ∀ {D C F : Finset Ed}, D ∈ (Bx M K N).powerset → C ∈ (Bx M K N \ D).powerset → F ∈ D.powerset → ¬(Val M K D ∧ Val M K F ∧ C ⊆ In M (occ M K N D)) → wσ M K N (fun x => std z fun x => s) (cutw Φ * ξ) (cf D C F) = 0
  rw [ZZ_cf g, AnS, sum_filter]
  --> ⊢ ∑ D ∈ (Bx M K N).powerset, ∑ C ∈ (Bx M K N \ D).powerset, ∑ F ∈ D.powerset, wσ M K N (fun x => std z fun x => s) (cutw Φ * ξ) (cf D C F) = ∑ a ∈ (Bx M K N).powerset, if Anc M K k a then ∑ C ∈ (Con M K N a).powerset, ∑ F ∈ VS M K a, (∏ x ∈ range (nc M K), ξ x (hw (cf a C F) (↑x) N)) * ↑(sgn M K N (cf a C F)) * ((∏ e ∈ a, uw K (↑z) s e) * ↑(wC M K Φ a C (1 / 2) 0)) else 0
  scongr D hD
  --> D : Finset Ed;  hD : D ∈ (Bx M K N).powerset
  --> ⊢ … = if Anc M K k D then ∑ C ∈ (Con M K N D).powerset, ∑ F ∈ VS M K D, (∏ x ∈ range (nc M K), ξ x (hw (cf D C F) (↑x) N)) * ↑(sgn M K N (cf D C F)) * ((∏ e ∈ D, uw K (↑z) s e) * ↑(wC M K Φ D C (1 / 2) 0)) else 0
  have b := mem_powerset.1 hD
  --> b : D ⊆ Bx M K N
  split_ifs with a; swap
  --> a : ¬Anc M K k D
  --> ⊢ ∑ C ∈ (Bx M K N \ D).powerset, ∑ F ∈ D.powerset, wσ M K N (fun x => std z fun x => s) (cutw Φ * ξ) (cf D C F) = 0
  · scongr C c
    --> C : Finset Ed;  c : C ∈ (Bx M K N \ D).powerset
    by_cases v : Val M K D
    --> v : Val M K D
    · exact wσ_van g b (mem_powerset.1 c) v a fun x h => by simp [h1 x h, shp_cutw]
    --> v : ¬Val M K D
    · scongr F f; /-> F : Finset Ed;  f : F ∈ D.powerset -/ exact H hD c f (by simp [v])
  --> a : Anc M K k D
  --> ⊢ ∑ C ∈ (Bx M K N \ D).powerset, ∑ F ∈ D.powerset, wσ M K N (fun x => std z fun x => s) (cutw Φ * ξ) (cf D C F) = ∑ C ∈ (Con M K N D).powerset, ∑ F ∈ VS M K D, (∏ x ∈ range (nc M K), ξ x (hw (cf D C F) (↑x) N)) * ↑(sgn M K N (cf D C F)) * ((∏ e ∈ D, uw K (↑z) s e) * ↑(wC M K Φ D C (1 / 2) 0))
  have sub := powerset_mono.2 (g.con_sub b)
  --> sub : (Con M K N D).powerset ⊆ (Bx M K N \ D).powerset
  refine (sum_subset_zero_on_sdiff sub (fun C c => ?_) fun C c => ?_).symm
  --> C : Finset Ed;  c : C ∈ (Bx M K N \ D).powerset \ (Con M K N D).powerset
  --> ⊢ ∑ F ∈ D.powerset, wσ M K N (fun x => std z fun x => s) (cutw Φ * ξ) (cf D C F) = 0
  · rw [mem_sdiff] at c
    --> c : C ∈ (Bx M K N \ D).powerset ∧ C ∉ (Con M K N D).powerset
    scongr F f
    --> F : Finset Ed;  f : F ∈ D.powerset
    exact H hD c.1 f fun h => c.2 (mem_powerset.2 (subset_sdiff.2 ⟨h.2.2, (subset_sdiff.1 (mem_powerset.1 c.1)).2⟩))
  --> C : Finset Ed;  c : C ∈ (Con M K N D).powerset
  --> ⊢ … = ∑ F ∈ D.powerset, wσ M K N (fun x => std z fun x => s) (cutw Φ * ξ) (cf D C F)
  rw [VS, sum_filter]
  --> ⊢ (∑ a ∈ D.powerset, if Val M K a then (∏ x ∈ range (nc M K), ξ x (hw (cf D C a) (↑x) N)) * ↑(sgn M K N (cf D C a)) * … else 0) = …
  scongr F f
  --> F : Finset Ed;  f : F ∈ D.powerset
  --> ⊢ (if Val M K F then (∏ x ∈ range (nc M K), ξ x (hw (cf D C F) (↑x) N)) * ↑(sgn M K N (cf D C F)) * … else 0) = …
  split_ifs with v; swap; /-> v : ¬Val M K F  ⊢ 0 = wσ M K N (fun x => std z fun x => s) (cutw Φ * ξ) (cf D C F) -/ exact (H hD (sub c) f (by simp [v])).symm
  --> v : Val M K F
  --> ⊢ (∏ x ∈ range (nc M K), ξ x (hw (cf D C F) (↑x) N)) * ↑(sgn M K N (cf D C F)) * ((∏ e ∈ D, uw K (↑z) s e) * ↑(wC M K Φ D C (1 / 2) 0)) = wσ M K N (fun x => std z fun x => s) (cutw Φ * ξ) (cf D C F)
  rw [wσ_std g b (mem_powerset.1 (sub c)), prod_eq_pow_card (s := C) (b := 1 / 2)]
  --> ⊢ … = (∏ x ∈ range (nc M K), ξ x (hw (cf D C F) (↑x) N)) * ↑(sgn M K N (cf D C F)) * ((∏ e ∈ D, uw K (↑z) s e) * ((1 / 2) ^ #C * ↑(wC M K Φ D C 1 0)))
  · simp [wC]
  --> ⊢ ∀ a ∈ C, uw K (1 / 2) 1 a = 1 / 2
  intro e he
  --> e : Ed;  he : e ∈ C  ⊢ uw K (1 / 2) 1 e = 1 / 2
  have := (g.con b).1 (mem_sdiff.1 (mem_powerset.1 c he)).1
  --> this : e ∈ Bx M K N ∧ Mid M K e ∧ ∀ (s : Site) (d : L), Rg M K s.1 → eg M s d = e → pat M D s ≠ ∅
  clear * - this
  grind [mem_Bx, Mid, nc, uw]

def PW (M K N : ℕ) (z t : ℝ) (Φ : Cut) (D : Finset Ed) : ℝ := (∏ e ∈ D, uw K z t e) * wC M K Φ D (Con M K N D) (3 / 2) (2 / 3)

theorem ZZ_b (g : Geo M K k) (t : ℝ) : ZZ M K N (fun _ => std z fun _ => t)
    (cutw Φ * fun x w => if k ∣ x → w.count 3 = 0 ∧ (M = 0 → x = 0 ∨ x = K → w.count 1 = 0) then 1 else 0) =
    ∑ D ∈ AnS M K N k, PW M K N z t Φ D := by
  rw [ZZ_anc g (by simp +contextual [Pi.one_def]) (by simp +contextual [g.dvd])]
  --> ⊢ ∑ D ∈ AnS M K N k, ∑ C ∈ (Con M K N D).powerset, ∑ F ∈ VS M K D, (∏ x ∈ range (nc M K), if k ∣ x → List.count 3 (hw (cf D C F) (↑x) N) = 0 ∧ (M = 0 → x = 0 ∨ x = K → List.count 1 (hw (cf D C F) (↑x) N) = 0) then 1 else 0) * ↑(sgn M K N (cf D C F)) * ((∏ e ∈ D, uw K (↑z) (↑t) e) * ↑(wC M K Φ D C (1 / 2) 0)) = …
  simp only [PW, ← sum_wC, mul_sum]; push_cast
  --> ⊢ … = ∑ x ∈ AnS M K N k, ∑ x_1 ∈ (Con M K N x).powerset, (∏ i ∈ x, ↑(uw K z t i)) * ↑(wC M K Φ x x_1 (1 / 2) 0)
  scongr D hD; scongr C hC
  --> D : Finset Ed;  hD : D ∈ AnS M K N k;  C : Finset Ed;  hC : C ∈ (Con M K N D).powerset
  --> ⊢ … = (∏ i ∈ D, ↑(uw K z t i)) * ↑(wC M K Φ D C (1 / 2) 0)
  obtain ⟨b, a⟩ := mem_AS.1 hD
  --> b : D ⊆ Bx M K N;  a : Anc M K k D
  obtain ⟨i, d⟩ := subset_sdiff.1 (mem_powerset.1 hC)
  --> i : C ⊆ In M (occ M K N D);  d : Disjoint C D
  have c : C ⊆ Bx M K N := fun _ h => ((g.con b).1 (i h)).1
  have h3 {F} (f : F ⊆ D) := countP_hw (f.trans b) (σ := cf D C F) (p := (· == 3)) (by clear * - f; /-> F : Finset Ed;  f : F ⊆ D  ⊢ ∀ (e : Ed), (cf D C F e == 3) = true ↔ e ∈ F -/ grind [cf])
  --> h3 : ∀ {F : Finset Ed}, F ⊆ D → ∀ (x : ℤ), List.countP (fun x => x == 3) (hw (cf D C F) x N) = cnt F x
  obtain ⟨ok, m⟩ := (Ok_iff g b c (empty_subset _)).2 ⟨a.1, .empty, i⟩
  --> ok : Ok M K N (cf D C ∅);  m : ∀ e ∈ C, Mid M K e
  simp only [← List.count_eq_countP] at h3
  --> h3 : ∀ {F : Finset Ed}, F ⊆ D → ∀ (x : ℤ), List.count 3 (hw (cf D C F) x N) = cnt F x
  simp only [prod_boole]
  --> ⊢ ∑ x ∈ VS M K D, (if ∀ i ∈ range (nc M K), k ∣ i → List.count 3 (hw (cf D C x) (↑i) N) = 0 ∧ (M = 0 → i = 0 ∨ i = K → List.count 1 (hw (cf D C x) (↑i) N) = 0) then 1 else 0) * ↑(sgn M K N (cf D C x)) * … = …
  rw [sum_eq_single_of_mem ∅ (by simp [Val.empty]), if_pos, show sgn M K N (cf D C ∅) = 1 from ?_]
  --> ⊢ 1 * ↑1 * … = …
  · simp [uw, apply_ite Complex.ofReal]
  --> ⊢ sgn M K N (cf D C ∅) = 1
  · refine prod_eq_one fun x a => prod_eq_one fun y b => (if_pos (ok x (mem_range.1 a) y (mem_range.1 b))).trans ?_
    --> x : ℕ;  a : x ∈ range K;  y : ℕ;  b : y ∈ range N
    --> ⊢ ((if cf D C ∅ (eg M (↑x, ↑y) 2) = cf D C ∅ (eg M (↑x, ↑y) 3) then cap (par (hw (cf D C ∅) ((↑x + 1) % ↑M) y)) (cf D C ∅ (eg M (↑x, ↑y) 2)) else 1) * if cf D C ∅ (eg M (↑x, ↑y) 0) = cf D C ∅ (eg M (↑x, ↑y) 1) then cup (par (hw (cf D C ∅) ((↑x + 1) % ↑M) y)) (cf D C ∅ (eg M (↑x, ↑y) 0)) else 1) = 1
    have this (e) : cf D C ∅ e ≠ 3 := by clear * -; grind [cf]
    simp [cap, cup, this]
  --> ⊢ ∀ i ∈ range (nc M K), k ∣ i → List.count 3 (hw (cf D C ∅) (↑i) N) = 0 ∧ (M = 0 → i = 0 ∨ i = K → List.count 1 (hw (cf D C ∅) (↑i) N) = 0)
  · intro x _ _
    --> x : ℕ;  a✝¹ : x ∈ range (nc M K);  a✝ : k ∣ x
    --> ⊢ List.count 3 (hw (cf D C ∅) (↑x) N) = 0 ∧ (M = 0 → x = 0 ∨ x = K → List.count 1 (hw (cf D C ∅) (↑x) N) = 0)
    rw [h3 (empty_subset _), List.count, countP_hw c (by clear * - d; rw [disjoint_left] at d; /-> d : ∀ ⦃a : Ed⦄, a ∈ C → a ∉ D  ⊢ ∀ (e : Ed), (cf D C ∅ e == 1) = true ↔ e ∈ C -/ grind [cf])]
    --> ⊢ cnt ∅ ↑x = 0 ∧ (M = 0 → x = 0 ∨ x = K → cnt C ↑x = 0)
    exact ⟨rfl, fun a b => cnt_zero.2 fun y h => by have := m _ h a rfl; simp at this; /-> a : M = 0;  b : x = 0 ∨ x = K;  y : ℤ;  h : (↑x, y, false) ∈ C;  this : ¬x = 0 ∧ ¬x = K  ⊢ False -/ omega⟩
  --> ⊢ ∀ b ∈ VS M K D, b ≠ ∅ → (if ∀ i ∈ range (nc M K), k ∣ i → List.count 3 (hw (cf D C b) (↑i) N) = 0 ∧ (M = 0 → i = 0 ∨ i = K → List.count 1 (hw (cf D C b) (↑i) N) = 0) then 1 else 0) * ↑(sgn M K N (cf D C b)) * … = 0
  intro F h ne
  --> F : Finset Ed;  h : F ∈ VS M K D;  ne : F ≠ ∅
  --> ⊢ (if ∀ i ∈ range (nc M K), k ∣ i → List.count 3 (hw (cf D C F) (↑i) N) = 0 ∧ (M = 0 → i = 0 ∨ i = K → List.count 1 (hw (cf D C F) (↑i) N) = 0) then 1 else 0) * ↑(sgn M K N (cf D C F)) * … = 0
  obtain ⟨f, v⟩ := mem_VS.1 h
  --> f : F ⊆ D;  v : Val M K F
  rw [if_neg fun H => ne (a.2 F f v ?_), zero_mul, zero_mul]
  --> H : ∀ i ∈ range (nc M K), k ∣ i → List.count 3 (hw (cf D C F) (↑i) N) = 0 ∧ (M = 0 → i = 0 ∨ i = K → List.count 1 (hw (cf D C F) (↑i) N) = 0)
  --> ⊢ ∀ e ∈ F, e.2.2 = false → ¬↑k ∣ e.1
  rintro ⟨x, y, _⟩ he rfl hk
  --> x y : ℤ;  he : (x, y, false) ∈ F;  hk : ↑k ∣ (x, y, false).1  ⊢ False
  have m := mem_Bx.1 (b (f he))
  --> m : 0 ≤ (x, y, false).1 ∧ (x, y, false).1 < ↑(nc M K) ∧ 0 ≤ (x, y, false).2.1 ∧ (x, y, false).2.1 < ↑N ∧ ((x, y, false).2.2 = true → (x, y, false).1 < ↑K ∧ 0 < (x, y, false).2.1)
  lift x to ℕ using m.1
  --> x : ℕ;  he : (↑x, y, false) ∈ F;  hk : ↑k ∣ (↑x, y, false).1
  --> m : 0 ≤ (↑x, y, false).1 ∧ (↑x, y, false).1 < ↑(nc M K) ∧ 0 ≤ (↑x, y, false).2.1 ∧ (↑x, y, false).2.1 < ↑N ∧ ((↑x, y, false).2.2 = true → (↑x, y, false).1 < ↑K ∧ 0 < (↑x, y, false).2.1)
  exact cnt_zero.1 (h3 f x ▸ (H x (by simpa using m.2.1) (Int.natCast_dvd_natCast.1 hk)).1) _ he

end
end SA
end

section -- S.Path

/-! Walks as lists of steps, the last step first. -/
namespace SA
noncomputable section
open Finset Problem
variable (M : ℕ) (o : Site)
@[simp] def pos : List L → Site | [] => o | d :: l => pos l + step d
@[simp] def Vs : List L → Finset Site | [] => {red M o} | d :: l => insert (red M (pos o l + step d)) (Vs l)
@[simp] def Es : List L → Finset Ed | [] => ∅ | d :: l => insert (eg M (pos o l) d) (Es l)
def Saw : List L → Prop | [] => True | d :: l => Saw l ∧ red M (pos o l + step d) ∉ Vs M o l
def Rs (l : List L) := insert (eg M o 2) (Es M o l)
variable {M o} {K N k : ℕ} {l : List L} {d : L} {s s' : Site} {D F : Finset Ed}

@[simp] lemma pos_mem : red M (pos o l) ∈ Vs M o l := by cases l <;> simp
@[simp] lemma o_mem : red M o ∈ Vs M o l := by induction l <;> simp [*]
lemma Vs_red (h : s ∈ Vs M o l) : red M s = s := by induction l <;> simp at h <;> grind [red_red]
lemma Vs_app (u) : Vs M o l ⊆ Vs M o (u ++ l) := by induction u <;> grind [Vs]
lemma Es_In : Es M o l ⊆ In M (Vs M o l) := by
  induction l with
  --> ⊢ Es M o [] ⊆ In M (Vs M o [])
  | nil => simp
  --> d : L;  ih : Es M o l ⊆ In M (Vs M o l)  ⊢ Es M o (d :: l) ⊆ In M (Vs M o (d :: l))
  | cons d l ih => exact insert_subset (by simp) (ih.trans (In_mono (subset_insert _ _)))
lemma Saw.new (h : Saw M o (d :: l)) : eg M (pos o l) d ∉ Es M o l := fun g => h.2 (eg_In.1 (Es_In g)).2

def ind (p : Prop) : ℕ := open Classical in if p then 1 else 0
lemma deg_ins (h : eg M s' d ∉ D) (s) : #(pat M (insert (eg M s' d) D) s) =
    #(pat M D s) + ind (red M s = red M s') + ind (red M s = red M (s' + step d)) := by
  have (d : L) (p) : ind p = ∑ a, ind (a = d ∧ p) := by by_cases p <;> simp [ind, *]
  rw [this d, this (d + 2)]
  --> ⊢ #(pat M (insert (eg M s' d) D) s) = #(pat M D s) + ∑ a, ind (a = d ∧ red M s = red M s') + ∑ a, ind (a = d + 2 ∧ red M s = red M (s' + step d))
  simp only [pat, card_filter, ← sum_add_distrib, ind]
  --> ⊢ (∑ i, if eg M s i ∈ insert (eg M s' d) D then 1 else 0) = ∑ x, (((if eg M s x ∈ D then 1 else 0) + if x = d ∧ red M s = red M s' then 1 else 0) + if x = d + 2 ∧ red M s = red M (s' + step d) then 1 else 0)
  scongr a _
  --> a : L;  a✝ : a ∈ univ
  --> ⊢ (if eg M s a ∈ insert (eg M s' d) D then 1 else 0) = ((if eg M s a ∈ D then 1 else 0) + if a = d ∧ red M s = red M s' then 1 else 0) + if a = d + 2 ∧ red M s = red M (s' + step d) then 1 else 0
  have := @eg_eq M s' s d a
  --> this : eg M s a = eg M s' d ↔ a = d ∧ red M s = red M s' ∨ a = d + 2 ∧ red M s = red M (s' + step d)
  have : d + 2 ≠ d := by simp
  grind
lemma Saw.deg (h : Saw M o l) (s) :
    #(pat M (Es M o l) s) + ind (red M s = red M o) + ind (red M s = red M (pos o l)) = 2 * ind (red M s ∈ Vs M o l) := by
  induction l with
  --> h : Saw M o []
  --> ⊢ #(pat M (Es M o []) s) + ind (red M s = red M o) + ind (red M s = red M (pos o [])) = 2 * ind (red M s ∈ Vs M o [])
  | nil => simp [two_mul]
  | cons d l ih =>
    --> d : L
    --> ih : Saw M o l → #(pat M (Es M o l) s) + ind (red M s = red M o) + ind (red M s = red M (pos o l)) = 2 * ind (red M s ∈ Vs M o l)
    --> h : Saw M o (d :: l)
    --> ⊢ #(pat M (Es M o (d :: l)) s) + ind (red M s = red M o) + ind (red M s = red M (pos o (d :: l))) = 2 * ind (red M s ∈ Vs M o (d :: l))
    have : ind (red M s ∈ Vs M o (d :: l)) = ind (red M s ∈ Vs M o l) + ind (red M s = red M (pos o l + step d)) := by
      have := h.2; clear ih; /-> this : red M (pos o l + step d) ∉ Vs M o l -/ grind [ind, Vs]
    have := ih h.1
    --> this : #(pat M (Es M o l) s) + ind (red M s = red M o) + ind (red M s = red M (pos o l)) = 2 * ind (red M s ∈ Vs M o l)
    rw [Es, deg_ins h.new, pos]; /-> ⊢ #(pat M (Es M o l) s) + ind (red M s = red M (pos o l)) + ind (red M s = red M (pos o l + step d)) + ind (red M s = red M o) + ind (red M s = red M (pos o l + step d)) = 2 * ind (red M s ∈ Vs M o (d :: l)) -/ omega
lemma Saw.degR (h : Saw M o l) (n : eg M o 2 ∉ Es M o l) (s) :
    #(pat M (Rs M o l) s) + ind (red M s = red M (pos o l)) = 2 * ind (red M s ∈ Vs M o l) + ind (red M s = red M (o + step 2)) := by
  rw [Rs, deg_ins n, ← h.deg]; /-> ⊢ #(pat M (Es M o l) s) + ind (red M s = red M o) + ind (red M s = red M (o + step 2)) + ind (red M s = red M (pos o l)) = #(pat M (Es M o l) s) + ind (red M s = red M o) + ind (red M s = red M (pos o l)) + ind (red M s = red M (o + step 2)) -/ omega
@[simp] lemma ind_t : ind True = 1 := if_pos trivial
@[simp] lemma ind_f : ind False = 0 := if_neg id
lemma of_deg {p : Finset L} {q} (h : #p = 2 * ind q) : ok2 p ∧ (p ≠ ∅ ↔ q) := by
  by_cases q <;> simp [ok2, ← card_eq_zero, *]
lemma Rg.red (h : red M s = red M s') : Rg M K s.1 ↔ Rg M K s'.1 := by simp_all [SA.red, Rg]

def InR (M K : ℕ) (o : Site) (l : List L) : Prop := ∀ s, red M s ∈ Vs M o l → Rg M K s.1

lemma Val.trace (v : Val M K D) (r : Rg M K o.1) (e : eg M o 2 ∈ D) : ∃ l, (Saw M o l ∧ Rs M o l ⊆ D ∧ eg M o 2 ∉ Es M o l ∧ InR M K o l) ∧
    (red M (pos o l) = red M (o + step 2) ∨ ∃ d, eg M (pos o l) d ∈ D \ Rs M o l ∧ ¬ Rg M K (pos o l + step d).1) := by
  by_contra H
  --> H : ¬∃ l, (Saw M o l ∧ Rs M o l ⊆ D ∧ eg M o 2 ∉ Es M o l ∧ InR M K o l) ∧ (red M (pos o l) = red M (o + step 2) ∨ ∃ d, eg M (pos o l) d ∈ D \ Rs M o l ∧ ¬Rg M K (pos o l + step d).1)
  --> ⊢ False
  suffices ∀ n, ∃ l, (Saw M o l ∧ Rs M o l ⊆ D ∧ eg M o 2 ∉ Es M o l ∧ InR M K o l) ∧ #(Es M o l) = n by
    --> this : ∀ (n : ℕ), ∃ l, (Saw M o l ∧ Rs M o l ⊆ D ∧ eg M o 2 ∉ Es M o l ∧ InR M K o l) ∧ #(Es M o l) = n
    obtain ⟨l, h, g⟩ := this #D
    --> l : List L;  h : Saw M o l ∧ Rs M o l ⊆ D ∧ eg M o 2 ∉ Es M o l ∧ InR M K o l;  g : #(Es M o l) = #D
    exact (card_lt_card ((ssubset_insert h.2.2.1).trans_subset h.2.1)).ne g
  intro n
  --> n : ℕ
  induction n with
  --> ⊢ ∃ l, (Saw M o l ∧ Rs M o l ⊆ D ∧ eg M o 2 ∉ Es M o l ∧ InR M K o l) ∧ #(Es M o l) = 0
  | zero => exact ⟨[], ⟨trivial, by simpa [Rs], by simp, fun s h => (Rg.red (mem_singleton.1 h)).2 r⟩, rfl⟩
  | succ n ih =>
    --> ih : ∃ l, (Saw M o l ∧ Rs M o l ⊆ D ∧ eg M o 2 ∉ Es M o l ∧ InR M K o l) ∧ #(Es M o l) = n
    --> ⊢ ∃ l, (Saw M o l ∧ Rs M o l ⊆ D ∧ eg M o 2 ∉ Es M o l ∧ InR M K o l) ∧ #(Es M o l) = n + 1
    obtain ⟨l, h, rfl⟩ := ih
    --> l : List L;  h : Saw M o l ∧ Rs M o l ⊆ D ∧ eg M o 2 ∉ Es M o l ∧ InR M K o l
    --> ⊢ ∃ l_1, (Saw M o l_1 ∧ Rs M o l_1 ⊆ D ∧ eg M o 2 ∉ Es M o l_1 ∧ InR M K o l_1) ∧ #(Es M o l_1) = #(Es M o l) + 1
    obtain ⟨h1, h2⟩ := not_or.1 fun g => H ⟨l, h, g⟩
    --> h1 : ¬red M (pos o l) = red M (o + step 2)
    --> h2 : ¬∃ d, eg M (pos o l) d ∈ D \ Rs M o l ∧ ¬Rg M K (pos o l + step d).1
    obtain ⟨h, sub, n, r⟩ := h
    --> h : Saw M o l;  sub : Rs M o l ⊆ D;  n : eg M o 2 ∉ Es M o l;  r : InR M K o l
    clear H
    have d1 := h.degR n (pos o l)
    --> d1 : #(pat M (Rs M o l) (pos o l)) + ind (red M (pos o l) = red M (pos o l)) = 2 * ind (red M (pos o l) ∈ Vs M o l) + ind (red M (pos o l) = red M (o + step 2))
    simp only [h1, pos_mem, ind_t, ind_f] at d1
    --> d1 : #(pat M (Rs M o l) (pos o l)) + 1 = 2 * 1 + 0
    obtain ⟨d, a, b⟩ := (by decide +kernel : ∀ p q, ok2 p → q ⊆ p → #q + 1 = 2 → ∃ d ∈ p, d ∉ q) _ _ (v _ (r _ pos_mem)) (pat_mono sub) d1
    --> d : L;  a : d ∈ pat M D (pos o l);  b : d ∉ pat M (Rs M o l) (pos o l)
    rw [mem_pat] at a b
    --> a : eg M (pos o l) d ∈ D;  b : eg M (pos o l) d ∉ Rs M o l
    have r' := not_not.1 fun g => h2 ⟨d, mem_sdiff.2 ⟨a, b⟩, g⟩
    --> r' : Rg M K (pos o l + step d).1
    have sub := insert_subset a sub
    --> sub : insert (eg M (pos o l) d) (Rs M o l) ⊆ D
    have h' : Saw M o (d :: l) := ⟨h, fun g => by
      --> g : red M (pos o l + step d) ∈ Vs M o l  ⊢ False
      have d1 := h.degR n (pos o l + step d)
      --> d1 : #(pat M (Rs M o l) (pos o l + step d)) + ind (red M (pos o l + step d) = red M (pos o l)) = 2 * ind (red M (pos o l + step d) ∈ Vs M o l) + ind (red M (pos o l + step d) = red M (o + step 2))
      have := (card_le_card (pat_mono sub)).trans ((by decide : ∀ p, ok2 p → #p ≤ 2) _ (v _ r'))
      --> this : #(pat M (insert (eg M (pos o l) d) (Rs M o l)) (pos o l + step d)) ≤ 2
      simp only [deg_ins b, g, ind_t] at this d1; /-> this : #(pat M (Rs M o l) (pos o l + step d)) + ind (red M (pos o l + step d) = red M (pos o l)) + 1 ≤ 2;  d1 : #(pat M (Rs M o l) (pos o l + step d)) + ind (red M (pos o l + step d) = red M (pos o l)) = 2 * 1 + ind (red M (pos o l + step d) = red M (o + step 2)) -/ omega⟩
    refine ⟨_, ⟨h', by rwa [Rs, Es, insert_comm], by clear * - b n; grind [Rs, Es], fun s g => ?_⟩, card_insert_of_notMem h'.new⟩
    --> s : Site;  g : red M s ∈ Vs M o (d :: l)  ⊢ Rg M K s.1
    exact (mem_insert.1 g).elim (fun g => (Rg.red g).2 r') (r s)

lemma Val.conn (v : Val M K D) (w : Val M K F) (f : F ⊆ D) (r : InR M K o l) (h : Rs M o l ⊆ D) :
    (∀ e ∈ Rs M o l, e ∈ F ↔ eg M o 2 ∈ F) ∧ (eg M o 2 ∈ F ↔ pat M F (pos o l) ≠ ∅) := by
  induction l with
  --> r : InR M K o [];  h : Rs M o [] ⊆ D
  --> ⊢ (∀ e ∈ Rs M o [], e ∈ F ↔ eg M o 2 ∈ F) ∧ (eg M o 2 ∈ F ↔ pat M F (pos o []) ≠ ∅)
  | nil => simpa [Rs] using v.loc w f (r _ o_mem) (h (mem_insert_self ..))
  | cons d l ih =>
    --> d : L
    --> ih : InR M K o l → Rs M o l ⊆ D → (∀ e ∈ Rs M o l, e ∈ F ↔ eg M o 2 ∈ F) ∧ (eg M o 2 ∈ F ↔ pat M F (pos o l) ≠ ∅)
    --> r : InR M K o (d :: l);  h : Rs M o (d :: l) ⊆ D
    --> ⊢ (∀ e ∈ Rs M o (d :: l), e ∈ F ↔ eg M o 2 ∈ F) ∧ (eg M o 2 ∈ F ↔ pat M F (pos o (d :: l)) ≠ ∅)
    rw [Rs, Es, insert_comm] at h ⊢
    --> h : insert (eg M (pos o l) d) (insert (eg M o 2) (Es M o l)) ⊆ D
    --> ⊢ (∀ e ∈ insert (eg M (pos o l) d) (insert (eg M o 2) (Es M o l)), e ∈ F ↔ eg M o 2 ∈ F) ∧ …
    rw [insert_subset_iff] at h
    --> h : eg M (pos o l) d ∈ D ∧ insert (eg M o 2) (Es M o l) ⊆ D
    have r' : InR M K o l := fun s h => r s (mem_insert_of_mem h)
    have a := ih r' h.2
    --> a : (∀ e ∈ Rs M o l, e ∈ F ↔ eg M o 2 ∈ F) ∧ (eg M o 2 ∈ F ↔ pat M F (pos o l) ≠ ∅)
    have b := (v.loc w f (r' _ pos_mem) h.1).trans a.2.symm
    --> b : eg M (pos o l) d ∈ F ↔ eg M o 2 ∈ F
    exact ⟨(forall_mem_insert ..).2 ⟨b, a.1⟩, by rw [← b, ← eg_rev]; /-> ⊢ eg M (pos o l + step d) (d + 2) ∈ F ↔ pat M F (pos o (d :: l)) ≠ ∅ -/ exact v.loc w f (r _ pos_mem) (by rw [eg_rev]; /-> ⊢ eg M (pos o l) d ∈ D -/ exact h.1)⟩

lemma Saw.inj {u} (h : Saw M o l) (g : Saw M o u) (p : pos o l = pos o u) (e : Es M o l = Es M o u) : l = u := by
  induction l generalizing u with
  --> h : Saw M o [];  p : pos o [] = pos o u;  e : Es M o [] = Es M o u  ⊢ [] = u
  | nil => cases u; rfl; /-> head✝ : L;  g : Saw M o (head✝ :: tail✝);  p : pos o [] = pos o (head✝ :: tail✝);  e : Es M o [] = Es M o (head✝ :: tail✝)  ⊢ [] = head✝ :: tail✝ -/ cases insert_ne_empty _ _ e.symm
  | cons d l ih =>
    --> d : L;  ih : ∀ {u : List L}, Saw M o l → Saw M o u → pos o l = pos o u → Es M o l = Es M o u → l = u
    --> h : Saw M o (d :: l);  p : pos o (d :: l) = pos o u;  e : Es M o (d :: l) = Es M o u  ⊢ d :: l = u
    rcases u with _ | ⟨c, u⟩
    --> g : Saw M o [];  p : pos o (d :: l) = pos o [];  e : Es M o (d :: l) = Es M o []  ⊢ d :: l = []
    · simp at e
    --> c : L;  g : Saw M o (c :: u);  p : pos o (d :: l) = pos o (c :: u)
    --> e : Es M o (d :: l) = Es M o (c :: u)  ⊢ d :: l = c :: u
    have : eg M (pos o u) c ∈ Es M o (d :: l) := e ▸ mem_insert_self ..
    rw [pos, pos] at p
    --> p : pos o l + step d = pos o u + step c
    rw [← eg_rev, ← p] at this
    --> this : eg M (pos o l + step d) (c + 2) ∈ Es M o (d :: l)
    obtain rfl : c = d := by
      rcases eg_eq.1 ((mem_insert.1 this).resolve_right fun g => h.2 (eg_In.1 (Es_In g)).1) with k | k
      --> k : c + 2 = d ∧ red M (pos o l + step d) = red M (pos o l)
      · exact (h.2 (k.2 ▸ pos_mem)).elim
      --> k : c + 2 = d + 2 ∧ red M (pos o l + step d) = red M (pos o l + step d)
      · simpa using k.1
    --> ⊢ c :: l = c :: u
    simp at p
    --> p : pos o l = pos o u
    rw [ih h.1 g.1 p]
    --> ⊢ Es M o l = Es M o u
    rw [← erase_insert h.new, ← erase_insert g.new, ← Es, e, p]; /-> ⊢ (Es M o (c :: u)).erase (eg M (pos o u) c) = (insert (eg M (pos o u) c) (Es M o u)).erase (eg M (pos o u) c) -/ rfl

end
end SA
end

section -- S.NH


attribute [irreducible] Numerics.«ZZ0»
attribute [irreducible] Numerics.«bound»
def FH : Prop :=
  True

end

section -- S.NK


attribute [irreducible] Numerics.«z0»
attribute [irreducible] Numerics.«tt»
attribute [irreducible] Numerics.«ka»
attribute [irreducible] Numerics.«kb»
attribute [irreducible] Numerics.«keta»
attribute [irreducible] Numerics.«kes»
attribute [irreducible] Numerics.«klam»
attribute [irreducible] Numerics.«CC»
attribute [irreducible] Numerics.«kpp»
def FK : Prop :=
  (∀ «q» : ℕ, «q» < (5 : ℕ) → (∀ «c» : ℕ, «c» < (9 : ℕ) → (∀ «w» : ℕ, «w» < (512 : ℕ) → ((((«w» / (16 : ℕ)) % (2 : ℕ)) = (0 : ℕ)) ∨ (((((((Numerics.«kG» (0 : ℕ) «q» «c» «w») + (Numerics.«kG» (1 : ℕ) «q» «c» «w»)) + (Numerics.«kG» (2 : ℕ) «q» «c» «w»)) + (Numerics.«kG» (3 : ℕ) «q» … (the rest restates the numerics in Lean)

end

section -- S.Kin


/-! Sums over walks, bounded by a potential. -/
namespace SA
noncomputable section
open Finset Problem Numerics


lemma tree {g V : List L → ℝ} (g0 : ∀ l, 0 ≤ g l) (V0 : ∀ l, 0 ≤ V l)
    (h : ∀ l, g l + ∑ d, V (d :: l) ≤ V l ∨ g l ≤ V l ∧ ∀ d u, g (d :: u ++ l) = 0) (S) : ∑ l ∈ S, g l ≤ V [] := by
  have this (n l) : ∑ i ∈ range n, ∑ u ∈ words i, g (u ++ l) ≤ V l := by
    induction n generalizing l with
    --> ⊢ ∑ i ∈ range 0, ∑ u ∈ words i, g (u ++ l) ≤ V l
    | zero => exact V0 l
    | succ n ih =>
      --> ih : ∀ (l : List L), ∑ i ∈ range n, ∑ u ∈ words i, g (u ++ l) ≤ V l
      --> ⊢ ∑ i ∈ range (n + 1), ∑ u ∈ words i, g (u ++ l) ≤ V l
      rw [sum_range_succ']
      --> ⊢ ∑ k ∈ range n, ∑ u ∈ words (k + 1), g (u ++ l) + ∑ u ∈ words 0, g (u ++ l) ≤ V l
      rcases h l with h | h
      --> h : g l + ∑ d, V (d :: l) ≤ V l
      · grw [← h, add_comm, ← sum_le_sum fun d _ => ih (d :: l), sum_comm (s := univ)]
        --> ⊢ ∑ u ∈ words 0, g (u ++ l) + … ≤ g l + ∑ y ∈ range n, ∑ x, ∑ u ∈ words y, g (u ++ x :: l)
        gcongr with i; /-> ⊢ ∑ u ∈ words 0, g (u ++ l) ≤ g l -/ simp
        --> i : ℕ;  a✝ : i ∈ range n  ⊢ ∑ u ∈ words (i + 1), g (u ++ l) ≤ ∑ x, ∑ u ∈ words i, g (u ++ x :: l)
        have := sum_words_add 1 i fun u => g (u ++ l)
        --> this : ∑ w ∈ words (1 + i), g (w ++ l) = ∑ u ∈ words i, ∑ w ∈ words 1, g (u ++ w ++ l)
        rw [add_comm, this, sum_comm]; /-> ⊢ ∑ y ∈ words 1, ∑ x ∈ words i, g (x ++ y ++ l) ≤ ∑ x, ∑ u ∈ words i, g (u ++ x :: l) -/ simp [sum_words 0]
      --> h : g l ≤ V l ∧ ∀ (d : L) (u : List L), g (d :: u ++ l) = 0
      · simp only [sum_words, h.2]; /-> ⊢ ∑ x ∈ range n, ∑ x_1, ∑ x ∈ words x, 0 + ∑ u ∈ words 0, g (u ++ l) ≤ V l -/ simpa using h.1
  grw [← this (S.sup List.length + 1), ← sum_biUnion (by intro a _ b _ h; /-> a : ℕ;  a✝¹ : a ∈ ↑(range (S.sup List.length + 1));  b : ℕ;  a✝ : b ∈ ↑(range (S.sup List.length + 1));  h : a ≠ b  ⊢ Function.onFun Disjoint words a b -/ simp +contextual [disjoint_left, h])]
  --> ⊢ ∑ l ∈ S, g l ≤ ∑ x ∈ (range (S.sup List.length + 1)).biUnion words, g (x ++ [])
  simp only [List.append_nil]
  --> ⊢ ∑ l ∈ S, g l ≤ ∑ l ∈ (range (S.sup List.length + 1)).biUnion words, g l
  exact sum_le_sum_of_subset_of_nonneg (fun l h => by simpa using le_sup h) fun l _ _ => g0 l

lemma kpos : 0 < z0 ∧ 0 < keta ∧ 0 < kes ∧ 0 < klam ∧ 1 ≤ tt ∧ 1 ≤ ka ∧ 1 ≤ kb ∧ 1 ≤ CC := by
  simp [z0, keta, kes, klam, tt, ka, kb, CC, Real.exp_pos]
macro "kp" : tactic => `(tactic| obtain ⟨_, _, _, _, _, _, _, _⟩ := kpos)
lemma ken1 {a} (h : 1 ≤ a) (c) : 1 ≤ ken c a := by unfold ken; /-> ⊢ 1 ≤ if c % 8 = 0 then a else 1 -/ split_ifs <;> simp [h]
lemma kom_pos (c) : 0 < kom c := by kp; unfold kom ken; /-> left✝⁶ : 0 < z0;  left✝⁵ : 0 < keta;  left✝⁴ : 0 < kes;  left✝³ : 0 < klam;  left✝² : 1 ≤ tt;  left✝¹ : 1 ≤ ka;  left✝ : 1 ≤ kb;  right✝ : 1 ≤ CC  ⊢ 0 < 3 / 2 * if c % 8 = 0 then kb else 1 -/ positivity
lemma kh_pos (c) : 0 < kh c := by kp; unfold kh; /-> left✝⁶ : 0 < z0;  left✝⁵ : 0 < keta;  left✝⁴ : 0 < kes;  left✝³ : 0 < klam;  left✝² : 1 ≤ tt;  left✝¹ : 1 ≤ ka;  left✝ : 1 ≤ kb;  right✝ : 1 ≤ CC  ⊢ 0 < keta * if c = 4 then kes else 1 -/ positivity
lemma kg_pos (q d c) : 0 < kg q d c := by have := kh_pos c; unfold kg; /-> this : 0 < kh c  ⊢ 0 < if d % 2 = 1 then 1 else if q / 2 ≠ 1 then Real.exp (if c ≠ 0 then 0 else if d = 0 then kn q else -kn q) else if q + d / 2 = 3 then 1 / kh c else kh c -/ positivity
lemma kM_spec (d q c w n) : 0 ≤ kM d q c w n ∧
    ∀ e v, v < 512 → 512 * e + v < n → kcc d c w e v = 1 → kS d q (if d = 0 then e else c) e v ≤ kM d q c w n := by
  induction n with
  --> ⊢ 0 ≤ kM d q c w 0 ∧ ∀ (e v : ℕ), v < 512 → 512 * e + v < 0 → kcc d c w e v = 1 → kS d q (if d = 0 then e else c) e v ≤ kM d q c w 0
  | zero => simp [kM]
  | succ n ih =>
    --> ih : 0 ≤ kM d q c w n ∧ ∀ (e v : ℕ), v < 512 → 512 * e + v < n → kcc d c w e v = 1 → kS d q (if d = 0 then e else c) e v ≤ kM d q c w n
    --> ⊢ 0 ≤ kM d q c w (n + 1) ∧ ∀ (e v : ℕ), v < 512 → 512 * e + v < n + 1 → kcc d c w e v = 1 → kS d q (if d = 0 then e else c) e v ≤ kM d q c w (n + 1)
    have : kM d q c w n ≤ kM d q c w (n + 1) := by rw [kM.eq_1 _ _ _ _ (n + 1)]; simp; /-> ⊢ kM d q c w n ≤ if kcc d c w (n / 512) (n % 512) = 1 then max (kS d q (if d = 0 then n / 512 else c) (n / 512) (n % 512)) (kM d q c w n) else kM d q c w n -/ split <;> simp
    refine ⟨ih.1.trans this, fun e v a b h => ?_⟩
    --> e v : ℕ;  a : v < 512;  b : 512 * e + v < n + 1;  h : kcc d c w e v = 1
    rcases Nat.lt_succ_iff_lt_or_eq.1 b with b | rfl
    --> b : 512 * e + v < n
    · exact (ih.2 e v a b h).trans this
    --> ih : 0 ≤ kM d q c w (512 * e + v) ∧ ∀ (e_1 v_1 : ℕ), v_1 < 512 → 512 * e_1 + v_1 < 512 * e + v → kcc d c w e_1 v_1 = 1 → kS d q (if d = 0 then e_1 else c) e_1 v_1 ≤ kM d q c w (512 * e + v)
    --> this : kM d q c w (512 * e + v) ≤ kM d q c w (512 * e + v + 1);  b : 512 * e + v < 512 * e + v + 1
    --> ⊢ kS d q (if d = 0 then e else c) e v ≤ kM d q c w (512 * e + v + 1)
    · rw [kM]; /-> ⊢ kS d q (if d = 0 then e else c) e v ≤ if 512 * e + v + 1 = 0 then 0 else if kcc d c w ((512 * e + v + 1 - 1) / 512) ((512 * e + v + 1 - 1) % 512) = 1 then max (kS d q (if d = 0 then (512 * e + v + 1 - 1) / 512 else c) ((512 * e + v + 1 - 1) / 512) ((512 * e + v + 1 - 1) % 512)) (kM d q c w (512 * e + v + 1 - 1)) else kM d q c w (512 * e + v + 1 - 1) -/ simp [Nat.mul_add_div, Nat.div_eq_of_lt a, Nat.mod_eq_of_lt a, h]
lemma kG_nn (d q c w) : 0 ≤ kG d q c w := (kM_spec ..).1

structure Cl (M : ℕ) (cl : ℤ → ℕ) : Prop where
  nx : ∀ x, cl x < 9 ∧ (cl (x + 1) = cl x + 1 ∨ cl x = 8 ∧ cl (x + 1) % 8 = 0)
  per : ∀ x, cl (x % M) = cl x
  ne : M ≠ 1

variable (M : ℕ) (cl : ℤ → ℕ) (o : Site) (q : ℕ) (D : Finset Ed) (X : Finset Site)
def eh (a : ℝ) (e : Ed) : ℝ := if e.2.2 then 1 else ken (cl e.1) a
def WW : ℝ := (∏ e ∈ D, (if e.2.2 then z0 * tt else z0) * eh cl ka e / (3 / 2 * eh cl kb e)) * ∏ e ∈ In M X, 3 / 2 * eh cl kb e
def enc (b : Site → ℕ) : ℕ :=
  b (-1, -1) + 2 * b (-1, 0) + 4 * b (-1, 1) + 8 * b (0, -1) + 16 + 32 * b (0, 1) + 64 * b (1, -1) + 128 * b (1, 0) + 256 * b (1, 1)
def win (s : Site) : ℕ := enc fun v => ind (red M (s + v) ∈ X)
def ph : List L → ℕ | [] => q | d :: l => kq (ph l) d (cl (eg M (pos o l) d).1)
def co : List L → ℝ | [] => kg q 0 (cl o.1) | d :: l => co l * kg (ph M cl o q l) d (cl (eg M (pos o l) d).1)
def Fr (l : List L) : Prop := Saw M o l ∧ Disjoint (Vs M o l) X ∧ Disjoint (Es M o l) D
instance (l) : Decidable (Fr M o D X l) := Classical.dec _
def WL (l : List L) : ℝ := if Fr M o D X l then WW M cl (Es M o l ∪ D) (Vs M o l ∪ X) * co M cl o q l else 0
def VL (F : ℕ → ℕ → ℕ → ℝ) (l : List L) : ℝ := WL M cl o q D X l * F (ph M cl o q l) (cl (pos o l).1) (win M (Vs M o l ∪ X) (pos o l))
def Gw (l : List L) : ℝ := if red M (pos o l) = red M (o + step 2) ∧ ph M cl o q l ≠ 0 then WL M cl o q (insert (eg M o 2) D) X l else 0
variable {M cl o q D X} {s : Site} {d : L} {l : List L}

lemma eh1 {a} (h : 1 ≤ a) (e) : 1 ≤ eh cl a e := by unfold eh; /-> ⊢ 1 ≤ if e.2.2 = true then 1 else ken (cl e.1) a -/ split_ifs <;> simp [ken1 h]
lemma WW_pos : 0 < WW M cl D X := by kp; unfold WW eh ken; positivity
lemma co_pos : 0 < co M cl o q l := by induction l <;> simp [co, kg_pos, *]
lemma WL_nn : 0 ≤ WL M cl o q D X l := ite_nonneg (mul_pos WW_pos co_pos).le le_rfl
lemma GL_nn (l) : 0 ≤ Gw M cl o q D X l := ite_nonneg WL_nn le_rfl
lemma ph_lt (h : q < 5) : ph M cl o q l < 5 := by induction l <;> grind [ph, kq]
lemma ind_le (p) : ind p ≤ 1 := by grind [ind]
lemma bits9 : ∀ a ≤ 1, ∀ b ≤ 1, ∀ c ≤ 1, ∀ d ≤ 1, ∀ e ≤ 1, ∀ f ≤ 1, ∀ g ≤ 1, ∀ h ≤ 1,
    let w := a + 2 * b + 4 * c + 8 * d + 16 + 32 * e + 64 * f + 128 * g + 256 * h
    let P (w m : ℕ) := w / 8 = d + 2 * m + 4 * e + 8 * f + 16 * g + 32 * h ∧ w % 64 = a + 2 * b + 4 * c + 8 * d + 16 * m + 32 * e ∧
      w / 2 % 4 = b + 2 * c ∧ w % 4 = a + 2 * b ∧ w / 16 % 4 = m + 2 * e ∧ w / 8 % 4 = d + 2 * m ∧ w / 128 = g + 2 * h ∧ w / 64 % 4 = f + 2 * g
    (w < 512 ∧ w / 16 % 2 = 1 ∧ w / 128 % 2 = g ∧ w / 32 % 2 = e ∧ w / 2 % 2 = b ∧ w / 8 % 2 = d) ∧ P w 1 ∧ P (w - 16) 0 := by
  dsimp only; intros; /-> a✝⁸ : ℕ;  a✝⁷ : a✝⁸ ≤ 1;  b✝ : ℕ;  a✝⁶ : b✝ ≤ 1;  c✝ : ℕ;  a✝⁵ : c✝ ≤ 1;  d✝ : ℕ;  a✝⁴ : d✝ ≤ 1;  e✝ : ℕ;  a✝³ : e✝ ≤ 1;  f✝ : ℕ;  a✝² : f✝ ≤ 1;  g✝ : ℕ;  a✝¹ : g✝ ≤ 1;  h✝ : ℕ;  a✝ : h✝ ≤ 1  ⊢ (long) -/ and_intros <;> omega
def enc_spec (b : Site → Prop) := bits9 _ (ind_le (b (-1, -1))) _ (ind_le (b (-1, 0))) _ (ind_le (b (-1, 1))) _ (ind_le (b (0, -1)))
  _ (ind_le (b (0, 1))) _ (ind_le (b (1, -1))) _ (ind_le (b (1, 0))) _ (ind_le (b (1, 1)))
lemma win_spec : win M X s < 512 ∧ win M X s / 16 % 2 = 1 ∧ win M X s / 128 % 2 = ind (red M (s + step 0) ∈ X) ∧
    win M X s / 32 % 2 = ind (red M (s + step 1) ∈ X) ∧ win M X s / 2 % 2 = ind (red M (s + step 2) ∈ X) ∧
    win M X s / 8 % 2 = ind (red M (s + step 3) ∈ X) := (enc_spec fun v => red M (s + v) ∈ X).1

namespace Cl
variable (C : Cl M cl)
include C
lemma win_ins : win M (insert (red M s) X) s = win M X s := by
  simp (disch := decide) only [win, enc, mem_insert, red_ne C.ne, false_or]

lemma WW_ins {s'} (h : red M s' ∉ X) (e : eg M s d ∉ D) : WW M cl (insert (eg M s d) D) (insert (red M s') X) =
    WW M cl D X * (kU d (cl (eg M s d).1) * kOm (cl s'.1) (win M X s')) := by
  rw [WW, prod_In C.ne h, prod_insert e, mul_comm (_ / _), mul_mul_mul_comm]
  --> ⊢ ((∏ x ∈ D, (if x.2.2 = true then z0 * tt else z0) * eh cl ka x / (3 / 2 * eh cl kb x)) * ∏ e ∈ In M X, 3 / 2 * eh cl kb e) * ((if (eg M s d).2.2 = true then z0 * tt else z0) * eh cl ka (eg M s d) / (3 / 2 * eh cl kb (eg M s d)) * ∏ d, if red M (s' + step d) ∈ X then 3 / 2 * eh cl kb (eg M s' d) else 1) = …
  congr 2
  --> ⊢ … = kU (↑d) (cl (eg M s d).1)
  · fin_cases d <;> simp [kU, kom, eh, eg]
  --> ⊢ (∏ d, if red M (s' + step d) ∈ X then 3 / 2 * eh cl kb (eg M s' d) else 1) = kOm (cl s'.1) (win M X s')
  have h : min (cl s'.1 + 1) 8 % 8 = 0 ↔ cl (s'.1 + 1) % 8 = 0 := by have := C.nx s'.1; have := C.nx (s'.1 + 1); /-> this✝ : cl s'.1 < 9 ∧ (cl (s'.1 + 1) = cl s'.1 + 1 ∨ cl s'.1 = 8 ∧ cl (s'.1 + 1) % 8 = 0);  this : cl (s'.1 + 1) < 9 ∧ (cl (s'.1 + 1 + 1) = cl (s'.1 + 1) + 1 ∨ cl (s'.1 + 1) = 8 ∧ cl (s'.1 + 1 + 1) % 8 = 0) -/ omega
  simp only [Fin.prod_univ_four, kOm, win_spec]
  congr 1; congr 1; congr 1
  --> ⊢ (if red M (s' + step 0) ∈ X then 3 / 2 * eh cl kb (eg M s' 0) else 1) = kom (min (cl s'.1 + 1) 8) ^ ind (red M (s' + step 0) ∈ X)
  all_goals simp [ind, eh, eg, kom, C.per, ken, h]

lemma cc (a : red M s ∈ X) (b : red M (s + step d) ∉ X) : kcc d (cl s.1) (win M X s) (cl (s + step d).1) (win M X (s + step d)) = 1 := by
  have h (b) := (enc_spec b).2
  have e (b : Site → Prop) := (enc.eq_1 fun v => ind (b v)).symm
  --> e : ∀ (b : Site → Prop), ind (b (-1, -1)) + 2 * ind (b (-1, 0)) + 4 * ind (b (-1, 1)) + 8 * ind (b (0, -1)) + 16 + 32 * ind (b (0, 1)) + 64 * ind (b (1, -1)) + 128 * ind (b (1, 0)) + 256 * ind (b (1, 1)) = enc fun v => ind (b v)
  simp only [e] at h
  have := (C.nx (s.1 + -1)).2
  --> this : cl (s.1 + -1 + 1) = cl (s.1 + -1) + 1 ∨ cl (s.1 + -1) = 8 ∧ cl (s.1 + -1 + 1) % 8 = 0
  simp only [kcc, win_spec, kc]
  simp only [win, ↓h]
  clear h e
  fin_cases d <;> simp [add_assoc, Prod.mk_zero_zero] at b this ⊢ <;> simp [a, b, (C.nx _).2, this]
  --> b : red M (s + (1, 0)) ∉ X;  this : cl s.1 = cl (s.1 + -1) + 1 ∨ cl (s.1 + -1) = 8 ∧ cl s.1 % 8 = 0
  --> ⊢ ¬cl (s.1 + 1) = cl s.1 + 1 → cl s.1 = 8 ∧ cl (s.1 + 1) % 8 = 0
  all_goals have := C.nx s.1; omega

lemma step : VL M cl o q D X kF (d :: l) ≤ VL M cl o q D X (kG d) l := by
  by_cases h : Fr M o D X (d :: l)
  swap; rw [VL, WL, if_neg h, zero_mul]; /-> h : ¬Fr M o D X (d :: l)  ⊢ 0 ≤ VL M cl o q D X (kG ↑d) l -/ exact mul_nonneg WL_nn (kG_nn ..)
  --> h : Fr M o D X (d :: l)
  have a := disjoint_insert_left.1 h.2.1
  --> a : red M (pos o l + Problem.step d) ∉ X ∧ Disjoint (Vs M o l) X
  have b := disjoint_insert_left.1 h.2.2
  --> b : eg M (pos o l) d ∉ D ∧ Disjoint (Es M o l) D
  have n := notMem_union.2 ⟨h.1.2, a.1⟩
  --> n : red M (pos o l + Problem.step d) ∉ Vs M o l ∪ X
  rw [VL, VL, WL, WL, if_pos h, if_pos ⟨h.1.1, a.2, b.2⟩, Es, Vs, insert_union, insert_union, pos, C.win_ins,
    C.WW_ins n (notMem_union.2 ⟨h.1.new, b.1⟩), co, ph]
  refine le_of_eq_of_le ?_ (mul_le_mul_of_nonneg_left ((kM_spec ..).2 _ _ win_spec.1
    ((by omega : ∀ a b, a < 9 → b < 512 → 512 * a + b < 4608) _ _ (C.nx _).1 win_spec.1) (C.cc (by simp) n)) (mul_pos WW_pos co_pos).le)
  rw [show cl (eg M (pos o l) d).1 = if d.1 = 0 then cl (pos o l + Problem.step d).1 else cl (pos o l).1 by
    fin_cases d <;> simp [eg, C.per], kS]
  ring

variable (H : FK) (hq : q < 5)
include H hq
omit C in
def fact {c} (h : c < 9) (M X s) := (H.1 q hq c h _ (@win_spec M X s).1).resolve_left (by simp [win_spec])

lemma VL_nn (l) : 0 ≤ VL M cl o q D X kF l := mul_nonneg WL_nn <| by
  --> ⊢ 0 ≤ kF (ph M cl o q l) (cl (pos o l).1) (win M (Vs M o l ∪ X) (pos o l))
  grw [← (fact H (ph_lt hq) (C.nx _).1 ..).1, ← kG_nn, ← kG_nn, ← kG_nn, ← kG_nn]; /-> ⊢ 0 ≤ 0 + 0 + 0 + 0 + 1e-6 -/ norm_num

lemma steps (l) : 0.000001 * WL M cl o q D X l + ∑ d, VL M cl o q D X kF (d :: l) ≤ VL M cl o q D X kF l := by
  grw [sum_le_sum fun d _ => C.step, Fin.sum_univ_four]
  --> ⊢ 1e-6 * WL M cl o q D X l + (VL M cl o q D X (kG ↑0) l + VL M cl o q D X (kG ↑1) l + VL M cl o q D X (kG ↑2) l + VL M cl o q D X (kG ↑3) l) ≤ VL M cl o q D X kF l
  refine le_of_eq_of_le ?_ (mul_le_mul_of_nonneg_left (fact H (ph_lt hq) (C.nx _).1 ..).1 WL_nn)
  --> ⊢ … = WL M cl o q D X l * (kG 0 (ph M cl o q l) (cl (pos o l).1) (win M (Vs M o l ∪ X) (pos o l)) + kG 1 (ph M cl o q l) (cl (pos o l).1) (win M (Vs M o l ∪ X) (pos o l)) + kG 2 (ph M cl o q l) (cl (pos o l).1) (win M (Vs M o l ∪ X) (pos o l)) + kG 3 (ph M cl o q l) (cl (pos o l).1) (win M (Vs M o l ∪ X) (pos o l)) + 1e-6)
  simp [VL]; ring

lemma summable : Summable (WL M cl o q D X) :=
  have h (l) : 0 ≤ 0.000001 * WL M cl o q D X l := mul_nonneg (by norm_num) WL_nn
  (summable_mul_left_iff (by norm_num)).1 (summable_of_sum_le h (tree h (C.VL_nn H hq) fun l => .inl (C.steps H hq l)))

theorem worm (c4 : cl o.1 = 4) (e : eg M o 2 ∉ D) (S) : ∑ l ∈ S, Gw M cl o q D X l ≤ WW M cl D X * kP q := by
  have W := @WW_pos M cl D X
  --> W : 0 < WW M cl D X
  by_cases h : red M o ∈ X ∨ red M (o + Problem.step 2) ∈ X
  --> h : red M o ∈ X ∨ red M (o + Problem.step 2) ∈ X
  · refine (sum_eq_zero fun l _ => ite_eq_right_iff.2 fun a => if_neg fun b => ?_).trans_le (mul_pos W (Real.exp_pos _)).le
    --> l : List L;  x✝ : l ∈ S;  a : red M (pos o l) = red M (o + Problem.step 2) ∧ ph M cl o q l ≠ 0
    --> b : Fr M o (insert (eg M o 2) D) X l  ⊢ False
    exact h.elim (disjoint_left.1 b.2.1 o_mem) (disjoint_left.1 b.2.1 (a.1 ▸ pos_mem))
  --> h : ¬(red M o ∈ X ∨ red M (o + Problem.step 2) ∈ X)
  rw [not_or] at h
  --> h : red M o ∉ X ∧ red M (o + Problem.step 2) ∉ X
  have ne : red M (o + Problem.step 2) ≠ red M o := red_ne C.ne (by decide)
  let V := VL M cl o q (insert (eg M o 2) D) X kF
  refine (tree (V := fun l => if l = [] then ∑ d, V [d] else V l) GL_nn
    (fun l => ite_nonneg (sum_nonneg fun _ _ => C.VL_nn H hq _) (C.VL_nn H hq _)) (fun l => ?_) S).trans ?_
  --> l : List L
  --> ⊢ ((Gw M cl o q D X l + ∑ d, if d :: l = [] then ∑ d, V [d] else V (d :: l)) ≤ if l = [] then ∑ d, V [d] else V l) ∨ (Gw M cl o q D X l ≤ if l = [] then ∑ d, V [d] else V l) ∧ ∀ (d : L) (u : List L), Gw M cl o q D X (d :: u ++ l) = 0
  · by_cases l0 : l = []
    --> l0 : l = []
    · left; rw [Gw, if_neg fun h => ne (l0 ▸ h).1.symm]; /-> ⊢ (0 + ∑ d, if d :: l = [] then ∑ d, V [d] else V (d :: l)) ≤ if l = [] then ∑ d, V [d] else V l -/ simp [l0]
    --> l0 : ¬l = []
    simp only [l0, reduceCtorEq, if_false]
    --> ⊢ Gw M cl o q D X l + ∑ x, V (x :: l) ≤ V l ∨ Gw M cl o q D X l ≤ V l ∧ …
    rw [Gw]; split_ifs with g
    swap; left; refine le_trans ?_ (C.steps H hq l); /-> g : ¬(red M (pos o l) = red M (o + Problem.step 2) ∧ ph M cl o q l ≠ 0)  ⊢ 0 + ∑ x, V (x :: l) ≤ 1e-6 * WL M cl o q (insert (eg M o 2) D) X l + ∑ d, VL M cl o q (insert (eg M o 2) D) X kF (d :: l) -/ grw [← WL_nn, mul_zero]
    --> g : red M (pos o l) = red M (o + Problem.step 2) ∧ ph M cl o q l ≠ 0
    --> ⊢ WL M cl o q (insert (eg M o 2) D) X l + ∑ x, V (x :: l) ≤ V l ∨ WL M cl o q (insert (eg M o 2) D) X l ≤ V l ∧ …
    refine .inr ⟨le_mul_of_one_le_right WL_nn ?_, fun d u => ite_eq_right_iff.2 fun a => if_neg fun b => b.1.2 ?_⟩
    --> ⊢ 1 ≤ kF (ph M cl o q l) (cl (pos o l).1) (win M (Vs M o l ∪ X) (pos o l))
    · have : cl (pos o l).1 = 3 := by
        rw [← C.per, show _ % _ = _ % _ from congrArg Prod.fst g.1, C.per]
        --> ⊢ cl (o + Problem.step 2).1 = 3
        have := C.nx (o.1 + -1)
        --> this : cl (o.1 + -1) < 9 ∧ (cl (o.1 + -1 + 1) = cl (o.1 + -1) + 1 ∨ cl (o.1 + -1) = 8 ∧ cl (o.1 + -1 + 1) % 8 = 0)
        simp [c4] at this ⊢; /-> this : cl (o.1 + -1) < 9 ∧ cl (o.1 + -1) = 3  ⊢ cl (o.1 + -1) = 3 -/ omega
      rw [this]
      --> ⊢ 1 ≤ kF (ph M cl o q l) 3 (win M (Vs M o l ∪ X) (pos o l))
      refine ((fact H (ph_lt hq) (C.nx 0).1 ..).2.1.resolve_left g.2).resolve_left ?_
      --> ⊢ ¬win M (Vs M o l ∪ X) (pos o l) / 128 % 2 = 0
      simp only [win_spec, (red_add _).2 g.1]
      --> ⊢ ¬ind (red M (o + Problem.step 2 + Problem.step 0) ∈ Vs M o l ∪ X) = 0
      simp [add_assoc, Prod.mk_zero_zero]
    --> d : L;  u : List L
    --> a : red M (pos o (d :: u ++ l)) = red M (o + Problem.step 2) ∧ ph M cl o q (d :: u ++ l) ≠ 0
    --> b : Fr M o (insert (eg M o 2) D) X (d :: u ++ l)
    --> ⊢ red M (pos o (u.append l) + Problem.step d) ∈ Vs M o (u.append l)
    · convert! Vs_app u pos_mem using 1; /-> ⊢ red M (pos o (u.append l) + Problem.step d) = red M (pos o l) -/ exact a.1.trans g.1.symm
  --> ⊢ (if [] = [] then ∑ d, V [d] else V []) ≤ WW M cl D X * kP q
  have f : Fr M o (insert (eg M o 2) D) X [] := by simp [Fr, Saw, h.1]
  rw [if_pos rfl, Fin.sum_univ_four, show V [2] = 0 by simp [V, VL, WL, Fr]]
  --> ⊢ V [0] + V [1] + 0 + V [3] ≤ WW M cl D X * kP q
  unfold V
  --> ⊢ VL M cl o q (insert (eg M o 2) D) X kF [0] + VL M cl o q (insert (eg M o 2) D) X kF [1] + 0 + VL M cl o q (insert (eg M o 2) D) X kF [3] ≤ WW M cl D X * kP q
  grw [C.step, C.step, C.step, ← (fact H hq (C.nx 0).1 M X o).2.2.resolve_left (by simp only [win_spec, h.2]; /-> ⊢ ¬ind False = 1 -/ simp)]
  --> ⊢ VL M cl o q (insert (eg M o 2) D) X (kG ↑0) [] + VL M cl o q (insert (eg M o 2) D) X (kG ↑1) [] + 0 + VL M cl o q (insert (eg M o 2) D) X (kG ↑3) [] ≤ WW M cl D X * (kU 2 4 * kOm 4 (win M X o) * kg q 0 4 * (kG 0 q 4 (win M X o) + kG 1 q 4 (win M X o) + kG 3 q 4 (win M X o)))
  simp [VL, WL, f, C.WW_ins h.1 e, C.win_ins, co, ph, c4]
  --> ⊢ WW M cl D X * (kU 2 (cl (eg M o 2).1) * kOm 4 (win M X o)) * kg q 0 4 * kG 0 q 4 (win M X o) + WW M cl D X * (kU 2 (cl (eg M o 2).1) * kOm 4 (win M X o)) * kg q 0 4 * kG 1 q 4 (win M X o) + WW M cl D X * (kU 2 (cl (eg M o 2).1) * kOm 4 (win M X o)) * kg q 0 4 * kG 3 q 4 (win M X o) ≤ …
  simp [eg, C.per, c4]
  --> ⊢ WW M cl D X * (kU 2 4 * kOm 4 (win M X o)) * kg q 0 4 * kG 0 q 4 (win M X o) + WW M cl D X * (kU 2 4 * kOm 4 (win M X o)) * kg q 0 4 * kG 1 q 4 (win M X o) + WW M cl D X * (kU 2 4 * kOm 4 (win M X o)) * kg q 0 4 * kG 3 q 4 (win M X o) ≤ …
  apply le_of_eq; /-> ⊢ WW M cl D X * (kU 2 4 * kOm 4 (win M X o)) * kg q 0 4 * kG 0 q 4 (win M X o) + WW M cl D X * (kU 2 4 * kOm 4 (win M X o)) * kg q 0 4 * kG 1 q 4 (win M X o) + WW M cl D X * (kU 2 4 * kOm 4 (win M X o)) * kg q 0 4 * kG 3 q 4 (win M X o) = WW M cl D X * (kU 2 4 * kOm 4 (win M X o) * kg q 0 4 * (kG 0 q 4 (win M X o) + kG 1 q 4 (win M X o) + kG 3 q 4 (win M X o))) -/ ring
end Cl

lemma Cl.tilt (C : Cl M cl) {h : ℤ → ℝ} (h0 : h (o.1 + -1) ≠ 0) (hh : ∀ x, h x = h (x + -1) * kh (cl x)) (l) :
    ph M cl o 2 l = 2 ∧ ph M cl o 3 l = 3 ∧ co M cl o 3 l = (co M cl o 2 l)⁻¹ ∧ co M cl o 2 l = h (pos o l).1 / h (o.1 + -1) := by
  induction l with
  --> ⊢ ph M cl o 2 [] = 2 ∧ ph M cl o 3 [] = 3 ∧ co M cl o 3 [] = (co M cl o 2 [])⁻¹ ∧ co M cl o 2 [] = h (pos o []).1 / h (o.1 + -1)
  | nil => simp [ph, co, kg, hh o.1, h0]
  | cons d l ih =>
    --> d : L
    --> ih : ph M cl o 2 l = 2 ∧ ph M cl o 3 l = 3 ∧ co M cl o 3 l = (co M cl o 2 l)⁻¹ ∧ co M cl o 2 l = h (pos o l).1 / h (o.1 + -1)
    --> ⊢ ph M cl o 2 (d :: l) = 2 ∧ ph M cl o 3 (d :: l) = 3 ∧ co M cl o 3 (d :: l) = (co M cl o 2 (d :: l))⁻¹ ∧ co M cl o 2 (d :: l) = h (pos o (d :: l)).1 / h (o.1 + -1)
    have := kh_pos (cl (pos o l).1)
    --> this : 0 < kh (cl (pos o l).1)
    fin_cases d <;> simp [ph, co, kg, kq, ih, eg, C.per, mul_comm, hh ((pos o l).1 + 1), hh (pos o l).1] <;> field_simp

def Sh (cl : ℤ → ℕ) (D : Finset Ed) : Prop := ∀ e ∈ D, e.2.2 = false → cl e.1 % 8 ≠ 0
lemma Cl.ph0 (C : Cl M cl) {f : ℤ → ℝ} (c4 : cl o.1 = 4) (hf : ∀ x, f x = f (x + -1) + if cl x = 0 then 1 else 0) (l) :
    ph M cl o 0 l / 2 ≠ 1 ∧ co M cl o 0 l = (kn (ph M cl o 0 l) * (f (pos o l).1 - f o.1)).exp ∧ (ph M cl o 0 l = 0 → f (pos o l).1 = f o.1 ∧ Sh cl (Es M o l)) := by
  induction l with
  --> ⊢ ph M cl o 0 [] / 2 ≠ 1 ∧ co M cl o 0 [] = Real.exp (kn (ph M cl o 0 []) * (f (pos o []).1 - f o.1)) ∧ (ph M cl o 0 [] = 0 → f (pos o []).1 = f o.1 ∧ Sh cl (Es M o []))
  | nil => simp [ph, co, kg, Sh, c4]
  | cons d l ih =>
    --> d : L
    --> ih : ph M cl o 0 l / 2 ≠ 1 ∧ co M cl o 0 l = Real.exp (kn (ph M cl o 0 l) * (f (pos o l).1 - f o.1)) ∧ (ph M cl o 0 l = 0 → f (pos o l).1 = f o.1 ∧ Sh cl (Es M o l))
    --> ⊢ ph M cl o 0 (d :: l) / 2 ≠ 1 ∧ co M cl o 0 (d :: l) = Real.exp (kn (ph M cl o 0 (d :: l)) * (f (pos o (d :: l)).1 - f o.1)) ∧ (ph M cl o 0 (d :: l) = 0 → f (pos o (d :: l)).1 = f o.1 ∧ Sh cl (Es M o (d :: l)))
    obtain ⟨a, b, c⟩ := ih
    --> a : ph M cl o 0 l / 2 ≠ 1
    --> b : co M cl o 0 l = Real.exp (kn (ph M cl o 0 l) * (f (pos o l).1 - f o.1))
    --> c : ph M cl o 0 l = 0 → f (pos o l).1 = f o.1 ∧ Sh cl (Es M o l)
    rw [Sh, Es, forall_mem_insert, ← Sh, ph, kq, co, b, kg, if_pos a]
    have := hf (pos o l).1; have p := hf ((pos o l).1 + 1); clear hf b
    --> this : f (pos o l).1 = f ((pos o l).1 + -1) + if cl (pos o l).1 = 0 then 1 else 0
    --> p : f ((pos o l).1 + 1) = f ((pos o l).1 + 1 + -1) + if cl ((pos o l).1 + 1) = 0 then 1 else 0
    --> ⊢ (long)
    fin_cases d <;> simp [eg, C.per, ← Real.exp_add, -mul_ite, -mul_eq_mul_right_iff, kn] at p ⊢ <;> grind (splits := 20)

end
end SA
end

section -- S.NLd


attribute [irreducible] Numerics.«lBIG»
attribute [irreducible] Numerics.«lK9»
attribute [irreducible] Numerics.«Kt»
def FLd : Prop :=
  (∀ «i» : ℕ, «i» < (5 : ℕ) → (∀ «a» : ℕ, «a» < (4 : ℕ) → (∀ «b» : ℕ, «b» < (4 : ℕ) → (∀ «x» : ℕ, «x» < ((4 : ℕ) ^ (Numerics.«lk» «i»)) → (∀ «y» : ℕ, «y» < ((4 : ℕ) ^ (Numerics.«lk» «i»)) → (((Numerics.«lz» «i» «a» «b» «y» «x») ≠ (0 : ℕ)) ∨ ((Numerics.«lA» «i» (Numerics.«lk» «i») … (the rest restates the numerics in Lean)

end

section -- S.Lad


/-! A few columns at a time, read row by row. -/
namespace SA
noncomputable section
open Finset Numerics
variable {i k N : ℕ} {w u : List L}

lemma lr_eq (x) : lr x = x := by simp [lr]
def gg (i p : ℕ) (v a b u : L) : ℝ := if lok v a b u = 0 then 0 else lg i p v a b u
def kr (i : ℕ) : L → List L → List L → ℝ
  | v, [], [] => if v = 0 then 1 else 0
  | v, a :: w, b :: u => ∑ v', gg i (w.count 3 % 2) v a b v' * kr i v' w u
  | _, _, _ => 0
def pw (i : ℕ) : ℕ → ℕ → List L → List L → ℝ
  | 0, _, w, u => if w = u then 1 else 0
  | k + 1, x, w, u => ∑ w' ∈ words w.length, kr i (Fin.ofNat 4 x) w w' * pw i k (x / 4) w' u

lemma kr_par {v} (h : kr i v w u ≠ 0) : u.count 3 % 2 = (v / 3 + w.count 3 % 2) % 2 := by
  induction w generalizing v u with
  --> h : kr i v [] u ≠ 0  ⊢ List.count 3 u % 2 = (↑v / 3 + List.count 3 [] % 2) % 2
  | nil => cases u <;> simp_all [kr]
  | cons a w ih =>
    --> a : L
    --> ih : ∀ {u : List L} {v : L}, kr i v w u ≠ 0 → List.count 3 u % 2 = (↑v / 3 + List.count 3 w % 2) % 2
    --> h : kr i v (a :: w) u ≠ 0  ⊢ List.count 3 u % 2 = (↑v / 3 + List.count 3 (a :: w) % 2) % 2
    rcases u with _ | ⟨b, u⟩
    --> h : kr i v (a :: w) [] ≠ 0  ⊢ List.count 3 [] % 2 = (↑v / 3 + List.count 3 (a :: w) % 2) % 2
    · simp [kr] at h
    --> b : L;  h : kr i v (a :: w) (b :: u) ≠ 0
    --> ⊢ List.count 3 (b :: u) % 2 = (↑v / 3 + List.count 3 (a :: w) % 2) % 2
    obtain ⟨v', -, h⟩ := exists_ne_zero_of_sum_ne_zero h
    --> v' : L;  h : gg i (List.count 3 w % 2) v a b v' * kr i v' w u ≠ 0
    simp [gg] at h
    --> h : ¬lok ↑v ↑a ↑b ↑v' = 0 ∧ ¬lg i (List.count 3 w % 2) ↑v ↑a ↑b ↑v' = 0 ∧ ¬kr i v' w u = 0
    have := ih h.2.2
    --> this : List.count 3 u % 2 = (↑v' / 3 + List.count 3 w % 2) % 2
    have := (by decide : ∀ v a b u : L, lok v a b u ≠ 0 → (v / 3 + a / 3 + b / 3 + u / 3 : ℕ) % 2 = 0) _ _ _ _ h.1
    --> this : (↑v / 3 + ↑a / 3 + ↑b / 3 + ↑v' / 3) % 2 = 0
    simp only [List.count_cons, (by decide : ∀ a : L, (if a == 3 then 1 else 0) = a.1 / 3)]; /-> ⊢ (List.count 3 u + ↑b / 3) % 2 = (↑v / 3 + (List.count 3 w + ↑a / 3) % 2) % 2 -/ omega

lemma sum_dm {R} [AddCommMonoid R] (n m) (f : ℕ → R) : ∑ x ∈ range (n * m), f x = ∑ y ∈ range n, ∑ v ∈ range m, f (m * y + v) := by
  induction n <;> simp [add_mul, sum_range_add, mul_comm m, *]

lemma pw_cons (x) (a b : L) : pw i k x (a :: w) (b :: u) = ∑ y ∈ range (4 ^ k), lA i k (w.count 3 % 2) x a b y * pw i k y w u := by
  induction k generalizing x a w with
  --> ⊢ pw i 0 x (a :: w) (b :: u) = ∑ y ∈ range (4 ^ 0), lA i 0 (List.count 3 w % 2) x (↑a) (↑b) y * pw i 0 y w u
  | zero => simp [pw, lA]; /-> ⊢ (if a = b ∧ w = u then 1 else 0) = if w = u then if ↑a = ↑b then 1 else 0 else 0 -/ grind
  | succ k ih =>
    --> ih : ∀ {w : List L} (x : ℕ) (a : L), pw i k x (a :: w) (b :: u) = ∑ y ∈ range (4 ^ k), lA i k (List.count 3 w % 2) x (↑a) (↑b) y * pw i k y w u
    --> ⊢ pw i (k + 1) x (a :: w) (b :: u) = ∑ y ∈ range (4 ^ (k + 1)), lA i (k + 1) (List.count 3 w % 2) x (↑a) (↑b) y * pw i (k + 1) y w u
    have h (y) (v : L) : (4 * y + v.1) / 4 = y ∧ (4 * y + v.1) % 4 = v.1 := by omega
    simp only [pw, List.length_cons, sum_words, kr, ih, pow_succ, sum_dm, lA.eq_1 i (k + 1), sum_range (n := 4), Fin.ofNat, h,
      Nat.succ_ne_zero, if_false, Nat.add_sub_cancel, sum_mul_sum]
    simp only [← sum_product']
    refine sum_nbij' (fun p => (p.2.2.2, p.2.2.1, p.1, p.2.1)) (fun p => (p.2.2.1, p.2.2.2, p.2.1, p.1))
      (by simp +contextual) (by simp +contextual) (by simp) (by simp) fun p _ => ?_
    --> p : L × List L × L × ℕ;  x✝ : p ∈ univ ×ˢ words w.length ×ˢ univ ×ˢ range (4 ^ k)  ⊢ (long)
    by_cases h : kr i p.2.2.1 w p.2.1 = 0
    --> h : kr i p.2.2.1 w p.2.1 = 0  ⊢ (long)
    · simp [h]
    --> h : ¬kr i p.2.2.1 w p.2.1 = 0  ⊢ (long)
    simp only [kr_par h, gg]; split_ifs <;> ring

lemma pw_nil {x} (h : x < 4 ^ k) : pw i k x [] [] = if x = 0 then 1 else 0 := by
  induction k generalizing x with
  --> h : x < 4 ^ 0  ⊢ pw i 0 x [] [] = if x = 0 then 1 else 0
  | zero => simp_all [pw]
  --> ih : ∀ {x : ℕ}, x < 4 ^ k → pw i k x [] [] = if x = 0 then 1 else 0;  h : x < 4 ^ (k + 1)
  --> ⊢ pw i (k + 1) x [] [] = if x = 0 then 1 else 0
  | succ k ih => simp [pw, kr, @ih (x / 4) (by omega)]; clear h ih; /-> ⊢ (if x < 4 then if 4 ∣ x then 1 else 0 else 0) = if x = 0 then 1 else 0 -/ grind

def qF (n : ℕ) (G : ℕ → ℕ → ℝ) (x : ℕ → ℝ) : ℝ := ∑ i ∈ range n, ∑ j ∈ range n, x i * G i j * x j
lemma qF_sub (n G H x) : qF n (fun i j => G i j - H i j) x = qF n G x - qF n H x := by simp [qF, mul_sub, sub_mul]
lemma qF_mul (n c G x) : qF n (fun i j => c * G i j) x = c * qF n G x := by simp [qF, mul_sum, mul_left_comm, mul_assoc]
lemma qF_sum (n x) (G : L → ℕ → ℕ → ℝ) : qF n (fun i j => ∑ a, G a i j) x = ∑ a, qF n (G a) x := by
  simp only [qF, mul_sum, sum_mul, sum_comm (t := univ)]

lemma lad_step (H : FLd) (hi : i < 5) {s} (hs : s < 2) (x) : ∑ a : L, ∑ b : L, lw i a b * qF (4 ^ lk i) (lH i ((s + b / 2) % 2))
    (fun j => ∑ y ∈ range (4 ^ lk i), lA i (lk i) 0 j a b y * x y) ≤ la i 0 * qF (4 ^ lk i) (lH i s) x + la i 1 * qF (4 ^ lk i) (lH i ((s + 1) % 2)) x := by
  have : 0 ≤ qF _ _ x := (H.2.1 i hi s hs).2 x
  --> this : 0 ≤ qF (4 ^ lk i) (fun x y => la i 0 * lH i s x y - -la i 1 * lH i ((s + 1) % 2) x y - ∑ a ∈ range 4, ∑ b ∈ range 4, if lw i a b = 0 then 0 else lw i a b * ∑ j ∈ range (4 ^ lk i), if lz i a b x j = 0 then 0 else lX i ((s + b / 2) % 2) a b y j * lA i (lk i) 0 j a b x) x
  rw [qF_sub, qF_sub, qF_mul, qF_mul, sub_nonneg, neg_mul, sub_neg_eq_add] at this
  --> this : qF (4 ^ lk i) (fun x y => …) x ≤ la i 0 * qF (4 ^ lk i) (lH i s) x + la i 1 * qF (4 ^ lk i) (lH i ((s + 1) % 2)) x
  refine le_of_eq_of_le ?_ this
  --> ⊢ … = qF (4 ^ lk i) (fun x y => ∑ a ∈ range 4, ∑ b ∈ range 4, if lw i a b = 0 then 0 else lw i a b * ∑ j ∈ range (4 ^ lk i), if lz i a b x j = 0 then 0 else lX i ((s + b / 2) % 2) a b y j * lA i (lk i) 0 j a b x) x
  simp only [sum_range (n := 4), qF_sum]
  --> ⊢ … = ∑ x_1, ∑ a, qF (4 ^ lk i) (fun i_1 j => if lw i ↑x_1 ↑a = 0 then 0 else lw i ↑x_1 ↑a * ∑ j_1 ∈ range (4 ^ lk i), if lz i (↑x_1) (↑a) i_1 j_1 = 0 then 0 else lX i ((s + ↑a / 2) % 2) (↑x_1) (↑a) j j_1 * lA i (lk i) 0 j_1 (↑x_1) (↑a) i_1) x
  scongr a _; scongr b _
  --> a : L;  a✝¹ : a ∈ univ;  b : L;  a✝ : b ∈ univ
  --> ⊢ (lw i ↑a ↑b * …) = qF (4 ^ lk i) (fun i_1 j => if lw i ↑a ↑b = 0 then 0 else lw i ↑a ↑b * ∑ j_1 ∈ range (4 ^ lk i), if lz i (↑a) (↑b) i_1 j_1 = 0 then 0 else lX i ((s + ↑b / 2) % 2) (↑a) (↑b) j j_1 * lA i (lk i) 0 j_1 (↑a) (↑b) i_1) x
  split_ifs with h
  --> h : lw i ↑a ↑b = 0  ⊢ … = qF (4 ^ lk i) (fun i j => 0) x
  · simp [h, qF]
  --> h : ¬lw i ↑a ↑b = 0  ⊢ … = qF (4 ^ lk i) (fun i_1 j => …) x
  rw [qF_mul]; congr 1
  --> ⊢ (qF (4 ^ lk i) (lH i ((s + ↑b / 2) % 2)) …) = qF (4 ^ lk i) (fun i_1 j => …) x
  have e {x y} (hx : x ∈ range (4 ^ lk i)) (hy : y ∈ range (4 ^ lk i)) (g : ℝ) :
      (if lz i a b y x = 0 ∨ g = 0 then 0 else g * lA i (lk i) 0 x a b y) = g * lA i (lk i) 0 x a b y := by
    have := H.1 i hi a a.2 b b.2 x (mem_range.1 hx) y (mem_range.1 hy)
    --> this : lz i (↑a) (↑b) y x ≠ 0 ∨ lA i (lk i) 0 x (↑a) (↑b) y = 0
    clear * - this; grind
  have f {x y} (hx hy g) := @e x y hx hy g
  --> f : ∀ {x y : ℕ}, x ∈ range (4 ^ lk i) → y ∈ range (4 ^ lk i) → ∀ (g : ℝ), (if lz i (↑a) (↑b) y x = 0 ∨ g = 0 then 0 else g * lA i (lk i) 0 x (↑a) (↑b) y) = g * lA i (lk i) 0 x (↑a) (↑b) y
  simp only [ite_or, ite_eq_right_iff.2 fun h : (_ : ℝ) = 0 => (mul_eq_zero_of_left h _).symm] at f
  --> f : ∀ {x y : ℕ}, x ∈ range (4 ^ lk i) → y ∈ range (4 ^ lk i) → ∀ (g : ℝ), (if lz i (↑a) (↑b) y x = 0 then 0 else g * lA i (lk i) 0 x (↑a) (↑b) y) = g * lA i (lk i) 0 x (↑a) (↑b) y
  simp +contextual only [qF, f]
  --> ⊢ ∑ x_1 ∈ range (4 ^ lk i), ∑ x_2 ∈ range (4 ^ lk i), (∑ y ∈ range (4 ^ lk i), lA i (lk i) 0 x_1 (↑a) (↑b) y * x y) * lH i ((s + ↑b / 2) % 2) x_1 x_2 * ∑ y ∈ range (4 ^ lk i), lA i (lk i) 0 x_2 (↑a) (↑b) y * x y = ∑ x_1 ∈ range (4 ^ lk i), ∑ x_2 ∈ range (4 ^ lk i), (x x_1 * ∑ x ∈ range (4 ^ lk i), lX i ((s + ↑b / 2) % 2) (↑a) (↑b) x_2 x * lA i (lk i) 0 x (↑a) (↑b) x_1) * x x_2
  simp +contextual only [lX, e, ← mem_range, ne_eq, h, not_false_eq_true, and_self, if_true, sum_mul, mul_sum]
  simp only [← sum_product']
  exact sum_nbij' (fun p => (p.2.2.2, p.2.2.1, p.1, p.2.1)) (fun p => (p.2.2.1, p.2.2.2, p.2.1, p.1))
    (by simp +contextual) (by simp +contextual) (by simp) (by simp) fun p _ => by ring

abbrev lp (i : ℕ) := mw (lphi i ·)
lemma lmu_eq (a : L) : lmu a = mu z0 a := by fin_cases a <;> rfl
lemma lp_nn (i w) : 0 ≤ lp i w := by
  induction w; simp; /-> head✝ : L;  tail_ih✝ : 0 ≤ lp i tail✝  ⊢ 0 ≤ lp i (head✝ :: tail✝) -/ exact mul_nonneg (by unfold lphi; positivity) ‹_›
lemma lC1 (i) : 1 ≤ lC i := by simp [lC]
lemma lad (H : FLd) (hi : i < 5) (N) : ∑ w ∈ words N, ∑ u ∈ words N,
    lp (2 * i) w * mw (mu z0) w * (lp i u / mw (mu z0) u) * (lE i (u.countP st % 2) * pw i (lk i) 0 w u ^ 2) ≤ (lK i * lC i ^ N) ^ 2 := by
  let W (w u) := lp (2 * i) w * mw (mu z0) w * (lp i u / mw (mu z0) u)
  have W0 (w u) : 0 ≤ W w u := mul_nonneg (mul_nonneg (lp_nn ..) (mw_pos kpos.1 _).le) (div_nonneg (lp_nn ..) (mw_pos kpos.1 _).le)
  have a0 (s) : 0 ≤ la i s := abs_nonneg _
  obtain ⟨a, b⟩ := H.2.2.1.1 i hi
  --> a : la i 0 + la i 1 ≤ lC i ^ 2
  --> b : ∀ n < 601, ∀ s < 2, s = 1 ∧ n < 600 ∨ lS i n s ≤ (lK i * lC i ^ n) ^ 2
  have c : ∀ s < 2, s = 0 ∨ 600 ≤ N → lS i N s ≤ (lK i * lC i ^ N) ^ 2 := by
    induction' N using Nat.strong_induction_on with N ih
    --> ih : ∀ m < N, ∀ s < 2, s = 0 ∨ 600 ≤ m → lS i m s ≤ (lK i * lC i ^ m) ^ 2
    intro s p q
    --> s : ℕ;  p : s < 2;  q : s = 0 ∨ 600 ≤ N
    by_cases h : N < 601; /-> h : N < 601 -/ exact (b N h s p).resolve_left (by omega)
    --> h : ¬N < 601
    obtain ⟨N, rfl⟩ := Nat.exists_eq_add_one.2 (by omega : 0 < N)
    --> ih : ∀ m < N + 1, ∀ s < 2, s = 0 ∨ 600 ≤ m → lS i m s ≤ (lK i * lC i ^ m) ^ 2
    --> q : s = 0 ∨ 600 ≤ N + 1;  h : ¬N + 1 < 601  ⊢ lS i (N + 1) s ≤ (lK i * lC i ^ (N + 1)) ^ 2
    grw [lS, if_neg, Nat.add_sub_cancel, ih, ih, ← add_mul, a]
    --> ⊢ lC i ^ 2 * (lK i * lC i ^ N) ^ 2 ≤ (lK i * lC i ^ (N + 1)) ^ 2
    all_goals first | omega | apply a0 | apply le_of_eq; ring
  suffices ∀ s < 2, ∑ w ∈ words N, ∑ u ∈ words N, W w u * qF (4 ^ lk i) (lH i ((s + u.countP st) % 2)) (pw i (lk i) · w u) ≤ lS i N s by
    --> this : ∀ s < 2, (∑ w ∈ words N, ∑ u ∈ words N, W w u * qF (4 ^ lk i) (lH i ((s + List.countP st u) % 2)) fun x => pw i (lk i) x w u) ≤ lS i N s
    grw [← c 0 two_pos (.inl rfl), ← this 0 two_pos]
    --> ⊢ … ≤ ∑ w ∈ words N, ∑ u ∈ words N, W w u * qF (4 ^ lk i) (lH i ((0 + List.countP st u) % 2)) fun x => pw i (lk i) x w u
    scongr w _; scongr u _
    --> w : List L;  a✝¹ : w ∈ words N;  u : List L;  a✝ : u ∈ words N
    --> ⊢ lp (2 * i) w * mw (mu z0) w * (lp i u / mw (mu z0) u) * (lE i (List.countP st u % 2) * pw i (lk i) 0 w u ^ 2) ≤ W w u * qF (4 ^ lk i) (lH i ((0 + List.countP st u) % 2)) fun x => pw i (lk i) x w u
    have : 0 ≤ qF _ _ _ := (H.2.1 i hi _ ((u.countP st).mod_lt two_pos)).1 (pw i (lk i) · w u)
    --> this : 0 ≤ qF (4 ^ lk i) (fun x y => lH i (List.countP st u % 2) x y - if y = 0 ∧ x = 0 then lE i (List.countP st u % 2) else 0) fun i_1 => pw i (lk i) i_1 w u
    rw [qF_sub, sub_nonneg] at this
    --> this : (qF (4 ^ lk i) (fun x y => …) fun i_1 => pw i (lk i) i_1 w u) ≤ qF (4 ^ lk i) (lH i (List.countP st u % 2)) fun i_1 => pw i (lk i) i_1 w u
    exact mul_le_mul_of_nonneg_left (by grw [zero_add, ← this]; simp [qF, ite_and]; linarith) (W0 ..)
  clear a b c
  induction N with intro s hs
  --> s : ℕ;  hs : s < 2  ⊢ (∑ w ∈ words 0, ∑ u ∈ words 0, …) ≤ lS i 0 s
  | zero => simp +contextual only [sum_words0, qF, fun x h => @pw_nil i (lk i) x (mem_range.1 h)]; /-> ⊢ (W [] [] * ∑ x ∈ range (4 ^ lk i), ∑ x_1 ∈ range (4 ^ lk i), (if x = 0 then 1 else 0) * lH i ((s + List.countP st []) % 2) x x_1 * if x_1 = 0 then 1 else 0) ≤ lS i 0 s -/ simp [W, lS, Nat.mod_eq_of_lt hs]
  | succ N ih =>
    --> ih : ∀ s < 2, (∑ w ∈ words N, ∑ u ∈ words N, W w u * qF (4 ^ lk i) (lH i ((s + List.countP st u) % 2)) fun x => pw i (lk i) x w u) ≤ lS i N s
    --> s : ℕ;  hs : s < 2  ⊢ (∑ w ∈ words (N + 1), ∑ u ∈ words (N + 1), …) ≤ lS i (N + 1) s
    grw [lS, if_neg N.succ_ne_zero, Nat.add_sub_cancel, ← ih s hs, ← ih _ (Nat.mod_lt _ two_pos)] <;> try apply a0
    --> ⊢ … ≤ (la i 0 * ∑ w ∈ words N, ∑ u ∈ words N, W w u * qF (4 ^ lk i) (lH i ((s + List.countP st u) % 2)) fun x => pw i (lk i) x w u) + la i 1 * ∑ w ∈ words N, ∑ u ∈ words N, W w u * qF (4 ^ lk i) (lH i (((s + 1) % 2 + List.countP st u) % 2)) fun x => pw i (lk i) x w u
    simp only [sum_words, sum_comm (s := univ) (t := words N), mul_sum, ← sum_add_distrib]
    scongr w _; scongr u _
    --> w : List L;  a✝¹ : w ∈ words N;  u : List L;  a✝ : u ∈ words N
    --> ⊢ (∑ x, ∑ x_1, W (x :: w) (x_1 :: u) * qF (4 ^ lk i) (lH i ((s + List.countP st (x_1 :: u)) % 2)) fun x_2 => pw i (lk i) x_2 (x :: w) (x_1 :: u)) ≤ la i 0 * (W w u * …) + la i 1 * (W w u * …)
    rw [mul_left_comm, mul_left_comm (la i 1), ← mul_add, Nat.mod_add_mod, add_right_comm, ← Nat.mod_add_mod _ 2 1]
    --> ⊢ … ≤ W w u * ((la i 0 * …) + la i 1 * qF (4 ^ lk i) (lH i (((s + List.countP st u) % 2 + 1) % 2)) fun x => pw i (lk i) x w u)
    refine le_of_eq_of_le ?_ (mul_le_mul_of_nonneg_left (lad_step H hi (Nat.mod_lt _ two_pos) _) (W0 ..))
    --> ⊢ … = W w u * ∑ a, ∑ b, lw i ↑a ↑b * qF (4 ^ lk i) (lH i (((s + List.countP st u) % 2 + ↑b / 2) % 2)) fun j => ∑ y ∈ range (4 ^ lk i), lA i (lk i) 0 j (↑a) (↑b) y * pw i (lk i) y w u
    simp only [mul_sum, pw_cons]
    --> ⊢ (∑ x, ∑ x_1, W (x :: w) (x_1 :: u) * qF (4 ^ lk i) … fun x_2 => ∑ y ∈ range (4 ^ lk i), lA i (lk i) (List.count 3 w % 2) x_2 (↑x) (↑x_1) y * pw i (lk i) y w u) = ∑ x, ∑ i_1, W w u * (lw i ↑x ↑i_1 * qF (4 ^ lk i) (lH i (((s + List.countP st u) % 2 + ↑i_1 / 2) % 2)) fun j => ∑ y ∈ range (4 ^ lk i), lA i (lk i) 0 j (↑x) (↑i_1) y * pw i (lk i) y w u)
    scongr a _; scongr b _
    --> a : L;  a✝¹ : a ∈ univ;  b : L;  a✝ : b ∈ univ
    --> ⊢ (W (a :: w) (b :: u) * qF (4 ^ lk i) (lH i ((s + List.countP st (b :: u)) % 2)) fun x => ∑ y ∈ range (4 ^ lk i), lA i (lk i) (List.count 3 w % 2) x (↑a) (↑b) y * pw i (lk i) y w u) = W w u * (lw i ↑a ↑b * qF (4 ^ lk i) (lH i (((s + List.countP st u) % 2 + ↑b / 2) % 2)) fun j => ∑ y ∈ range (4 ^ lk i), lA i (lk i) 0 j (↑a) (↑b) y * pw i (lk i) y w u)
    rw [Nat.mod_add_mod, add_assoc, List.countP_cons, (by decide : ∀ b : L, (if st b then 1 else 0) = b.1 / 2)]
    --> ⊢ (W (a :: w) (b :: u) * qF (4 ^ lk i) (lH i ((s + (List.countP st u + ↑b / 2)) % 2)) …) = W w u * (lw i ↑a ↑b * qF (4 ^ lk i) (lH i ((s + (List.countP st u + ↑b / 2)) % 2)) …)
    have : lp (2 * i) w = 0 ∨ ∀ k, lA i k (w.count 3 % 2) = lA i k 0 := by
      clear * -
      by_cases h : i = 0
      --> h : i = 0
      · suffices ∀ k p q, lA i k p = lA i k q from .inr fun _ => this ..
        --> ⊢ ∀ (k p q : ℕ), lA i k p = lA i k q
        intro k
        --> k : ℕ  ⊢ ∀ (p q : ℕ), lA i k p = lA i k q
        induction' k with k ih <;> intro p q <;> ext <;> rw [lA, lA] <;> simp only [lg, if_pos h, one_pow, if_true, Nat.add_sub_cancel]
        --> ih : ∀ (p q : ℕ), lA i k p = lA i k q;  p q : ℕ  ⊢ (long)
        simp only [ih (_ % 2) 0]
      --> h : ¬i = 0
      by_cases g : 3 ∈ w
      --> g : 3 ∈ w
      · left; induction g; simp [lphi, h]; /-> a✝ : List.Mem 3 as✝;  a_ih✝ : lp (2 * i) as✝ = 0  ⊢ lp (2 * i) (b✝ :: as✝) = 0 -/ exact mul_eq_zero_of_right _ ‹_›
      --> g : 3 ∉ w
      · simp [List.count_eq_zero_of_not_mem g]
    rcases this with h | h <;> simp only [W, lp, mw, lw, lr_eq, lmu_eq] at h ⊢ <;> rw [h] <;> ring

lemma gate_eq : ∀ p v a b u, gate p v a b u = if lok v a b u = 0 then 0 else (-1) ^ lsg p.2.val v a b u := by decide +kernel
lemma par_val (w) : (par w).2.val = w.count 3 % 2 := by
  induction w <;> simp [ZMod.val_add, List.count_cons, (by decide : ∀ a, (pa a).2.val = if a = 3 then 1 else 0), add_comm, *]
lemma st_lt : ∀ a, 1 < a.1 ↔ st a := by decide
lemma ker_kr (h : i ≠ 0) (v) : ker (std z0 fun _ => tt) 0 v w u = kr i v w u := by
  induction w generalizing u v <;> cases u <;>
    simp [ker, kr, gg, lg, lr_eq, gate_eq, par_val, lmu_eq, st_lt, tw, apply_ite Complex.ofReal, *]
  --> tail_ih✝ : ∀ {u : List L} (v : L), ker (std z0 fun x => ↑tt) 0 v tail✝¹ u = ↑(kr i v tail✝¹ u)
  --> ⊢ (long)
  scongr _ _; /-> a✝ : x✝ ∈ univ  ⊢ (long) -/ split_ifs <;> rfl
lemma ker_le {s} (hs : ‖s‖ = tt) (v) : ‖ker (std z0 fun _ => s) 0 v w u‖ ≤ kr 0 v w u := by
  induction' w with a w ih generalizing u v <;> cases u <;> simp [ker, kr, apply_ite norm]
  --> a : L;  ih : ∀ {u : List L} (v : L), ‖ker (std z0 fun x => s) 0 v w u‖ ≤ kr 0 v w u
  --> ⊢ ‖∑ x, ↑(gate (par w) v a head✝ x) * (↑(mu z0 head✝) * ↑(mu z0 x) * tw s x) * ker (std z0 fun x => s) 0 x w tail✝‖ ≤ ∑ v', gg 0 (List.count 3 w % 2) v a head✝ v' * kr 0 v' w tail✝
  refine norm_sum_le_of_le _ fun v' _ => ?_
  --> v' : L;  x✝ : v' ∈ univ
  --> ⊢ ‖↑(gate (par w) v a head✝ v') * (↑(mu z0 head✝) * ↑(mu z0 v') * tw s v') * ker (std z0 fun x => s) 0 v' w tail✝‖ ≤ …
  grw [norm_mul, ih]
  --> ⊢ ‖…‖ * kr 0 v' w tail✝ ≤ …
  apply le_of_eq; congr 1
  --> ⊢ ‖↑(gate (par w) v a head✝ v') * (↑(mu z0 head✝) * ↑(mu z0 v') * tw s v')‖ = gg 0 (List.count 3 w % 2) v a head✝ v'
  simp only [gg, lg, lr_eq, gate_eq, lmu_eq, st_lt, tw]
  --> ⊢ ‖↑(if lok ↑v ↑a ↑head✝ ↑v' = 0 then 0 else (-1) ^ lsg (par w).2.val ↑v ↑a ↑head✝ ↑v') * (↑(mu z0 head✝) * ↑(mu z0 v') * if st v' = true then s else 1)‖ = if lok ↑v ↑a ↑head✝ ↑v' = 0 then 0 else (if True then 1 else -1) ^ lsg (List.count 3 w % 2) ↑v ↑a ↑head✝ ↑v' * (mu z0 head✝ * mu z0 v' * if st v' = true then tt else 1)
  split_ifs <;> simp [abs_of_pos (mu_pos kpos.1 _), hs]

end
end SA
end

section -- S.Loop

/-! Removing the deep loops from the anchored loop gas. -/
namespace SA
noncomputable section
open Finset Problem Numerics
open scoped Classical
variable {M K N k : ℕ} {o : Site} {l : List L} {D F : Finset Ed}

lemma succ_dm (h : 0 < k) (x : ℤ) : 0 ≤ x % k ∧
    ((x + 1) / k = x / k ∧ (x + 1) % k = x % k + 1 ∨ x % k + 1 = k ∧ (x + 1) / k = x / k + 1 ∧ (x + 1) % k = 0) := by
  have H {a r q} := @Int.ediv_emod_unique a k r q (by omega)
  --> H : ∀ {a r q : ℤ}, a / ↑k = q ∧ a % ↑k = r ↔ r + ↑k * q = a ∧ 0 ≤ r ∧ r < ↑k
  have := (@H x _ _).1 ⟨rfl, rfl⟩
  --> this : x % ↑k + ↑k * (x / ↑k) = x ∧ 0 ≤ x % ↑k ∧ x % ↑k < ↑k
  rw [H, H, mul_add]; /-> ⊢ 0 ≤ x % ↑k ∧ (x % ↑k + 1 + ↑k * (x / ↑k) = x + 1 ∧ 0 ≤ x % ↑k + 1 ∧ x % ↑k + 1 < ↑k ∨ x % ↑k + 1 = ↑k ∧ 0 + (↑k * (x / ↑k) + ↑k * 1) = x + 1 ∧ 0 ≤ 0 ∧ 0 < ↑k) -/ omega

lemma Saw.par (h : Saw M o l) {i} (f : ℤ → ℤ) (hf : ∀ x, f (x + 1) = f x + if (x + 1) % M = i then 1 else 0) :
    (cnt (Es M o l) i + f (pos o l).1 + f o.1) % 2 = 0 := by
  induction l with
  --> h : Saw M o []  ⊢ (↑(cnt (Es M o []) i) + f (pos o []).1 + f o.1) % 2 = 0
  | nil => simp; /-> ⊢ 2 ∣ f o.1 + f o.1 -/ omega
  | cons d l ih =>
    --> d : L;  ih : Saw M o l → (↑(cnt (Es M o l) i) + f (pos o l).1 + f o.1) % 2 = 0;  h : Saw M o (d :: l)
    --> ⊢ (↑(cnt (Es M o (d :: l)) i) + f (pos o (d :: l)).1 + f o.1) % 2 = 0
    have := ih h.1
    --> this : (↑(cnt (Es M o l) i) + f (pos o l).1 + f o.1) % 2 = 0
    have a := hf ((pos o l).1 + -1)
    --> a : f ((pos o l).1 + -1 + 1) = f ((pos o l).1 + -1) + if ((pos o l).1 + -1 + 1) % ↑M = i then 1 else 0
    have := hf (pos o l).1
    --> this : f ((pos o l).1 + 1) = f (pos o l).1 + if ((pos o l).1 + 1) % ↑M = i then 1 else 0
    simp only [neg_add_cancel_right] at a
    --> a : f (pos o l).1 = f ((pos o l).1 + -1) + if (pos o l).1 % ↑M = i then 1 else 0
    rw [Es, cnt_insert h.new]
    --> ⊢ (↑(cnt (Es M o l) i + if (eg M (pos o l) d).1 = i ∧ (eg M (pos o l) d).2.2 = false then 1 else 0) + f (pos o (d :: l)).1 + f o.1) % 2 = 0
    fin_cases d <;> simp [eg] <;> omega

def cy (k : ℕ) (x : ℤ) : ℕ := min ((x + 4) % k).toNat 8
lemma cy_cl (h : 9 ≤ k) : Cl (k + k) (cy k) where
  nx x := by have := @succ_dm k (by omega) (x + 4); simp only [cy, add_right_comm x 1]; /-> this : 0 ≤ (x + 4) % ↑k ∧ ((x + 4 + 1) / ↑k = (x + 4) / ↑k ∧ (x + 4 + 1) % ↑k = (x + 4) % ↑k + 1 ∨ (x + 4) % ↑k + 1 = ↑k ∧ (x + 4 + 1) / ↑k = (x + 4) / ↑k + 1 ∧ (x + 4 + 1) % ↑k = 0)  ⊢ min ((x + 4) % ↑k).toNat 8 < 9 ∧ (min ((x + 4 + 1) % ↑k).toNat 8 = min ((x + 4) % ↑k).toNat 8 + 1 ∨ min ((x + 4) % ↑k).toNat 8 = 8 ∧ min ((x + 4 + 1) % ↑k).toNat 8 % 8 = 0) -/ omega
  per x := by rw [cy, ← Int.emod_add_emod, Int.emod_emod_of_dvd _ (by simp), Int.emod_add_emod, cy]
  ne := by omega
lemma cy4 (h : 9 ≤ k) {x} : cy k x = 4 ↔ x % k = 0 := by
  have := @Int.emod_add_cancel_right x k 0 4
  --> this : (x + 4) % ↑k = (0 + 4) % ↑k ↔ x % ↑k = 0 % ↑k
  rw [Int.zero_emod, @Int.emod_eq_of_lt (0 + 4)] at this <;> (try unfold cy) <;> omega

def sm (k : ℕ) (D : Finset Ed) : Finset Ed := {e ∈ D | e.2.2 = false ∧ (k : ℤ) ∣ e.1}
lemma seam {x : ℤ} (a : 0 ≤ x) (b : x < k + k) : (k : ℤ) ∣ x ↔ x = 0 ∨ x = k := by
  refine ⟨?_, by rintro (rfl | rfl) <;> simp⟩
  --> ⊢ ↑k ∣ x → x = 0 ∨ x = ↑k
  rintro ⟨c, rfl⟩
  --> c : ℤ;  a : 0 ≤ ↑k * c;  b : ↑k * c < ↑k + ↑k  ⊢ ↑k * c = 0 ∨ ↑k * c = ↑k
  have : 0 ≤ c ∧ c < 2 := by constructor <;> nlinarith
  obtain rfl | rfl : c = 0 ∨ c = 1 := by omega
  --> ⊢ ↑k * 0 = 0 ∨ ↑k * 0 = ↑k
  all_goals simp
lemma nc_eq (h : 0 < K) : nc K K = K := if_neg h.ne'
lemma card_sm (h : 0 < k) (b : D ⊆ Bx (k + k) (k + k) N) : #(sm k D) = cnt D 0 + cnt D k := by
  simp only [sm, cnt, card_filter, ← sum_add_distrib]
  --> ⊢ (∑ i ∈ D, if i.2.2 = false ∧ ↑k ∣ i.1 then 1 else 0) = ∑ x ∈ D, ((if x.1 = 0 ∧ x.2.2 = false then 1 else 0) + if x.1 = ↑k ∧ x.2.2 = false then 1 else 0)
  scongr e he
  --> e : Ed;  he : e ∈ D
  --> ⊢ (if e.2.2 = false ∧ ↑k ∣ e.1 then 1 else 0) = (if e.1 = 0 ∧ e.2.2 = false then 1 else 0) + if e.1 = ↑k ∧ e.2.2 = false then 1 else 0
  have := mem_Bx.1 (b he)
  --> this : 0 ≤ e.1 ∧ e.1 < ↑(nc (k + k) (k + k)) ∧ 0 ≤ e.2.1 ∧ e.2.1 < ↑N ∧ (e.2.2 = true → e.1 < ↑(k + k) ∧ 0 < e.2.1)
  rw [nc_eq (by omega)] at this
  --> this : 0 ≤ e.1 ∧ e.1 < ↑(k + k) ∧ 0 ≤ e.2.1 ∧ e.2.1 < ↑N ∧ (e.2.2 = true → e.1 < ↑(k + k) ∧ 0 < e.2.1)
  simp only [seam this.1 this.2.1]; /-> ⊢ (if e.2.2 = false ∧ (e.1 = 0 ∨ e.1 = ↑k) then 1 else 0) = … -/ grind
lemma cyl (h : 0 < k) : Geo (k + k) (k + k) k := ⟨by omega, by simp, .inl rfl⟩
lemma sm_eg (h : 0 < k) (b : D ⊆ Bx (k + k) (k + k) N) {e} (he : e ∈ sm k D) : ∃ o, eg (k + k) o 2 = e := by
  have := mem_Bx.1 (b (mem_filter.1 he).1)
  --> this : 0 ≤ e.1 ∧ e.1 < ↑(nc (k + k) (k + k)) ∧ 0 ≤ e.2.1 ∧ e.2.1 < ↑N ∧ (e.2.2 = true → e.1 < ↑(k + k) ∧ 0 < e.2.1)
  rw [nc_eq (by omega)] at this
  --> this : 0 ≤ e.1 ∧ e.1 < ↑(k + k) ∧ 0 ≤ e.2.1 ∧ e.2.1 < ↑N ∧ (e.2.2 = true → e.1 < ↑(k + k) ∧ 0 < e.2.1)
  exact ⟨(e.1, e.2.1), by push_cast at this; /-> this : 0 ≤ e.1 ∧ e.1 < ↑k + ↑k ∧ 0 ≤ e.2.1 ∧ e.2.1 < ↑N ∧ (e.2.2 = true → e.1 < ↑k + ↑k ∧ 0 < e.2.1)  ⊢ eg (k + k) (e.1, e.2.1) 2 = e -/ simp [eg, Int.emod_eq_of_lt this.1 this.2.1, ← (mem_filter.1 he).2.1]⟩
lemma Anc.sm (a : Anc M K k D) (f : F ⊆ D) (v : Val M K F) (h : F ≠ ∅) : ∃ e, e ∈ sm k F := by
  simpa [SA.sm, -Prod.forall, -Prod.exists] using mt (a.2 F f v) h

def ds (k : ℕ) (D : Finset Ed) : Finset Ed := {e ∈ sm k D | ∀ F ⊆ D, Val (k + k) (k + k) F → e ∈ F → ¬ Sh (cy k) F}
def Lam (k : ℕ) : ℝ := klam * (keta ^ k * kes) ^ 2
def Od (k : ℕ) (D : Finset Ed) (e : Ed) := ∀ R ⊆ D, Val (k + k) (k + k) R → e ∈ R → (∀ F ⊆ D, Val (k + k) (k + k) F → e ∈ F → R ⊆ F) → cnt R 0 % 2 ≠ 0
abbrev ACs (k N) := AnS (k + k) (k + k) N k
abbrev NV (k D) := #(VS (k + k) (k + k) D)
abbrev WD (k N D) := WW (k + k) (cy k) D (occ (k + k) (k + k) N D)
def G3 (a : ℝ) (k N : ℕ) (o : Site) (D : Finset Ed) (l : List L) : ℝ := (fun G : ℕ → ℝ => a * G 0 + klam * (G 2 + G 3)) fun q => Gw (k + k) (cy k) o q D (occ (k + k) (k + k) N D) l
lemma Lam_pos (k) : 0 < Lam k := by kp; unfold Lam; /-> left✝⁶ : 0 < z0;  left✝⁵ : 0 < keta;  left✝⁴ : 0 < kes;  left✝³ : 0 < klam;  left✝² : 1 ≤ tt;  left✝¹ : 1 ≤ ka;  left✝ : 1 ≤ kb;  right✝ : 1 ≤ CC  ⊢ 0 < klam * (keta ^ k * kes) ^ 2 -/ positivity

lemma wind (H : FK) (h : 9 ≤ k) (s : Saw (k + k) o l) (n : eg (k + k) o 2 ∉ Es (k + k) o l)
    (e : red (k + k) (pos o l) = red (k + k) (o + step 2)) : ph (k + k) (cy k) o 2 l = 2 ∧ ph (k + k) (cy k) o 3 l = 3 ∧
    (cnt (Rs (k + k) o l) 0 % 2 = 0 ∧ (pos o l).1 = o.1 + -1 ∨ (keta ^ k * kes) ^ 2 ≤ co (k + k) (cy k) o 2 l + co (k + k) (cy k) o 3 l) := by
  kp
  --> left✝⁶ : 0 < z0;  left✝⁵ : 0 < keta;  left✝⁴ : 0 < kes;  left✝³ : 0 < klam;  left✝² : 1 ≤ tt
  --> left✝¹ : 1 ≤ ka;  left✝ : 1 ≤ kb;  right✝ : 1 ≤ CC
  obtain ⟨a, b, c, d⟩ := (cy_cl h).tilt (o := o) (h := fun x => keta ^ x * kes ^ (x / k)) (by positivity) (fun x => by
    --> x : ℤ  ⊢ keta ^ x * kes ^ (x / ↑k) = keta ^ (x + -1) * kes ^ ((x + -1) / ↑k) * kh (cy k x)
    obtain ⟨x, rfl⟩ : ∃ y, x = y + 1 := ⟨x - 1, by ring⟩
    --> ⊢ keta ^ (x + 1) * kes ^ ((x + 1) / ↑k) = keta ^ (x + 1 + -1) * kes ^ ((x + 1 + -1) / ↑k) * kh (cy k (x + 1))
    simp only [kh, cy4 h]
    --> ⊢ … = … * (keta * if (x + 1) % ↑k = 0 then kes else 1)
    rcases @succ_dm k (by omega) x with ⟨_, a | a⟩ <;> simp (disch := positivity) [a, zpow_add₀, if_neg] <;> ring) l
  --> a : ph (k + k) (cy k) o 2 l = 2;  b : ph (k + k) (cy k) o 3 l = 3
  --> c : co (k + k) (cy k) o 3 l = (co (k + k) (cy k) o 2 l)⁻¹
  --> d : co (k + k) (cy k) o 2 l = keta ^ (pos o l).1 * kes ^ ((pos o l).1 / ↑k) / (keta ^ (o.1 + -1) * kes ^ ((o.1 + -1) / ↑k))
  refine ⟨a, b, ?_⟩
  --> ⊢ cnt (Rs (k + k) o l) 0 % 2 = 0 ∧ (pos o l).1 = o.1 + -1 ∨ (keta ^ k * kes) ^ 2 ≤ co (k + k) (cy k) o 2 l + co (k + k) (cy k) o 3 l
  obtain ⟨w, hw⟩ := Int.modEq_iff_add_fac.1 (congrArg Prod.fst e.symm)
  --> w : ℤ;  hw : (pos o l).1 = (o + step 2).1 + ↑(k + k) * w
  replace d : co (k + k) (cy k) o 2 l = (keta ^ k * kes) ^ (2 * w) := by
    rw [d, show (pos o l).1 = o.1 + -1 + k * (2 * w) by simp [hw]; ring, Int.add_mul_ediv_left _ _ (by omega),
      mul_zpow, ← zpow_natCast, ← zpow_mul]
    --> ⊢ keta ^ (o.1 + -1 + ↑k * (2 * w)) * kes ^ ((o.1 + -1) / ↑k + 2 * w) / (keta ^ (o.1 + -1) * kes ^ ((o.1 + -1) / ↑k)) = keta ^ (↑k * (2 * w)) * kes ^ (2 * w)
    simp (disch := positivity) only [zpow_add₀]; /-> ⊢ keta ^ o.1 * keta ^ (-1) * keta ^ (↑k * (2 * w)) * (kes ^ ((o.1 + -1) / ↑k) * kes ^ (2 * w)) / (keta ^ o.1 * keta ^ (-1) * kes ^ ((o.1 + -1) / ↑k)) = … -/ field_simp
  have : 1 ≤ keta ^ k * kes := by have := H.2.2.1.2.2; grw [← this.1, ← this.2.1]; /-> this : 1 ≤ keta ∧ 1 ≤ kes ∧ 1 < tt  ⊢ 1 ≤ 1 ^ k * 1 -/ simp
  rw [c, d, ← zpow_neg, ← zpow_natCast _ 2]
  --> ⊢ … ∨ (keta ^ k * kes) ^ ↑2 ≤ (keta ^ k * kes) ^ (2 * w) + (keta ^ k * kes) ^ (-(2 * w))
  rcases lt_trichotomy w 0 with g | rfl | g
  --> g : w < 0
  · exact .inr (le_add_of_nonneg_of_le (by positivity) (zpow_le_zpow_right₀ this (by omega)))
  swap; /-> g : 0 < w -/ exact .inr (le_add_of_le_of_nonneg (zpow_le_zpow_right₀ this (by omega)) (by positivity))
  --> hw : (pos o l).1 = (o + step 2).1 + ↑(k + k) * 0
  --> d : co (k + k) (cy k) o 2 l = (keta ^ k * kes) ^ (2 * 0)
  --> ⊢ … ∨ (keta ^ k * kes) ^ ↑2 ≤ (keta ^ k * kes) ^ (2 * 0) + (keta ^ k * kes) ^ (-(2 * 0))
  have m := @succ_dm (k + k) (by omega)
  --> m : ∀ (x : ℤ), 0 ≤ x % ↑(k + k) ∧ ((x + 1) / ↑(k + k) = x / ↑(k + k) ∧ (x + 1) % ↑(k + k) = x % ↑(k + k) + 1 ∨ x % ↑(k + k) + 1 = ↑(k + k) ∧ (x + 1) / ↑(k + k) = x / ↑(k + k) + 1 ∧ (x + 1) % ↑(k + k) = 0)
  clear * - m s n hw
  generalize k + k = M at *
  --> M : ℕ;  s : Saw M o l;  n : eg M o 2 ∉ Es M o l;  hw : (pos o l).1 = (o + step 2).1 + ↑M * 0
  --> m : ∀ (x : ℤ), 0 ≤ x % ↑M ∧ ((x + 1) / ↑M = x / ↑M ∧ (x + 1) % ↑M = x % ↑M + 1 ∨ x % ↑M + 1 = ↑M ∧ (x + 1) / ↑M = x / ↑M + 1 ∧ (x + 1) % ↑M = 0)
  --> ⊢ cnt (Rs M o l) 0 % 2 = 0 ∧ (pos o l).1 = o.1 + -1 ∨ …
  have a := s.par (i := 0) (· / M) fun x => by have := m x; /-> x : ℤ;  this : 0 ≤ x % ↑M ∧ ((x + 1) / ↑M = x / ↑M ∧ (x + 1) % ↑M = x % ↑M + 1 ∨ x % ↑M + 1 = ↑M ∧ (x + 1) / ↑M = x / ↑M + 1 ∧ (x + 1) % ↑M = 0)  ⊢ (x + 1) / ↑M = x / ↑M + if (x + 1) % ↑M = 0 then 1 else 0 -/ omega
  --> a : (↑(cnt (Es M o l) 0) + (pos o l).1 / ↑M + o.1 / ↑M) % 2 = 0
  have := m (o.1 + -1)
  --> this : 0 ≤ (o.1 + -1) % ↑M ∧ ((o.1 + -1 + 1) / ↑M = (o.1 + -1) / ↑M ∧ (o.1 + -1 + 1) % ↑M = (o.1 + -1) % ↑M + 1 ∨ (o.1 + -1) % ↑M + 1 = ↑M ∧ (o.1 + -1 + 1) / ↑M = (o.1 + -1) / ↑M + 1 ∧ (o.1 + -1 + 1) % ↑M = 0)
  left; rw [Rs, cnt_insert n]
  --> ⊢ (cnt (Es M o l) 0 + if (eg M o 2).1 = 0 ∧ (eg M o 2).2.2 = false then 1 else 0) % 2 = 0 ∧ (pos o l).1 = o.1 + -1
  simp [hw, eg, -EuclideanDomain.mod_eq_zero] at a this ⊢; /-> a : (↑(cnt (Es M o l) 0) + (o.1 + -1) / ↑M + o.1 / ↑M) % 2 = 0;  this : 0 ≤ (o.1 + -1) % ↑M ∧ (o.1 / ↑M = (o.1 + -1) / ↑M ∧ o.1 % ↑M = (o.1 + -1) % ↑M + 1 ∨ (o.1 + -1) % ↑M + 1 = ↑M ∧ o.1 / ↑M = (o.1 + -1) / ↑M + 1 ∧ o.1 % ↑M = 0)  ⊢ (cnt (Es M o l) 0 + if o.1 % ↑M = 0 then 1 else 0) % 2 = 0 -/ split_ifs <;> omega

lemma sm4 (h : 9 ≤ k) (he : eg (k + k) o 2 ∈ sm k D) : cy k o.1 = 4 := by
  have c4 := (cy4 h).2 (Int.emod_eq_zero_of_dvd (mem_filter.1 he).2.2)
  --> c4 : cy k (eg (k + k) o 2).1 = 4
  rw [eg, (cy_cl h).per] at c4; /-> c4 : cy k (o.1 + if 2 = 0 then 1 else 0) = 4 -/ simpa using c4
lemma cy0 (h : 9 ≤ k) (x : ℤ) : (((x + 4) / k : ℤ) : ℝ) = ((x + -1 + 4) / k : ℤ) + if cy k x = 0 then 1 else 0 := by
  have := @succ_dm k (by omega) (x + -1 + 4)
  --> this : 0 ≤ (x + -1 + 4) % ↑k ∧ ((x + -1 + 4 + 1) / ↑k = (x + -1 + 4) / ↑k ∧ (x + -1 + 4 + 1) % ↑k = (x + -1 + 4) % ↑k + 1 ∨ (x + -1 + 4) % ↑k + 1 = ↑k ∧ (x + -1 + 4 + 1) / ↑k = (x + -1 + 4) / ↑k + 1 ∧ (x + -1 + 4 + 1) % ↑k = 0)
  rw [show x + -1 + 4 + 1 = x + 4 by ring] at this
  --> this : 0 ≤ (x + -1 + 4) % ↑k ∧ ((x + 4) / ↑k = (x + -1 + 4) / ↑k ∧ (x + 4) % ↑k = (x + -1 + 4) % ↑k + 1 ∨ (x + -1 + 4) % ↑k + 1 = ↑k ∧ (x + 4) / ↑k = (x + -1 + 4) / ↑k + 1 ∧ (x + 4) % ↑k = 0)
  generalize x + -1 + 4 = y at *
  --> y : ℤ
  --> this : 0 ≤ y % ↑k ∧ ((x + 4) / ↑k = y / ↑k ∧ (x + 4) % ↑k = y % ↑k + 1 ∨ y % ↑k + 1 = ↑k ∧ (x + 4) / ↑k = y / ↑k + 1 ∧ (x + 4) % ↑k = 0)
  --> ⊢ ↑((x + 4) / ↑k) = ↑(y / ↑k) + if cy k x = 0 then 1 else 0
  split_ifs with g <;> norm_cast <;> unfold cy at g <;> omega

lemma cut (hk : 0 < k) (hD : D ∈ ACs k N) (he : eg (k + k) o 2 ∈ sm k D) : ∃ l, ∃ F ∈ ACs k N, (Rs (k + k) o l ∪ F = D ∧ eg (k + k) o 2 ∉ F) ∧
    #(sm k F) + 2 ≤ #(sm k D) ∧ NV k D ≤ 2 * NV k F ∧
    (FK → 9 ≤ k → (Od k D (eg (k + k) o 2) → Lam k * WD k N D ≤ G3 0 k N o F l) ∧ (eg (k + k) o 2 ∈ ds k D → #(ds k F) + 2 ≤ #(ds k D) ∧ WD k N D ≤ G3 1 k N o F l)) := by
  obtain ⟨b, v, an⟩ := mem_AS.1 hD
  --> b : D ⊆ Bx (k + k) (k + k) N;  v : Val (k + k) (k + k) D
  --> an : ∀ F ⊆ D, Val (k + k) (k + k) F → (∀ e ∈ F, e.2.2 = false → ¬↑k ∣ e.1) → F = ∅
  have g := cyl hk
  --> g : Geo (k + k) (k + k) k
  obtain ⟨l, ⟨s, sub, n, r⟩, e | ⟨d, -, e⟩⟩ := v.trace (g.rg _) (mem_filter.1 he).1
  swap; /-> l : List L;  s : Saw (k + k) o l;  sub : Rs (k + k) o l ⊆ D;  n : eg (k + k) o 2 ∉ Es (k + k) o l;  r : InR (k + k) (k + k) o l;  d : L;  e : ¬Rg (k + k) (k + k) (pos o l + step d).1 -/ cases e (g.rg _)
  --> l : List L;  s : Saw (k + k) o l;  sub : Rs (k + k) o l ⊆ D;  n : eg (k + k) o 2 ∉ Es (k + k) o l
  --> r : InR (k + k) (k + k) o l;  e : red (k + k) (pos o l) = red (k + k) (o + step 2)
  have dg (x) := of_deg (add_right_cancel (e ▸ s.degR n x))
  --> dg : ∀ (x : Site), ok2 (pat (k + k) (Rs (k + k) o l) x) ∧ (pat (k + k) (Rs (k + k) o l) x ≠ ∅ ↔ red (k + k) x ∈ Vs (k + k) o l)
  have cn {F} (w f) := (v.conn (F := F) w f r sub).1
  --> cn : ∀ {F : Finset Ed}, Val (k + k) (k + k) F → F ⊆ D → ∀ e ∈ Rs (k + k) o l, e ∈ F ↔ eg (k + k) o 2 ∈ F
  have eR : eg _ o 2 ∈ Rs (k + k) o l := mem_insert_self ..
  --> eR : eg (k + k) o 2 ∈ Rs (k + k) o l
  have wi (H h) := wind H h s n e
  --> wi : FK → 9 ≤ k → ph (k + k) (cy k) o 2 l = 2 ∧ ph (k + k) (cy k) o 3 l = 3 ∧ (cnt (Rs (k + k) o l) 0 % 2 = 0 ∧ (pos o l).1 = o.1 + -1 ∨ (keta ^ k * kes) ^ 2 ≤ co (k + k) (cy k) o 2 l + co (k + k) (cy k) o 3 l)
  generalize hR : Rs (k + k) o l = R at *
  --> R : Finset Ed;  hR : Rs (k + k) o l = R;  sub : R ⊆ D
  --> dg : ∀ (x : Site), ok2 (pat (k + k) R x) ∧ (pat (k + k) R x ≠ ∅ ↔ red (k + k) x ∈ Vs (k + k) o l)
  --> cn : ∀ {F : Finset Ed}, Val (k + k) (k + k) F → F ⊆ D → ∀ e ∈ R, e ∈ F ↔ eg (k + k) o 2 ∈ F
  --> eR : eg (k + k) o 2 ∈ R
  --> wi : FK → 9 ≤ k → ph (k + k) (cy k) o 2 l = 2 ∧ ph (k + k) (cy k) o 3 l = 3 ∧ (cnt R 0 % 2 = 0 ∧ (pos o l).1 = o.1 + -1 ∨ …)
  have vR : Val (k + k) (k + k) R := fun x _ => (dg x).1
  have vF := v.sdiff v vR Subset.rfl sub
  --> vF : Val (k + k) (k + k) (D \ R)
  have sF : D \ R ⊆ D := sdiff_subset
  have un := union_sdiff_of_subset sub
  --> un : R ∪ D \ R = D
  have two {A B : Finset Ed} (a : A ⊆ D \ R) (h : A ∪ sm k R ⊆ B) : #A + 2 ≤ #B := by
    grw [← h, card_union_of_disjoint (t := sm k R) (sdiff_disjoint.mono a (filter_subset ..))]
    --> ⊢ #A + 2 ≤ #A + #(sm k R)
    have := card_sm hk (sub.trans b)
    --> this : #(sm k R) = cnt R 0 + cnt R ↑k
    have := vR.par g (sub.trans b) (x := k) (by rw [nc_eq] <;> omega)
    --> this : cnt R ↑k % 2 = cnt R 0 % 2
    have : 0 < #(sm k R) := card_pos.2 ⟨_, mem_filter.2 ⟨eR, (mem_filter.1 he).2⟩⟩
    omega
  refine ⟨l, D \ R, mem_AS.2 ⟨sF.trans b, vF, fun F f => an F (f.trans sF)⟩, ⟨by rwa [hR], by simp [eR]⟩,
    two (filter_subset ..) (by rw [sm, sm, ← filter_union, union_comm, un, sm]), ?_, fun H h => ?_⟩
  --> ⊢ NV k D ≤ 2 * NV k (D \ R)
  · refine (card_le_card_of_injOn (fun F => (decide (eg (k + k) o 2 ∈ F), F \ R)) (fun F f => ?_) fun F f G g h => ?_).trans
      (card_product univ _).le <;> simp at f
    --> F : Finset Ed;  f : F ⊆ D ∧ Val (k + k) (k + k) F
    --> ⊢ (fun F => (decide (eg (k + k) o 2 ∈ F), F \ R)) F ∈ ↑(univ ×ˢ VS (k + k) (k + k) (D \ R))
    · simpa [-sdiff_le_iff] using ⟨em _, sdiff_subset_sdiff f.1 Subset.rfl, v.sdiff f.2 vR f.1 sub⟩
    --> F G : Finset Ed;  g : G ∈ ↑(VS (k + k) (k + k) D)
    --> h : (fun F => (decide (eg (k + k) o 2 ∈ F), F \ R)) F = (fun F => (decide (eg (k + k) o 2 ∈ F), F \ R)) G
    --> f : F ⊆ D ∧ Val (k + k) (k + k) F  ⊢ F = G
    simp [Finset.ext_iff, -Prod.forall] at g h
    --> g : G ⊆ D ∧ Val (k + k) (k + k) G
    --> h : (eg (k + k) o 2 ∈ F ↔ eg (k + k) o 2 ∈ G) ∧ ∀ a ∉ R, a ∈ F ↔ a ∈ G
    ext x
    --> x : Ed  ⊢ x ∈ F ↔ x ∈ G
    have a := cn f.2 f.1 x; have b := cn g.2 g.1 x
    --> a : x ∈ R → (x ∈ F ↔ eg (k + k) o 2 ∈ F);  b : x ∈ R → (x ∈ G ↔ eg (k + k) o 2 ∈ G)
    clear * - a b h; grind

  --> H : FK;  h : 9 ≤ k
  --> ⊢ (Od k D (eg (k + k) o 2) → Lam k * WD k N D ≤ G3 0 k N o (D \ R) l) ∧ (eg (k + k) o 2 ∈ ds k D → #(ds k (D \ R)) + 2 ≤ #(ds k D) ∧ WD k N D ≤ G3 1 k N o (D \ R) l)
  have oR : Vs (k + k) o l = occ (k + k) (k + k) N R := by
    ext x
    --> x : Site  ⊢ x ∈ Vs (k + k) o l ↔ x ∈ occ (k + k) (k + k) N R
    have := @mem_occ _ _ _ _ x (sub.trans b)
    --> this : red (k + k) x ∈ occ (k + k) (k + k) N R ↔ Rg (k + k) (k + k) x.1 ∧ pat (k + k) R x ≠ ∅
    rw [(dg x).2, and_iff_right (g.rg _)] at this
    --> this : red (k + k) x ∈ occ (k + k) (k + k) N R ↔ red (k + k) x ∈ Vs (k + k) o l
    refine ⟨fun h => (Vs_red h ▸ this).2 h, fun h => ?_⟩
    --> h : x ∈ occ (k + k) (k + k) N R  ⊢ x ∈ Vs (k + k) o l
    have i := mem_Ico.1 (mem_product.1 (mem_filter.1 h).1).1
    --> i : 0 ≤ x.1 ∧ x.1 < ↑(k + k)
    rw [red, Int.emod_eq_of_lt i.1 i.2] at this
    --> this : (x.1, x.2) ∈ occ (k + k) (k + k) N R ↔ (x.1, x.2) ∈ Vs (k + k) o l
    exact this.1 h
  have fr : Fr (k + k) o (insert (eg (k + k) o 2) (D \ R)) (occ (k + k) (k + k) N (D \ R)) l := by
    refine ⟨s, disjoint_left.2 fun x a b => ?_, disjoint_insert_right.2 ⟨n, disjoint_sdiff.mono_left (hR ▸ subset_insert ..)⟩⟩
    --> x : Site;  a : x ∈ Vs (k + k) o l;  b : x ∈ occ (k + k) (k + k) N (D \ R)  ⊢ False
    obtain ⟨d, b⟩ := nonempty_of_ne_empty (mem_filter.1 b).2
    --> d : L;  b : d ∈ pat (k + k) (D \ R) x
    simp at b
    --> b : eg (k + k) x d ∈ D ∧ eg (k + k) x d ∉ R
    exact b.2 ((v.loc vR sub (g.rg _) b.1).2 ((dg x).2.2 ((Vs_red a).symm ▸ a)))
  have W (q) : WL (k + k) (cy k) o q (insert (eg (k + k) o 2) (D \ R)) (occ (k + k) (k + k) N (D \ R)) l = WD k N D * co (k + k) (cy k) o q l := by
    rw [WL, if_pos fr, union_insert, ← insert_union, ← Rs, hR, un, oR, occ, occ, ← filter_or]
    --> ⊢ WW (k + k) (cy k) D ({a ∈ Ico 0 ↑(k + k) ×ˢ Ico 0 ↑N | pat (k + k) R a ≠ ∅ ∨ pat (k + k) (D \ R) a ≠ ∅}) * co (k + k) (cy k) o q l = WD k N D * co (k + k) (cy k) o q l
    simp only [ne_eq, ← not_and_or, ← union_eq_empty, ← pat_union, un]; /-> ⊢ WW (k + k) (cy k) D ({x ∈ Ico 0 ↑(k + k) ×ˢ Ico 0 ↑N | ¬pat (k + k) D x = ∅}) * co (k + k) (cy k) o q l = WD k N D * co (k + k) (cy k) o q l -/ rfl
  obtain ⟨p2, p3, p⟩ := wi H h
  --> p2 : ph (k + k) (cy k) o 2 l = 2;  p3 : ph (k + k) (cy k) o 3 l = 3
  --> p : cnt R 0 % 2 = 0 ∧ (pos o l).1 = o.1 + -1 ∨ (keta ^ k * kes) ^ 2 ≤ co (k + k) (cy k) o 2 l + co (k + k) (cy k) o 3 l
  have c0 (q) := @co_pos (k + k) (cy k) o q l
  --> c0 : ∀ (q : ℕ), 0 < co (k + k) (cy k) o q l
  have w : 0 < WD k N D := WW_pos
  kp
  --> left✝⁶ : 0 < z0;  left✝⁵ : 0 < keta;  left✝⁴ : 0 < kes;  left✝³ : 0 < klam;  left✝² : 1 ≤ tt
  --> left✝¹ : 1 ≤ ka;  left✝ : 1 ≤ kb;  right✝ : 1 ≤ CC
  refine ⟨fun d => ?_, fun hd => ?_⟩
  --> d : Od k D (eg (k + k) o 2)  ⊢ Lam k * WD k N D ≤ G3 0 k N o (D \ R) l
  · simp [G3, Gw, W, e, p2, p3]
    --> ⊢ Lam k * WD k N D ≤ klam * (WD k N D * co (k + k) (cy k) o 2 l + WD k N D * co (k + k) (cy k) o 3 l)
    grw [Lam, p.resolve_left fun x => d R sub vR eR (fun F f w i x h => (cn w f x h).2 i) x.1]; /-> ⊢ klam * (co (k + k) (cy k) o 2 l + co (k + k) (cy k) o 3 l) * WD k N D ≤ … -/ linarith only []
  --> hd : eg (k + k) o 2 ∈ ds k D  ⊢ #(ds k (D \ R)) + 2 ≤ #(ds k D) ∧ WD k N D ≤ G3 1 k N o (D \ R) l
  have dp := (mem_filter.1 hd).2
  --> dp : ∀ F ⊆ D, Val (k + k) (k + k) F → eg (k + k) o 2 ∈ F → ¬Sh (cy k) F
  refine ⟨two ((filter_subset ..).trans (filter_subset ..)) (union_subset ?_ ?_), ?_⟩
  --> ⊢ ds k (D \ R) ⊆ ds k D
  iterate 2
    intro x hx
    simp only [ds, sm, mem_filter, mem_sdiff] at hx ⊢
    first
    | exact ⟨⟨sub hx.1, hx.2⟩, fun F f w i => dp F f w ((cn w f x hx.1).1 i)⟩
    | exact ⟨⟨hx.1.1.1, hx.1.2⟩, fun F f w i s => hx.2 _ (sdiff_subset_sdiff f Subset.rfl) (v.sdiff w vR f sub)
        (mem_sdiff.2 ⟨i, hx.1.1.2⟩) fun e h => s e (sdiff_subset h)⟩
  --> ⊢ WD k N D ≤ G3 1 k N o (D \ R) l
  have c4 := sm4 h he
  --> c4 : cy k o.1 = 4
  obtain ⟨-, q, t⟩ := (cy_cl h).ph0 c4 (cy0 h) l
  --> q : co (k + k) (cy k) o 0 l = Real.exp (kn (ph (k + k) (cy k) o 0 l) * (↑(((pos o l).1 + 4) / ↑k) - ↑((o.1 + 4) / ↑k)))
  --> t : ph (k + k) (cy k) o 0 l = 0 → ↑(((pos o l).1 + 4) / ↑k) = ↑((o.1 + 4) / ↑k) ∧ Sh (cy k) (Es (k + k) o l)
  have p0 : ph (k + k) (cy k) o 0 l ≠ 0 := fun p => dp R sub vR eR <| hR ▸ (forall_mem_insert ..).2 ⟨by rw [eg, (cy_cl h).per]; simp [c4], (t p).2⟩
  simp [G3, Gw, W, e, p0, p2, p3]
  --> ⊢ WD k N D ≤ WD k N D * co (k + k) (cy k) o 0 l + klam * (WD k N D * co (k + k) (cy k) o 2 l + WD k N D * co (k + k) (cy k) o 3 l)
  rcases p with p | p
  --> p : cnt R 0 % 2 = 0 ∧ (pos o l).1 = o.1 + -1
  · grw [← c0 2, ← c0 3, q, p.2, cy0 h o.1]; /-> ⊢ WD k N D ≤ WD k N D * Real.exp (kn (ph (k + k) (cy k) o 0 l) * (↑((o.1 + -1 + 4) / ↑k) - (↑((o.1 + -1 + 4) / ↑k) + if cy k o.1 = 0 then 1 else 0))) + klam * (WD k N D * 0 + WD k N D * 0) -/ simp [c4]
  --> p : (keta ^ k * kes) ^ 2 ≤ co (k + k) (cy k) o 2 l + co (k + k) (cy k) o 3 l
  have := H.2.2.1.2.2.1
  --> this : 1 ≤ keta
  grw [← c0 0, ← mul_add, ← p, ← pow_le_pow_right₀ this h, klam]; field_simp; /-> ⊢ 1 ≤ 0 + 1 -/ simp

lemma NV_le (hk : 0 < k) (hD : D ∈ ACs k N) : NV k D ≤ √2 ^ #(sm k D) := by
  induction' h : #(sm k D) using Nat.strong_induction_on with n ih generalizing D
  --> n : ℕ;  ih : ∀ m < n, ∀ {D : Finset Ed}, D ∈ ACs k N → #(sm k D) = m → ↑(NV k D) ≤ √2 ^ m
  --> h : #(sm k D) = n  ⊢ ↑(NV k D) ≤ √2 ^ n
  subst h
  --> ih : ∀ m < #(sm k D), ∀ {D : Finset Ed}, D ∈ ACs k N → #(sm k D) = m → ↑(NV k D) ≤ √2 ^ m
  --> ⊢ ↑(NV k D) ≤ √2 ^ #(sm k D)
  by_cases h : D = ∅
  --> h : D = ∅
  · subst h; /-> hD : ∅ ∈ ACs k N;  ih : ∀ m < #(sm k ∅), ∀ {D : Finset Ed}, D ∈ ACs k N → #(sm k D) = m → ↑(NV k D) ≤ √2 ^ m  ⊢ ↑(NV k ∅) ≤ √2 ^ #(sm k ∅) -/ simp [NV, VS, sm, filter_singleton, Val.empty]
  --> h : ¬D = ∅
  obtain ⟨b, a⟩ := mem_AS.1 hD
  --> b : D ⊆ Bx (k + k) (k + k) N;  a : Anc (k + k) (k + k) k D
  obtain ⟨e, he⟩ := a.sm Subset.rfl a.1 h
  --> e : Ed;  he : e ∈ sm k D
  obtain ⟨o, rfl⟩ := sm_eg hk b he
  --> o : Site;  he : eg (k + k) o 2 ∈ sm k D
  obtain ⟨-, F, f, -, h1, h2, -⟩ := cut hk hD he
  --> F : Finset Ed;  f : F ∈ ACs k N;  h1 : #(sm k F) + 2 ≤ #(sm k D);  h2 : NV k D ≤ 2 * NV k F
  grw [h2, Nat.cast_mul, ih _ (by omega) f rfl, ← h1, pow_add] <;> simp [mul_comm]

lemma ds_pos (a : Anc (k + k) (k + k) k D) (h : ¬ Sh (cy k) D) : #(ds k D) ≠ 0 := by
  obtain ⟨F, ⟨f, v, s⟩, m⟩ := wellFounded_lt.has_min {F | F ⊆ D ∧ Val (k + k) (k + k) F ∧ ¬ Sh (cy k) F} ⟨D, Subset.rfl, a.1, h⟩
  --> F : Finset Ed;  m : ∀ x ∈ {F | F ⊆ D ∧ Val (k + k) (k + k) F ∧ ¬Sh (cy k) F}, ¬x ⊂ F;  f : F ⊆ D
  --> v : Val (k + k) (k + k) F;  s : ¬Sh (cy k) F
  obtain ⟨e, he⟩ := a.sm f v (by rintro rfl; /-> m : ∀ x ∈ {F | F ⊆ D ∧ Val (k + k) (k + k) F ∧ ¬Sh (cy k) F}, ¬x ⊂ ∅;  f : ∅ ⊆ D;  v : Val (k + k) (k + k) ∅;  s : ¬Sh (cy k) ∅  ⊢ False -/ simp [Sh] at s)
  --> e : Ed;  he : e ∈ sm k F
  refine card_ne_zero_of_mem (mem_filter.2 ⟨filter_subset_filter _ f he, fun G g w i t => ?_⟩)
  --> G : Finset Ed;  g : G ⊆ D;  w : Val (k + k) (k + k) G;  i : e ∈ G;  t : Sh (cy k) G  ⊢ False
  refine m (F \ G) ⟨sdiff_subset.trans f, a.1.sdiff v w f g, fun u => s fun e h => ?_⟩ ⟨sdiff_subset, fun h => ?_⟩
  --> he : e✝ ∈ sm k F;  i : e✝ ∈ G;  u : Sh (cy k) (F \ G);  h : e ∈ F  ⊢ e.2.2 = false → cy k e.1 % 8 ≠ 0
  · exact (em _).elim (t e) fun g => u e (mem_sdiff.2 ⟨h, g⟩)
  --> h : F ⊆ F \ G
  · exact (mem_sdiff.1 (h (mem_filter.1 he).1)).2 i

lemma fib (H : FK) (h : 9 ≤ k) (c4 : cy k o.1 = 4) {S} {f g : Finset Ed → ℝ} {x : ℝ} (x0 : 0 ≤ x) (g0 : ∀ F, 0 ≤ g F)
    (c : ∀ D ∈ S, ∃ l, ∃ F ∈ ACs k N, (Rs (k + k) o l ∪ F = D ∧ eg (k + k) o 2 ∉ F) ∧ f D ≤ g F * G3 x k N o F l) :
    ∑ D ∈ S, f D ≤ ∑ F ∈ ACs k N, g F * (WD k N F * (x * kP 0 + klam * (kP 2 + kP 3))) := by
  have C := cy_cl h
  --> C : Cl (k + k) (cy k)
  choose! l F a b c using c
  --> l : Finset Ed → List L;  F : Finset Ed → Finset Ed;  a : ∀ D ∈ S, F D ∈ ACs k N
  --> b : ∀ D ∈ S, Rs (k + k) o (l D) ∪ F D = D ∧ eg (k + k) o 2 ∉ F D
  --> c : ∀ D ∈ S, f D ≤ g (F D) * G3 x k N o (F D) (l D)
  rw [← sum_fiberwise_of_maps_to a]
  --> ⊢ ∑ j ∈ ACs k N, ∑ i ∈ S with F i = j, f i ≤ ∑ F ∈ ACs k N, g F * (WD k N F * (x * kP 0 + klam * (kP 2 + kP 3)))
  scongr G _
  --> G : Finset Ed;  a✝ : G ∈ ACs k N
  --> ⊢ ∑ i ∈ S with F i = G, f i ≤ g G * (WD k N G * (x * kP 0 + klam * (kP 2 + kP 3)))
  kp
  --> left✝⁶ : 0 < z0;  left✝⁵ : 0 < keta;  left✝⁴ : 0 < kes;  left✝³ : 0 < klam;  left✝² : 1 ≤ tt
  --> left✝¹ : 1 ≤ ka;  left✝ : 1 ≤ kb;  right✝ : 1 ≤ CC
  trans g G * ∑ u ∈ image l {D ∈ S | F D = G}, G3 x k N o G u
  --> ⊢ ∑ i ∈ S with F i = G, f i ≤ g G * ∑ u ∈ image l ({D ∈ S | F D = G}), G3 x k N o G u
  · rw [sum_image fun x p y q e => by rw [mem_coe, mem_filter] at p q; rw [← (b x p.1).1, ← (b y q.1).1, e, p.2, q.2], mul_sum]
    --> ⊢ ∑ i ∈ S with F i = G, f i ≤ ∑ i ∈ S with F i = G, g G * G3 x k N o G (l i)
    scongr D m'
    --> D : Finset Ed;  m' : D ∈ {i ∈ S | F i = G}  ⊢ f D ≤ g G * G3 x k N o G (l D)
    obtain ⟨m, rfl⟩ := mem_filter.1 m'
    --> m : D ∈ S;  a✝ : F D ∈ ACs k N;  m' : D ∈ {i ∈ S | F i = F D}
    --> ⊢ f D ≤ g (F D) * G3 x k N o (F D) (l D)
    exact c D m
  --> ⊢ g G * ∑ u ∈ image l ({D ∈ S | F D = G}), G3 x k N o G u ≤ g G * (WD k N G * (x * kP 0 + klam * (kP 2 + kP 3)))
  refine mul_le_mul_of_nonneg_left ?_ (g0 G)
  --> ⊢ ∑ u ∈ image l ({D ∈ S | F D = G}), G3 x k N o G u ≤ WD k N G * (x * kP 0 + klam * (kP 2 + kP 3))
  simp only [G3, sum_add_distrib, ← mul_sum]
  --> ⊢ x * ∑ i ∈ image l ({D ∈ S | F D = G}), Gw (k + k) (cy k) o 0 G (occ (k + k) (k + k) N G) i + klam * (∑ x ∈ image l ({D ∈ S | F D = G}), Gw (k + k) (cy k) o 2 G (occ (k + k) (k + k) N G) x + ∑ x ∈ image l ({D ∈ S | F D = G}), Gw (k + k) (cy k) o 3 G (occ (k + k) (k + k) N G) x) ≤ …
  by_cases g : eg (k + k) o 2 ∈ G
  --> g0 : ∀ (F : Finset Ed), 0 ≤ g✝ F;  c : ∀ D ∈ S, f D ≤ g✝ (F D) * G3 x k N o (F D) (l D)
  --> g : eg (k + k) o 2 ∈ G
  · rw [filter_false_of_mem fun D m (e : F D = G) => (b D m).2 (e ▸ g)]
    --> ⊢ x * ∑ i ∈ image l ∅, … + klam * (∑ x ∈ image l ∅, … + ∑ x ∈ image l ∅, …) ≤ …
    have : 0 < WD k N G := WW_pos
    simp [kP]; /-> ⊢ 0 ≤ WD k N G * (x * Real.exp (kpar 8) + klam * (Real.exp (kpar 10) + Real.exp (kpar 11))) -/ positivity
  --> g0 : ∀ (F : Finset Ed), 0 ≤ g✝ F;  c : ∀ D ∈ S, f D ≤ g✝ (F D) * G3 x k N o (F D) (l D)
  --> g : eg (k + k) o 2 ∉ G
  grw [C.worm H _ c4 g, C.worm H _ c4 g, C.worm H _ c4 g] <;> try decide
  --> ⊢ x * (WW (k + k) (cy k) G (occ (k + k) (k + k) N G) * kP 0) + klam * (WW (k + k) (cy k) G (occ (k + k) (k + k) N G) * kP 2 + WW (k + k) (cy k) G (occ (k + k) (k + k) N G) * kP 3) ≤ …
  apply le_of_eq; /-> ⊢ x * (WW (k + k) (cy k) G (occ (k + k) (k + k) N G) * kP 0) + klam * (WW (k + k) (cy k) G (occ (k + k) (k + k) N G) * kP 2 + WW (k + k) (cy k) G (occ (k + k) (k + k) N G) * kP 3) = WD k N G * (x * kP 0 + klam * (kP 2 + kP 3)) -/ ring

theorem odd (H : FK) (h : 9 ≤ k) : ∑ D ∈ ACs k N with cnt D 0 % 2 = 1, NV k D * (Lam k * WD k N D) ≤
    N * (2 * (klam * (kP 2 + kP 3)) * ∑ D ∈ ACs k N, NV k D * WD k N D) := by
  have hk : 0 < k := by omega
  have w (D) : 0 < WD k N D := WW_pos
  have x : ∀ D ∈ {D ∈ ACs k N | cnt D 0 % 2 = 1}, ∃ y ∈ range N, eg (k + k) (0, y) 2 ∈ sm k D ∧ Od k D (eg (k + k) (0, y) 2) := fun D d => by
    --> D : Finset Ed;  d : D ∈ {D ∈ ACs k N | cnt D 0 % 2 = 1}
    --> ⊢ ∃ y ∈ range N, eg (k + k) (0, ↑y) 2 ∈ sm k D ∧ Od k D (eg (k + k) (0, ↑y) 2)
    rw [mem_filter, mem_AS] at d
    --> d : (D ⊆ Bx (k + k) (k + k) N ∧ Anc (k + k) (k + k) k D) ∧ cnt D 0 % 2 = 1
    obtain ⟨F, ⟨f, v, s⟩, m⟩ := wellFounded_lt.has_min {F | F ⊆ D ∧ Val (k + k) (k + k) F ∧ cnt F 0 % 2 = 1} ⟨D, Subset.rfl, d.1.2.1, d.2⟩
    --> F : Finset Ed;  m : ∀ x ∈ {F | F ⊆ D ∧ Val (k + k) (k + k) F ∧ cnt F 0 % 2 = 1}, ¬x ⊂ F;  f : F ⊆ D
    --> v : Val (k + k) (k + k) F;  s : cnt F 0 % 2 = 1
    obtain ⟨y, e⟩ := not_forall_not.1 (mt (@cnt_zero F 0).2 (by omega))
    --> y : ℤ;  e : (0, y, false) ∈ F
    obtain ⟨-, -, p, q, -⟩ := mem_Bx.1 (d.1.1 (f e))
    --> p : 0 ≤ (0, y, false).2.1;  q : (0, y, false).2.1 < ↑N
    lift y to ℕ using p
    --> y : ℕ;  e : (0, ↑y, false) ∈ F;  q : (0, ↑y, false).2.1 < ↑N
    refine ⟨y, by simpa using q, by simp [eg, sm, f e], fun R r w i t z => ?_⟩
    --> R : Finset Ed;  r : R ⊆ D;  w : Val (k + k) (k + k) R;  i : eg (k + k) (0, ↑y) 2 ∈ R
    --> t : ∀ F ⊆ D, Val (k + k) (k + k) F → eg (k + k) (0, ↑y) 2 ∈ F → R ⊆ F;  z : cnt R 0 % 2 = 0  ⊢ False
    replace t := t F f v (by simpa [eg])
    --> t : R ⊆ F
    have c := union_sdiff_of_subset t ▸ @cnt_union R (F \ R) disjoint_sdiff 0
    --> c : cnt F 0 = cnt R 0 + cnt (F \ R) 0
    exact m (F \ R) ⟨sdiff_subset.trans f, d.1.2.1.sdiff v w f r, by omega⟩ (sdiff_ssubset t ⟨_, i⟩)
  choose! y a b c using x
  --> y : Finset Ed → ℕ;  a : ∀ D ∈ {D ∈ ACs k N | cnt D 0 % 2 = 1}, y D ∈ range N
  --> b : ∀ D ∈ {D ∈ ACs k N | cnt D 0 % 2 = 1}, eg (k + k) (0, ↑(y D)) 2 ∈ sm k D
  --> c : ∀ D ∈ {D ∈ ACs k N | cnt D 0 % 2 = 1}, Od k D (eg (k + k) (0, ↑(y D)) 2)
  rw [← sum_fiberwise_of_maps_to a]
  --> ⊢ ∑ j ∈ range N, ∑ i ∈ {D ∈ ACs k N | cnt D 0 % 2 = 1} with y i = j, ↑(NV k i) * (Lam k * WD k N i) ≤ …
  refine (sum_le_card_nsmul _ _ _ fun i _ => ?_).trans_eq (by rw [card_range, nsmul_eq_mul])
  --> i : ℕ;  x✝ : i ∈ range N
  --> ⊢ ∑ i ∈ {D ∈ ACs k N | cnt D 0 % 2 = 1} with y i = i, ↑(NV k i) * (Lam k * WD k N i) ≤ 2 * (klam * (kP 2 + kP 3)) * ∑ D ∈ ACs k N, ↑(NV k D) * WD k N D
  refine (fib (N := N) (o := (0, i)) (g := fun F => (2 * NV k F : ℕ)) H h ((cy4 h).2 (by simp)) le_rfl (by simp) fun D m' => ?_).trans_eq ?_
  swap; rw [mul_sum]; scongr _ _; push_cast; /-> x✝ : Finset Ed;  a✝ : x✝ ∈ ACs k N  ⊢ 2 * ↑(NV k x✝) * (WD k N x✝ * (0 * kP 0 + klam * (kP 2 + kP 3))) = 2 * (klam * (kP 2 + kP 3)) * (↑(NV k x✝) * WD k N x✝) -/ ring
  --> D : Finset Ed;  m' : D ∈ {i_1 ∈ {D ∈ ACs k N | cnt D 0 % 2 = 1} | y i_1 = i}
  --> ⊢ ∃ l, ∃ F ∈ ACs k N, (Rs (k + k) (0, ↑i) l ∪ F = D ∧ eg (k + k) (0, ↑i) 2 ∉ F) ∧ ↑(NV k D) * (Lam k * WD k N D) ≤ ↑(2 * NV k F) * G3 0 k N (0, ↑i) F l
  obtain ⟨m, rfl⟩ := mem_filter.1 m'
  --> m : D ∈ {D ∈ ACs k N | cnt D 0 % 2 = 1};  x✝ : y D ∈ range N
  --> m' : D ∈ {i ∈ {D ∈ ACs k N | cnt D 0 % 2 = 1} | y i = y D}
  --> ⊢ ∃ l, ∃ F ∈ ACs k N, (Rs (k + k) (0, ↑(y D)) l ∪ F = D ∧ eg (k + k) (0, ↑(y D)) 2 ∉ F) ∧ ↑(NV k D) * (Lam k * WD k N D) ≤ ↑(2 * NV k F) * G3 0 k N (0, ↑(y D)) F l
  obtain ⟨l, F, p, q, -, r, s⟩ := cut hk (mem_filter.1 m).1 (b D m)
  --> l : List L;  F : Finset Ed;  p : F ∈ ACs k N
  --> q : Rs (k + k) (0, ↑(y D)) l ∪ F = D ∧ eg (k + k) (0, ↑(y D)) 2 ∉ F;  r : NV k D ≤ 2 * NV k F
  --> s : FK → 9 ≤ k → (Od k D (eg (k + k) (0, ↑(y D)) 2) → Lam k * WD k N D ≤ G3 0 k N (0, ↑(y D)) F l) ∧ (eg (k + k) (0, ↑(y D)) 2 ∈ ds k D → #(ds k F) + 2 ≤ #(ds k D) ∧ WD k N D ≤ G3 1 k N (0, ↑(y D)) F l)
  refine ⟨l, F, p, q, ?_⟩
  --> ⊢ ↑(NV k D) * (Lam k * WD k N D) ≤ ↑(2 * NV k F) * G3 0 k N (0, ↑(y D)) F l
  have := mul_pos (Lam_pos k) (w D)
  --> this : 0 < Lam k * WD k N D
  grw [r, (s H h).1 (c D m)]

lemma deep1 (H : FK) (h : 9 ≤ k) {θ : ℝ} (h0 : 0 < θ) (h1 : θ < 1) {e} (he : e ∈ sm k (Bx (k + k) (k + k) N)) :
    ∑ D ∈ ACs k N with e ∈ ds k D, θ ^ (#(ds k D) - 1) * (NV k D * WD k N D) ≤
    2 * kpp * θ * ∑ D ∈ ACs k N, θ ^ #(ds k D) * (NV k D * WD k N D) := by
  have hk : 0 < k := by omega
  obtain ⟨o, rfl⟩ := sm_eg hk Subset.rfl he
  --> o : Site;  he : eg (k + k) o 2 ∈ sm k (Bx (k + k) (k + k) N)
  --> ⊢ ∑ D ∈ ACs k N with eg (k + k) o 2 ∈ ds k D, … ≤ …
  refine (fib (N := N) (g := fun F => θ ^ (#(ds k F) + 1) * (2 * NV k F : ℕ)) H h (sm4 h he) zero_le_one (fun _ => by positivity) fun D m => ?_).trans_eq ?_
  swap; rw [mul_sum, kpp]; scongr _ _; push_cast; /-> x✝ : Finset Ed;  a✝ : x✝ ∈ ACs k N  ⊢ θ ^ (#(ds k x✝) + 1) * (2 * ↑(NV k x✝)) * (WD k N x✝ * (1 * kP 0 + klam * (kP 2 + kP 3))) = 2 * (kP 0 + klam * (kP 2 + kP 3)) * θ * (θ ^ #(ds k x✝) * (↑(NV k x✝) * WD k N x✝)) -/ ring
  --> D : Finset Ed;  m : D ∈ {D ∈ ACs k N | eg (k + k) o 2 ∈ ds k D}
  --> ⊢ ∃ l, ∃ F ∈ ACs k N, (Rs (k + k) o l ∪ F = D ∧ eg (k + k) o 2 ∉ F) ∧ … ≤ θ ^ (#(ds k F) + 1) * ↑(2 * NV k F) * G3 1 k N o F l
  rw [mem_filter] at m
  --> m : D ∈ ACs k N ∧ eg (k + k) o 2 ∈ ds k D
  obtain ⟨l, F, p, q, -, r, s⟩ := cut hk m.1 (filter_subset _ _ m.2)
  --> l : List L;  F : Finset Ed;  p : F ∈ ACs k N;  q : Rs (k + k) o l ∪ F = D ∧ eg (k + k) o 2 ∉ F
  --> r : NV k D ≤ 2 * NV k F
  --> s : FK → 9 ≤ k → (Od k D (eg (k + k) o 2) → Lam k * WD k N D ≤ G3 0 k N o F l) ∧ (eg (k + k) o 2 ∈ ds k D → #(ds k F) + 2 ≤ #(ds k D) ∧ WD k N D ≤ G3 1 k N o F l)
  refine ⟨l, F, p, q, ?_⟩
  --> ⊢ θ ^ (#(ds k D) - 1) * (↑(NV k D) * WD k N D) ≤ θ ^ (#(ds k F) + 1) * ↑(2 * NV k F) * G3 1 k N o F l
  have d := (s H h).2 m.2; have : 0 < WD k N D := WW_pos
  --> d : #(ds k F) + 2 ≤ #(ds k D) ∧ WD k N D ≤ G3 1 k N o F l
  grw [← d.2, r, pow_le_pow_of_le_one h0.le h1.le (by omega : #(ds k F) + 1 ≤ _), mul_assoc]

theorem deep (H : FK) (h : 9 ≤ k) : ∑ D ∈ ACs k N, NV k D * WD k N D ≤
    (Real.exp kpp ^ N) ^ 2 * ∑ D ∈ ACs k N with Sh (cy k) D, NV k D * WD k N D := by
  let w (D) := NV k D * WD k N D
  have w0 (D) : 0 ≤ w D := mul_nonneg (by simp) WW_pos.le
  have d (θ : ℝ) := (((hasDerivAt_pow 2 θ).const_mul (-(2 * (N * kpp)))).exp).mul
    (HasDerivAt.fun_sum (u := ACs k N) fun D _ => (hasDerivAt_pow #(ds k D) θ).mul_const (w D))
  --> d : ∀ (θ : ℝ), HasDerivAt ((fun x => Real.exp (-(2 * (↑N * kpp)) * x ^ 2)) * fun y => ∑ i ∈ ACs k N, y ^ #(ds k i) * w i) (Real.exp (-(2 * (↑N * kpp)) * θ ^ 2) * (-(2 * (↑N * kpp)) * (↑2 * θ ^ (2 - 1))) * ∑ i ∈ ACs k N, θ ^ #(ds k i) * w i + Real.exp (-(2 * (↑N * kpp)) * θ ^ 2) * ∑ i ∈ ACs k N, ↑(#(ds k i)) * θ ^ (#(ds k i) - 1) * w i) θ
  have := antitoneOn_of_hasDerivWithinAt_nonpos (convex_Icc 0 1) (fun θ _ => (d θ).continuousAt.continuousWithinAt)
    (fun θ _ => (d θ).hasDerivWithinAt) ?_ (by simp) (by simp) zero_le_one
  --> this : ((fun x => Real.exp (-(2 * (↑N * kpp)) * x ^ 2)) * fun y => ∑ i ∈ ACs k N, y ^ #(ds k i) * w i) 1 ≤ ((fun x => Real.exp (-(2 * (↑N * kpp)) * x ^ 2)) * fun y => ∑ i ∈ ACs k N, y ^ #(ds k i) * w i) 0
  · simp [Real.exp_neg, inv_mul_le_iff₀, Real.exp_pos] at this
    --> this : ∑ x ∈ ACs k N, w x ≤ Real.exp (2 * (↑N * kpp)) * ∑ i ∈ ACs k N, 0 ^ #(ds k i) * w i
    grw [this, ← Real.exp_nat_mul, ← Real.exp_nat_mul, sum_filter]
    --> ⊢ Real.exp (2 * (↑N * kpp)) * ∑ i ∈ ACs k N, 0 ^ #(ds k i) * w i ≤ Real.exp (↑2 * (↑N * kpp)) * ∑ a ∈ ACs k N, if Sh (cy k) a then ↑(NV k a) * WD k N a else 0
    refine mul_le_mul_of_nonneg_left (sum_le_sum fun D hD => ?_) (Real.exp_nonneg _)
    --> D : Finset Ed;  hD : D ∈ ACs k N
    --> ⊢ 0 ^ #(ds k D) * w D ≤ if Sh (cy k) D then ↑(NV k D) * WD k N D else 0
    split_ifs with g
    --> g : Sh (cy k) D  ⊢ 0 ^ #(ds k D) * w D ≤ ↑(NV k D) * WD k N D
    · exact mul_le_of_le_one_left (w0 D) (zero_pow_le_one _)
    --> g : ¬Sh (cy k) D  ⊢ 0 ^ #(ds k D) * w D ≤ 0
    · rw [zero_pow (ds_pos (mem_AS.1 hD).2 g), zero_mul]
  --> ⊢ ∀ x ∈ interior (Set.Icc 0 1), Real.exp (-(2 * (↑N * kpp)) * x ^ 2) * (-(2 * (↑N * kpp)) * (↑2 * x ^ (2 - 1))) * ∑ i ∈ ACs k N, x ^ #(ds k i) * w i + Real.exp (-(2 * (↑N * kpp)) * x ^ 2) * ∑ i ∈ ACs k N, ↑(#(ds k i)) * x ^ (#(ds k i) - 1) * w i ≤ 0
  intro θ hθ
  --> θ : ℝ;  hθ : θ ∈ interior (Set.Icc 0 1)
  --> ⊢ Real.exp (-(2 * (↑N * kpp)) * θ ^ 2) * (-(2 * (↑N * kpp)) * (↑2 * θ ^ (2 - 1))) * ∑ i ∈ ACs k N, θ ^ #(ds k i) * w i + Real.exp (-(2 * (↑N * kpp)) * θ ^ 2) * ∑ i ∈ ACs k N, ↑(#(ds k i)) * θ ^ (#(ds k i) - 1) * w i ≤ 0
  simp at hθ
  --> hθ : 0 < θ ∧ θ < 1
  obtain ⟨h0, h1⟩ := hθ
  --> h0 : 0 < θ;  h1 : θ < 1
  have a := sum_le_sum fun e he => @deep1 N k H h θ h0 h1 e he
  --> a : ∑ i ∈ sm k (Bx (k + k) (k + k) N), ∑ D ∈ ACs k N with i ∈ ds k D, θ ^ (#(ds k D) - 1) * (↑(NV k D) * WD k N D) ≤ ∑ i ∈ sm k (Bx (k + k) (k + k) N), 2 * kpp * θ * ∑ D ∈ ACs k N, θ ^ #(ds k D) * (↑(NV k D) * WD k N D)
  rw [sum_comm' (t' := ACs k N) (s' := ds k), sum_const, card_sm (by omega) Subset.rfl] at a
  swap
  --> ⊢ ∀ (x : Ed) (y : Finset Ed), x ∈ sm k (Bx (k + k) (k + k) N) ∧ y ∈ {D ∈ ACs k N | x ∈ ds k D} ↔ x ∈ ds k y ∧ y ∈ ACs k N
  · intro e D
    --> e : Ed;  D : Finset Ed
    --> ⊢ e ∈ sm k (Bx (k + k) (k + k) N) ∧ D ∈ {D ∈ ACs k N | e ∈ ds k D} ↔ e ∈ ds k D ∧ D ∈ ACs k N
    rw [mem_filter, and_iff_right_of_imp, and_comm]
    --> ⊢ D ∈ ACs k N ∧ e ∈ ds k D → e ∈ sm k (Bx (k + k) (k + k) N)
    exact fun h => filter_subset_filter _ (mem_AS.1 h.1).1 (filter_subset _ _ h.2)
  --> a : ∑ y ∈ ACs k N, ∑ x ∈ ds k y, θ ^ (#(ds k y) - 1) * (↑(NV k y) * WD k N y) ≤ (cnt (Bx (k + k) (k + k) N) 0 + cnt (Bx (k + k) (k + k) N) ↑k) • (2 * kpp * θ * …)
  have this (x) : cnt (Bx (k + k) (k + k) N) x ≤ N := by grw [cnt_eq Subset.rfl, ← card_filter, card_filter_le, card_range]
  have p : 0 ≤ kpp := by kp; unfold kpp kP; /-> left✝⁶ : 0 < z0;  left✝⁵ : 0 < keta;  left✝⁴ : 0 < kes;  left✝³ : 0 < klam;  left✝² : 1 ≤ tt;  left✝¹ : 1 ≤ ka;  left✝ : 1 ≤ kb;  right✝ : 1 ≤ CC  ⊢ 0 ≤ Real.exp (kpar (8 + 0)) + klam * (Real.exp (kpar (8 + 2)) + Real.exp (kpar (8 + 3))) -/ positivity
  replace a := a.trans (nsmul_le_nsmul_left ?_ (add_le_add (this _) (this _)))
  --> a : ∑ y ∈ ACs k N, ∑ x ∈ ds k y, θ ^ (#(ds k y) - 1) * (↑(NV k y) * WD k N y) ≤ (N + N) • (2 * kpp * θ * ∑ D ∈ ACs k N, θ ^ #(ds k D) * (↑(NV k D) * WD k N D))
  · simp [mul_assoc] at a ⊢
    --> a : ∑ x ∈ ACs k N, ↑(#(ds k x)) * (θ ^ (#(ds k x) - 1) * (↑(NV k x) * WD k N x)) ≤ (↑N + ↑N) * (2 * (kpp * (θ * …)))
    --> ⊢ Real.exp (-(2 * (↑N * (kpp * θ ^ 2)))) * ∑ x ∈ ACs k N, ↑(#(ds k x)) * (θ ^ (#(ds k x) - 1) * w x) ≤ Real.exp (-(2 * (↑N * (kpp * θ ^ 2)))) * (2 * (↑N * (kpp * (2 * (θ * ∑ i ∈ ACs k N, θ ^ #(ds k i) * w i)))))
    have := mul_le_mul_of_nonneg_left a (Real.exp_nonneg (-(2 * (N * (kpp * θ ^ 2)))))
    --> this : Real.exp (-(2 * (↑N * (kpp * θ ^ 2)))) * ∑ x ∈ ACs k N, ↑(#(ds k x)) * (θ ^ (#(ds k x) - 1) * (↑(NV k x) * WD k N x)) ≤ Real.exp (-(2 * (↑N * (kpp * θ ^ 2)))) * ((↑N + ↑N) * (2 * (kpp * (θ * ∑ D ∈ ACs k N, θ ^ #(ds k D) * (↑(NV k D) * WD k N D)))))
    linarith
  --> ⊢ 0 ≤ 2 * kpp * θ * ∑ D ∈ ACs k N, θ ^ #(ds k D) * (↑(NV k D) * WD k N D)
  all_goals exact mul_nonneg (by positivity) (sum_nonneg fun D _ => mul_nonneg (by positivity) (w0 D))

end
end SA
end

section -- S.Apr


/-! The a priori bound on the powers of the taboo operator. -/
namespace SA
noncomputable section
open Finset Numerics Problem
variable {i k N : ℕ} {w u : List L} {s : ℂ} {φ ψ ξ : ℕ → Vec} {f : Vec} {D : Finset Ed}

abbrev sc (s : ℂ) : ℕ → Wt := fun _ => std z0 fun _ => s
abbrev OO (s : ℂ) (ψ : ℕ → Vec) (k : ℕ) (w u : List L) : ℂ := itr (sc s) ψ (dl u) k w
lemma itr_succ (y) : itr (sc s) φ y (k + 1) = T z0 (fun _ => s) (φ k * itr (sc s) φ y k) := rfl
lemma itr_lin (y) (h : w ∈ words N) : itr (sc s) φ y k w = ∑ u ∈ words N, y u * OO s φ k w u := by
  induction k generalizing w with
  --> ⊢ itr (sc s) φ y 0 w = ∑ u ∈ words N, y u * OO s φ 0 w u
  | zero => simp only [OO, itr, dl, mul_boole, sum_ite_eq, if_pos h]
  | succ k ih =>
    --> ih : ∀ {w : List L}, w ∈ words N → itr (sc s) φ y k w = ∑ u ∈ words N, y u * OO s φ k w u
    --> ⊢ itr (sc s) φ y (k + 1) w = ∑ u ∈ words N, y u * OO s φ (k + 1) w u
    simp only [OO, itr, ← col_smul, ← col_sum]
    --> ⊢ col (sc s k) 0 (fun u => φ k u * itr (sc s) φ y k u) 0 w = col (sc s k) 0 (fun u => ∑ i ∈ words N, y i * (φ k u * itr (sc s) φ (dl i) k u)) 0 w
    refine col_congr rfl fun u l _ => ?_
    --> u : List L;  l : u.length = w.length;  x✝ : par u = pa 0 + par w
    --> ⊢ φ k u * itr (sc s) φ y k u = ∑ i ∈ words N, y i * (φ k u * itr (sc s) φ (dl i) k u)
    rw [ih (by simpa [l] using h), mul_sum]; scongr _ _; /-> a✝ : x✝ ∈ words N  ⊢ φ k u * (y x✝ * OO s φ k u x✝) = y x✝ * (φ k u * itr (sc s) φ (dl x✝) k u) -/ ring
lemma itr_add (y a) (h0 : φ a = ψ 0 * f) (h : ∀ x, 0 < x → x < k → φ (a + x) = ψ x) (hk : 0 < k) :
    itr (sc s) φ y (a + k) = itr (sc s) ψ (f * itr (sc s) φ y a) k := by
  induction k, hk using Nat.le_induction with
  --> h : ∀ (x : ℕ), 0 < x → x < Nat.succ 0 → φ (a + x) = ψ x
  --> ⊢ itr (sc s) φ y (a + Nat.succ 0) = itr (sc s) ψ (f * itr (sc s) φ y a) (Nat.succ 0)
  | base => rw [itr_succ, h0, mul_assoc]; /-> ⊢ (T z0 fun x => s) (ψ 0 * (f * itr (sc s) φ y a)) = itr (sc s) ψ (f * itr (sc s) φ y a) (Nat.succ 0) -/ rfl
  --> hk : Nat.succ 0 ≤ k
  --> ih : (∀ (x : ℕ), 0 < x → x < k → φ (a + x) = ψ x) → itr (sc s) φ y (a + k) = itr (sc s) ψ (f * itr (sc s) φ y a) k
  --> h : ∀ (x : ℕ), 0 < x → x < k + 1 → φ (a + x) = ψ x
  --> ⊢ itr (sc s) φ y (a + (k + 1)) = itr (sc s) ψ (f * itr (sc s) φ y a) (k + 1)
  | succ k hk ih => rw [← add_assoc, itr_succ, h k hk (by simp), ih fun x a b => h x a (by omega)]; /-> ⊢ (T z0 fun x => s) (ψ k * itr (sc s) ψ (f * itr (sc s) φ y a) k) = itr (sc s) ψ (f * itr (sc s) φ y a) (k + 1) -/ rfl

lemma ZZ2 (hk : 0 < k) (p : ∀ x, ψ (k + x) = ψ x) (h : ∀ x, ¬ k ∣ x → ξ x = 1) : ZZ (k + k) (k + k) N (sc s) (ψ * ξ) =
    ∑ u ∈ words N, ∑ w ∈ words N, ξ 0 u * ξ k w * (OO s ψ k w u * OO s ψ k u w) := by
  have H (y a) (d : k ∣ a) (p : ∀ x, ψ (a + x) = ψ x) := @itr_add k s (ψ * ξ) ψ (ξ a) y a (by rw [← p 0]; /-> y : Vec;  a : ℕ;  d : k ∣ a;  p : ∀ (x : ℕ), ψ (a + x) = ψ x  ⊢ (ψ * ξ) a = ψ (a + 0) * ξ a -/ rfl)
    (fun x l m => by simp [p, h (a + x) (by rw [Nat.dvd_add_right d]; exact Nat.not_dvd_of_pos_of_lt l m)]) hk
  --> H : ∀ (y : Vec) (a : ℕ), k ∣ a → (∀ (x : ℕ), ψ (a + x) = ψ x) → itr (sc s) (ψ * ξ) y (a + k) = itr (sc s) ψ (ξ a * itr (sc s) (ψ * ξ) y a) k
  rw [ZZ_tr _ _ _ _ (by omega)]
  --> ⊢ ∑ w ∈ words N, itr (sc s) (ψ * ξ) (dl w) (k + k) w = …
  scongr u hu
  --> u : List L;  hu : u ∈ words N
  --> ⊢ itr (sc s) (ψ * ξ) (dl u) (k + k) u = ∑ w ∈ words N, ξ 0 u * ξ k w * (OO s ψ k w u * OO s ψ k u w)
  rw [H _ k dvd_rfl p, itr_lin _ hu]
  --> ⊢ ∑ u_1 ∈ words N, (ξ k * itr (sc s) (ψ * ξ) (dl u) k) u_1 * OO s ψ k u u_1 = …
  scongr w hw
  --> w : List L;  hw : w ∈ words N
  --> ⊢ (ξ k * itr (sc s) (ψ * ξ) (dl u) k) w * OO s ψ k u w = ξ 0 u * ξ k w * (OO s ψ k w u * OO s ψ k u w)
  have := H (dl u) 0 (by simp) (by simp)
  --> this : itr (sc s) (ψ * ξ) (dl u) (0 + k) = itr (sc s) ψ (ξ 0 * itr (sc s) (ψ * ξ) (dl u) 0) k
  rw [zero_add] at this
  --> this : itr (sc s) (ψ * ξ) (dl u) k = itr (sc s) ψ (ξ 0 * itr (sc s) (ψ * ξ) (dl u) 0) k
  rw [Pi.mul_apply, this, itr_lin _ hw]
  --> ⊢ (ξ k w * ∑ u_1 ∈ words N, (ξ 0 * itr (sc s) (ψ * ξ) (dl u) 0) u_1 * OO s ψ k w u_1) * OO s ψ k u w = …
  simp [itr, dl, mem_words.1 hu]; /-> ⊢ ξ k w * (ξ 0 u * OO s ψ k w u) * OO s ψ k u w = ξ 0 u * ξ k w * (OO s ψ k w u * OO s ψ k u w) -/ ring

lemma OO_symm (hw : w ∈ words N) (hu : u ∈ words N) :
    mw (mu z0) w * ‖f w * OO s (fun _ => f) k w u‖ = mw (mu z0) u * ‖f u * OO s (fun _ => f) k u w‖ := by
  have m (x y) : pr z0 N x (f * y) = pr z0 N (f * x) y := by scongr _ _; simp; /-> a✝ : x✝ ∈ words N  ⊢ ms z0 x✝ * x x✝ * (f x✝ * y x✝) = ms z0 x✝ * (f x✝ * x x✝) * y x✝ -/ ring
  have this (x y) : pr z0 N x (f * itr (sc s) (fun _ => f) y k) = pr z0 N (f * itr (sc s) (fun _ => f) x k) y := by
    induction k generalizing x with
    --> ⊢ pr z0 N x (f * itr (sc s) (fun x => f) y 0) = pr z0 N (f * itr (sc s) (fun x => f) x 0) y
    | zero => exact m x y
    | succ k ih =>
      --> ih : ∀ (x : Vec), pr z0 N x (f * itr (sc s) (fun x => f) y k) = pr z0 N (f * itr (sc s) (fun x => f) x k) y
      --> ⊢ pr z0 N x (f * itr (sc s) (fun x => f) y (k + 1)) = pr z0 N (f * itr (sc s) (fun x => f) x (k + 1)) y
      rw [itr_succ, m, pr_T, ih]; congr 2; clear ih
      --> ⊢ itr (sc s) (fun x => f) ((T z0 fun x => s) (f * x)) k = itr (sc s) (fun x => f) x (k + 1)
      induction k; rfl; rw [itr_succ, ‹itr _ _ _ _ = _›]; /-> a✝ : itr (sc s) (fun x => f) ((T z0 fun x => s) (f * x)) n✝ = itr (sc s) (fun x => f) x (n✝ + 1)  ⊢ (T z0 fun x => s) (f * itr (sc s) (fun x => f) x (n✝ + 1)) = itr (sc s) (fun x => f) x (n✝ + 1 + 1) -/ rfl
  --> this : ∀ (x y : Vec), pr z0 N x (f * itr (sc s) (fun x => f) y k) = pr z0 N (f * itr (sc s) (fun x => f) x k) y
  simpa [pr, dl, mem_words.1 hw, mem_words.1 hu, norm_ms kpos.1] using congrArg norm (this (dl w) (dl u))

lemma mp (w) : 0 < mw (mu z0) w := mw_pos kpos.1 w
lemma cs {ι} (S : Finset ι) (m a y : ι → ℝ) (h : ∀ i, 0 < m i) :
    (∑ i ∈ S, y i * a i) ^ 2 ≤ (∑ i ∈ S, a i ^ 2 / m i) * ∑ i ∈ S, m i * y i ^ 2 := by
  apply sum_sq_le_sum_mul_sum_of_sq_eq_mul <;> intro i _ <;> have := h i <;> first | positivity | field_simp
lemma lK_nn (i) : 0 ≤ lK i := abs_nonneg _

lemma nr_tab (y) : nr z0 N (Tab y) ≤ nr z0 N y := by
  scongr w _; have := mp w; rw [Tab_apply]; split_ifs <;> simp; /-> w : List L;  a✝ : w ∈ words N;  this : 0 < mw (mu z0) w;  h✝ : ¬keep w  ⊢ 0 ≤ mw (mu z0) w * ‖y w‖ ^ 2 -/ positivity

lemma ob1 (H : FLd) : Ob z0 tt 1 √(lK 0) √(lC 0) := by
  refine ⟨Real.sqrt_nonneg _, Real.sqrt_nonneg _, fun s hs N y => (nr_tab _).trans ?_⟩
  --> s : ℂ;  hs : ‖s‖ = tt;  N : ℕ;  y : Vec
  --> ⊢ nr z0 N ((T z0 fun x => s) (Tab y)) ≤ (√(lK 0) * √(lC 0) ^ N) ^ 2 * nr z0 N y
  grw [← nr_tab y]
  --> ⊢ nr z0 N ((T z0 fun x => s) (Tab y)) ≤ (√(lK 0) * √(lC 0) ^ N) ^ 2 * nr z0 N (Tab y)
  generalize Tab y = y
  --> ⊢ nr z0 N ((T z0 fun x => s) y) ≤ (√(lK 0) * √(lC 0) ^ N) ^ 2 * nr z0 N y
  let K (w u) := ‖ker (sc s 0) 0 0 w u‖
  have sy (w u) : mw (mu z0) w * K w u = mw (mu z0) u * K u w := by
    simpa [norm_ms kpos.1] using congrArg norm (@ker_symm z0 (fun _ => s) 0 w u)
  trans ∑ p ∈ words N ×ˢ words N, ‖y p.1‖ * ‖y p.2‖ * (mw (mu z0) p.1 * pw 0 2 0 p.1 p.2)
  --> ⊢ nr z0 N ((T z0 fun x => s) y) ≤ ∑ p ∈ words N ×ˢ words N, ‖y p.1‖ * ‖y p.2‖ * (mw (mu z0) p.1 * pw 0 2 0 p.1 p.2)
  · trans ∑ w ∈ words N, mw (mu z0) w * (∑ u ∈ words N, K w u * ‖y u‖) ^ 2
    --> ⊢ nr z0 N ((T z0 fun x => s) y) ≤ ∑ w ∈ words N, mw (mu z0) w * (∑ u ∈ words N, K w u * ‖y u‖) ^ 2
    · scongr w hw; have := mp w
      --> w : List L;  hw : w ∈ words N;  this : 0 < mw (mu z0) w
      --> ⊢ mw (mu z0) w * ‖(T z0 fun x => s) y w‖ ^ 2 ≤ mw (mu z0) w * (∑ u ∈ words N, K w u * ‖y u‖) ^ 2
      grw [T_apply, col, norm_sum_le]; /-> ⊢ mw (mu z0) w * (∑ i ∈ words w.length, ‖ker (std z0 fun x => s) 0 0 w i * y i‖) ^ 2 ≤ … -/ simp [K, mem_words.1 hw]
    --> ⊢ ∑ w ∈ words N, mw (mu z0) w * (∑ u ∈ words N, K w u * ‖y u‖) ^ 2 ≤ …
    simp only [sq, sum_mul_sum, ← sum_product']
    --> ⊢ ∑ x ∈ words N, mw (mu z0) x * ∑ x_1 ∈ words N ×ˢ words N, K x x_1.1 * ‖y x_1.1‖ * (K x x_1.2 * ‖y x_1.2‖) ≤ …
    simp only [mul_sum]; rw [sum_comm]
    --> ⊢ ∑ y_1 ∈ words N ×ˢ words N, ∑ x ∈ words N, mw (mu z0) x * (K x y_1.1 * ‖y y_1.1‖ * (K x y_1.2 * ‖y y_1.2‖)) ≤ …
    scongr p hp; simp at hp
    --> p : List L × List L;  hp : p.1.length = N ∧ p.2.length = N
    --> ⊢ ∑ x ∈ words N, mw (mu z0) x * (K x p.1 * ‖y p.1‖ * (K x p.2 * ‖y p.2‖)) ≤ …
    simp only [pw.eq_2 0 _ _ _ 1, mul_sum, hp]
    --> ⊢ … ≤ ∑ i ∈ words N, ‖y p.1‖ * ‖y p.2‖ * (mw (mu z0) p.1 * (kr 0 (Fin.ofNat 4 0) p.1 i * pw 0 1 (0 / 4) i p.2))
    scongr w hw
    --> w : List L;  hw : w ∈ words N
    --> ⊢ mw (mu z0) w * (K w p.1 * ‖y p.1‖ * (K w p.2 * ‖y p.2‖)) ≤ ‖y p.1‖ * ‖y p.2‖ * (mw (mu z0) p.1 * (kr 0 (Fin.ofNat 4 0) p.1 w * pw 0 1 (0 / 4) w p.2))
    have := mp p.1
    --> this : 0 < mw (mu z0) p.1
    trans ‖y p.1‖ * ‖y p.2‖ * (mw (mu z0) p.1 * (K p.1 w * K w p.2))
    --> ⊢ … ≤ ‖y p.1‖ * ‖y p.2‖ * (mw (mu z0) p.1 * (K p.1 w * K w p.2))
    · rw [← mul_assoc _ (K p.1 w), ← sy]; apply le_of_eq; /-> ⊢ … = ‖y p.1‖ * ‖y p.2‖ * (mw (mu z0) w * K w p.1 * K w p.2) -/ ring
    --> ⊢ ‖y p.1‖ * ‖y p.2‖ * (mw (mu z0) p.1 * (K p.1 w * K w p.2)) ≤ …
    gcongr _ * (_ * ?_)
    --> ⊢ K p.1 w * K w p.2 ≤ kr 0 (Fin.ofNat 4 0) p.1 w * pw 0 1 (0 / 4) w p.2
    simpa [pw, mem_words.1 hw, hp] using mul_le_mul (ker_le hs 0) (ker_le hs 0) (norm_nonneg _) ((norm_nonneg _).trans (ker_le hs 0))
  --> ⊢ ∑ p ∈ words N ×ˢ words N, ‖y p.1‖ * ‖y p.2‖ * (mw (mu z0) p.1 * pw 0 2 0 p.1 p.2) ≤ …
  have c := zero_le_one.trans (lC1 0)
  --> c : 0 ≤ lC 0
  rw [mul_pow, pow_right_comm, Real.sq_sqrt c, Real.sq_sqrt (lK_nn 0)]
  --> ⊢ … ≤ lK 0 * lC 0 ^ N * nr z0 N y
  refine abs_le_of_sq_le_sq' ?_ (mul_nonneg (mul_nonneg (lK_nn 0) (pow_nonneg c _)) (nr_nn kpos.1 ..)) |>.2
  --> ⊢ (∑ p ∈ words N ×ˢ words N, …) ^ 2 ≤ (lK 0 * lC 0 ^ N * nr z0 N y) ^ 2
  grw [cs _ (fun p => mw (mu z0) p.1 * mw (mu z0) p.2) _ _ fun _ => mul_pos (mp _) (mp _), mul_pow, ← lad H (by decide),
    sq, nr, sum_mul_sum (words N) (words N) (fun w => _ * _), sum_product, sum_product]
  have this (w) : lp 0 w = 1 := by clear * -; induction w <;> simp_all [lp, lphi]
  apply le_of_eq; congr! 3 with w _ u _
  --> w : List L;  a✝¹ : w ∈ words N;  u : List L;  a✝ : u ∈ words N
  --> ⊢ (mw (mu z0) (w, u).1 * pw 0 2 0 (w, u).1 (w, u).2) ^ 2 / (mw (mu z0) (w, u).1 * mw (mu z0) (w, u).2) = lp (2 * 0) w * mw (mu z0) w * (lp 0 u / mw (mu z0) u) * (lE 0 (List.countP st u % 2) * pw 0 (lk 0) 0 w u ^ 2)
  · simp [this, lk, lE]; /-> ⊢ (mw (mu z0) w * pw 0 2 0 w u) ^ 2 / (mw (mu z0) w * mw (mu z0) u) = mw (mu z0) w * (mw (mu z0) u)⁻¹ * pw 0 2 0 w u ^ 2 -/ field_simp
  --> x✝¹ : List L;  a✝¹ : x✝¹ ∈ words N;  x✝ : List L;  a✝ : x✝ ∈ words N
  --> ⊢ mw (mu z0) (x✝¹, x✝).1 * mw (mu z0) (x✝¹, x✝).2 * (‖y (x✝¹, x✝).1‖ * ‖y (x✝¹, x✝).2‖) ^ 2 = mw (mu z0) x✝¹ * ‖y x✝¹‖ ^ 2 * (mw (mu z0) x✝ * ‖y x✝‖ ^ 2)
  · ring

def Φt : Cut := fun _ m => ((m % 2 : ℕ), -(if m = 1 then 1 else 0))
abbrev tb : Vec := cutw Φt 0
lemma Φt_bd (x m) {r : ℝ} (a : 0 ≤ r) (b : r ≤ 1) : 0 ≤ ev (Φt x m) r ∧ ev (Φt x m) r ≤ 1 := by
  unfold Φt ev; split_ifs with h
  --> h : m = 1
  --> ⊢ 0 ≤ (↑(m % 2), -1).1 + (↑(m % 2), -1).2 * r ∧ (↑(m % 2), -1).1 + (↑(m % 2), -1).2 * r ≤ 1
  · simp [*]
  --> h : ¬m = 1
  --> ⊢ 0 ≤ (↑(m % 2), -0).1 + (↑(m % 2), -0).2 * r ∧ (↑(m % 2), -0).1 + (↑(m % 2), -0).2 * r ≤ 1
  · rcases m.mod_two_eq_zero_or_one with h | h <;> simp [h]
lemma nz_eq (w) : nz w = w.countP st + w.count 1 := by
  induction' w with a w ih; /-> ⊢ nz [] = List.countP st [] + List.count 1 [] -/ rfl
  --> a : L;  ih : nz w = List.countP st w + List.count 1 w
  --> ⊢ nz (a :: w) = List.countP st (a :: w) + List.count 1 (a :: w)
  fin_cases a <;> simp [nz] at ih ⊢ <;> omega
lemma par_m (w : List L) : (w.countP st : ZMod 2) = (par w).1 + (par w).2 := by
  induction' w with a w ih; /-> ⊢ ↑(List.countP st []) = (par []).1 + (par []).2 -/ rfl
  --> a : L;  ih : ↑(List.countP st w) = (par w).1 + (par w).2
  --> ⊢ ↑(List.countP st (a :: w)) = (par (a :: w)).1 + (par (a :: w)).2
  fin_cases a <;> simp [pa, ih] <;> ring
lemma od_m (h : par w = od) : w.countP st % 2 = 1 := by rw [← ZMod.val_natCast, par_m, h]; /-> ⊢ (od.1 + od.2).val = 1 -/ rfl
lemma tab_eq {y : Vec} (h : ∀ w, par w ≠ od → y w = 0) : Tab y = tb * y := by
  ext w
  --> w : List L  ⊢ Tab y w = (tb * y) w
  by_cases g : par w = od <;> simp [Tab_apply, h, g, keep]
  --> g : par w = od  ⊢ (if nz w = 1 then 0 else y w) = tb w * y w
  have := od_m g
  --> this : List.countP st w % 2 = 1
  simp [cutw, Φt, ev, this, nz_eq, zero_pow_eq, -List.countP_eq_zero]
  --> ⊢ (if List.countP st w + List.count 1 w = 1 then 0 else y w) = (1 + ↑(if List.count 1 w = 0 then -if List.countP st w = 1 then 1 else 0 else 0)) * y w
  split_ifs <;> first | omega | simp
lemma T_od {z τ} {y : Vec} (w) (h : par w ≠ od) : T z τ (Tab y) w = 0 :=
  (col_congr rfl fun u _ g => if_neg (by simp [keep, g, h])).trans (col_zero _ _)
lemma U_itr (y) : (U z0 (fun _ => s) ^ k) (Tab y) = tb * itr (sc s) (fun _ => tb) (Tab y) k := by
  induction k with
  --> ⊢ ((U z0 fun x => s) ^ 0) (Tab y) = tb * itr (sc s) (fun x => tb) (Tab y) 0
  | zero => exact (Tab_Tab y).symm.trans (tab_eq (by simp +contextual [Tab_apply]))
  | succ k ih =>
    --> ih : ((U z0 fun x => s) ^ k) (Tab y) = tb * itr (sc s) (fun x => tb) (Tab y) k
    --> ⊢ ((U z0 fun x => s) ^ (k + 1)) (Tab y) = tb * itr (sc s) (fun x => tb) (Tab y) (k + 1)
    rw [itr_succ, ← ih, pow_succ']
    --> ⊢ ((U z0 fun x => s) * (U z0 fun x => s) ^ k) (Tab y) = tb * (T z0 fun x => s) (((U z0 fun x => s) ^ k) (Tab y))
    apply tab_eq
    --> ⊢ ∀ (w : List L), par w ≠ od → (T z0 fun x => s) (((U z0 fun x => s) ^ k) (Tab y)) w = 0
    cases k; exact T_od; rw [pow_succ']; /-> ih : ((U z0 fun x => s) ^ (n✝ + 1)) (Tab y) = tb * itr (sc s) (fun x => tb) (Tab y) (n✝ + 1)  ⊢ ∀ (w : List L), par w ≠ od → (T z0 fun x => s) (((U z0 fun x => s) * (U z0 fun x => s) ^ n✝) (Tab y)) w = 0 -/ exact T_od

def Gas (k N : ℕ) : ℝ := ∑ D ∈ ACs k N, NV k D * PW (k + k) (k + k) N z0 tt Φt D

def ef (n : ℕ) : ℝ := if n % 2 = 0 then 1 else 0
lemma Φt_ev (hk : 0 < k) (g : ¬ cnt D 0 % 2 = 1) (C a b) : wC (k + k) (k + k) Φt D C a b = 0 := by
  rw [wC, prod_eq_zero (i := (0 : ℕ)) (by simp [nc, hk.ne', hk]) (by simp [ev, Φt, show cnt D 0 ≠ 1 by omega]; omega), mul_zero]
lemma hs_le (hk : 0 < k) (hs : ‖s‖ = tt) : ∑ w ∈ words N, ∑ u ∈ words N, ef (u.count 3) * ‖OO s (cutw Φt) k w u * OO s (cutw Φt) k u w‖ ≤ Gas k N / 2 := by
  let B (D C) := (∏ e ∈ D, uw (k + k) z0 tt e) * wC (k + k) (k + k) Φt D C (1 / 2) 0
  have hB (D C) : ‖(∏ e ∈ D, uw (k + k) (z0 : ℂ) s e) * wC (k + k) (k + k) Φt D C (1 / 2) 0‖ = B D C := by
    rw [norm_mul, Complex.norm_of_nonneg]
    --> ⊢ ‖∏ e ∈ D, uw (k + k) (↑z0) s e‖ * wC (k + k) (k + k) Φt D C (1 / 2) 0 = B D C
    · simp [B, uw, apply_ite norm, hs, abs_of_pos kpos.1]
    --> ⊢ 0 ≤ wC (k + k) (k + k) Φt D C (1 / 2) 0
    exact mul_nonneg (by simp) (prod_nonneg fun _ _ => (Φt_bd _ _ (by simp) (zero_pow_le_one _)).1)
  have B0 (D C) : 0 ≤ B D C := hB D C ▸ norm_nonneg _
  trans ∑ w ∈ words N, ∑ u ∈ words N, ef (u.count 3) * ∑ D ∈ ACs k N, ∑ C ∈ (Con (k + k) (k + k) N D).powerset, ∑ F ∈ VS (k + k) (k + k) D,
    if hw (cf D C F) k N = w then if hw (cf D C F) 0 N = u then B D C else 0 else 0
  --> ⊢ … ≤ ∑ w ∈ words N, ∑ u ∈ words N, ef (List.count 3 u) * ∑ D ∈ ACs k N, ∑ C ∈ (Con (k + k) (k + k) N D).powerset, ∑ F ∈ VS (k + k) (k + k) D, if hw (cf D C F) (↑k) N = w then if hw (cf D C F) 0 N = u then B D C else 0 else 0
  · scongr w a; scongr u b
    --> w : List L;  a : w ∈ words N;  u : List L;  b : u ∈ words N
    --> ⊢ ef (List.count 3 u) * ‖OO s (cutw Φt) k w u * OO s (cutw Φt) k u w‖ ≤ ef (List.count 3 u) * ∑ D ∈ ACs k N, ∑ C ∈ (Con (k + k) (k + k) N D).powerset, ∑ F ∈ VS (k + k) (k + k) D, if hw (cf D C F) (↑k) N = w then if hw (cf D C F) 0 N = u then B D C else 0 else 0
    refine mul_le_mul_of_nonneg_left ?_ (by unfold ef; /-> ⊢ 0 ≤ if List.count 3 u % 2 = 0 then 1 else 0 -/ positivity)
    --> ⊢ ‖OO s (cutw Φt) k w u * OO s (cutw Φt) k u w‖ ≤ ∑ D ∈ ACs k N, ∑ C ∈ (Con (k + k) (k + k) N D).powerset, ∑ F ∈ VS (k + k) (k + k) D, if hw (cf D C F) (↑k) N = w then if hw (cf D C F) 0 N = u then B D C else 0 else 0
    let ξ (x : ℕ) (v : List L) : ℂ := (if x = 0 then dl u v else 1) * if x = k then dl w v else 1
    have h (x) (h : ¬ k ∣ x) : ξ x = 1 := by ext; simp only [ξ]; rw [if_neg, if_neg]; simp; /-> ⊢ ¬x = k -/ all_goals rintro rfl; simp at h
    convert! (congrArg norm (@ZZ_anc _ _ N k z0 s Φt ξ (cyl hk) h (by omega))).trans_le ?_ using 2
    --> ⊢ OO s (cutw Φt) k w u * OO s (cutw Φt) k u w = ZZ (k + k) (k + k) N (fun x => std z0 fun x => s) (cutw Φt * ξ)
    · rw [ZZ2 (ψ := cutw Φt) hk (fun _ => rfl) h]; /-> ⊢ … = ∑ u ∈ words N, ∑ w ∈ words N, ξ 0 u * ξ k w * (OO s (cutw Φt) k w u * OO s (cutw Φt) k u w) -/ simp [ξ, hk.ne, hk.ne', dl, mem_words.1 a, mem_words.1 b]
    --> ⊢ ‖∑ D ∈ AnS (k + k) (k + k) N k, ∑ C ∈ (Con (k + k) (k + k) N D).powerset, ∑ F ∈ VS (k + k) (k + k) D, (∏ x ∈ range (nc (k + k) (k + k)), ξ x (hw (cf D C F) (↑x) N)) * ↑(sgn (k + k) (k + k) N (cf D C F)) * ((∏ e ∈ D, uw (k + k) (↑z0) s e) * ↑(wC (k + k) (k + k) Φt D C (1 / 2) 0))‖ ≤ …
    refine norm_sum_le_of_le _ fun D _ => norm_sum_le_of_le _ fun C _ => norm_sum_le_of_le _ fun F _ => ?_
    --> D : Finset Ed;  x✝² : D ∈ AnS (k + k) (k + k) N k;  C : Finset Ed
    --> x✝¹ : C ∈ (Con (k + k) (k + k) N D).powerset;  F : Finset Ed;  x✝ : F ∈ VS (k + k) (k + k) D
    --> ⊢ ‖(∏ x ∈ range (nc (k + k) (k + k)), ξ x (hw (cf D C F) (↑x) N)) * ↑(sgn (k + k) (k + k) N (cf D C F)) * ((∏ e ∈ D, uw (k + k) (↑z0) s e) * ↑(wC (k + k) (k + k) Φt D C (1 / 2) 0))‖ ≤ if hw (cf D C F) (↑k) N = w then if hw (cf D C F) 0 N = u then B D C else 0 else 0
    have g : ‖(sgn (k + k) (k + k) N (cf D C F) : ℂ)‖ ≤ 1 := by
      simp only [Complex.norm_intCast]; norm_cast
      --> ⊢ |sgn (k + k) (k + k) N (cf D C F)| ≤ 1
      simp only [sgn, ← prod_product', abs_prod]
      --> ⊢ ∏ x ∈ range (k + k) ×ˢ range N, |at4 (k + k) (cf D C F) x.1 x.2 (gate (par (hw (cf D C F) ((↑x.1 + 1) % ↑(k + k)) x.2)))| ≤ 1
      exact prod_le_one (by simp) fun _ _ => (by decide +kernel : ∀ p v a b u, |gate p v a b u| ≤ 1) _ _ _ _ _
    have := B0 D C
    --> this : 0 ≤ B D C
    grw [norm_mul, hB, norm_mul, g, prod_mul_distrib, prod_ite_eq', prod_ite_eq', nc_eq (by omega)]
    --> ⊢ ‖(if 0 ∈ range (k + k) then dl u (hw (cf D C F) (↑0) N) else 1) * if k ∈ range (k + k) then dl w (hw (cf D C F) (↑k) N) else 1‖ * 1 * B D C ≤ …
    simp [hk, dl, apply_ite norm]
  --> ⊢ (∑ w ∈ words N, ∑ u ∈ words N, ef (List.count 3 u) * ∑ D ∈ ACs k N, ∑ C ∈ (Con (k + k) (k + k) N D).powerset, ∑ F ∈ VS (k + k) (k + k) D, if hw (cf D C F) (↑k) N = w then if hw (cf D C F) 0 N = u then B D C else 0 else 0) ≤ Gas k N / 2
  simp only [sum_comm (s := words N) (α := Finset Ed), Gas, PW, ← sum_wC, mul_sum, sum_div]
  --> ⊢ (∑ x ∈ ACs k N, ∑ x_1 ∈ (Con (k + k) (k + k) N x).powerset, ∑ y ∈ VS (k + k) (k + k) x, ∑ x_2 ∈ words N, ∑ x_3 ∈ words N, ef (List.count 3 x_3) * if hw (cf x x_1 y) (↑k) N = x_2 then if hw (cf x x_1 y) 0 N = x_3 then B x x_1 else 0 else 0) ≤ ∑ x ∈ ACs k N, ∑ i ∈ (Con (k + k) (k + k) N x).powerset, ↑(NV k x) * ((∏ e ∈ x, uw (k + k) z0 tt e) * wC (k + k) (k + k) Φt x i (1 / 2) 0) / 2
  scongr D hD; scongr C _
  --> D : Finset Ed;  hD : D ∈ ACs k N;  C : Finset Ed;  a✝ : C ∈ (Con (k + k) (k + k) N D).powerset
  --> ⊢ (∑ y ∈ VS (k + k) (k + k) D, ∑ x ∈ words N, ∑ x_1 ∈ words N, ef (List.count 3 x_1) * if hw (cf D C y) (↑k) N = x then if hw (cf D C y) 0 N = x_1 then B D C else 0 else 0) ≤ ↑(NV k D) * ((∏ e ∈ D, uw (k + k) z0 tt e) * wC (k + k) (k + k) Φt D C (1 / 2) 0) / 2
  obtain ⟨b, v, -⟩ := mem_AS.1 hD
  --> b : D ⊆ Bx (k + k) (k + k) N;  v : Val (k + k) (k + k) D
  trans (∑ F ∈ VS (k + k) (k + k) D, ef (cnt F 0)) * B D C
  --> ⊢ … ≤ (∑ F ∈ VS (k + k) (k + k) D, ef (cnt F 0)) * B D C
  · rw [sum_mul]; scongr F f
    --> F : Finset Ed;  f : F ∈ VS (k + k) (k + k) D
    --> ⊢ (∑ x ∈ words N, ∑ x_1 ∈ words N, ef (List.count 3 x_1) * if hw (cf D C F) (↑k) N = x then if hw (cf D C F) 0 N = x_1 then B D C else 0 else 0) ≤ ef (cnt F 0) * B D C
    replace f := (mem_VS.1 f).1
    --> f : F ⊆ D
    simp [List.count, countP_hw (f.trans b) (σ := cf D C F) (p := (· == 3)) (by clear * - f; grind [cf]), ef]; /-> ⊢ (if (hw (cf D C F) (↑k) N).length = N then if (hw (cf D C F) 0 N).length = N then if cnt F 0 % 2 = 0 then B D C else 0 else 0 else 0) ≤ if cnt F 0 % 2 = 0 then B D C else 0 -/ split_ifs <;> simp [B0]
  --> ⊢ (∑ F ∈ VS (k + k) (k + k) D, ef (cnt F 0)) * B D C ≤ …
  by_cases g : cnt D 0 % 2 = 1; swap; /-> g : ¬cnt D 0 % 2 = 1 -/ simp [B, Φt_ev hk g]
  --> g : cnt D 0 % 2 = 1
  suffices ∑ F ∈ VS (k + k) (k + k) D, ef (cnt F 0) = ∑ F ∈ VS (k + k) (k + k) D, (1 - ef (cnt F 0)) by
    --> this : ∑ F ∈ VS (k + k) (k + k) D, ef (cnt F 0) = ∑ F ∈ VS (k + k) (k + k) D, (1 - ef (cnt F 0))
    simp at this; apply le_of_eq; /-> this : … = ↑(#(VS (k + k) (k + k) D)) - ∑ F ∈ VS (k + k) (k + k) D, ef (cnt F 0)  ⊢ (∑ F ∈ VS (k + k) (k + k) D, ef (cnt F 0)) * B D C = ↑(NV k D) * ((∏ e ∈ D, uw (k + k) z0 tt e) * wC (k + k) (k + k) Φt D C (1 / 2) 0) / 2 -/ linear_combination B D C / 2 * this
  apply sum_nbij' (D \ ·) (D \ ·) <;> simp +contextual [v.sdiff v]
  --> ⊢ ∀ a ⊆ D, Val (k + k) (k + k) a → ef (cnt a 0) = 1 - ef (cnt (D \ a) 0)
  intro F f _
  --> F : Finset Ed;  f : F ⊆ D;  a✝ : Val (k + k) (k + k) F  ⊢ ef (cnt F 0) = 1 - ef (cnt (D \ F) 0)
  have c := union_sdiff_of_subset f ▸ @cnt_union F (D \ F) disjoint_sdiff 0
  --> c : cnt D 0 = cnt F 0 + cnt (D \ F) 0
  unfold ef; /-> ⊢ (if cnt F 0 % 2 = 0 then 1 else 0) = 1 - if cnt (D \ F) 0 % 2 = 0 then 1 else 0 -/ split_ifs <;> first | omega | simp

lemma ob_gas {K C : ℝ} (hk : 0 < k) (K0 : 0 ≤ K) (C0 : 1 ≤ C) (h : ∀ N, Gas k N / 2 ≤ (K * C ^ N) ^ 2) : Ob z0 tt k K C := by
  refine ⟨K0, by positivity, fun s hs N y => ?_⟩
  --> s : ℂ;  hs : ‖s‖ = tt;  N : ℕ;  y : Vec
  --> ⊢ nr z0 N (((U z0 fun x => s) ^ k) (Tab y)) ≤ (K * C ^ N) ^ 2 * nr z0 N y
  refine le_trans ?_ (mul_le_mul ((hs_le hk hs).trans (h N)) (nr_tab y) (nr_nn kpos.1 ..) (sq_nonneg _))
  --> ⊢ … ≤ (∑ w ∈ words N, ∑ u ∈ words N, ef (List.count 3 u) * ‖OO s (cutw Φt) k w u * OO s (cutw Φt) k u w‖) * nr z0 N (Tab y)
  rw [U_itr, sum_mul]
  --> ⊢ nr z0 N (tb * itr (sc s) (fun x => tb) (Tab y) k) ≤ ∑ i ∈ words N, (∑ u ∈ words N, ef (List.count 3 u) * ‖OO s (cutw Φt) k i u * OO s (cutw Φt) k u i‖) * nr z0 N (Tab y)
  scongr w hw
  --> w : List L;  hw : w ∈ words N
  --> ⊢ mw (mu z0) w * ‖… w‖ ^ 2 ≤ (∑ u ∈ words N, ef (List.count 3 u) * ‖OO s (cutw Φt) k w u * OO s (cutw Φt) k u w‖) * nr z0 N (Tab y)
  have := mp w
  --> this : 0 < mw (mu z0) w
  rw [Pi.mul_apply, itr_lin _ hw, mul_sum]
  --> ⊢ mw (mu z0) w * ‖∑ i ∈ words N, tb w * (Tab y i * OO s (fun x => tb) k w i)‖ ^ 2 ≤ …
  grw [norm_sum_le]
  --> ⊢ mw (mu z0) w * (∑ i ∈ words N, ‖…‖) ^ 2 ≤ …
  have e (u x) : ‖Tab y u * x‖ = ‖Tab y u‖ * (ef (u.count 3) * ‖x‖) := by
    by_cases h : par u = od <;> simp [Tab_apply, h, ef, ← par_val, apply_ite norm, show od.2 = 0 from rfl]
  simp only [mul_left_comm (tb w), e]
  --> ⊢ mw (mu z0) w * (∑ x ∈ words N, ‖Tab y x‖ * (ef (List.count 3 x) * ‖tb w * OO s (fun x => tb) k w x‖)) ^ 2 ≤ …
  grw [cs _ _ _ _ mp, ← mul_assoc, mul_sum _ _ (mw _ w)]
  --> ⊢ (∑ i ∈ words N, mw (mu z0) w * ((ef (List.count 3 i) * ‖tb w * OO s (fun x => tb) k w i‖) ^ 2 / mw (mu z0) i)) * ∑ i ∈ words N, mw (mu z0) i * ‖Tab y i‖ ^ 2 ≤ …
  refine mul_le_mul_of_nonneg_right (sum_le_sum fun u hu => ?_) (nr_nn kpos.1 ..)
  --> u : List L;  hu : u ∈ words N
  --> ⊢ mw (mu z0) w * ((ef (List.count 3 u) * ‖tb w * OO s (fun x => tb) k w u‖) ^ 2 / mw (mu z0) u) ≤ …
  have t (w) : ‖tb w‖ ≤ 1 := by
    have := @Φt_bd 0 (w.countP st) (0 ^ w.count 1) (by simp) (zero_pow_le_one _)
    --> this : 0 ≤ ev (Φt 0 (List.countP st w)) (0 ^ List.count 1 w) ∧ ev (Φt 0 (List.countP st w)) (0 ^ List.count 1 w) ≤ 1
    exact (Complex.norm_of_nonneg this.1).trans_le this.2
  rw [ef]; split_ifs; swap; /-> h✝ : ¬List.count 3 u % 2 = 0  ⊢ mw (mu z0) w * ((0 * ‖tb w * OO s (fun x => tb) k w u‖) ^ 2 / mw (mu z0) u) ≤ 0 * … -/ simp
  --> h✝ : List.count 3 u % 2 = 0
  --> ⊢ mw (mu z0) w * ((1 * ‖tb w * OO s (fun x => tb) k w u‖) ^ 2 / mw (mu z0) u) ≤ 1 * …
  rw [one_mul, one_mul, mul_div, sq, ← mul_assoc, OO_symm hw hu, mul_assoc, mul_div_cancel_left₀ _ (mp u).ne']
  --> ⊢ ‖tb u * OO s (fun x => tb) k u w‖ * ‖tb w * OO s (fun x => tb) k w u‖ ≤ …
  grw [norm_mul, norm_mul, t, t, one_mul, one_mul, norm_mul, mul_comm]; /-> ⊢ ‖OO s (fun x => tb) k w u‖ * ‖OO s (fun x => tb) k u w‖ ≤ ‖OO s (cutw Φt) k w u‖ * ‖OO s (cutw Φt) k u w‖ -/ rfl

def Φs (k : ℕ) (P : ℕ → Bool) (i := 1) : Cut := fun x m => if P x then (0, 0 ^ m) else (if k ∣ x then √2 ^ m * if x = 0 then lE i (m % 2) else 1 else 1, 0)
abbrev lv : Vec := fun w => lp 1 w
abbrev ψs (P : ℕ → Bool) (x : ℕ) : Vec := if P x then lv else 1
lemma lp_eq (w) : lp (i + 2) w = √2 ^ w.countP st * 0 ^ w.count 3 ∧ lp 1 w = 0 ^ w.countP st * 0 ^ w.count 1 := by
  induction' w with a w ih; /-> ⊢ lp (i + 2) [] = √2 ^ List.countP st [] * 0 ^ List.count 3 [] ∧ lp 1 [] = 0 ^ List.countP st [] * 0 ^ List.count 1 [] -/ simp [lp]
  --> a : L
  --> ih : lp (i + 2) w = √2 ^ List.countP st w * 0 ^ List.count 3 w ∧ lp 1 w = 0 ^ List.countP st w * 0 ^ List.count 1 w
  --> ⊢ lp (i + 2) (a :: w) = √2 ^ List.countP st (a :: w) * 0 ^ List.count 3 (a :: w) ∧ lp 1 (a :: w) = 0 ^ List.countP st (a :: w) * 0 ^ List.count 1 (a :: w)
  simp only [lp, mw] at ih ⊢; rw [ih.1, ih.2]
  --> ih : mw (fun x => lphi (i + 2) ↑x) w = … ∧ mw (fun x => lphi 1 ↑x) w = …
  --> ⊢ lphi (i + 2) ↑a * (√2 ^ List.countP st w * 0 ^ List.count 3 w) = … ∧ lphi 1 ↑a * (0 ^ List.countP st w * 0 ^ List.count 1 w) = …
  fin_cases a <;> simp [lphi]; /-> ⊢ √2 * (√2 ^ List.countP st w * 0 ^ List.count 3 w) = √2 ^ (List.countP st w + 1) * 0 ^ List.count 3 w -/ ring
lemma lv_eq (h : w ∈ words N) : lv w = dl (zs N) w := by
  rw [← mem_words.1 h]; clear h
  --> ⊢ lv w = dl (zs w.length) w
  induction' w with a w ih; /-> ⊢ lv [] = dl (zs [].length) [] -/ simp [lv, lp, dl, zs]
  --> a : L;  ih : lv w = dl (zs w.length) w  ⊢ lv (a :: w) = dl (zs (a :: w).length) (a :: w)
  simp only [lv, lp, mw, Complex.ofReal_mul] at ih ⊢; rw [ih]
  --> ih : ↑(mw (fun x => lphi 1 ↑x) w) = dl (zs w.length) w
  --> ⊢ ↑(lphi 1 ↑a) * dl (zs w.length) w = dl (zs (a :: w).length) (a :: w)
  fin_cases a <;> simp [lphi, dl, zs_succ]

lemma gas_b (hk : 0 < k) {P : ℕ → Bool} (p : ∀ x, P (k + x) = P x) (h : ∀ x, k ∣ x → P x = false) :
    ∑ D ∈ ACs k N, PW (k + k) (k + k) N z0 tt (Φs k P i) D ≤
    ‖∑ u ∈ words N, ∑ w ∈ words N, lp 2 u * lE i (u.countP st % 2) * lp 2 w * (OO tt (ψs P) k w u * OO tt (ψs P) k u w)‖ := by
  refine (Real.le_norm_self _).trans_eq ?_
  --> ⊢ ‖∑ D ∈ ACs k N, PW (k + k) (k + k) N z0 tt (Φs k P i) D‖ = ‖∑ u ∈ words N, ∑ w ∈ words N, ↑(lp 2 u) * ↑(lE i (List.countP st u % 2)) * ↑(lp 2 w) * (OO (↑tt) (ψs P) k w u * OO (↑tt) (ψs P) k u w)‖
  rw [← Complex.norm_real, ← ZZ_b (cyl hk)]; congr 1
  --> ⊢ ZZ (k + k) (k + k) N (fun x => std z0 fun x => ↑tt) (cutw (Φs k P i) * fun x w => if k ∣ x → List.count 3 w = 0 ∧ (k + k = 0 → x = 0 ∨ x = k + k → List.count 1 w = 0) then 1 else 0) = …
  convert! @ZZ2 k N tt (ψs P) (fun x w => if k ∣ x then lp 2 w * if x = 0 then lE i (w.countP st % 2) else 1 else 1) hk (by simp [ψs, p]) (by simp +contextual [Pi.one_def]) using 2
  swap; /-> x✝ : List L;  a✝ : x✝ ∈ words N  ⊢ ∑ w ∈ words N, ↑(lp 2 x✝) * ↑(lE i (List.countP st x✝ % 2)) * ↑(lp 2 w) * (OO (↑tt) (ψs P) k w x✝ * OO (↑tt) (ψs P) k x✝ w) = ∑ w ∈ words N, ((if k ∣ 0 then ↑(lp 2 x✝) * ↑(if 0 = 0 then lE i (List.countP st x✝ % 2) else 1) else 1) * if k ∣ k then ↑(lp 2 w) * ↑(if k = 0 then lE i (List.countP st w % 2) else 1) else 1) * (OO (↑tt) (ψs P) k w x✝ * OO (↑tt) (ψs P) k x✝ w) -/ simp [hk.ne']
  --> ⊢ … = ψs P * fun x w => if k ∣ x then ↑(lp 2 w) * ↑(if x = 0 then lE i (List.countP st w % 2) else 1) else 1
  ext x w
  --> x : ℕ;  w : List L  ⊢ … x w = (ψs P * …) x w
  by_cases d : k ∣ x
  --> d : k ∣ x
  · simp [cutw, Φs, ψs, ev, h x d, d, hk.ne', @lp_eq 0, zero_pow_eq, apply_ite Complex.ofReal]; /-> ⊢ (if List.count 3 w = 0 then if x = 0 then ↑√2 ^ List.countP st w * ↑(lE i (List.countP st w % 2)) else ↑√2 ^ List.countP st w else 0) = if x = 0 then if List.count 3 w = 0 then ↑√2 ^ List.countP st w * ↑(lE i (List.countP st w % 2)) else 0 else if List.count 3 w = 0 then ↑√2 ^ List.countP st w else 0 -/ split_ifs <;> rfl
  --> d : ¬k ∣ x
  · cases g : P x <;> simp [cutw, Φs, ψs, ev, g, d, lv, @lp_eq 0]

abbrev TT (k : ℕ) := OO tt (fun _ => 1) k
lemma TT_eq (h : i ≠ 0) : TT k w u = pw i k 0 w u := by
  induction k generalizing w <;> simp_all [TT, OO, itr, pw, dl, col, ker_kr h, apply_ite Complex.ofReal]
lemma lE_nn (i m) : 0 ≤ lE i m := by unfold lE; /-> ⊢ 0 ≤ if i < 2 then 1 else ↑m / 2 -/ positivity
@[simp] lemma lE1 (m) : lE 1 m = 1 := by simp [lE]
lemma lad' (H : FLd) (hi : i + 1 < 5) (N) : ‖∑ u ∈ words N, ∑ w ∈ words N,
    lp (i + 1) u * lE (i + 1) (u.countP st % 2) * lp 2 w * (TT (lk (i + 1)) w u * TT (lk (i + 1)) u w)‖ ≤ (lK (i + 1) * lC (i + 1) ^ N) ^ 2 := by
  grw [← lad H hi, sum_comm]
  --> ⊢ ‖∑ y ∈ words N, ∑ x ∈ words N, ↑(lp (i + 1) x) * ↑(lE (i + 1) (List.countP st x % 2)) * ↑(lp 2 y) * (TT (lk (i + 1)) y x * TT (lk (i + 1)) x y)‖ ≤ ∑ w ∈ words N, ∑ u ∈ words N, lp (2 * (i + 1)) w * mw (mu z0) w * (lp (i + 1) u / mw (mu z0) u) * (lE (i + 1) (List.countP st u % 2) * pw (i + 1) (lk (i + 1)) 0 w u ^ 2)
  refine norm_sum_le_of_le _ fun w a => norm_sum_le_of_le _ fun u b => le_of_eq ?_
  --> w : List L;  a : w ∈ words N;  u : List L;  b : u ∈ words N
  --> ⊢ ‖↑(lp (i + 1) u) * ↑(lE (i + 1) (List.countP st u % 2)) * ↑(lp 2 w) * (TT (lk (i + 1)) w u * TT (lk (i + 1)) u w)‖ = …
  have h := @OO_symm (lk (i + 1)) N w u tt 1 a b
  --> h : mw (mu z0) w * ‖1 w * OO (↑tt) (fun x => 1) (lk (i + 1)) w u‖ = mw (mu z0) u * ‖1 u * OO (↑tt) (fun x => 1) (lk (i + 1)) u w‖
  simp only [Pi.one_apply, one_mul] at h
  --> h : mw (mu z0) w * ‖…‖ = mw (mu z0) u * ‖…‖
  simp only [norm_mul, Complex.norm_of_nonneg (lp_nn ..), Complex.norm_of_nonneg (lE_nn ..)]
  --> ⊢ lp (i + 1) u * lE (i + 1) (List.countP st u % 2) * lp 2 w * (‖TT (lk (i + 1)) w u‖ * ‖TT (lk (i + 1)) u w‖) = …
  rw [← mul_div_cancel_left₀ ‖TT _ u w‖ (mp u).ne', ← h, show OO tt (fun _ => 1) = TT from rfl, TT_eq i.succ_ne_zero, ← sq_abs, Nat.mul_succ, (lp_eq w).1, (lp_eq w).1,
    Complex.norm_real, Real.norm_eq_abs]
  --> ⊢ … * (√2 ^ List.countP st w * 0 ^ List.count 3 w) * (|pw i.succ (lk (i + 1)) 0 w u| * (mw (mu z0) w * |pw i.succ (lk (i + 1)) 0 w u| / mw (mu z0) u)) = √2 ^ List.countP st w * 0 ^ List.count 3 w * mw (mu z0) w * (lp (i + 1) u / mw (mu z0) u) * (lE (i + 1) (List.countP st u % 2) * |pw (i + 1) (lk (i + 1)) 0 w u| ^ 2)
  ring

lemma uw_nn (K e) : 0 ≤ uw K z0 tt e := by kp; unfold uw; /-> left✝⁶ : 0 < z0;  left✝⁵ : 0 < keta;  left✝⁴ : 0 < kes;  left✝³ : 0 < klam;  left✝² : 1 ≤ tt;  left✝¹ : 1 ≤ ka;  left✝ : 1 ≤ kb;  right✝ : 1 ≤ CC  ⊢ 0 ≤ if e.1 < ↑K then if e.2.2 = true then z0 * tt else z0 else 1 -/ positivity
lemma prod_sm (hk : 0 < k) (h : D ∈ ACs k N) : NV k D ≤ ∏ x ∈ range (k + k), if k ∣ x then √2 ^ cnt D x else 1 := by
  grw [NV_le hk h, card_sm hk (mem_AS.1 h).1, prod_eq_mul 0 k hk.ne] <;> simp [pow_add, hk.ne']
  --> ⊢ ∀ c < k + k, ¬c = 0 → ¬c = k → k ∣ c → √2 ^ cnt D ↑c = 1
  intro x a b c d
  --> x : ℕ;  a : x < k + k;  b : ¬x = 0;  c : ¬x = k;  d : k ∣ x  ⊢ √2 ^ cnt D ↑x = 1
  have := (@seam k x (by omega) (by omega)).1 (mod_cast d)
  --> this : ↑x = 0 ∨ ↑x = ↑k
  omega

lemma Φs_nn {P} : 0 ≤ PW (k + k) (k + k) N z0 tt (Φs k P i) D := by
  refine mul_nonneg (prod_nonneg fun _ _ => uw_nn ..) (mul_nonneg (by positivity) (prod_nonneg fun _ _ => ?_)); unfold Φs ev lE; /-> x✝ : x✝¹ ∈ range (nc (k + k) (k + k))  ⊢ 0 ≤ (if P x✝¹ = true then (0, 0 ^ cnt D ↑x✝¹) else (if k ∣ x✝¹ then √2 ^ cnt D ↑x✝¹ * if x✝¹ = 0 then if i < 2 then 1 else ↑(cnt D ↑x✝¹ % 2) / 2 else 1 else 1, 0)).1 + (if P x✝¹ = true then (0, 0 ^ cnt D ↑x✝¹) else (if k ∣ x✝¹ then √2 ^ cnt D ↑x✝¹ * if x✝¹ = 0 then if i < 2 then 1 else ↑(cnt D ↑x✝¹ % 2) / 2 else 1 else 1, 0)).2 * (2 / 3) ^ cnt (Con (k + k) (k + k) N D) ↑x✝¹ -/ split <;> dsimp only <;> positivity
lemma ob2 (H : FLd) (i) (hi : i + 2 < 5) : Ob z0 tt (i + 2) (lK (i + 2)) (lC (i + 2)) := by
  have hk : 0 < i + 2 := by omega
  refine ob_gas hk (lK_nn _) (lC1 _) fun N => le_trans ?_ ((gas_b (N := N) (i := i + 2) hk (P := fun _ => false) (by simp) (by simp)).trans ?_)
  swap; convert! lad' H hi N using 4; rw [(lp_eq _).1, (@lp_eq i _).1]; rfl
  --> N : ℕ
  --> ⊢ Gas (i + 2) N / 2 ≤ ∑ D ∈ ACs (i + 2) N, PW (i + 2 + (i + 2)) (i + 2 + (i + 2)) N z0 tt (Φs (i + 2) (fun x => false) (i + 2)) D
  rw [Gas, div_le_iff₀' two_pos, mul_sum]; scongr D h
  --> D : Finset Ed;  h : D ∈ ACs (i + 2) N
  --> ⊢ ↑(NV (i + 2) D) * PW (i + 2 + (i + 2)) (i + 2 + (i + 2)) N z0 tt Φt D ≤ 2 * …
  by_cases g : cnt D 0 % 2 = 1
  swap; rw [PW, Φt_ev hk g, mul_zero, mul_zero]; /-> g : ¬cnt D 0 % 2 = 1  ⊢ 0 ≤ 2 * PW (i + 2 + (i + 2)) (i + 2 + (i + 2)) N z0 tt (Φs (i + 2) (fun x => false) (i + 2)) D -/ simp [Φs_nn]
  --> g : cnt D 0 % 2 = 1
  simp only [PW, wC, nc_eq (add_pos hk hk), mul_left_comm (NV _ D : ℝ), mul_left_comm (2 : ℝ)]
  gcongr _ * (_ * ?_)
  --> ⊢ 0 ≤ ∏ e ∈ D, uw (i + 2 + (i + 2)) z0 tt e
  · exact prod_nonneg fun _ _ => uw_nn ..
  --> ⊢ ↑(NV (i + 2) D) * ∏ x ∈ range (i + 2 + (i + 2)), ev (Φt x (cnt D ↑x)) ((2 / 3) ^ cnt (Con (i + 2 + (i + 2)) (i + 2 + (i + 2)) N D) ↑x) ≤ 2 * ∏ x ∈ range (i + 2 + (i + 2)), ev (Φs (i + 2) (fun x => false) (i + 2) x (cnt D ↑x)) ((2 / 3) ^ cnt (Con (i + 2 + (i + 2)) (i + 2 + (i + 2)) N D) ↑x)
  have b (x m) (j : ℕ) := @Φt_bd x m ((2 / 3) ^ j) (by positivity) (pow_le_one₀ (by norm_num) (by norm_num))
  --> b : ∀ (x m j : ℕ), 0 ≤ ev (Φt x m) ((2 / 3) ^ j) ∧ ev (Φt x m) ((2 / 3) ^ j) ≤ 1
  exact (mul_le_of_le_one_right (by simp) (prod_le_one (fun _ _ => (b ..).1) fun _ _ => (b ..).2)).trans
    ((prod_sm hk h).trans (by simp [Φs, ev, ← add_assoc, prod_range_succ' _ (i + 2 + i + 1), lE, g]; /-> ⊢ (∏ x ∈ range (i + 2 + i + 1), if i + 2 ∣ x + 1 then √2 ^ cnt D (↑x + 1) else 1) * √2 ^ cnt D 0 ≤ 2 * ((∏ x ∈ range (i + 2 + i + 1), if i + 2 ∣ x + 1 then √2 ^ cnt D (↑x + 1) else 1) * (√2 ^ cnt D 0 * 2⁻¹)) -/ linarith))

def Dp (k x : ℕ) : Bool := cy k x % 8 = 0
lemma Dp_iff (h : 9 ≤ k) {x} (hx : x < k) : Dp k x ↔ 4 ≤ x ∧ x + 4 ≤ k := by
  rw [Dp, decide_eq_true_eq, cy]; change min ((x + 4) % k) 8 % 8 = 0 ↔ _
  --> ⊢ min ((x + 4) % k) 8 % 8 = 0 ↔ 4 ≤ x ∧ x + 4 ≤ k
  by_cases g : x + 4 < k
  --> g : x + 4 < k
  · rw [Nat.mod_eq_of_lt g]; /-> ⊢ min (x + 4) 8 % 8 = 0 ↔ 4 ≤ x ∧ x + 4 ≤ k -/ omega
  --> g : ¬x + 4 < k
  · rw [@Nat.mod_eq_sub_mod _ k, @Nat.mod_eq_of_lt _ k] <;> omega
lemma Dp_seam (h : 9 ≤ k) (x) (d : k ∣ x) : Dp k x = false := by
  simp [Dp, (@cy4 k h x).2 (Int.emod_eq_zero_of_dvd (mod_cast d))]

lemma shallow (H : FLd) (h : 9 ≤ k) : ∑ D ∈ ACs k N, PW (k + k) (k + k) N z0 tt (Φs k (Dp k)) D ≤ ((lK 1 * lC 1 ^ N) ^ 2) ^ 2 := by
  have z : zs N ∈ words N := by simp
  have S (F : Vec) : ∑ u ∈ words N, lp 1 u * F u = F (zs N) := by simp +contextual only [@lv_eq N]; /-> ⊢ ∑ x ∈ words N, dl (zs N) x * F x = F (zs N) -/ simp [dl]
  have P (x) (a : x < k) : ψs (Dp k) x = if 4 ≤ x ∧ x + 4 ≤ k then lv else 1 := by simp only [ψs, Dp_iff h a]
  have A (u a b) {w} (hw : w ∈ words N) (g : 4 ≤ a ∧ (a + 4 ≤ k ∧ b = 1 ∨ a + 4 = k ∧ b = 4)) :
      OO tt (ψs (Dp k)) (a + b) w u = OO tt (ψs (Dp k)) a (zs N) u * TT b w (zs N) := by
    rw [OO, itr_add (ψ := fun _ => 1) (f := lv) _ _ _ _ (by omega), itr_lin _ hw]
    --> ⊢ ∑ u_1 ∈ words N, (lv * itr (sc ↑tt) (ψs (Dp k)) (dl u) a) u_1 * OO (↑tt) (fun x => 1) b w u_1 = …
    · simp only [Pi.mul_apply, mul_assoc, S]
    --> ⊢ ψs (Dp k) a = 1 * lv
    · rw [P, if_pos, one_mul] <;> omega
    --> ⊢ ∀ (x : ℕ), 0 < x → x < b → ψs (Dp k) (a + x) = 1
    · intros; /-> a✝¹ : 0 < x✝;  a✝ : x✝ < b  ⊢ ψs (Dp k) (a + x✝) = 1 -/ rw [P, if_neg] <;> omega
  have B (u a) (g : a ≤ 4) : itr (sc tt) (ψs (Dp k)) u a = itr (sc tt) (fun _ => 1) u a := by
    induction' a with a ih; /-> g : 0 ≤ 4  ⊢ itr (sc ↑tt) (ψs (Dp k)) u 0 = itr (sc ↑tt) (fun x => 1) u 0 -/ rfl
    --> ih : a ≤ 4 → itr (sc ↑tt) (ψs (Dp k)) u a = itr (sc ↑tt) (fun x => 1) u a;  g : a + 1 ≤ 4
    --> ⊢ itr (sc ↑tt) (ψs (Dp k)) u (a + 1) = itr (sc ↑tt) (fun x => 1) u (a + 1)
    rw [itr_succ, itr_succ, ih, P, if_neg] <;> omega
  --> B : ∀ (u : Vec), ∀ a ≤ 4, itr (sc ↑tt) (ψs (Dp k)) u a = itr (sc ↑tt) (fun x => 1) u a
  have C (u a) (l : 4 ≤ a) (g : a + 4 ≤ k) : OO tt (ψs (Dp k)) a (zs N) u = TT 4 (zs N) u := by
    induction' a, l using Nat.le_induction with a l ih
    --> g : 4 + 4 ≤ k  ⊢ OO (↑tt) (ψs (Dp k)) 4 (zs N) u = TT 4 (zs N) u
    · rw [OO, B _ _ le_rfl]
    --> ih : a + 4 ≤ k → OO (↑tt) (ψs (Dp k)) a (zs N) u = TT 4 (zs N) u;  g : a + 1 + 4 ≤ k
    --> ⊢ OO (↑tt) (ψs (Dp k)) (a + 1) (zs N) u = TT 4 (zs N) u
    rw [A _ _ _ z (by omega), ih (by omega)]
    --> ⊢ TT 4 (zs N) u * TT 1 (zs N) (zs N) = TT 4 (zs N) u
    convert! mul_one _
    --> ⊢ TT 1 (zs N) (zs N) = 1
    simpa [TT, OO, itr] using! ((Vl.delta N).col z0 (fun _ => tt) st0 st0 (.inl rfl)).tr (zs N) len_zs
      (by clear * -; /-> ⊢ mk al (zs N) = false -/ induction N <;> simp_all [zs, List.replicate_succ])
  have E (u) {w} (hw : w ∈ words N) : OO tt (ψs (Dp k)) k w u = TT 4 (zs N) u * TT 4 w (zs N) := by
    rw [← C u (k - 4), ← A _ _ _ hw, Nat.sub_add_cancel] <;> omega
  grw [gas_b (by omega) (fun _ => decide_eq_decide.2 (by simp [cy, add_assoc])) (Dp_seam h), ← @lad' 0 H (by decide), ← norm_pow]
  --> ⊢ ‖∑ u ∈ words N, ∑ w ∈ words N, ↑(lp 2 u) * ↑(lE 1 (List.countP st u % 2)) * ↑(lp 2 w) * (OO (↑tt) (ψs (Dp k)) k w u * OO (↑tt) (ψs (Dp k)) k u w)‖ ≤ ‖(∑ u ∈ words N, ∑ w ∈ words N, ↑(lp (0 + 1) u) * ↑(lE (0 + 1) (List.countP st u % 2)) * ↑(lp 2 w) * (TT (lk (0 + 1)) w u * TT (lk (0 + 1)) u w)) ^ 2‖
  simp only [mul_assoc, zero_add, lE1, Complex.ofReal_one, ← mul_sum _ _ (lp 1 _ : ℂ), S, sq, sum_mul_sum, show lk 1 = 4 from rfl]
  --> ⊢ ‖∑ x ∈ words N, ∑ x_1 ∈ words N, ↑(lp 2 x) * (1 * (↑(lp 2 x_1) * (OO (↑tt) (ψs (Dp k)) k x_1 x * OO (↑tt) (ψs (Dp k)) k x x_1)))‖ ≤ ‖∑ x ∈ words N, ∑ x_1 ∈ words N, 1 * (↑(lp 2 x) * (TT 4 x (zs N) * (TT 4 (zs N) x * (1 * (↑(lp 2 x_1) * (TT 4 x_1 (zs N) * TT 4 (zs N) x_1))))))‖
  apply le_of_eq; congr! 3 with u a w b
  --> u : List L;  a : u ∈ words N;  w : List L;  b : w ∈ words N
  --> ⊢ ↑(lp 2 u) * (1 * (↑(lp 2 w) * (OO (↑tt) (ψs (Dp k)) k w u * OO (↑tt) (ψs (Dp k)) k u w))) = 1 * (↑(lp 2 u) * (TT 4 u (zs N) * (TT 4 (zs N) u * (1 * (↑(lp 2 w) * (TT 4 w (zs N) * TT 4 (zs N) w))))))
  rw [E _ a, E _ b]; /-> ⊢ ↑(lp 2 u) * (1 * (↑(lp 2 w) * (TT 4 (zs N) u * TT 4 w (zs N) * (TT 4 (zs N) w * TT 4 u (zs N))))) = … -/ ring

lemma prod_cnt (cl a) (S : Finset ℤ) : ∏ x ∈ S, ken (cl x) a ^ cnt D x = ∏ e ∈ D, if e.1 ∈ S then eh cl a e else 1 := by
  simp only [cnt, ← prod_const, prod_filter]
  --> ⊢ (∏ x ∈ S, ∏ a_1 ∈ D, if a_1.1 = x ∧ a_1.2.2 = false then ken (cl x) a else 1) = …
  rw [prod_comm]; /-> ⊢ (∏ y ∈ D, ∏ x ∈ S, if y.1 = x ∧ y.2.2 = false then ken (cl x) a else 1) = … -/ scongr ⟨x, y, _ | _⟩ _ <;> simp [eh]

lemma taboo (H : FK) (c x m j) : ev (Φt x m) ((2 / 3) ^ j) ≤ ken c (ka ^ 3)⁻¹ * ken c ka ^ m * ken c kb ^ j := by
  have b := (@Φt_bd x m ((2 / 3) ^ j) (by positivity) (pow_le_one₀ (by norm_num) (by norm_num))).2
  --> b : ev (Φt x m) ((2 / 3) ^ j) ≤ 1
  obtain ⟨h1, h2⟩ := H.2.1
  --> h1 : ∀ j < 99, 1 - (2 / 3) ^ j ≤ kb ^ j / ka ^ 2;  h2 : ka ^ 2 ≤ kb ^ 99
  obtain ⟨ha, hb, -⟩ := kpos.2.2.2.2.2
  --> ha : 1 ≤ ka;  hb : 1 ≤ kb
  unfold ken; split_ifs; swap; /-> h✝ : ¬c % 8 = 0  ⊢ ev (Φt x m) ((2 / 3) ^ j) ≤ 1 * 1 ^ m * 1 ^ j -/ simpa
  --> h✝ : c % 8 = 0  ⊢ ev (Φt x m) ((2 / 3) ^ j) ≤ (ka ^ 3)⁻¹ * ka ^ m * kb ^ j
  generalize ka = α, kb = β at *
  --> α β : ℝ;  h1 : ∀ j < 99, 1 - (2 / 3) ^ j ≤ β ^ j / α ^ 2;  h2 : α ^ 2 ≤ β ^ 99;  ha : 1 ≤ α
  --> hb : 1 ≤ β  ⊢ ev (Φt x m) ((2 / 3) ^ j) ≤ (α ^ 3)⁻¹ * α ^ m * β ^ j
  rcases m with _ | _ | _ | m
  --> b : ev (Φt x 0) ((2 / 3) ^ j) ≤ 1  ⊢ ev (Φt x 0) ((2 / 3) ^ j) ≤ (α ^ 3)⁻¹ * α ^ 0 * β ^ j
  · simp [ev, Φt]; /-> ⊢ 0 ≤ (α ^ 3)⁻¹ * β ^ j -/ positivity
  --> b : ev (Φt x (0 + 1)) ((2 / 3) ^ j) ≤ 1
  --> ⊢ ev (Φt x (0 + 1)) ((2 / 3) ^ j) ≤ (α ^ 3)⁻¹ * α ^ (0 + 1) * β ^ j
  · trans β ^ j / α ^ 2
    swap; field_simp; /-> ⊢ α ≤ α ^ (0 + 1) -/ simp
    --> ⊢ ev (Φt x (0 + 1)) ((2 / 3) ^ j) ≤ β ^ j / α ^ 2
    by_cases g : j < 99
    --> g : j < 99
    · exact le_trans (by simp [ev, Φt]) (h1 j g)
    --> g : ¬j < 99
    grw [b, one_le_div (by positivity), h2, not_lt.1 g]
  --> b : ev (Φt x (0 + 1 + 1)) ((2 / 3) ^ j) ≤ 1
  --> ⊢ ev (Φt x (0 + 1 + 1)) ((2 / 3) ^ j) ≤ (α ^ 3)⁻¹ * α ^ (0 + 1 + 1) * β ^ j
  · simp [ev, Φt]; /-> ⊢ 0 ≤ (α ^ 3)⁻¹ * α ^ 2 * β ^ j -/ positivity
  --> b : ev (Φt x (m + 1 + 1 + 1)) ((2 / 3) ^ j) ≤ 1
  --> ⊢ ev (Φt x (m + 1 + 1 + 1)) ((2 / 3) ^ j) ≤ (α ^ 3)⁻¹ * α ^ (m + 1 + 1 + 1) * β ^ j
  · grw [b, ← hb]; field_simp; /-> ⊢ α ^ 3 ≤ α ^ (m + 1 + 1 + 1) * 1 ^ j -/ simpa using pow_le_pow_right₀ ha (by omega)

lemma Val.sub_In (g : Geo k k i) (b : D ⊆ Bx k k N) : D ⊆ In k (occ k k N D) := fun e h =>
  (g.con b).2 ⟨b h, fun h => (g.pos.ne' h).elim, fun s d _ g => ne_empty_of_mem (mem_pat.2 (g ▸ h))⟩
lemma WW_eq {M cl X} (h : D ⊆ In M X) : WW M cl D X = (∏ e ∈ D, if e.2.2 then z0 * tt else z0) *
    ((3 / 2) ^ #(In M X \ D) * ((∏ e ∈ D, eh cl ka e) * ∏ e ∈ In M X \ D, eh cl kb e)) := by
  have : 0 < ∏ e ∈ D, eh cl kb e := by kp; unfold eh ken; /-> left✝⁶ : 0 < z0;  left✝⁵ : 0 < keta;  left✝⁴ : 0 < kes;  left✝³ : 0 < klam;  left✝² : 1 ≤ tt;  left✝¹ : 1 ≤ ka;  left✝ : 1 ≤ kb;  right✝ : 1 ≤ CC  ⊢ 0 < ∏ e ∈ D, if e.2.2 = true then 1 else if cl e.1 % 8 = 0 then kb else 1 -/ positivity
  rw [WW, ← prod_sdiff h, prod_div_distrib]
  --> ⊢ ((∏ x ∈ D, (if x.2.2 = true then z0 * tt else z0) * eh cl ka x) / ∏ x ∈ D, 3 / 2 * eh cl kb x) * ((∏ x ∈ In M X \ D, 3 / 2 * eh cl kb x) * ∏ x ∈ D, 3 / 2 * eh cl kb x) = …
  simp only [prod_mul_distrib, prod_const]; /-> ⊢ ((∏ x ∈ D, if x.2.2 = true then z0 * tt else z0) * ∏ x ∈ D, eh cl ka x) / ((3 / 2) ^ #D * ∏ x ∈ D, eh cl kb x) * (((3 / 2) ^ #(In M X \ D) * ∏ x ∈ In M X \ D, eh cl kb x) * ((3 / 2) ^ #D * ∏ x ∈ D, eh cl kb x)) = (∏ x ∈ D, if x.2.2 = true then z0 * tt else z0) * ((3 / 2) ^ #(In M X \ D) * ((∏ x ∈ D, eh cl ka x) * ∏ x ∈ In M X \ D, eh cl kb x)) -/ field_simp
lemma WD_eq (hk : 0 < k) (b : D ⊆ Bx (k + k) (k + k) N) : WD k N D = (∏ e ∈ D, uw (k + k) z0 tt e) *
    ((3 / 2) ^ #(Con (k + k) (k + k) N D) * ∏ x ∈ range (k + k), ken (cy k x) ka ^ cnt D x * ken (cy k x) kb ^ cnt (Con (k + k) (k + k) N D) x) := by
  have m {e} (h : e ∈ Bx (k + k) (k + k) N) := nc_eq (add_pos hk hk) ▸ mem_Bx.1 h
  --> m : ∀ {e : Ed}, e ∈ Bx (k + k) (k + k) N → 0 ≤ e.1 ∧ e.1 < ↑(k + k) ∧ 0 ≤ e.2.1 ∧ e.2.1 < ↑N ∧ (e.2.2 = true → e.1 < ↑(k + k) ∧ 0 < e.2.1)
  have {D} (b : D ⊆ Bx (k + k) (k + k) N) (a) : ∏ x ∈ range (k + k), ken (cy k x) a ^ cnt D x = ∏ e ∈ D, eh (cy k) a e := by
    refine .trans (by simp) ((prod_cnt (cy k) a ((range (k + k)).map Nat.castEmbedding)).trans (prod_congr rfl fun e h => if_pos ?_))
    --> e : Ed;  h : e ∈ D  ⊢ e.1 ∈ map Nat.castEmbedding (range (k + k))
    have := m (b h)
    --> this : 0 ≤ e.1 ∧ e.1 < ↑(k + k) ∧ 0 ≤ e.2.1 ∧ e.2.1 < ↑N ∧ (e.2.2 = true → e.1 < ↑(k + k) ∧ 0 < e.2.1)
    exact mem_map.2 ⟨e.1.toNat, by rw [mem_range]; omega, by simp [this]⟩
  rw [WD, WW_eq (Val.sub_In (cyl hk) b), prod_mul_distrib, this b, this (((cyl hk).con_sub b).trans sdiff_subset)]
  --> ⊢ (∏ e ∈ D, if e.2.2 = true then z0 * tt else z0) * ((3 / 2) ^ #(In (k + k) (occ (k + k) (k + k) N D) \ D) * ((∏ e ∈ D, eh (cy k) ka e) * ∏ e ∈ In (k + k) (occ (k + k) (k + k) N D) \ D, eh (cy k) kb e)) = (∏ e ∈ D, uw (k + k) z0 tt e) * (… * ((∏ e ∈ D, eh (cy k) ka e) * ∏ e ∈ Con (k + k) (k + k) N D, eh (cy k) kb e))
  congr! 2 with e h
  --> e : Ed;  h : e ∈ D  ⊢ (if e.2.2 = true then z0 * tt else z0) = uw (k + k) z0 tt e
  exact (if_pos (m (b h)).2.1).symm

lemma gas_le (H : FK) (G : FLd) (h : 9 ≤ k) : Gas k N / 2 ≤ (lK9 * (ka ^ 3 * keta)⁻¹ ^ (k - 9) * CC ^ N) ^ 2 := by
  classical
  have hk : 0 < k := by omega
  have u0 (D) : 0 ≤ ∏ e ∈ D, uw (k + k) z0 tt e := prod_nonneg fun _ _ => uw_nn ..
  have e : ∏ x ∈ range (k + k), ken (cy k x) (ka ^ 3)⁻¹ = ((ka ^ 3)⁻¹ ^ (k - 7)) ^ 2 := by
    have (x : ℕ) : cy k (k + x : ℕ) = cy k x := by simp [cy, add_assoc]
    rw [prod_range_add]; simp only [this, ← sq, ken, ← prod_filter, prod_const]
    --> ⊢ ((ka ^ 3)⁻¹ ^ #({a ∈ range k | cy k ↑a % 8 = 0})) ^ 2 = ((ka ^ 3)⁻¹ ^ (k - 7)) ^ 2
    rw [show filter _ _ = Ico 4 (k - 3) from ?_, Nat.card_Ico, Nat.sub_sub]
    --> ⊢ {a ∈ range k | cy k ↑a % 8 = 0} = Ico 4 (k - 3)
    ext x; have := @Dp_iff k h x
    --> x : ℕ;  this : x < k → (Dp k x = true ↔ 4 ≤ x ∧ x + 4 ≤ k)
    --> ⊢ x ∈ {a ∈ range k | cy k ↑a % 8 = 0} ↔ x ∈ Ico 4 (k - 3)
    simp [Dp] at this ⊢; /-> this : x < k → (cy k ↑x % 8 = 0 ↔ 4 ≤ x ∧ x + 4 ≤ k)  ⊢ x < k ∧ cy k ↑x % 8 = 0 ↔ 4 ≤ x ∧ x < k - 3 -/ omega
  have c0 : 0 ≤ ((ka ^ 3)⁻¹ ^ (k - 7)) ^ 2 / Lam k := div_nonneg (sq_nonneg _) (Lam_pos k).le
  have q0 : 0 < klam * (kP 2 + kP 3) := by kp; unfold kP; /-> left✝⁶ : 0 < z0;  left✝⁵ : 0 < keta;  left✝⁴ : 0 < kes;  left✝³ : 0 < klam;  left✝² : 1 ≤ tt;  left✝¹ : 1 ≤ ka;  left✝ : 1 ≤ kb;  right✝ : 1 ≤ CC  ⊢ 0 < klam * (Real.exp (kpar (8 + 2)) + Real.exp (kpar (8 + 3))) -/ positivity
  rw [div_le_iff₀ two_pos]
  --> ⊢ Gas k N ≤ (lK9 * (ka ^ 3 * keta)⁻¹ ^ (k - 9) * CC ^ N) ^ 2 * 2
  refine le_trans ?_ ((mul_le_mul_of_nonneg_left ((@odd N k H h).trans (mul_le_mul_of_nonneg_left (mul_le_mul_of_nonneg_left ((@deep N k H h).trans (mul_le_mul_of_nonneg_left
    (le_trans ?_ (@shallow k N G h)) (sq_nonneg _))) (by positivity)) (by simp))) c0).trans ?_)
  --> ⊢ Gas k N ≤ ((ka ^ 3)⁻¹ ^ (k - 7)) ^ 2 / Lam k * ∑ D ∈ ACs k N with cnt D 0 % 2 = 1, ↑(NV k D) * (Lam k * WD k N D)
  · rw [sum_filter, mul_sum]; scongr D hD
    --> D : Finset Ed;  hD : D ∈ ACs k N
    --> ⊢ ↑(NV k D) * PW (k + k) (k + k) N z0 tt Φt D ≤ ((ka ^ 3)⁻¹ ^ (k - 7)) ^ 2 / Lam k * if cnt D 0 % 2 = 1 then ↑(NV k D) * (Lam k * WD k N D) else 0
    have b := (mem_AS.1 hD).1
    --> b : D ⊆ Bx (k + k) (k + k) N
    split_ifs with g
    --> g : cnt D 0 % 2 = 1  ⊢ … ≤ ((ka ^ 3)⁻¹ ^ (k - 7)) ^ 2 / Lam k * (↑(NV k D) * (Lam k * WD k N D))
    · rw [mul_left_comm]; gcongr _ * ?_
      --> ⊢ PW (k + k) (k + k) N z0 tt Φt D ≤ ((ka ^ 3)⁻¹ ^ (k - 7)) ^ 2 / Lam k * (Lam k * WD k N D)
      rw [← mul_assoc, div_mul_cancel₀ _ (Lam_pos k).ne', ← e, WD_eq hk b, mul_left_comm, mul_left_comm _ (_ ^ _), ← prod_mul_distrib, PW, wC, nc_eq (by omega)]
      --> ⊢ (∏ e ∈ D, uw (k + k) z0 tt e) * ((3 / 2) ^ #(Con (k + k) (k + k) N D) * ∏ x ∈ range (k + k), ev (Φt x (cnt D ↑x)) ((2 / 3) ^ cnt (Con (k + k) (k + k) N D) ↑x)) ≤ (∏ e ∈ D, uw (k + k) z0 tt e) * ((3 / 2) ^ #(Con (k + k) (k + k) N D) * ∏ x ∈ range (k + k), ken (cy k ↑x) (ka ^ 3)⁻¹ * (ken (cy k ↑x) ka ^ cnt D ↑x * ken (cy k ↑x) kb ^ cnt (Con (k + k) (k + k) N D) ↑x))
      refine mul_le_mul_of_nonneg_left (mul_le_mul_of_nonneg_left (prod_le_prod (fun _ _ => ?_) fun _ _ => ?_) (by positivity)) (u0 D)
      --> x✝ : x✝¹ ∈ range (k + k)
      --> ⊢ 0 ≤ ev (Φt x✝¹ (cnt D ↑x✝¹)) ((2 / 3) ^ cnt (Con (k + k) (k + k) N D) ↑x✝¹)
      · exact (Φt_bd _ _ (by positivity) (pow_le_one₀ (by norm_num) (by norm_num))).1
      --> x✝ : x✝¹ ∈ range (k + k)
      --> ⊢ ev (Φt x✝¹ (cnt D ↑x✝¹)) ((2 / 3) ^ cnt (Con (k + k) (k + k) N D) ↑x✝¹) ≤ ken (cy k ↑x✝¹) (ka ^ 3)⁻¹ * (ken (cy k ↑x✝¹) ka ^ cnt D ↑x✝¹ * ken (cy k ↑x✝¹) kb ^ cnt (Con (k + k) (k + k) N D) ↑x✝¹)
      · rw [← mul_assoc]; /-> ⊢ … ≤ ken (cy k ↑x✝¹) (ka ^ 3)⁻¹ * ken (cy k ↑x✝¹) ka ^ cnt D ↑x✝¹ * … -/ apply taboo H
    --> g : ¬cnt D 0 % 2 = 1
    --> ⊢ ↑(NV k D) * PW (k + k) (k + k) N z0 tt Φt D ≤ ((ka ^ 3)⁻¹ ^ (k - 7)) ^ 2 / Lam k * 0
    simp [PW, Φt_ev hk g]
  --> ⊢ ∑ D ∈ ACs k N with Sh (cy k) D, ↑(NV k D) * WD k N D ≤ ∑ D ∈ ACs k N, PW (k + k) (k + k) N z0 tt (Φs k (Dp k)) D
  · rw [sum_filter]; scongr D hD
    --> D : Finset Ed;  hD : D ∈ ACs k N
    --> ⊢ (if Sh (cy k) D then ↑(NV k D) * WD k N D else 0) ≤ PW (k + k) (k + k) N z0 tt (Φs k (Dp k)) D
    obtain ⟨b, v, -⟩ := mem_AS.1 hD
    --> b : D ⊆ Bx (k + k) (k + k) N;  v : Val (k + k) (k + k) D
    split_ifs with s
    swap; /-> s : ¬Sh (cy k) D  ⊢ 0 ≤ PW (k + k) (k + k) N z0 tt (Φs k (Dp k)) D -/ exact Φs_nn
    --> s : Sh (cy k) D  ⊢ ↑(NV k D) * WD k N D ≤ PW (k + k) (k + k) N z0 tt (Φs k (Dp k)) D
    have z {x} (d : Dp k x) (y) : ((x : ℤ), y, false) ∉ D := fun e => s _ e rfl (of_decide_eq_true d)

    refine (mul_le_mul_of_nonneg_right (prod_sm hk hD) WW_pos.le).trans_eq ?_
    --> ⊢ (∏ x ∈ range (k + k), if k ∣ x then √2 ^ cnt D ↑x else 1) * WW (k + k) (cy k) D (occ (k + k) (k + k) N D) = …
    rw [← WD, WD_eq hk b, mul_left_comm, mul_left_comm _ (_ ^ _), ← prod_mul_distrib, PW, wC, nc_eq (by omega)]
    --> ⊢ (∏ e ∈ D, uw (k + k) z0 tt e) * ((3 / 2) ^ #(Con (k + k) (k + k) N D) * ∏ x ∈ range (k + k), (if k ∣ x then √2 ^ cnt D ↑x else 1) * (ken (cy k ↑x) ka ^ cnt D ↑x * ken (cy k ↑x) kb ^ cnt (Con (k + k) (k + k) N D) ↑x)) = (∏ e ∈ D, uw (k + k) z0 tt e) * ((3 / 2) ^ #(Con (k + k) (k + k) N D) * ∏ x ∈ range (k + k), ev (Φs k (Dp k) 1 x (cnt D ↑x)) ((2 / 3) ^ cnt (Con (k + k) (k + k) N D) ↑x))
    congr! 3 with x hx
    --> x : ℕ;  hx : x ∈ range (k + k)
    --> ⊢ (if k ∣ x then √2 ^ cnt D ↑x else 1) * (ken (cy k ↑x) ka ^ cnt D ↑x * ken (cy k ↑x) kb ^ cnt (Con (k + k) (k + k) N D) ↑x) = ev (Φs k (Dp k) 1 x (cnt D ↑x)) ((2 / 3) ^ cnt (Con (k + k) (k + k) N D) ↑x)
    cases d : Dp k x
    --> d : Dp k x = false
    · simp [Φs, ev, d, ken, of_decide_eq_false d]
    --> d : Dp k x = true
    rw [if_neg fun g => by simp [Dp_seam h x g] at d, cnt_zero.2 (z d), cnt_zero.2 fun y i => ?_]
    --> ⊢ 1 * (ken (cy k ↑x) ka ^ 0 * ken (cy k ↑x) kb ^ 0) = ev (Φs k (Dp k) 1 x 0) ((2 / 3) ^ 0)
    · simp [Φs, ev, d]
    --> y : ℤ;  i : (↑x, y, false) ∈ Con (k + k) (k + k) N D  ⊢ False
    have C := cy_cl h
    --> C : Cl (k + k) (cy k)
    replace i : eg (k + k) (x, y) 2 ∈ In (k + k) (occ (k + k) (k + k) N D) := by convert (mem_sdiff.1 i).1 using 1; /-> ⊢ eg (k + k) (↑x, y) 2 = (↑x, y, false) -/ simpa [eg] using (cyl hk).mod' (mem_range.1 hx)
    have n {t} (i : red (k + k) t ∈ occ (k + k) (k + k) N D) : ¬ (cy k t.1 % 8 = 0 ∧ cy k (t.1 + 1) % 8 = 0) := fun g => by
      --> t : Site;  i : red (k + k) t ∈ occ (k + k) (k + k) N D;  g : cy k t.1 % 8 = 0 ∧ cy k (t.1 + 1) % 8 = 0
      obtain ⟨d, i⟩ := nonempty_of_ne_empty ((mem_occ b).1 i).2
      --> d : L;  i : d ∈ pat (k + k) D t
      exact v.col b ((cyl hk).rg _) (fun y => ⟨fun e => s _ e rfl (by rw [C.per, g.1]), fun e => s _ e rfl (by rw [C.per, g.2])⟩) (mem_pat.1 i)
    have a := n (eg_In.1 i).1; have b := n (eg_In.1 i).2
    --> a : ¬(cy k (↑x, y).1 % 8 = 0 ∧ cy k ((↑x, y).1 + 1) % 8 = 0)
    --> b : ¬(cy k ((↑x, y) + step 2).1 % 8 = 0 ∧ cy k (((↑x, y) + step 2).1 + 1) % 8 = 0)
    replace d := of_decide_eq_true d
    --> d : cy k ↑x % 8 = 0
    clear * - a b d h hk
    have p := succ_dm hk (x + 3); have q := succ_dm hk (x + 4)
    --> p : 0 ≤ (↑x + 3) % ↑k ∧ ((↑x + 3 + 1) / ↑k = (↑x + 3) / ↑k ∧ (↑x + 3 + 1) % ↑k = (↑x + 3) % ↑k + 1 ∨ (↑x + 3) % ↑k + 1 = ↑k ∧ (↑x + 3 + 1) / ↑k = (↑x + 3) / ↑k + 1 ∧ (↑x + 3 + 1) % ↑k = 0)
    --> q : 0 ≤ (↑x + 4) % ↑k ∧ ((↑x + 4 + 1) / ↑k = (↑x + 4) / ↑k ∧ (↑x + 4 + 1) % ↑k = (↑x + 4) % ↑k + 1 ∨ (↑x + 4) % ↑k + 1 = ↑k ∧ (↑x + 4 + 1) / ↑k = (↑x + 4) / ↑k + 1 ∧ (↑x + 4 + 1) % ↑k = 0)
    simp [Dp, cy, (by omega : ∀ n : ℕ, min n 8 % 8 = 0 ↔ n = 0 ∨ 8 ≤ n), add_assoc, -EuclideanDomain.mod_eq_zero] at a b d p q
    --> a : (↑x + 4) % ↑k ≤ 0 ∨ 8 ≤ ((↑x + 4) % ↑k).toNat → 0 < (↑x + 5) % ↑k ∧ (↑x + 5) % ↑k < 8
    --> b : (↑x + 3) % ↑k ≤ 0 ∨ 8 ≤ ((↑x + 3) % ↑k).toNat → 0 < (↑x + 4) % ↑k ∧ (↑x + 4) % ↑k < 8
    --> d : (↑x + 4) % ↑k ≤ 0 ∨ 8 ≤ ((↑x + 4) % ↑k).toNat
    --> p : 0 ≤ (↑x + 3) % ↑k ∧ ((↑x + 4) / ↑k = (↑x + 3) / ↑k ∧ (↑x + 4) % ↑k = (↑x + 3) % ↑k + 1 ∨ (↑x + 3) % ↑k + 1 = ↑k ∧ (↑x + 4) / ↑k = (↑x + 3) / ↑k + 1 ∧ (↑x + 4) % ↑k = 0)
    --> q : 0 ≤ (↑x + 4) % ↑k ∧ ((↑x + 5) / ↑k = (↑x + 4) / ↑k ∧ (↑x + 5) % ↑k = (↑x + 4) % ↑k + 1 ∨ (↑x + 4) % ↑k + 1 = ↑k ∧ (↑x + 5) / ↑k = (↑x + 4) / ↑k + 1 ∧ (↑x + 5) % ↑k = 0)
    omega
  --> ⊢ ((ka ^ 3)⁻¹ ^ (k - 7)) ^ 2 / Lam k * (↑N * (2 * (klam * (kP 2 + kP 3)) * ((Real.exp kpp ^ N) ^ 2 * ((lK 1 * lC 1 ^ N) ^ 2) ^ 2))) ≤ …
  have c := G.2.2.1.2.2.2.2.2
  --> c : Real.exp kpp * Real.exp (Real.exp (kpar 6)) * lC 1 ^ 2 ≤ CC
  clear * - h c q0
  obtain ⟨k, rfl⟩ := Nat.exists_eq_add_of_le' h
  --> h : 9 ≤ k + 9
  --> ⊢ ((ka ^ 3)⁻¹ ^ (k + 9 - 7)) ^ 2 / Lam (k + 9) * … ≤ (lK9 * (ka ^ 3 * keta)⁻¹ ^ (k + 9 - 9) * CC ^ N) ^ 2 * 2
  rw [mul_pow _ (CC ^ N), lK9, Lam]
  --> ⊢ ((ka ^ 3)⁻¹ ^ (k + 9 - 7)) ^ 2 / (klam * (keta ^ (k + 9) * kes) ^ 2) * … ≤ (lK 1 ^ 2 / ka ^ 6 * √(klam * (kP 2 + kP 3) / (2 * Real.exp (kpar 6) * Real.exp 1)) * (ka ^ 3 * keta)⁻¹ ^ (k + 9 - 9)) ^ 2 * (CC ^ N) ^ 2 * 2
  kp
  --> left✝⁶ : 0 < z0;  left✝⁵ : 0 < keta;  left✝⁴ : 0 < kes;  left✝³ : 0 < klam;  left✝² : 1 ≤ tt
  --> left✝¹ : 1 ≤ ka;  left✝ : 1 ≤ kb;  right✝ : 1 ≤ CC
  have := (kpar 6).exp_pos
  --> this : 0 < Real.exp (kpar 6)
  generalize klam * (kP 2 + kP 3) = q at *; rw [klam]
  --> q : ℝ;  q0 : 0 < q
  --> ⊢ ((ka ^ 3)⁻¹ ^ (k + 9 - 7)) ^ 2 / (1 / (keta ^ 9 * kes) ^ 2 * (keta ^ (k + 9) * kes) ^ 2) * (↑N * (2 * q * …)) ≤ (lK 1 ^ 2 / ka ^ 6 * √(q / …) * (ka ^ 3 * keta)⁻¹ ^ (k + 9 - 9)) ^ 2 * (CC ^ N) ^ 2 * 2
  generalize ka = α, keta = η, kes = σ, (kpar 6).exp = δ, kpp = p, CC = C, lC 1 = c, lK 1 = K at *
  --> α η σ δ p C K : ℝ;  c : Real.exp p * Real.exp δ * c✝ ^ 2 ≤ C;  left✝² : 0 < η;  left✝¹ : 0 < σ
  --> left✝ : 1 ≤ α;  right✝ : 1 ≤ C;  this : 0 < δ
  --> ⊢ ((α ^ 3)⁻¹ ^ (k + 9 - 7)) ^ 2 / (1 / (η ^ 9 * σ) ^ 2 * (η ^ (k + 9) * σ) ^ 2) * (↑N * (2 * q * ((Real.exp p ^ N) ^ 2 * ((K * c✝ ^ N) ^ 2) ^ 2))) ≤ (K ^ 2 / α ^ 6 * √(q / (2 * δ * Real.exp 1)) * (α ^ 3 * η)⁻¹ ^ (k + 9 - 9)) ^ 2 * (C ^ N) ^ 2 * 2
  have n : N ≤ (δ.exp ^ N) ^ 2 / Real.exp 1 / (2 * δ) := by
    grw [← Real.exp_nat_mul, ← Real.exp_nat_mul, ← Real.exp_sub, ← Real.add_one_le_exp]; simp; field_simp; /-> ⊢ ↑N ≤ ↑N -/ rfl
  grw [← c, n]
  --> ⊢ … * ((Real.exp δ ^ N) ^ 2 / Real.exp 1 / (2 * δ) * …) ≤ … * ((Real.exp p * Real.exp δ * c✝ ^ 2) ^ N) ^ 2 * 2
  simp (disch := positivity) only [mul_pow, div_pow, inv_pow, Real.sq_sqrt, Nat.add_sub_cancel]
  --> ⊢ (((α ^ 3) ^ (k + 9 - 7)) ^ 2)⁻¹ / (1 / ((η ^ 9) ^ 2 * σ ^ 2) * ((η ^ (k + 9)) ^ 2 * σ ^ 2)) * (… * (2 * q * ((Real.exp p ^ N) ^ 2 * ((K ^ 2) ^ 2 * ((c✝ ^ N) ^ 2) ^ 2)))) ≤ (K ^ 2) ^ 2 / (α ^ 6) ^ 2 * (q / (2 * δ * Real.exp 1)) * (((α ^ 3) ^ k) ^ 2 * (η ^ k) ^ 2)⁻¹ * ((Real.exp p ^ N) ^ 2 * (Real.exp δ ^ N) ^ 2 * ((c✝ ^ 2) ^ N) ^ 2) * 2
  apply le_of_eq; rw [show k + 9 - 7 = k + 2 from rfl]; field_simp; /-> ⊢ α ^ 12 * η ^ 18 * K ^ 4 * (c✝ ^ N) ^ 4 * ((α ^ 3) ^ k) ^ 2 * (η ^ k) ^ 2 = ((α ^ 3) ^ (k + 2)) ^ 2 * (η ^ (k + 9)) ^ 2 * K ^ 4 * ((c✝ ^ 2) ^ N) ^ 2 -/ ring

lemma Ob.mono {z t K C C'} (h : Ob z t k K C) (c : C ≤ C') : Ob z t k K C' ∨ ¬ 0 < z := or_iff_not_imp_right.2 fun hz =>
  ⟨h.1, h.2.1.trans c, fun s hs n y => by obtain ⟨a, b, h⟩ := h; have := nr_nn (not_not.1 hz) n y; /-> a : 0 ≤ K;  b : 0 ≤ C;  h : ∀ (s : ℂ), ‖s‖ = t → ∀ (n : ℕ) (y : Vec), nr z n (((U z fun x => s) ^ k) (Tab y)) ≤ (K * C ^ n) ^ 2 * nr z n y;  this : 0 ≤ nr z n y  ⊢ nr z n (((U z fun x => s) ^ k) (Tab y)) ≤ (K * C' ^ n) ^ 2 * nr z n y -/ grw [h s hs, c]⟩
lemma Ob.mul {K C K' C'} (h : Ob z0 tt k K C) (g : Ob z0 tt (i + 1) K' C') : Ob z0 tt (k + (i + 1)) (K * K') (C * C') := by
  refine ⟨mul_nonneg h.1 g.1, mul_nonneg h.2.1 g.2.1, fun s hs n y => ?_⟩
  --> s : ℂ;  hs : ‖s‖ = tt;  n : ℕ;  y : Vec
  --> ⊢ nr z0 n (((U z0 fun x => s) ^ (k + (i + 1))) (Tab y)) ≤ (K * K' * (C * C') ^ n) ^ 2 * nr z0 n y
  convert! (h.2.2 s hs n _).trans (mul_le_mul_of_nonneg_left (g.2.2 s hs n y) (sq_nonneg _)) using 1
  --> ⊢ … = nr z0 n (((U z0 fun x => s) ^ k) (Tab (((U z0 fun x => s) ^ (i + 1)) (Tab y))))
  · rw [pow_add, pow_succ']; /-> ⊢ nr z0 n (((U z0 fun x => s) ^ k * ((U z0 fun x => s) * (U z0 fun x => s) ^ i)) (Tab y)) = nr z0 n (((U z0 fun x => s) ^ k) (Tab (((U z0 fun x => s) * (U z0 fun x => s) ^ i) (Tab y)))) -/ simp [U]
  --> ⊢ (K * K' * (C * C') ^ n) ^ 2 * nr z0 n y = (K * C ^ n) ^ 2 * ((K' * C' ^ n) ^ 2 * nr z0 n y)
  · ring

def KK (k : ℕ) : ℝ := if k < 9 then lKs k else lK9 * (ka ^ 3 * keta)⁻¹ ^ (k - 9)
theorem apriori (H : FK) (G : FLd) (k) : Ob z0 tt k (KK k) CC := by
  unfold KK; split_ifs with h
  swap; /-> h : ¬k < 9  ⊢ Ob z0 tt k (lK9 * (ka ^ 3 * keta)⁻¹ ^ (k - 9)) CC -/ exact ob_gas (by omega) (by unfold lK9 ka keta; positivity) (by simp [CC]) fun N => gas_le H G (by omega)
  --> h : k < 9  ⊢ Ob z0 tt k (lKs k) CC
  have m {k K C} (h : Ob z0 tt k K C) (c : C ≤ CC) := (h.mono c).neg_resolve_right kpos.1
  --> m : ∀ {k : ℕ} {K C : ℝ}, Ob z0 tt k K C → C ≤ CC → Ob z0 tt k K CC
  obtain ⟨-, c2, c5, c4, c6, -⟩ := G.2.2.1
  --> c2 : lC 2 ≤ CC;  c5 : √(lC 0) * lC 4 ≤ CC;  c4 : lC 4 ≤ lC 3;  c6 : lC 3 * lC 3 ≤ CC
  have o1 := ob1 G; have o2 := ob2 G 0 (by decide); have o3 := ob2 G 1 (by decide); have o4 := ob2 G 2 (by decide)
  --> o1 : Ob z0 tt 1 √(lK 0) √(lC 0);  o2 : Ob z0 tt (0 + 2) (lK (0 + 2)) (lC (0 + 2))
  --> o3 : Ob z0 tt (1 + 2) (lK (1 + 2)) (lC (1 + 2));  o4 : Ob z0 tt (2 + 2) (lK (2 + 2)) (lC (2 + 2))
  have o0 : Ob z0 tt 0 1 1 := by simp [Ob, nr_tab]
  have := lC1 3; have := lC1 4; have := Real.one_le_sqrt.2 (lC1 0)
  --> this✝¹ : 1 ≤ lC 3;  this✝ : 1 ≤ lC 4;  this : 1 ≤ √(lC 0)
  interval_cases k <;> norm_num [lKs]
  --> h : 0 < 9  ⊢ Ob z0 tt 0 1 CC
  exacts [m o0 (by nlinarith), m o1 (by nlinarith), m o2 c2, m o3 (by nlinarith), m o4 (by nlinarith), m (o1.mul o4 :) c5, m (o3.mul o3 :) c6,
    m (o3.mul o4 :) (by nlinarith), m (o4.mul o4 :) (by nlinarith)]

lemma KK_sum (H : FK) : HasSum (fun k => 2 ^ k * KK k) Kt := by
  have := (hasSum_nat_add_iff (f := fun k => 2 ^ k * KK k) 9).1 (((hasSum_geometric_of_lt_one (by unfold ka keta; /-> ⊢ 0 ≤ 2 / Real.exp |kpar 2| ^ 3 / Real.exp (kpar 4) -/ positivity)
    ((div_lt_one kpos.2.1).2 H.2.2.1.1)).mul_left (2 ^ 9 * lK9)).congr_fun fun k => by simp [KK]; /-> k : ℕ  ⊢ 2 ^ (k + 9) * (lK9 * (keta⁻¹ * (ka ^ 3)⁻¹) ^ k) = 2 ^ 9 * lK9 * (2 / ka ^ 3 / keta) ^ k -/ ring)
  --> this : HasSum (fun k => 2 ^ k * KK k) (2 ^ 9 * lK9 * (1 - 2 / ka ^ 3 / keta)⁻¹ + ∑ i ∈ range 9, 2 ^ i * KK i)
  simpa [Kt, sum_range_succ, KK, div_eq_mul_inv] using this

end
end SA
end

section -- S.Bridge

/-! The renewal equation. -/
namespace SA
noncomputable section
open Finset Numerics Problem Filter Topology
open scoped Classical ENNReal
variable {l u : List L} {i : ℤ} {o s : Site} {d : L} {n : ℕ}

def xe (l : List L) : ℤ := (pos 0 l).1
@[simp] lemma xe_nil : xe [] = 0 := (rfl)
@[simp] lemma xe_cons : xe (d :: l) = xe l + (step d).1 := (rfl)
@[simp] def mc (i : ℤ) : List L → ℕ | [] => 0 | d :: l => mc i l + if d = 0 ∧ xe l + 1 = i ∨ d = 2 ∧ xe l = i then 1 else 0
lemma pos_eq (o l) : pos o l = pos 0 l + o := by induction l <;> simp [*, add_right_comm]
lemma pos_app : pos 0 (u ++ l) = pos 0 u + pos 0 l := by induction u <;> simp [*, add_right_comm]
@[simp] lemma xe_app : xe (u ++ l) = xe u + xe l := by simp [xe, pos_app]
lemma mc_app : mc i (u ++ l) = mc (i - xe l) u + mc i l := by induction u <;> simp [*]; /-> head✝ : L;  tail_ih✝ : mc i (tail✝ ++ l) = mc (i - xe l) tail✝ + mc i l  ⊢ (mc (i - xe l) tail✝ + mc i l + if head✝ = 0 ∧ xe tail✝ + xe l + 1 = i ∨ head✝ = 2 ∧ xe tail✝ + xe l = i then 1 else 0) = (mc (i - xe l) tail✝ + if head✝ = 0 ∧ xe tail✝ + 1 = i - xe l ∨ head✝ = 2 ∧ xe tail✝ = i - xe l then 1 else 0) + mc i l -/ grind
lemma mc_par (i l) : mc i l % 2 = 0 ↔ (xe l < i ↔ 0 < i) := by
  induction' l with d l ih; /-> ⊢ mc i [] % 2 = 0 ↔ (xe [] < i ↔ 0 < i) -/ simp
  --> d : L;  ih : mc i l % 2 = 0 ↔ (xe l < i ↔ 0 < i)  ⊢ mc i (d :: l) % 2 = 0 ↔ (xe (d :: l) < i ↔ 0 < i)
  fin_cases d <;> simp <;> grind
lemma mc_zero : mc i l = 0 ↔ ∀ s ∈ Vs 0 0 l, s.1 < i ↔ 0 < i := by
  induction' l with d l ih; /-> ⊢ mc i [] = 0 ↔ ∀ s ∈ Vs 0 0 [], s.1 < i ↔ 0 < i -/ simp
  --> d : L;  ih : mc i l = 0 ↔ ∀ s ∈ Vs 0 0 l, s.1 < i ↔ 0 < i
  --> ⊢ mc i (d :: l) = 0 ↔ ∀ s ∈ Vs 0 0 (d :: l), s.1 < i ↔ 0 < i
  rw [Vs, forall_mem_insert, ← ih]
  --> ⊢ mc i (d :: l) = 0 ↔ ((red 0 (pos 0 l + step d)).1 < i ↔ 0 < i) ∧ mc i l = 0
  have := mc_par i l; clear ih
  --> this : mc i l % 2 = 0 ↔ (xe l < i ↔ 0 < i)
  fin_cases d <;> simp [xe] at this ⊢ <;> omega
lemma Vs_tr : s + o ∈ Vs 0 o l ↔ s ∈ Vs 0 0 l := by induction l <;> simp [*, pos_eq o, add_right_comm _ o]
lemma Saw_tr : Saw 0 o l ↔ Saw 0 0 l := by induction l <;> simp [*, Saw, pos_eq o, add_right_comm _ o, Vs_tr]
lemma Saw.cnt (h : Saw 0 o l) (o1 : o.1 = 0) (i) : cnt (Es 0 o l) i = mc i l := by
  induction' l with d l ih; /-> h : Saw 0 o []  ⊢ SA.cnt (Es 0 o []) i = mc i [] -/ rfl
  --> d : L;  ih : Saw 0 o l → SA.cnt (Es 0 o l) i = mc i l;  h : Saw 0 o (d :: l)
  --> ⊢ SA.cnt (Es 0 o (d :: l)) i = mc i (d :: l)
  rw [Es, cnt_insert h.new, ih h.1, pos_eq]
  --> ⊢ (mc i l + if (eg 0 (pos 0 l + o) d).1 = i ∧ (eg 0 (pos 0 l + o) d).2.2 = false then 1 else 0) = mc i (d :: l)
  fin_cases d <;> simp [eg, xe, o1]
lemma Saw.card (h : Saw 0 o l) : #(Es 0 o l) = l.length := by
  induction' l with d l ih; /-> h : Saw 0 o []  ⊢ #(Es 0 o []) = [].length -/ rfl
  --> d : L;  ih : Saw 0 o l → #(Es 0 o l) = l.length;  h : Saw 0 o (d :: l)
  --> ⊢ #(Es 0 o (d :: l)) = (d :: l).length
  simp [h.new, ih h.1]

abbrev IV (l : List L) := In 0 (Vs 0 0 l)
def ci (o : Site) (l : List L) (f : ℤ → Bool → ℕ) : ℕ := ∑ e ∈ In 0 (Vs 0 o l), f e.1 e.2.2
@[simp] lemma ci_nil (f) : ci o [] f = 0 := (sum_In (X := ∅) zero_ne_one (by simp) _).trans (by simp [In])
lemma ci_cons (h : Saw 0 o (d :: l)) (f) : ci o (d :: l) f = ci o l f +
    ∑ c, if pos o l + step d + step c ∈ Vs 0 o l then f ((pos o l + step d).1 + if c = 0 then 1 else 0) (c = 1 ∨ c = 3) else 0 :=
  (sum_In zero_ne_one h.2 _).trans (by simp [ci, eg])
lemma ci_tr (h : Saw 0 0 l) (o1 : o.1 = 0) (f) : ci o l f = ci 0 l f := by
  induction' l with d l ih; /-> h : Saw 0 0 []  ⊢ ci o [] f = ci 0 [] f -/ simp
  --> d : L;  ih : Saw 0 0 l → ci o l f = ci 0 l f;  h : Saw 0 0 (d :: l)
  --> ⊢ ci o (d :: l) f = ci 0 (d :: l) f
  simp [ci_cons (Saw_tr.2 h), ih h.1, pos_eq o, add_right_comm _ o, Vs_tr, o1]
lemma cnt_ci : cnt (In 0 (Vs 0 o l)) i = ci o l fun x b => if x = i ∧ b = false then 1 else 0 := card_filter ..
lemma card_ci : #(In 0 (Vs 0 o l)) = ci o l fun _ _ => 1 := card_eq_sum_ones _
lemma IV_zero (h : mc i l = 0) : cnt (IV l) i = 0 := cnt_zero.2 fun y e => by
  --> ⊢ False
  have := (eg_In.1 (by simpa [eg] : eg 0 (i, y) 2 ∈ IV l)).imp (mc_zero.1 h _) (mc_zero.1 h _)
  --> this : ((red 0 (i, y)).1 < i ↔ 0 < i) ∧ ((red 0 ((i, y) + step 2)).1 < i ↔ 0 < i)
  simp at this; /-> this : i ≤ 0 ∧ 0 < i -/ omega

def Top (l : List L) : Prop := mc (xe l + 1) l = 0
lemma Top.nn (h : Top l) : 0 ≤ xe l := by have := mc_par (xe l + 1) l; unfold Top at h; /-> h : mc (xe l + 1) l = 0;  this : mc (xe l + 1) l % 2 = 0 ↔ (xe l < xe l + 1 ↔ 0 < xe l + 1) -/ omega
lemma mc_mono {j} (h : mc i l = 0) (g : 0 < i ∧ i ≤ j ∨ j ≤ i ∧ i ≤ 0) : mc j l = 0 :=
  mc_zero.2 fun s e => by have := mc_zero.1 h s e; /-> this : s.1 < i ↔ 0 < i  ⊢ s.1 < j ↔ 0 < j -/ omega

lemma split (t : Top l) (h : mc 0 u = 0) : (Saw 0 0 (u ++ 0 :: l) ↔ Saw 0 0 l ∧ Saw 0 0 u) ∧ (Saw 0 0 (u ++ 0 :: l) →
    ∀ f : ℤ → Bool → ℕ, f (xe l + 1) false = 0 → ci 0 (u ++ 0 :: l) f = ci 0 l f + ci 0 u fun x => f (x + (xe l + 1))) := by
  have m (u s) : s + pos 0 (0 :: l) ∈ Vs 0 0 (u ++ 0 :: l) ↔ s ∈ Vs 0 0 u ∨ s.1 < 0 ∧ s + pos 0 (0 :: l) ∈ Vs 0 0 l := by
    rw [and_iff_right_of_imp fun h => by have := mc_zero.1 t _ h; have n := t.nn; simp [xe] at this n; /-> h : s + pos 0 (0 :: l) ∈ Vs 0 0 l;  n : 0 ≤ (pos 0 l).1;  this : s.1 + ((pos 0 l).1 + 1) ≤ (pos 0 l).1 ↔ 0 ≤ (pos 0 l).1  ⊢ s.1 < 0 -/ omega]
    --> ⊢ s + pos 0 (0 :: l) ∈ Vs 0 0 (u ++ 0 :: l) ↔ s ∈ Vs 0 0 u ∨ s + pos 0 (0 :: l) ∈ Vs 0 0 l
    induction u; /-> h : mc 0 u = 0  ⊢ s + pos 0 (0 :: l) ∈ Vs 0 0 ([] ++ 0 :: l) ↔ s ∈ Vs 0 0 [] ∨ s + pos 0 (0 :: l) ∈ Vs 0 0 l -/ simp
    --> h : mc 0 u = 0;  head✝ : L
    --> tail_ih✝ : s + pos 0 (0 :: l) ∈ Vs 0 0 (tail✝ ++ 0 :: l) ↔ s ∈ Vs 0 0 tail✝ ∨ s + pos 0 (0 :: l) ∈ Vs 0 0 l
    --> ⊢ s + pos 0 (0 :: l) ∈ Vs 0 0 (head✝ :: tail✝ ++ 0 :: l) ↔ s ∈ Vs 0 0 (head✝ :: tail✝) ∨ s + pos 0 (0 :: l) ∈ Vs 0 0 l
    simp only [List.cons_append, Vs, red0, mem_insert, pos_app, add_right_comm _ (pos 0 _), add_left_inj, or_assoc, *]
  induction' u with d u ih
  --> h : mc 0 [] = 0
  --> ⊢ (Saw 0 0 ([] ++ 0 :: l) ↔ Saw 0 0 l ∧ Saw 0 0 []) ∧ (Saw 0 0 ([] ++ 0 :: l) → ∀ (f : ℤ → Bool → ℕ), f (xe l + 1) false = 0 → ci 0 ([] ++ 0 :: l) f = ci 0 l f + ci 0 [] fun x => f (x + (xe l + 1)))
  · replace m (s) : pos 0 l + step 0 + s ∈ Vs 0 0 l → s.1 < 0 := fun h => by
      --> s : Site;  h : pos 0 l + step 0 + s ∈ Vs 0 0 l  ⊢ s.1 < 0
      have := mc_zero.1 t _ h; have n := t.nn; simp [xe] at this n; /-> n : 0 ≤ (pos 0 l).1;  this : (pos 0 l).1 + 1 + s.1 ≤ (pos 0 l).1 ↔ 0 ≤ (pos 0 l).1 -/ omega
    refine ⟨by simpa [Saw] using fun _ : Saw 0 0 l => m 0, fun s f h => ?_⟩
    --> s : Saw 0 0 ([] ++ 0 :: l);  f : ℤ → Bool → ℕ;  h : f (xe l + 1) false = 0
    --> ⊢ ci 0 ([] ++ 0 :: l) f = ci 0 l f + ci 0 [] fun x => f (x + (xe l + 1))
    simp [ci_cons s]
    --> ⊢ ∀ (i : Fin 4), pos 0 l + (1, 0) + step i ∈ Vs 0 0 l → f ((pos 0 l).1 + 1 + if i = 0 then 1 else 0) (decide (i = 1) || decide (i = 3)) = 0
    intro c g
    --> c : Fin 4;  g : pos 0 l + (1, 0) + step c ∈ Vs 0 0 l
    --> ⊢ f ((pos 0 l).1 + 1 + if c = 0 then 1 else 0) (decide (c = 1) || decide (c = 3)) = 0
    have := m _ g
    --> this : (step c).1 < 0
    fin_cases c <;> simp at this; /-> g : pos 0 l + (1, 0) + step ((fun i => i) ⟨2, ⋯⟩) ∈ Vs 0 0 l;  this : True  ⊢ f ((pos 0 l).1 + 1 + if (fun i => i) ⟨2, ⋯⟩ = 0 then 1 else 0) (decide ((fun i => i) ⟨2, ⋯⟩ = 1) || decide ((fun i => i) ⟨2, ⋯⟩ = 3)) = 0 -/ simpa using! h
  --> d : L
  --> ih : mc 0 u = 0 → (Saw 0 0 (u ++ 0 :: l) ↔ Saw 0 0 l ∧ Saw 0 0 u) ∧ (Saw 0 0 (u ++ 0 :: l) → ∀ (f : ℤ → Bool → ℕ), f (xe l + 1) false = 0 → ci 0 (u ++ 0 :: l) f = ci 0 l f + ci 0 u fun x => f (x + (xe l + 1)))
  --> h : mc 0 (d :: u) = 0
  --> ⊢ (Saw 0 0 (d :: u ++ 0 :: l) ↔ Saw 0 0 l ∧ Saw 0 0 (d :: u)) ∧ (Saw 0 0 (d :: u ++ 0 :: l) → ∀ (f : ℤ → Bool → ℕ), f (xe l + 1) false = 0 → ci 0 (d :: u ++ 0 :: l) f = ci 0 l f + ci 0 (d :: u) fun x => f (x + (xe l + 1)))
  have p : 0 ≤ (pos 0 u + step d).1 := by simpa using mc_zero.1 h _ pos_mem
  obtain ⟨a, b⟩ := ih (Nat.eq_zero_of_add_eq_zero_right h)
  --> a : Saw 0 0 (u ++ 0 :: l) ↔ Saw 0 0 l ∧ Saw 0 0 u
  --> b : Saw 0 0 (u ++ 0 :: l) → ∀ (f : ℤ → Bool → ℕ), f (xe l + 1) false = 0 → ci 0 (u ++ 0 :: l) f = ci 0 l f + ci 0 u fun x => f (x + (xe l + 1))
  rw [List.cons_append]
  --> ⊢ (Saw 0 0 (d :: (u ++ 0 :: l)) ↔ Saw 0 0 l ∧ Saw 0 0 (d :: u)) ∧ (Saw 0 0 (d :: (u ++ 0 :: l)) → ∀ (f : ℤ → Bool → ℕ), f (xe l + 1) false = 0 → ci 0 (d :: (u ++ 0 :: l)) f = …)
  refine ⟨by simp only [Saw, a, red0, pos_app, add_right_comm _ (pos 0 _), m, p.not_gt, false_and, or_false, and_assoc], fun s f h => ?_⟩
  --> s : Saw 0 0 (d :: (u ++ 0 :: l));  f : ℤ → Bool → ℕ;  h : f (xe l + 1) false = 0
  --> ⊢ ci 0 (d :: (u ++ 0 :: l)) f = ci 0 l f + ci 0 (d :: u) fun x => f (x + (xe l + 1))
  rw [ci_cons s, ci_cons ⟨(a.1 s.1).2, fun g => s.2 (by rw [red0, pos_app, add_right_comm, m]; exact .inl (by simpa using g))⟩, b s.1 f h, add_assoc]
  --> ⊢ ci 0 l f + ((ci 0 u fun x => f (x + (xe l + 1))) + ∑ c, if pos 0 (u ++ 0 :: l) + step d + step c ∈ Vs 0 0 (u ++ 0 :: l) then f ((pos 0 (u ++ 0 :: l) + step d).1 + if c = 0 then 1 else 0) (decide (c = 1 ∨ c = 3)) else 0) = ci 0 l f + ((ci 0 u fun x => f (x + (xe l + 1))) + ∑ c, if pos 0 u + step d + step c ∈ Vs 0 0 u then f (((pos 0 u + step d).1 + if c = 0 then 1 else 0) + (xe l + 1)) (decide (c = 1 ∨ c = 3)) else 0)
  congr! 3 with c
  --> c : Fin 4;  a✝ : c ∈ univ  ⊢ (if … then … else 0) = …
  simp only [pos_app, add_right_comm _ (pos 0 _), m]
  --> ⊢ (if … ∨ (pos 0 u + step d + step c).1 < 0 ∧ pos 0 u + step d + step c + pos 0 (0 :: l) ∈ Vs 0 0 l then f ((pos 0 u + step d + pos 0 (0 :: l)).1 + if c = 0 then 1 else 0) (decide (c = 1 ∨ c = 3)) else 0) = if pos 0 u + step d + step c ∈ Vs 0 0 u then … else 0
  generalize pos 0 u + step d = v at p
  --> v : Site;  p : 0 ≤ v.1
  --> ⊢ (if v + step c ∈ Vs 0 0 u ∨ (v + step c).1 < 0 ∧ v + step c + pos 0 (0 :: l) ∈ Vs 0 0 l then f ((v + pos 0 (0 :: l)).1 + if c = 0 then 1 else 0) (decide (c = 1 ∨ c = 3)) else 0) = if v + step c ∈ Vs 0 0 u then f ((v.1 + if c = 0 then 1 else 0) + (xe l + 1)) (decide (c = 1 ∨ c = 3)) else 0
  clear * - p h
  fin_cases c <;> simp [xe] at h ⊢ <;> grind

def wt (l : List L) : ℝ := if Saw 0 0 l then (z0 * (2 / 3)) ^ l.length * (3 / 2) ^ #(IV l) * 2 ^ xe l else 0
def ren (l : List L) (i : ℤ) : ℝ := if mc i l = 1 then (2 / 3) ^ (cnt (IV l) i - 1) else 0
def nrp (l : List L) (n : ℕ) : ℝ := ∏ i ∈ range n, (1 - ren l (i + 1))
def wn (l : List L) : ℝ := wt l * nrp l (xe l).toNat
def wh (l : List L) : ℝ := if Top l then 2 * z0 * wn l else 0
lemma wt_nn (l) : 0 ≤ wt l := by kp; unfold wt; /-> left✝⁶ : 0 < z0;  left✝⁵ : 0 < keta;  left✝⁴ : 0 < kes;  left✝³ : 0 < klam;  left✝² : 1 ≤ tt;  left✝¹ : 1 ≤ ka;  left✝ : 1 ≤ kb;  right✝ : 1 ≤ CC  ⊢ 0 ≤ if Saw 0 0 l then (z0 * (2 / 3)) ^ l.length * (3 / 2) ^ #(IV l) * 2 ^ xe l else 0 -/ positivity
lemma ren_nn (l i) : 0 ≤ ren l i := by unfold ren; /-> ⊢ 0 ≤ if mc i l = 1 then (2 / 3) ^ (cnt (IV l) i - 1) else 0 -/ positivity
lemma nrp_nn (l n) : 0 ≤ nrp l n := prod_nonneg fun _ _ => sub_nonneg.2 <| ite_le_one (pow_le_one₀ (by norm_num) (by norm_num)) (by simp)
lemma wn_nn (l) : 0 ≤ wn l := mul_nonneg (wt_nn l) (nrp_nn ..)
lemma wh_nn (l) : 0 ≤ wh l := by kp; have := wn_nn l; unfold wh; /-> left✝⁶ : 0 < z0;  left✝⁵ : 0 < keta;  left✝⁴ : 0 < kes;  left✝³ : 0 < klam;  left✝² : 1 ≤ tt;  left✝¹ : 1 ≤ ka;  left✝ : 1 ≤ kb;  right✝ : 1 ≤ CC;  this : 0 ≤ wn l  ⊢ 0 ≤ if Top l then 2 * z0 * wn l else 0 -/ positivity
lemma Saw.con (h : Saw 0 0 l) (o1 : o.1 = 0) : #(In 0 (Vs 0 o l) \ Es 0 o l) + l.length = #(IV l) ∧
    ∀ i, SA.cnt (In 0 (Vs 0 o l) \ Es 0 o l) i + mc i l = SA.cnt (IV l) i := by
  have g := (@Saw_tr l o).2 h
  --> g : Saw 0 o l
  simp only [← g.card, ← g.cnt o1, ← cnt_union sdiff_disjoint, ← card_union_of_disjoint sdiff_disjoint, sdiff_union_of_subset Es_In,
    cnt_ci, card_ci, ci_tr h o1, implies_true, and_self]

lemma wt_split (t : Top l) (h : mc 0 u = 0) :
    wt (u ++ 0 :: l) * (ren (u ++ 0 :: l) ((xe l).toNat + 1) * nrp (u ++ 0 :: l) (xe l).toNat) = wh l * wt u := by
  obtain ⟨a, b⟩ := split t h
  --> a : Saw 0 0 (u ++ 0 :: l) ↔ Saw 0 0 l ∧ Saw 0 0 u
  --> b : Saw 0 0 (u ++ 0 :: l) → ∀ (f : ℤ → Bool → ℕ), f (xe l + 1) false = 0 → ci 0 (u ++ 0 :: l) f = ci 0 l f + ci 0 u fun x => f (x + (xe l + 1))
  have n := t.nn
  --> n : 0 ≤ xe l
  by_cases s : Saw 0 0 (u ++ 0 :: l)
  swap; /-> s : ¬Saw 0 0 (u ++ 0 :: l) -/ rcases not_and_or.1 (mt a.2 s) with g | g <;> simp [wh, wn, wt, s, g]
  --> s : Saw 0 0 (u ++ 0 :: l)
  have e : nrp (u ++ 0 :: l) (xe l).toNat = nrp l (xe l).toNat := by
    scongr i hi
    --> i : ℕ;  hi : i ∈ range (xe l).toNat  ⊢ 1 - ren (u ++ 0 :: l) (↑i + 1) = 1 - ren l (↑i + 1)
    simp at hi
    --> hi : ↑i < xe l
    have m := @mc_mono _ _ (i - xe l) h (by omega)
    --> m : mc (↑i - xe l) u = 0
    have := IV_zero m
    --> this : cnt (IV u) (↑i - xe l) = 0
    simp only [cnt_ci, (by omega : ∀ x, x = i - xe l ↔ x + (xe l + 1) = i + 1)] at this
    --> this : (ci 0 u fun x b => if x + (xe l + 1) = ↑i + 1 ∧ b = false then 1 else 0) = 0
    rw [ren, cnt_ci, b s _ (by simp [hi.ne']), this, ← cnt_ci]
    --> ⊢ (1 - if mc (↑i + 1) (u ++ 0 :: l) = 1 then (2 / 3) ^ (cnt (In 0 (Vs 0 0 l)) (↑i + 1) + 0 - 1) else 0) = 1 - ren l (↑i + 1)
    simp [ren, mc_app, m, hi.ne']
  have c (l i) : #(IV l) = cnt (IV l) i + ci 0 l fun x b => if x = i ∧ b = false then 0 else 1 := by
    simp only [cnt_ci, card_ci, ci, ← sum_add_distrib]; scongr _ _; /-> x✝ : Ed;  a✝ : x✝ ∈ In 0 (Vs 0 0 l)  ⊢ 1 = (if x✝.1 = i ∧ x✝.2.2 = false then 1 else 0) + if x✝.1 = i ∧ x✝.2.2 = false then 0 else 1 -/ split_ifs <;> rfl
  have m : mc (xe l + 1) (u ++ 0 :: l) = 1 := by simpa [mc_app, h]
  have j := (s.con (o := 0) rfl).2 (xe l + 1)
  --> j : cnt (In 0 (Vs 0 0 (u ++ 0 :: l)) \ Es 0 0 (u ++ 0 :: l)) (xe l + 1) + mc (xe l + 1) (u ++ 0 :: l) = cnt (IV (u ++ 0 :: l)) (xe l + 1)
  rw [wt, c _ (xe l + 1), b s _ (by simp), e]
  --> ⊢ (if Saw 0 0 (u ++ 0 :: l) then (z0 * (2 / 3)) ^ (u ++ 0 :: l).length * (3 / 2) ^ (cnt (IV (u ++ 0 :: l)) (xe l + 1) + ((ci 0 l fun x b => if x = xe l + 1 ∧ b = false then 0 else 1) + ci 0 u fun x b => if x + (xe l + 1) = xe l + 1 ∧ b = false then 0 else 1)) * 2 ^ xe (u ++ 0 :: l) else 0) * (… * nrp l (xe l).toNat) = wh l * wt u
  simp [wh, wn, wt, t, s, a.1 s, ren, n, m, ← j, c l (xe l + 1), c u 0, IV_zero t, IV_zero h, zpow_add₀, div_pow]
  field_simp; ring

lemma mc_one (h : mc i l = 1) (p : 0 < i) : ∃ u v, u ++ 0 :: v = l ∧ xe v + 1 = i ∧ Top v ∧ mc 0 u = 0 := by
  induction' l with d l ih; /-> h : mc i [] = 1  ⊢ ∃ u v, u ++ 0 :: v = [] ∧ xe v + 1 = i ∧ Top v ∧ mc 0 u = 0 -/ cases h
  --> d : L;  ih : mc i l = 1 → ∃ u v, u ++ 0 :: v = l ∧ xe v + 1 = i ∧ Top v ∧ mc 0 u = 0
  --> h : mc i (d :: l) = 1  ⊢ ∃ u v, u ++ 0 :: v = d :: l ∧ xe v + 1 = i ∧ Top v ∧ mc 0 u = 0
  by_cases g : mc i l = 1
  --> g : mc i l = 1
  · obtain ⟨u, v, rfl, rfl, t, -⟩ := ih g
    --> u v : List L;  p : 0 < xe v + 1
    --> ih : mc (xe v + 1) (u ++ 0 :: v) = 1 → ∃ u_1 v_1, u_1 ++ 0 :: v_1 = u ++ 0 :: v ∧ xe v_1 + 1 = xe v + 1 ∧ Top v_1 ∧ mc 0 u_1 = 0
    --> h : mc (xe v + 1) (d :: (u ++ 0 :: v)) = 1;  g : mc (xe v + 1) (u ++ 0 :: v) = 1;  t : Top v
    --> ⊢ ∃ u_1 v_1, u_1 ++ 0 :: v_1 = d :: (u ++ 0 :: v) ∧ xe v_1 + 1 = xe v + 1 ∧ Top v_1 ∧ mc 0 u_1 = 0
    rw [← List.cons_append, mc_app, mc.eq_2 _ 0, t] at h
    --> h : mc (xe v + 1 - xe (0 :: v)) (d :: u) + (0 + if 0 = 0 ∧ xe v + 1 = xe v + 1 ∨ 0 = 2 ∧ xe v = xe v + 1 then 1 else 0) = 1
    exact ⟨d :: u, v, rfl, rfl, t, by simpa [-mc] using h⟩
  --> g : ¬mc i l = 1
  have := mc_par i l
  --> this : mc i l % 2 = 0 ↔ (xe l < i ↔ 0 < i)
  exact ⟨[], l, by clear ih; simp [Top] at h ⊢; /-> h : (mc i l + if d = 0 ∧ xe l + 1 = i ∨ d = 2 ∧ xe l = i then 1 else 0) = 1  ⊢ 0 = d ∧ xe l + 1 = i ∧ mc (xe l + 1) l = 0 -/ grind⟩

local notation "↟" => ENNReal.ofReal
def hf (l : List L) : ℝ≥0∞ := if mc 0 l = 0 then 1 else 0

theorem renew (f : List L → ℝ≥0∞) :
    ∑' l, ↟ (wt l) * f l = ∑' l, ↟ (wn l) * f l + ∑' l, ↟ (wh l) * ∑' u, ↟ (wt u) * (hf u * f (u ++ 0 :: l)) := by
  let r (l) (i : ℕ) := ↟ (wt l * (ren l (i + 1) * nrp l i))
  have h (l n) : ↟ (wt l) = ↟ (wt l * nrp l n) + ∑ i ∈ range n, r l i := by
    induction' n with n ih; /-> ⊢ ↟ (wt l) = ↟ (wt l * nrp l 0) + ∑ i ∈ range 0, r l i -/ simp [nrp]
    --> ih : ↟ (wt l) = ↟ (wt l * nrp l n) + ∑ i ∈ range n, r l i
    --> ⊢ ↟ (wt l) = ↟ (wt l * nrp l (n + 1)) + ∑ i ∈ range (n + 1), r l i
    rw [ih, sum_range_succ_comm, ← add_assoc, ← ENNReal.ofReal_add]
    --> ⊢ ↟ (wt l * nrp l n) + ∑ i ∈ range n, r l i = ↟ (wt l * nrp l (n + 1) + wt l * (ren l (↑n + 1) * nrp l n)) + ∑ x ∈ range n, r l x
    · simp only [nrp, prod_range_succ]; congr 2; /-> ⊢ wt l * ∏ i ∈ range n, (1 - ren l (↑i + 1)) = wt l * ((∏ i ∈ range n, (1 - ren l (↑i + 1))) * (1 - ren l (↑n + 1))) + wt l * (ren l (↑n + 1) * ∏ i ∈ range n, (1 - ren l (↑i + 1))) -/ ring
    --> ⊢ 0 ≤ wt l * nrp l (n + 1)
    all_goals simp only [mul_nonneg, wt_nn, nrp_nn, ren_nn]
  replace h (l) : ↟ (wt l) = ↟ (wn l) + ∑' i, r l i := by
    rw [tsum_eq_sum fun i g => ?_]; /-> ⊢ ↟ (wt l) = ↟ (wn l) + ∑ b ∈ ?m.169, r l b -/ exact h _ _
    --> i : ℕ;  g : i ∉ range (xe l).toNat  ⊢ r l i = 0
    have := mc_par (i + 1) l
    --> this : mc (↑i + 1) l % 2 = 0 ↔ (xe l < ↑i + 1 ↔ 0 < ↑i + 1)
    simp at g; /-> g : xe l ≤ ↑i -/ simp [r, ren, show mc (i + 1) l ≠ 1 by omega]
  conv_lhs => simp only [h, add_mul, ENNReal.tsum_add]
  --> ⊢ ∑' (a : List L), ↟ (wn a) * f a + ∑' (a : List L), (∑' (i : ℕ), r a i) * f a = …
  simp only [← ENNReal.tsum_mul_left, ← ENNReal.tsum_mul_right, ← ENNReal.tsum_prod]
  --> ⊢ ∑' (a : List L), ↟ (wn a) * f a + ∑' (p : List L × ℕ), r p.1 p.2 * f p.1 = ∑' (a : List L), ↟ (wn a) * f a + ∑' (p : List L × List L), ↟ (wh p.1) * (↟ (wt p.2) * (hf p.2 * f (p.2 ++ 0 :: p.1)))
  congr 1
  --> ⊢ ∑' (p : List L × ℕ), r p.1 p.2 * f p.1 = ∑' (p : List L × List L), ↟ (wh p.1) * (↟ (wt p.2) * (hf p.2 * f (p.2 ++ 0 :: p.1)))
  have s {l u a b} (h : ↟ (wh l) * (a * (hf u * b)) ≠ 0) : Top l ∧ mc 0 u = 0 := by
    constructor <;> contrapose h <;> simp [wh, hf, h]
  have e {l u} (h : Top l ∧ mc 0 u = 0) (b) : r (u ++ 0 :: l) (xe l).toNat * b = ↟ (wh l) * (↟ (wt u) * (hf u * b)) := by
    simp only [r, wt_split h.1 h.2, ENNReal.ofReal_mul (wh_nn _), hf, if_pos h.2]; /-> ⊢ ↟ (wh l) * ↟ (wt u) * b = ↟ (wh l) * (↟ (wt u) * (1 * b)) -/ ring
  refine tsum_eq_tsum_of_ne_zero_bij (fun p => (p.1.2 ++ 0 :: p.1.1, (xe p.1.1).toNat)) ?_ ?_ fun p => e (s p.2) _
  --> ⊢ Function.Injective fun p => ((↑p).2 ++ 0 :: (↑p).1, (xe (↑p).1).toNat)
  · rintro ⟨⟨l, u⟩, a⟩ ⟨⟨l', u'⟩, b⟩ g
    --> l u : List L
    --> a : (l, u) ∈ Function.support fun p => ↟ (wh p.1) * (↟ (wt p.2) * (hf p.2 * f (p.2 ++ 0 :: p.1)))
    --> l' u' : List L
    --> b : (l', u') ∈ Function.support fun p => ↟ (wh p.1) * (↟ (wt p.2) * (hf p.2 * f (p.2 ++ 0 :: p.1)))
    --> g : (fun p => ((↑p).2 ++ 0 :: (↑p).1, (xe (↑p).1).toNat)) ⟨(l, u), a⟩ = (fun p => ((↑p).2 ++ 0 :: (↑p).1, (xe (↑p).1).toNat)) ⟨(l', u'), b⟩
    --> ⊢ ⟨(l, u), a⟩ = ⟨(l', u'), b⟩
    obtain ⟨g, x⟩ := Prod.mk.inj g
    --> g : (↑⟨(l, u), a⟩).2 ++ 0 :: (↑⟨(l, u), a⟩).1 = (↑⟨(l', u'), b⟩).2 ++ 0 :: (↑⟨(l', u'), b⟩).1
    --> x : (xe (↑⟨(l, u), a⟩).1).toNat = (xe (↑⟨(l', u'), b⟩).1).toNat
    have H {l l' u u' v} (t : Top l) (x : xe l = xe l') (h : u' = u ++ v ∧ 0 :: l = v ++ 0 :: l') : l = l' ∧ u = u' := by
      cases v <;> simp at h <;> simp [h]
      --> head✝ : L;  h : u' = u ++ head✝ :: tail✝ ∧ 0 = head✝ ∧ l = tail✝ ++ 0 :: l'  ⊢ False
      rw [Top, x] at t; /-> t : mc (xe l' + 1) l = 0 -/ simp [h, mc_app] at t
    replace x : xe l = xe l' := by have p := (s a).1.nn; have q := (s b).1.nn; dsimp only at p q x; /-> x : (xe l).toNat = (xe l').toNat;  p : 0 ≤ xe l;  q : 0 ≤ xe l' -/ omega
    rcases List.append_eq_append_iff.1 g with ⟨v, g⟩ | ⟨v, g⟩
    --> v : List L
    --> g : (↑⟨(l', u'), b⟩).2 = (↑⟨(l, u), a⟩).2 ++ v ∧ 0 :: (↑⟨(l, u), a⟩).1 = v ++ 0 :: (↑⟨(l', u'), b⟩).1
    · simpa using H (s a).1 x g
    --> v : List L
    --> g : (↑⟨(l, u), a⟩).2 = (↑⟨(l', u'), b⟩).2 ++ v ∧ 0 :: (↑⟨(l', u'), b⟩).1 = v ++ 0 :: (↑⟨(l, u), a⟩).1
    · simpa [eq_comm] using H (s b).1 x.symm g
  --> ⊢ (Function.support fun p => r p.1 p.2 * f p.1) ⊆ Set.range fun p => ((↑p).2 ++ 0 :: (↑p).1, (xe (↑p).1).toNat)
  rintro ⟨l, i⟩ (g : r l i * _ ≠ 0)
  --> l : List L;  i : ℕ;  g : r l i * f (l, i).1 ≠ 0
  --> ⊢ (l, i) ∈ Set.range fun p => ((↑p).2 ++ 0 :: (↑p).1, (xe (↑p).1).toNat)
  obtain ⟨u, v, rfl, x, t⟩ := @mc_one l (i + 1) (by contrapose g; simp [r, ren, g]) (by omega)
  --> u v : List L;  g : r (u ++ 0 :: v) i * f (u ++ 0 :: v, i).1 ≠ 0;  x : xe v + 1 = ↑i + 1
  --> t : Top v ∧ mc 0 u = 0
  --> ⊢ (u ++ 0 :: v, i) ∈ Set.range fun p => ((↑p).2 ++ 0 :: (↑p).1, (xe (↑p).1).toNat)
  obtain rfl : (xe v).toNat = i := by omega
  --> ⊢ (u ++ 0 :: v, (xe v).toNat) ∈ Set.range fun p => ((↑p).2 ++ 0 :: (↑p).1, (xe (↑p).1).toNat)
  exact ⟨⟨(v, u), (e t _).symm.trans_ne g⟩, rfl⟩

lemma Saw.wn (h : Saw 0 0 l) (o1 : o.1 = 0) : wn l = z0 ^ l.length * (3 / 2) ^ #(In 0 (Vs 0 o l) \ Es 0 o l) * 2 ^ xe l *
    ∏ i ∈ range (xe l).toNat, ev (Φt 0 (mc (i + 1) l)) ((2 / 3) ^ SA.cnt (In 0 (Vs 0 o l) \ Es 0 o l) (i + 1)) := by
  simp only [SA.wn, wt, nrp, ren, if_pos h, ← (h.con o1).1, ← (h.con o1).2]
  --> ⊢ (z0 * (2 / 3)) ^ l.length * (3 / 2) ^ (#(In 0 (Vs 0 o l) \ Es 0 o l) + l.length) * 2 ^ xe l * ∏ x ∈ range (xe l).toNat, (1 - if mc (↑x + 1) l = 1 then (2 / 3) ^ (SA.cnt (In 0 (Vs 0 o l) \ Es 0 o l) (↑x + 1) + mc (↑x + 1) l - 1) else 0) = …
  congr 1
  --> ⊢ (z0 * (2 / 3)) ^ l.length * (3 / 2) ^ (#(In 0 (Vs 0 o l) \ Es 0 o l) + l.length) * 2 ^ xe l = z0 ^ l.length * (3 / 2) ^ #(In 0 (Vs 0 o l) \ Es 0 o l) * 2 ^ xe l
  · simp only [mul_pow, div_pow, pow_add]; /-> ⊢ z0 ^ l.length * (2 ^ l.length / 3 ^ l.length) * (3 ^ #(In 0 (Vs 0 o l) \ Es 0 o l) / 2 ^ #(In 0 (Vs 0 o l) \ Es 0 o l) * (3 ^ l.length / 2 ^ l.length)) * 2 ^ xe l = z0 ^ l.length * (3 ^ #(In 0 (Vs 0 o l) \ Es 0 o l) / 2 ^ #(In 0 (Vs 0 o l) \ Es 0 o l)) * 2 ^ xe l -/ field_simp
  --> ⊢ ∏ x ∈ range (xe l).toNat, (1 - if mc (↑x + 1) l = 1 then (2 / 3) ^ (SA.cnt (In 0 (Vs 0 o l) \ Es 0 o l) (↑x + 1) + mc (↑x + 1) l - 1) else 0) = ∏ i ∈ range (xe l).toNat, ev (Φt 0 (mc (↑i + 1) l)) ((2 / 3) ^ SA.cnt (In 0 (Vs 0 o l) \ Es 0 o l) (↑i + 1))
  scongr i hi
  --> i : ℕ;  hi : i ∈ range (xe l).toNat
  --> ⊢ (1 - if mc (↑i + 1) l = 1 then (2 / 3) ^ (… + mc (↑i + 1) l - 1) else 0) = ev (Φt 0 (mc (↑i + 1) l)) ((2 / 3) ^ SA.cnt (In 0 (Vs 0 o l) \ Es 0 o l) (↑i + 1))
  have := mc_par (i + 1) l
  --> this : mc (↑i + 1) l % 2 = 0 ↔ (xe l < ↑i + 1 ↔ 0 < ↑i + 1)
  simp at hi
  --> hi : ↑i < xe l
  split_ifs with g <;> simp [ev, Φt, g]; ring; rw [show mc (i + 1) l % 2 = 1 by omega]; /-> g : ¬mc (↑i + 1) l = 1  ⊢ 1 = ↑1 -/ simp

theorem wn_sum (H : FK) : Summable wn := by
  have C : Cl 0 fun _ => 8 := by constructor <;> simp
  --> C : Cl 0 fun x => 8
  refine .of_nonneg_of_le wn_nn (fun l => ?_) (@Cl.summable _ _ 0 2 ∅ ∅ C H (by decide))
  --> l : List L  ⊢ wn l ≤ WL 0 (fun x => 8) 0 2 ∅ ∅ l
  by_cases h : Saw 0 0 l
  swap; /-> h : ¬Saw 0 0 l -/ simp [wn, wt, h, WL_nn]
  --> h : Saw 0 0 l
  obtain ⟨e1, e2, -⟩ := H.2.2.1
  --> e1 : 2 / ka ^ 3 < keta;  e2 : keta ≤ 2
  kp
  --> left✝⁶ : 0 < z0;  left✝⁵ : 0 < keta;  left✝⁴ : 0 < kes;  left✝³ : 0 < klam;  left✝² : 1 ≤ tt
  --> left✝¹ : 1 ≤ ka;  left✝ : 1 ≤ kb;  right✝ : 1 ≤ CC
  rw [WL, if_pos (by simpa [Fr]), (C.tilt (h := (keta ^ ·)) (by positivity) (fun x => by
    --> x : ℤ  ⊢ keta ^ x = keta ^ (x + -1) * kh 8
    simp (disch := positivity) [kh, zpow_add₀]) l).2.2.2, union_empty, union_empty, WW_eq Es_In, h.wn (o := 0) rfl]
  --> ⊢ z0 ^ l.length * (3 / 2) ^ #(In 0 (Vs 0 0 l) \ Es 0 0 l) * 2 ^ xe l * ∏ i ∈ range (xe l).toNat, ev (Φt 0 (mc (↑i + 1) l)) ((2 / 3) ^ cnt (In 0 (Vs 0 0 l) \ Es 0 0 l) (↑i + 1)) ≤ (∏ e ∈ Es 0 0 l, if e.2.2 = true then z0 * tt else z0) * ((3 / 2) ^ #(In 0 (Vs 0 0 l) \ Es 0 0 l) * ((∏ e ∈ Es 0 0 l, eh (fun x => 8) ka e) * ∏ e ∈ In 0 (Vs 0 0 l) \ Es 0 0 l, eh (fun x => 8) kb e)) * (keta ^ (pos 0 l).1 / keta ^ (0.1 + -1))
  generalize IV l \ _ = F
  --> F : Finset Ed
  --> ⊢ z0 ^ l.length * (3 / 2) ^ #F * 2 ^ xe l * ∏ i ∈ range (xe l).toNat, ev (Φt 0 (mc (↑i + 1) l)) ((2 / 3) ^ cnt F (↑i + 1)) ≤ … * ((3 / 2) ^ #F * (… * ∏ e ∈ F, eh (fun x => 8) kb e)) * …
  have p (D n) {a} (h : 1 ≤ a) : ∏ i ∈ range n, a ^ cnt D (i + 1) ≤ ∏ e ∈ D, eh (fun _ => 8) a e := by
    refine le_trans ?_ ((prod_cnt (fun _ => 8) a ((range n).image fun i : ℕ => i + 1)).trans_le (prod_le_prod ?_ ?_))
    --> ⊢ ∏ i ∈ range n, a ^ cnt D (↑i + 1) ≤ ∏ x ∈ image (fun i => ↑i + 1) (range n), ken 8 a ^ cnt D x
    · rw [prod_image (by simp [Set.InjOn])]; /-> ⊢ ∏ i ∈ range n, a ^ cnt D (↑i + 1) ≤ ∏ x ∈ range n, ken 8 a ^ cnt D (↑x + 1) -/ rfl
    --> ⊢ ∀ i ∈ D, 0 ≤ if i.1 ∈ image (fun i => ↑i + 1) (range n) then eh (fun x => 8) a i else 1
    all_goals intro e _; have := @eh1 (fun _ => 8) a h e; split_ifs <;> linarith
  --> p : ∀ (D : Finset Ed) (n : ℕ) {a : ℝ}, 1 ≤ a → ∏ i ∈ range n, a ^ cnt D (↑i + 1) ≤ ∏ e ∈ D, eh (fun x => 8) a e
  grw [prod_le_prod (fun _ _ => (Φt_bd _ _ (by positivity) (pow_le_one₀ (by norm_num) (by norm_num))).1) fun _ _ => taboo H 0 ..]
  --> ⊢ … * ∏ i ∈ range (xe l).toNat, ken 0 (ka ^ 3)⁻¹ * ken 0 ka ^ mc (↑i + 1) l * ken 0 kb ^ cnt F (↑i + 1) ≤ …
  have q : z0 ^ l.length ≤ ∏ e ∈ Es 0 0 l, if e.2.2 then z0 * tt else z0 := by
    rw [← h.card, ← prod_const]; gcongr; /-> _x : Ed;  a✝ : _x ∈ Es 0 0 l  ⊢ z0 ≤ if _x.2.2 = true then z0 * tt else z0 -/ split_ifs <;> simp [*]
  have r : 2 ^ xe l * (ka ^ 3)⁻¹ ^ (xe l).toNat ≤ keta ^ (pos 0 l).1 / keta ^ ((0 : Site).1 + -1) := by
    trans keta ^ xe l
    swap; /-> ⊢ keta ^ xe l ≤ keta ^ (pos 0 l).1 / keta ^ (0.1 + -1) -/ simpa [xe] using le_mul_of_one_le_right (by positivity) H.2.2.1.2.2.1
    --> ⊢ 2 ^ xe l * (ka ^ 3)⁻¹ ^ (xe l).toNat ≤ keta ^ xe l
    cases xe l
    --> a✝ : ℕ  ⊢ 2 ^ Int.ofNat a✝ * (ka ^ 3)⁻¹ ^ (Int.ofNat a✝).toNat ≤ keta ^ Int.ofNat a✝
    · simp [← mul_pow, -inv_pow]; gcongr; /-> ⊢ 2 * (ka ^ 3)⁻¹ ≤ keta -/ exact e1.le
    --> a✝ : ℕ  ⊢ 2 ^ Int.negSucc a✝ * (ka ^ 3)⁻¹ ^ (Int.negSucc a✝).toNat ≤ keta ^ Int.negSucc a✝
    · simp; /-> ⊢ (2 ^ (a✝ + 1))⁻¹ ≤ (keta ^ (a✝ + 1))⁻¹ -/ gcongr
  refine le_of_eq_of_le ?_ (mul_le_mul_of_nonneg (mul_le_mul_of_nonneg q (mul_le_mul_of_nonneg_left
    (mul_le_mul_of_nonneg (p _ (xe l).toNat ‹_›) (p _ (xe l).toNat ‹_›) ?_ ?_) ?_) ?_ ?_) r ?_ ?_)
  --> ⊢ … = z0 ^ l.length * ((3 / 2) ^ #F * ((∏ i ∈ range (xe l).toNat, ka ^ cnt (Es 0 0 l) (↑i + 1)) * ∏ i ∈ range (xe l).toNat, kb ^ cnt F (↑i + 1))) * (2 ^ xe l * (ka ^ 3)⁻¹ ^ (xe l).toNat)
  · simp [ken, prod_mul_distrib, h.cnt rfl]; /-> ⊢ … * ((((ka ^ 3) ^ (xe l).toNat)⁻¹ * ∏ x ∈ range (xe l).toNat, ka ^ mc (↑x + 1) l) * ∏ x ∈ range (xe l).toNat, kb ^ cnt F (↑x + 1)) = z0 ^ l.length * ((3 / 2) ^ #F * ((∏ x ∈ range (xe l).toNat, ka ^ mc (↑x + 1) l) * ∏ x ∈ range (xe l).toNat, kb ^ cnt F (↑x + 1))) * (2 ^ xe l * ((ka ^ 3) ^ (xe l).toNat)⁻¹) -/ ring
  --> ⊢ 0 ≤ ∏ i ∈ range (xe l).toNat, ka ^ cnt (Es 0 0 l) (↑i + 1)
  all_goals (try unfold eh ken); positivity

lemma part_eq (n) : partition n * z0 ^ n = ∑ l ∈ words n, wt l ∧ partition n ≤ 64 ^ n := by
  let tk (w : Fin n → L) (k) := ((List.ofFn w).take k).reverse
  have H (w k) (hk : k ≤ n) : pos 0 (tk w k) = position w k ∧ Vs 0 0 (tk w k) = (range (k + 1)).image (position w) ∧
      (Saw 0 0 (tk w k) ↔ ∀ i < k + 1, ∀ j < i, position w j ≠ position w i) ∧ (Saw 0 0 (tk w k) →
      (∀ f : Site → ℕ, ∑ s ∈ Vs 0 0 (tk w k), f s = ∑ j ∈ range (k + 1), f (position w j)) ∧
      #(IV (tk w k)) ≤ 4 * k ∧ #(IV (tk w k)) = k + ∑ k ∈ range (k + 1), ∑ j ∈ range k,
        if j + 1 < k ∧ ∃ d, position w k = position w j + step d then 1 else 0) := by
    simp only [card_ci]
    --> ⊢ pos 0 (tk w k) = position w k ∧ … ∧ … ∧ (Saw 0 0 (tk w k) → … ∧ (ci 0 (tk w k) fun x x_1 => 1) ≤ 4 * k ∧ (ci 0 (tk w k) fun x x_1 => 1) = …)
    induction' k with k ih; /-> hk : 0 ≤ n  ⊢ pos 0 (tk w 0) = position w 0 ∧ Vs 0 0 (tk w 0) = image (position w) (range (0 + 1)) ∧ (Saw 0 0 (tk w 0) ↔ ∀ i < 0 + 1, …) ∧ (Saw 0 0 (tk w 0) → (∀ (f : Site → ℕ), ∑ s ∈ Vs 0 0 (tk w 0), f s = ∑ j ∈ range (0 + 1), f (position w j)) ∧ (ci 0 (tk w 0) fun x x_1 => 1) ≤ 4 * 0 ∧ (ci 0 (tk w 0) fun x x_1 => 1) = 0 + ∑ k ∈ range (0 + 1), …) -/ simp [tk, position, Saw]
    --> hk : k + 1 ≤ n
    --> ⊢ pos 0 (tk w (k + 1)) = position w (k + 1) ∧ Vs 0 0 (tk w (k + 1)) = image (position w) (range (k + 1 + 1)) ∧ (Saw 0 0 (tk w (k + 1)) ↔ ∀ i < k + 1 + 1, …) ∧ (Saw 0 0 (tk w (k + 1)) → (∀ (f : Site → ℕ), ∑ s ∈ Vs 0 0 (tk w (k + 1)), f s = ∑ j ∈ range (k + 1 + 1), f (position w j)) ∧ (ci 0 (tk w (k + 1)) fun x x_1 => 1) ≤ 4 * (k + 1) ∧ (ci 0 (tk w (k + 1)) fun x x_1 => 1) = k + 1 + ∑ k ∈ range (k + 1 + 1), …)
    obtain ⟨a, b, c, d⟩ := ih (by omega)
    --> a : pos 0 (tk w k) = position w k;  b : Vs 0 0 (tk w k) = image (position w) (range (k + 1))
    --> c : Saw 0 0 (tk w k) ↔ ∀ i < k + 1, ∀ j < i, position w j ≠ position w i
    --> d : Saw 0 0 (tk w k) → (∀ (f : Site → ℕ), ∑ s ∈ Vs 0 0 (tk w k), f s = ∑ j ∈ range (k + 1), f (position w j)) ∧ (ci 0 (tk w k) fun x x_1 => 1) ≤ 4 * k ∧ (ci 0 (tk w k) fun x x_1 => 1) = k + ∑ k ∈ range (k + 1), ∑ j ∈ range k, if j + 1 < k ∧ ∃ d, position w k = position w j + step d then 1 else 0
    clear ih
    have e : position w (k + 1) = position w k + step (w ⟨k, hk⟩) := by
      rw [← Fintype.sum_ite_eq' ⟨k, hk⟩ fun i => step (w i), position, position, ← sum_add_distrib]
      --> ⊢ (∑ i, if ↑i < k + 1 then step (w i) else 0) = ∑ x, ((if ↑x < k then step (w x) else 0) + if x = ⟨k, hk⟩ then step (w x) else 0)
      clear * -; scongr i _; simp only [Fin.ext_iff]; /-> i : Fin n;  a✝ : i ∈ univ  ⊢ (if ↑i < k + 1 then step (w i) else 0) = (if ↑i < k then step (w i) else 0) + if ↑i = k then step (w i) else 0 -/ split_ifs <;> first | omega | simp
    rw [show tk w (k + 1) = w ⟨k, hk⟩ :: tk w k by simp [tk, List.take_add_one, show k < n from hk]]
    --> ⊢ pos 0 (w ⟨k, hk⟩ :: tk w k) = position w (k + 1) ∧ Vs 0 0 (w ⟨k, hk⟩ :: tk w k) = … ∧ (Saw 0 0 (w ⟨k, hk⟩ :: tk w k) ↔ …) ∧ (Saw 0 0 (w ⟨k, hk⟩ :: tk w k) → (∀ (f : Site → ℕ), ∑ s ∈ Vs 0 0 (w ⟨k, hk⟩ :: tk w k), f s = …) ∧ (ci 0 (w ⟨k, hk⟩ :: tk w k) fun x x_1 => 1) ≤ 4 * (k + 1) ∧ (ci 0 (w ⟨k, hk⟩ :: tk w k) fun x x_1 => 1) = …)
    refine ⟨by simp [a, e], by simp [range_add_one (n := k + 1), a, b, e], ?_, fun s => ?_⟩
    --> ⊢ Saw 0 0 (w ⟨k, hk⟩ :: tk w k) ↔ ∀ i < k + 1 + 1, ∀ j < i, position w j ≠ position w i
    · rw [Nat.forall_lt_succ_right, Saw, c]; /-> ⊢ (∀ i < k + 1, …) ∧ red 0 (pos 0 (tk w k) + step (w ⟨k, hk⟩)) ∉ Vs 0 0 (tk w k) ↔ (∀ m < k + 1, ∀ j < m, position w j ≠ position w m) ∧ ∀ j < k + 1, position w j ≠ position w (k + 1) -/ simp [a, b, e]
    --> s : Saw 0 0 (w ⟨k, hk⟩ :: tk w k)
    --> ⊢ (∀ (f : Site → ℕ), ∑ s ∈ Vs 0 0 (w ⟨k, hk⟩ :: tk w k), f s = ∑ j ∈ range (k + 1 + 1), f (position w j)) ∧ (ci 0 (w ⟨k, hk⟩ :: tk w k) fun x x_1 => 1) ≤ 4 * (k + 1) ∧ (ci 0 (w ⟨k, hk⟩ :: tk w k) fun x x_1 => 1) = k + 1 + ∑ k ∈ range (k + 1 + 1), ∑ j ∈ range k, if j + 1 < k ∧ ∃ d, position w k = position w j + step d then 1 else 0
    obtain ⟨d, f, g⟩ := d s.1
    --> d : ∀ (f : Site → ℕ), ∑ s ∈ Vs 0 0 (tk w k), f s = ∑ j ∈ range (k + 1), f (position w j)
    --> f : (ci 0 (tk w k) fun x x_1 => 1) ≤ 4 * k
    --> g : (ci 0 (tk w k) fun x x_1 => 1) = k + ∑ k ∈ range (k + 1), ∑ j ∈ range k, if j + 1 < k ∧ ∃ d, position w k = position w j + step d then 1 else 0
    rw [ci_cons s]
    --> ⊢ … ∧ ((ci 0 (tk w k) fun x x_1 => 1) + ∑ c, if pos 0 (tk w k) + step (w ⟨k, hk⟩) + step c ∈ Vs 0 0 (tk w k) then 1 else 0) ≤ 4 * (k + 1) ∧ ((ci 0 (tk w k) fun x x_1 => 1) + ∑ c, if pos 0 (tk w k) + step (w ⟨k, hk⟩) + step c ∈ Vs 0 0 (tk w k) then 1 else 0) = …
    refine ⟨fun f => by rw [Vs, sum_insert s.2, d, sum_range_succ_comm _ (k + 1), a, e, red0],
      add_le_add f (by rw [← card_filter]; exact card_le_univ _), ?_⟩
    --> ⊢ ((ci 0 (tk w k) fun x x_1 => 1) + ∑ c, if pos 0 (tk w k) + step (w ⟨k, hk⟩) + step c ∈ Vs 0 0 (tk w k) then 1 else 0) = k + 1 + ∑ k ∈ range (k + 1 + 1), ∑ j ∈ range k, if j + 1 < k ∧ ∃ d, position w k = position w j + step d then 1 else 0
    have (p) (X : Finset Site) : (∑ c, if p + step c ∈ X then 1 else 0) = ∑ s ∈ X, if ∃ d, p = s + step d then 1 else 0 := by
      simp only [← card_filter]
      --> ⊢ #{i | p + step i ∈ X} = #({i ∈ X | ∃ d, p = i + step d})
      refine card_nbij (p + step ·) (fun d h => mem_filter.2 ⟨by simpa using h, d + 2, by simp [step_rev]⟩)
        (fun a _ b _ h => (by decide : step.Injective) (add_left_cancel h)) fun s h => ?_
      --> s : Site;  h : s ∈ ↑({i ∈ X | ∃ d, p = i + step d})
      --> ⊢ s ∈ (fun x => p + step x) '' ↑{i | p + step i ∈ X}
      obtain ⟨h, d, rfl⟩ := mem_filter.1 h
      --> h✝ : s ∈ X;  d : Fin 4;  h : s ∈ ↑({i ∈ X | ∃ d_1, s + step d = i + step d_1})
      --> ⊢ s ∈ (fun x => s + step d + step x) '' ↑{i | s + step d + step i ∈ X}
      exact ⟨d + 2, by simpa [step_rev]⟩
    rw [this, d, g, sum_range_succ _ (k + 1), a, ← e, add_assoc, add_assoc, add_left_comm 1]
    --> ⊢ k + ((∑ k ∈ range (k + 1), …) + ∑ j ∈ range (k + 1), if ∃ d, position w (k + 1) = position w j + step d then 1 else 0) = k + ((∑ x ∈ range (k + 1), ∑ j ∈ range x, if j + 1 < x ∧ ∃ d, position w x = position w j + step d then 1 else 0) + (1 + ∑ j ∈ range (k + 1), if j + 1 < k + 1 ∧ ∃ d, position w (k + 1) = position w j + step d then 1 else 0))
    congr 2
    --> ⊢ (∑ j ∈ range (k + 1), …) = 1 + …
    rw [sum_range_succ_comm, sum_range_succ, if_pos ⟨_, e⟩, if_neg (by simp), add_zero]
    --> ⊢ (1 + ∑ x ∈ range k, if ∃ d, position w (k + 1) = position w x + step d then 1 else 0) = 1 + ∑ x ∈ range k, if x + 1 < k + 1 ∧ ∃ d, position w (k + 1) = position w x + step d then 1 else 0
    simp +contextual only [add_lt_add_iff_right, ← mem_range (n := k), true_and]
  replace H (w) := H w n le_rfl
  --> H : ∀ (w : Fin n → L), pos 0 (tk w n) = position w n ∧ Vs 0 0 (tk w n) = image (position w) (range (n + 1)) ∧ (Saw 0 0 (tk w n) ↔ ∀ i < n + 1, …) ∧ (Saw 0 0 (tk w n) → (∀ (f : Site → ℕ), ∑ s ∈ Vs 0 0 (tk w n), f s = ∑ j ∈ range (n + 1), f (position w j)) ∧ #(IV (tk w n)) ≤ 4 * n ∧ #(IV (tk w n)) = n + ∑ k ∈ range (n + 1), …)
  have ln (w) : tk w n = (List.ofFn w).reverse := by simp [tk]
  have s (w) : SelfAvoiding w ↔ Saw 0 0 (tk w n) := by rw [(H w).2.2.1]; clear * -; /-> ⊢ SelfAvoiding w ↔ ∀ i < n + 1, ∀ j < i, position w j ≠ position w i -/ grind [SelfAvoiding]
  simp only [partition, s, ← (H _).1, sum_mul]
  --> ⊢ ∑ i, (if Saw 0 0 (tk i n) then (3 / 2) ^ contacts i * 2 ^ (pos 0 (tk i n)).1 else 0) * z0 ^ n = ∑ l ∈ words n, wt l ∧ (∑ x, if Saw 0 0 (tk x n) then (3 / 2) ^ contacts x * 2 ^ (pos 0 (tk x n)).1 else 0) ≤ 64 ^ n
  constructor
  --> ⊢ ∑ i, (if Saw 0 0 (tk i n) then (3 / 2) ^ contacts i * 2 ^ (pos 0 (tk i n)).1 else 0) * z0 ^ n = ∑ l ∈ words n, wt l
  · refine sum_nbij (tk · n) (by simp [ln]) (by simp [ln, Set.InjOn]) (fun l h => ?_) fun w _ => ?_
    --> l : List L;  h : l ∈ ↑(words n)  ⊢ l ∈ (fun x => tk x n) '' ↑univ
    · obtain rfl : l.reverse.length = n := by simpa using h
      --> ⊢ l ∈ (fun x => tk x l.reverse.length) '' ↑univ
      exact ⟨l.reverse.get, by simp, by simp only [ln, List.ofFn_get, List.reverse_reverse]⟩
    --> w : Fin n → Fin 4;  x✝ : w ∈ univ
    --> ⊢ (if Saw 0 0 (tk w n) then (3 / 2) ^ contacts w * 2 ^ (pos 0 (tk w n)).1 else 0) * z0 ^ n = wt (tk w n)
    rw [wt]; split_ifs with h; swap; /-> h : ¬Saw 0 0 (tk w n)  ⊢ 0 * z0 ^ n = 0 -/ simp
    --> h : Saw 0 0 (tk w n)
    --> ⊢ … * z0 ^ n = (z0 * (2 / 3)) ^ (tk w n).length * (3 / 2) ^ #(IV (tk w n)) * 2 ^ xe (tk w n)
    rw [((H w).2.2.2 h).2.2, ← contacts]
    --> ⊢ … = (z0 * (2 / 3)) ^ (tk w n).length * (3 / 2) ^ (n + contacts w) * 2 ^ xe (tk w n)
    simp [ln, xe, mul_pow, div_pow, pow_add]; /-> ⊢ 3 ^ contacts w / 2 ^ contacts w * 2 ^ (pos 0 (List.ofFn w).reverse).1 * z0 ^ n = z0 ^ n * (2 ^ n / 3 ^ n) * (3 ^ n / 2 ^ n * (3 ^ contacts w / 2 ^ contacts w)) * 2 ^ (pos 0 (List.ofFn w).reverse).1 -/ field_simp
  --> ⊢ (∑ x, if Saw 0 0 (tk x n) then (3 / 2) ^ contacts x * 2 ^ (pos 0 (tk x n)).1 else 0) ≤ 64 ^ n
  grw [sum_le_card_nsmul _ _ ((3 / 2 : ℝ) ^ (4 * n) * 2 ^ (n : ℤ)) fun w _ => ?_]
  --> ⊢ #univ • ((3 / 2) ^ (4 * n) * 2 ^ ↑n) ≤ 64 ^ n
  · simp [pow_mul, ← mul_pow]; gcongr; /-> ⊢ 4 * ((3 / 2) ^ 4 * 2) ≤ 64 -/ norm_num
  --> w : Fin n → Fin 4;  x✝ : w ∈ univ
  --> ⊢ (if Saw 0 0 (tk w n) then (3 / 2) ^ contacts w * 2 ^ (pos 0 (tk w n)).1 else 0) ≤ (3 / 2) ^ (4 * n) * 2 ^ ↑n
  split_ifs with h; swap; /-> h : ¬Saw 0 0 (tk w n)  ⊢ 0 ≤ (3 / 2) ^ (4 * n) * 2 ^ ↑n -/ positivity
  --> h : Saw 0 0 (tk w n)  ⊢ (3 / 2) ^ contacts w * 2 ^ (pos 0 (tk w n)).1 ≤ (3 / 2) ^ (4 * n) * 2 ^ ↑n
  have := ((H w).2.2.2 h).2
  --> this : #(IV (tk w n)) ≤ 4 * n ∧ #(IV (tk w n)) = n + ∑ k ∈ range (n + 1), ∑ j ∈ range k, if j + 1 < k ∧ ∃ d, position w k = position w j + step d then 1 else 0
  rw [← contacts] at this
  --> this : #(IV (tk w n)) ≤ 4 * n ∧ #(IV (tk w n)) = n + contacts w
  have x (l) : (pos 0 l).1 ≤ l.length := by
    clear * -; induction' l with d l ih; rfl; /-> d : L;  ih : (pos 0 l).1 ≤ ↑l.length  ⊢ (pos 0 (d :: l)).1 ≤ ↑(d :: l).length -/ fin_cases d <;> simp <;> omega
  gcongr; norm_num; omega; norm_num; grw [x]; /-> ⊢ ↑(tk w n).length ≤ ↑n -/ simp [ln]

lemma part_ge (n) : 1 ≤ partition n := by
  have h (k) : position (fun _ : Fin n => 1) k = (0, ((min n k : ℕ) : ℤ)) := by simp [position, sum_ite, Fin.card_filter_val_lt]
  --> h : ∀ (k : ℕ), position (fun x => 1) k = (0, ↑(min n k))
  grw [partition, ← single_le_sum (fun _ _ => by positivity) (mem_univ fun _ => 1), if_pos (by simp [SelfAvoiding, h]; omega), h]
  --> ⊢ 1 ≤ ((3 / 2) ^ contacts fun x => 1) * 2 ^ (0, ↑(min n n)).1
  simpa using one_le_pow₀ (by norm_num)

def wI (l : List L) : ℝ := if mc 0 l = 0 then wh l else 0
lemma wI_nn (l) : 0 ≤ wI l := ite_nonneg (wh_nn l) le_rfl
lemma wh_sum (H : FK) : Summable wh := ((wn_sum H).mul_left _).indicator {l | Top l}
lemma wI_sum (H : FK) : Summable wI := ((wh_sum H).indicator {l | mc 0 l = 0}).congr (by simp [wI, Set.indicator_apply])

lemma renew' (H : FK) (c : List L → ℝ≥0∞) : ↟ (∑' l, wI l) * ∑' u, ↟ (wt u) * (hf u * c u) =
    ∑' l, ↟ (wh l) * ∑' u, ↟ (wt u) * (hf u * (hf (u ++ 0 :: l) * c u)) := by
  rw [ENNReal.ofReal_tsum_of_nonneg wI_nn (wI_sum H), ← ENNReal.tsum_mul_right]
  --> ⊢ ∑' (i : List L), ↟ (wI i) * … = …
  simp only [← ENNReal.tsum_mul_left]
  --> ⊢ ∑' (i : List L) (i_1 : List L), ↟ (wI i) * (↟ (wt i_1) * (hf i_1 * c i_1)) = ∑' (l : List L) (i : List L), ↟ (wh l) * (↟ (wt i) * (hf i * (hf (i ++ 0 :: l) * c i)))
  congr! 4 with l u
  --> l u : List L
  --> ⊢ ↟ (wI l) * (↟ (wt u) * (hf u * c u)) = ↟ (wh l) * (↟ (wt u) * (hf u * (hf (u ++ 0 :: l) * c u)))
  by_cases t : Top l; swap; /-> t : ¬Top l -/ simp [wI, wh, t]
  --> t : Top l
  by_cases h : mc 0 u = 0; swap; /-> h : ¬mc 0 u = 0 -/ simp [hf, h]
  --> h : mc 0 u = 0
  have := t.nn
  --> this : 0 ≤ xe l
  rw [hf.eq_1 (_ ++ _), mc_app, mc_mono h (by simp; /-> ⊢ -1 ≤ xe l -/ omega)]
  --> ⊢ … = ↟ (wh l) * (↟ (wt u) * (hf u * ((if 0 + mc 0 (0 :: l) = 0 then 1 else 0) * c u)))
  by_cases g : mc 0 l = 0 <;> simp [wI, g, show xe l + 1 ≠ 0 by omega]

lemma val_bd : IsBoundedUnder (· ≤ ·) atTop fun n : ℕ => Real.log (partition n) / n :=
  isBoundedUnder_of ⟨Real.log 64, fun n => div_le_of_le_mul₀ (by simp) (by positivity) (by
    --> ⊢ Real.log (partition n) ≤ Real.log 64 * ↑n
    have := part_ge n; grw [(part_eq n).2]; /-> this : 1 ≤ partition n  ⊢ Real.log (64 ^ n) ≤ Real.log 64 * ↑n -/ simp [mul_comm])⟩

theorem lower (H : FK) (h : 1 ≤ ∑' l, wI l) : Lower bound := by
  refine not_lt.1 fun g => ?_
  --> g : value < bound  ⊢ False
  obtain ⟨c, a, b⟩ := exists_between g
  --> c : ℝ;  a : value < c;  b : c < bound
  have s : Summable fun n => ∑ l ∈ words n, wt l := by
    refine (summable_geometric_of_lt_one (Real.exp_nonneg (c + -bound)) (by simpa)).of_norm_bounded_eventually_nat ?_
    --> ⊢ ∀ᶠ (i : ℕ) in atTop, ‖∑ l ∈ words i, wt l‖ ≤ Real.exp (c + -bound) ^ i
    filter_upwards [eventually_lt_of_limsup_lt a val_bd, eventually_gt_atTop 0] with n a b
    --> n : ℕ;  a : Real.log (partition n) / ↑n < c;  b : 0 < n
    --> ⊢ ‖∑ l ∈ words n, wt l‖ ≤ Real.exp (c + -bound) ^ n
    have := part_ge n
    --> this : 1 ≤ partition n
    rw [div_lt_iff₀' (by simpa), Real.log_lt_iff_lt_exp (by positivity), Real.exp_nat_mul] at a
    --> a : partition n < Real.exp c ^ n
    grw [← (part_eq n).1, z0, Real.norm_of_nonneg (by positivity), a, Real.exp_add, mul_pow]
  replace s : Summable wt := (summable_partition wt_nn (s := fun n => words n) (by simp)).2
    ⟨fun _ => .of_finite, by simpa only [tsum_subtype']⟩
  have f : ∑' l, ↟ (wt l) * (hf l * 1) ≠ ⊤ := ne_top_of_le_ne_top s.tsum_ofReal_ne_top
    (ENNReal.tsum_le_tsum fun l => by unfold hf; /-> l : List L  ⊢ ↟ (wt l) * ((if mc 0 l = 0 then 1 else 0) * 1) ≤ ↟ (wt l) -/ split_ifs <;> simp)
  refine (ENNReal.lt_add_right f one_ne_zero).not_ge ?_
  --> ⊢ ∑' (l : List L), ↟ (wt l) * (hf l * 1) + 1 ≤ ∑' (l : List L), ↟ (wt l) * (hf l * 1)
  conv_rhs => rw [renew, ← renew' H fun _ => 1]
  --> ⊢ … ≤ ∑' (l : List L), ↟ (wn l) * (hf l * 1) + ↟ (∑' (l : List L), wI l) * ∑' (u : List L), ↟ (wt u) * (hf u * 1)
  grw [← h, add_comm]
  --> ⊢ 1 + … ≤ … + ↟ 1 * …
  gcongr; swap; /-> ⊢ ∑' (l : List L), ↟ (wt l) * (hf l * 1) ≤ ↟ 1 * ∑' (u : List L), ↟ (wt u) * (hf u * 1) -/ simp
  --> ⊢ 1 ≤ ∑' (l : List L), ↟ (wn l) * (hf l * 1)
  grw [← ENNReal.le_tsum []]; /-> ⊢ 1 ≤ ↟ (wn []) * (hf [] * 1) -/ simp [wn, wt, nrp, Saw, hf, ↓card_ci]

theorem upper (H : FK) (h : ∑' l, wI l < 1) : Upper bound := by
  have b {f : List L → ℝ} (s : Summable f) (n : ∀ l, 0 ≤ f l) {g : _ → ℝ≥0∞} {c} (h : ∀ l, g l ≤ ↟ c) :
      ∑' l, ↟ (f l) * g l ≤ ↟ ((∑' l, f l) * c) := by
    grw [h, ENNReal.ofReal_mul (tsum_nonneg n), ENNReal.ofReal_tsum_of_nonneg n s, ENNReal.tsum_mul_right]
  let c (n) (l : List L) : ℝ≥0∞ := if l.length < n then 1 else 0
  have c1 (n l) : c n l ≤ 1 := ite_le_one le_rfl (by simp)
  have cl (n u l) : c (n + 1) (u ++ 0 :: l) ≤ c n u := by simp [c]; split_ifs <;> simp; /-> h✝¹ : u.length + (l.length + 1) ≤ n;  h✝ : ¬u.length < n  ⊢ False -/ omega
  have n0 : 0 ≤ ∑' l, wn l := tsum_nonneg wn_nn
  have i0 : 0 ≤ ∑' l, wI l := tsum_nonneg wI_nn
  rw [← sub_pos] at h
  --> h : 0 < 1 - ∑' (l : List L), wI l
  have A (n) : ∑' l, ↟ (wt l) * (hf l * c n l) ≤ ↟ ((∑' l, wn l) / (1 - ∑' l, wI l)) := by
    induction' n with n ih; /-> ⊢ ∑' (l : List L), ↟ (wt l) * (hf l * c 0 l) ≤ ↟ ((∑' (l : List L), wn l) / (1 - ∑' (l : List L), wI l)) -/ simp [c]
    --> ih : ∑' (l : List L), ↟ (wt l) * (hf l * c n l) ≤ ↟ ((∑' (l : List L), wn l) / (1 - ∑' (l : List L), wI l))
    --> ⊢ ∑' (l : List L), ↟ (wt l) * (hf l * c (n + 1) l) ≤ ↟ ((∑' (l : List L), wn l) / (1 - ∑' (l : List L), wI l))
    grw [renew, cl, ← renew' H, ih, b (wn_sum H) wn_nn (c := 1) fun l => by unfold hf; /-> l : List L  ⊢ (if mc 0 l = 0 then 1 else 0) * c (n + 1) l ≤ ↟ 1 -/ split_ifs <;> simp [c1],
      ← ENNReal.ofReal_mul i0, ← ENNReal.ofReal_add (by positivity) (by positivity)]
    --> ⊢ ↟ ((∑' (l : List L), wn l) * 1 + (∑' (l : List L), wI l) * …) ≤ ↟ ((∑' (l : List L), wn l) / (1 - ∑' (l : List L), wI l))
    gcongr; apply le_of_eq; field_simp; /-> ⊢ (∑' (l : List L), wn l) * (1 - ∑' (l : List L), wI l + ∑' (l : List L), wI l) = ∑' (l : List L), wn l -/ ring
  obtain ⟨B, B1, hB⟩ : ∃ B ≠ ⊤, ∀ n, ∑' l, ↟ (wt l) * c (n + 1) l ≤ B := by
    refine ⟨_, ?_, fun n => (renew _).trans_le (add_le_add (b (wn_sum H) wn_nn (c := 1) (by simp [c1]))
      (b (wh_sum H) wh_nn fun l => le_trans (by grw [cl]) (A n)))⟩
    --> ⊢ ↟ ((∑' (l : List L), wn l) * 1) + ↟ ((∑' (l : List L), wh l) * ((∑' (l : List L), wn l) / (1 - ∑' (l : List L), wI l))) ≠ ∞
    simp
  replace hB (n) : partition n * z0 ^ n ≤ B.toReal := by
    grw [← ENNReal.ofReal_le_iff_le_toReal B1, ← hB n, (part_eq n).1, ENNReal.ofReal_sum_of_nonneg fun _ _ => wt_nn _,
      ← ENNReal.sum_le_tsum (words n)]
    --> ⊢ ∑ i ∈ words n, ↟ (wt i) ≤ ∑ x ∈ words n, ↟ (wt x) * c (n + 1) x
    scongr l h; /-> l : List L;  h : l ∈ words n  ⊢ ↟ (wt l) ≤ ↟ (wt l) * c (n + 1) l -/ simp [c, mem_words.1 h]
  have t := (tendsto_const_div_atTop_nhds_zero_nat (Real.log B.toReal)).add_const bound
  --> t : Tendsto (fun x => Real.log B.toReal / ↑x + bound) atTop (𝓝 (0 + bound))
  refine (limsup_le_limsup ?_ (isCoboundedUnder_le_of_le _ fun n => div_nonneg (Real.log_nonneg (part_ge n)) n.cast_nonneg)
    t.isBoundedUnder_le).trans (by simp [t.limsup_eq])
  --> ⊢ (fun n => Real.log (partition n) / ↑n) ≤ᶠ[atTop] fun x => Real.log B.toReal / ↑x + bound
  filter_upwards [eventually_gt_atTop 0] with n b
  --> n : ℕ;  b : 0 < n  ⊢ Real.log (partition n) / ↑n ≤ Real.log B.toReal / ↑n + bound
  have := part_ge n
  --> this : 1 ≤ partition n
  kp
  --> left✝⁶ : 0 < z0;  left✝⁵ : 0 < keta;  left✝⁴ : 0 < kes;  left✝³ : 0 < klam;  left✝² : 1 ≤ tt
  --> left✝¹ : 1 ≤ ka;  left✝ : 1 ≤ kb;  right✝ : 1 ≤ CC
  grw [← hB n, Real.log_mul (by positivity) (by positivity)]
  --> ⊢ Real.log (partition n) / ↑n ≤ (Real.log (partition n) + Real.log (z0 ^ n)) / ↑n + bound
  simp [z0]; field_simp; /-> ⊢ Real.log (partition n) ≤ Real.log (partition n) + -(↑n * bound) + ↑n * bound -/ simp

end
end SA
end

section -- S.Strip

/-! Irreducible bridges as matrix elements. -/
namespace SA
noncomputable section
open Finset Numerics Problem Filter Topology
open scoped Classical
variable {l u : List L} {k N : ℕ} {y : ℤ} {D : Finset Ed}

def bare : Vec := fun w => if par w = od ∧ nz w = 1 then 1 else 0
lemma bare_cons (a w) : bare (a :: w) = (if a = 0 then bare w else 0) + if a = 2 then lv w else 0 := by
  rw [lv_eq (mem_words.2 rfl), dl]
  --> ⊢ bare (a :: w) = (if a = 0 then bare w else 0) + if a = 2 then if w = zs w.length then 1 else 0 else 0
  have := @nz_od w
  --> this : par w = od → nz w ≠ 0
  have : nz w = 0 → par w = 0 := fun h => by rw [nz_zero.1 h, par_zs]
  have h : nz (a :: w) = nz w + if a = 0 then 0 else 1 := by simp [nz, List.countP_cons]
  simp only [bare, h, ← nz_zero]
  --> ⊢ (if par (a :: w) = od ∧ (nz w + if a = 0 then 0 else 1) = 1 then 1 else 0) = (if a = 0 then if par w = od ∧ nz w = 1 then 1 else 0 else 0) + if a = 2 then if nz w = 0 then 1 else 0 else 0
  by_cases g : nz w = 0 <;> fin_cases a <;> simp +decide [g, this]
@[simp] lemma bare_nil : bare [] = 0 := if_neg (by decide)
@[simp] lemma lv_nil : lv [] = 1 := (rfl)
lemma lv_cons (a w) : lv (a :: w) = if a = 0 then lv w else 0 := by fin_cases a <;> simp [lv, lp, lphi]
lemma ms_bare (w) : ms z0 w * lv w = lv w ∧ ms z0 w * bare w = z0 * bare w := by
  induction' w with a w ih; /-> ⊢ ms z0 [] * lv [] = lv [] ∧ ms z0 [] * bare [] = ↑z0 * bare [] -/ simp [ms]
  --> a : L;  ih : ms z0 w * lv w = lv w ∧ ms z0 w * bare w = ↑z0 * bare w
  --> ⊢ ms z0 (a :: w) * lv (a :: w) = lv (a :: w) ∧ ms z0 (a :: w) * bare (a :: w) = ↑z0 * bare (a :: w)
  fin_cases a <;> simp [lv_cons, bare_cons, ms, cup, mu, mul_assoc, ih]
lemma lim_bare : Lim (pr z0 · bare bare) z0 := by
  have this (w) : bare w * bare w = bare w := by simp only [bare]; /-> ⊢ ((if par w = od ∧ nz w = 1 then 1 else 0) * if par w = od ∧ nz w = 1 then 1 else 0) = if par w = od ∧ nz w = 1 then 1 else 0 -/ grind
  simp only [pr, ms_bare, mul_assoc (z0 : ℂ), this, ← mul_sum]
  --> ⊢ Lim (fun x => ↑z0 * ∑ i ∈ words x, bare i) ↑z0
  refine .diff (by simp) (tendsto_const_nhds.congr fun n => ?_)
  --> n : ℕ  ⊢ ↑z0 = ↑z0 * ∑ i ∈ words (n + 1), bare i - ↑z0 * ∑ i ∈ words n, bare i
  simp +contextual only [sum_words, bare_cons, @lv_eq n]
  --> ⊢ ↑z0 = ↑z0 * ∑ x, ∑ x_1 ∈ words n, ((if x = 0 then bare x_1 else 0) + if x = 2 then dl (zs n) x_1 else 0) - ↑z0 * ∑ i ∈ words n, bare i
  simp [sum_add_distrib, dl, mul_add]

def Φb (k : ℕ) : Cut := fun x m => if x = 0 ∨ x = k + 1 then (0, if m = 1 then 1 else 0) else Φt x m
lemma pr_bare : pr z0 N bare (T z0 1 ((U z0 1 ^ k) bare)) = z0 * ∑ D ∈ AnS 0 (k + 1) N (k + 1), PW 0 (k + 1) N z0 1 (Φb k) D := by
  rw [← ZZ_b ⟨k.succ_pos, dvd_rfl, .inr rfl⟩, ZZ_open]
  --> ⊢ … = ↑z0 * ∑ w ∈ words N, (cutw (Φb k) * fun x w => if k.succ ∣ x → List.count 3 w = 0 ∧ (0 = 0 → x = 0 ∨ x = k.succ → List.count 1 w = 0) then 1 else 0) k.succ w * itr (fun x => std z0 fun x => ↑1) (cutw (Φb k) * fun x w => if k.succ ∣ x → List.count 3 w = 0 ∧ (0 = 0 → x = 0 ∨ x = k.succ → List.count 1 w = 0) then 1 else 0) 1 k.succ w
  generalize e : cutw (Φb k) * _ = φ
  --> φ : ℕ → Vec
  --> e : (cutw (Φb k) * fun x w => if k.succ ∣ x → List.count 3 w = 0 ∧ (0 = 0 → x = 0 ∨ x = k.succ → List.count 1 w = 0) then 1 else 0) = φ
  --> ⊢ … = ↑z0 * ∑ w ∈ words N, φ k.succ w * itr (fun x => std z0 fun x => ↑1) φ 1 k.succ w
  have a {x} (h : x = 0 ∨ x = k + 1) : φ x = bare := by
    have : k + 1 ∣ x := by rcases h with rfl | rfl <;> simp
    ext w
    --> w : List L  ⊢ φ x w = bare w
    simp [← e, cutw, Φb, h, ev, this]
    --> ⊢ (if List.count 3 w = 0 ∧ List.count 1 w = 0 then ↑(if List.countP st w = 1 then 0 ^ List.count 1 w else 0) else 0) = bare w
    clear * -
    induction' w with a w ih; /-> ⊢ (if List.count 3 [] = 0 ∧ List.count 1 [] = 0 then ↑(if List.countP st [] = 1 then 0 ^ List.count 1 [] else 0) else 0) = bare [] -/ simp
    --> a : L
    --> ih : (if List.count 3 w = 0 ∧ List.count 1 w = 0 then ↑(if List.countP st w = 1 then 0 ^ List.count 1 w else 0) else 0) = bare w
    --> ⊢ (if List.count 3 (a :: w) = 0 ∧ List.count 1 (a :: w) = 0 then ↑(if List.countP st (a :: w) = 1 then 0 ^ List.count 1 (a :: w) else 0) else 0) = bare (a :: w)
    rw [bare_cons, ← ih, lv, (@lp_eq 0 w).2]; clear ih
    --> ⊢ … = (if a = 0 then if List.count 3 w = 0 ∧ List.count 1 w = 0 then ↑(if List.countP st w = 1 then 0 ^ List.count 1 w else 0) else 0 else 0) + if a = 2 then ↑(0 ^ List.countP st w * 0 ^ List.count 1 w) else 0
    have : w.count 3 ≤ w.countP st := List.countP_mono_left (by simp +contextual)
    fin_cases a <;> simp [zero_pow_eq, -List.countP_eq_zero, apply_ite Complex.ofReal]; /-> ⊢ (if … then if List.countP st w = 0 then if List.count 1 w = 0 then 1 else 0 else 0 else 0) = if List.count 1 w = 0 then if List.countP st w = 0 then 1 else 0 else 0 -/ grind
  have b (x) (h : x ≤ k) : φ x * itr (sc 1) φ 1 x = (U z0 1 ^ x) bare ∧ ∀ w, par w ≠ od → (U z0 1 ^ x) bare w = 0 := by
    induction' x with x ih; /-> h : 0 ≤ k  ⊢ φ 0 * itr (sc 1) φ 1 0 = (U z0 1 ^ 0) bare ∧ ∀ (w : List L), par w ≠ od → (U z0 1 ^ 0) bare w = 0 -/ simp +contextual [a, itr, bare]
    --> ih : x ≤ k → φ x * itr (sc 1) φ 1 x = (U z0 1 ^ x) bare ∧ ∀ (w : List L), par w ≠ od → (U z0 1 ^ x) bare w = 0
    --> h : x + 1 ≤ k
    --> ⊢ φ (x + 1) * itr (sc 1) φ 1 (x + 1) = (U z0 1 ^ (x + 1)) bare ∧ ∀ (w : List L), par w ≠ od → (U z0 1 ^ (x + 1)) bare w = 0
    obtain ⟨p, q⟩ := ih (by omega)
    --> p : φ x * itr (sc 1) φ 1 x = (U z0 1 ^ x) bare
    --> q : ∀ (w : List L), par w ≠ od → (U z0 1 ^ x) bare w = 0
    rw [itr_succ, p, pow_succ']
    --> ⊢ φ (x + 1) * (T z0 fun x => 1) ((U z0 1 ^ x) bare) = (U z0 1 * U z0 1 ^ x) bare ∧ ∀ (w : List L), par w ≠ od → (U z0 1 * U z0 1 ^ x) bare w = 0
    refine ⟨.trans ?_ (tab_eq fun w h => (col_congr rfl fun u _ g => q u (by simpa [g])).trans (col_zero _ _)).symm,
      fun w h => if_neg fun g => h g.1⟩
    --> ⊢ φ (x + 1) * (T z0 fun x => 1) ((U z0 1 ^ x) bare) = tb * fun w => col (std z0 1) 0 ((U z0 1 ^ x) bare) 0 w
    congr 1; ext w
    --> w : List L  ⊢ φ (x + 1) w = tb w
    simp [← e, cutw, Φb, Nat.not_dvd_of_pos_of_lt x.succ_pos (Nat.succ_lt_succ h), Nat.ne_of_lt h, Φt]
  simp only [pr, ms_bare, mul_assoc (z0 : ℂ), ← mul_sum, ← (b k le_rfl).1, a (.inr rfl)]; /-> ⊢ ↑z0 * ∑ i ∈ words N, bare i * (T z0 1) (φ k * itr (sc 1) φ 1 k) i = ↑z0 * ∑ x ∈ words N, bare x * itr (fun x => std z0 fun x => ↑1) φ 1 k.succ x -/ rfl

def Br (k : ℕ) (l : List L) : Prop := Saw 0 0 l ∧ xe l = k ∧ mc 0 l = 0 ∧ mc (k + 1) l = 0
def R2 (y : ℤ) (l : List L) := insert (eg 0 (pos (0, y) l) 0) (Rs 0 (0, y) l)
lemma inR_iff : InR 0 (k + 1) (0, y) l ↔ mc 0 l = 0 ∧ mc (k + 1) l = 0 := by
  rw [InR, (add_right_surjective (0, y)).forall]
  --> ⊢ (∀ (x : ℤ × ℤ), red 0 (x + (0, y)) ∈ Vs 0 (0, y) l → Rg 0 (k + 1) (x + (0, y)).1) ↔ mc 0 l = 0 ∧ mc (↑k + 1) l = 0
  simp [-Prod.forall, Vs_tr, mc_zero, Rg, forall_and]
@[simp] lemma pos1 : (pos (0, y) l).1 = xe l := by simp [pos_eq (0, y), xe]

namespace Br
variable (h : Br k l)
include h
lemma saw (y : ℤ) : Saw 0 (0, y) l := Saw_tr.2 h.1
lemma es {e} (g : e ∈ Es 0 (0, y) l) : e.1 ≤ k ∧ (e.2.2 = false → e.1 ≠ 0) := by
  obtain ⟨s, d, rfl⟩ := In_eg (Es_In g)
  --> s : Site;  d : L;  g : eg 0 s d ∈ Es 0 (0, y) l
  --> ⊢ (eg 0 s d).1 ≤ ↑k ∧ ((eg 0 s d).2.2 = false → (eg 0 s d).1 ≠ 0)
  have := (eg_In.1 (Es_In g)).imp (inR_iff.2 h.2.2 _) (inR_iff.2 h.2.2 _)
  --> this : Rg 0 (k + 1) s.1 ∧ Rg 0 (k + 1) (s + step d).1
  fin_cases d <;> simp [eg, Rg] at this ⊢ <;> omega
lemma n1 (y) : eg 0 (0, y) 2 ∉ Es 0 (0, y) l := fun g => (h.es g).2 rfl rfl
lemma n2 (y) : eg 0 (pos (0, y) l) 0 ∉ Rs 0 (0, y) l := fun g => by
  --> ⊢ False
  have := (mem_insert.1 g).imp id h.es
  --> this : eg 0 (pos (0, y) l) 0 = eg 0 (0, y) 2 ∨ (eg 0 (pos (0, y) l) 0).1 ≤ ↑k ∧ ((eg 0 (pos (0, y) l) 0).2.2 = false → (eg 0 (pos (0, y) l) 0).1 ≠ 0)
  simp [eg, h.2.1] at this; /-> this : ↑k + 1 = 0 ∧ (pos (0, y) l).2 = y -/ omega
lemma deg (y) {s : Site} (r : Rg 0 (k + 1) s.1) : ok2 (pat 0 (R2 y l) s) ∧ (pat 0 (R2 y l) s ≠ ∅ ↔ s ∈ Vs 0 (0, y) l) := by
  apply of_deg
  --> ⊢ #(pat 0 (R2 y l) s) = 2 * ind (s ∈ Vs 0 (0, y) l)
  rw [R2, deg_ins (h.n2 y), (h.saw y).degR (h.n1 y)]
  --> ⊢ 2 * ind (red 0 s ∈ Vs 0 (0, y) l) + ind (red 0 s = red 0 ((0, y) + step 2)) + ind (red 0 s = red 0 (pos (0, y) l + step 0)) = 2 * ind (s ∈ Vs 0 (0, y) l)
  simp [Rg] at r
  --> r : 0 ≤ s.1 ∧ s.1 ≤ ↑k
  simp [add_assoc, ind, Prod.ext_iff, h.2.1]; /-> ⊢ (s.1 = -1 → ¬s.2 = y) ∧ (s.1 = ↑k + 1 → ¬s.2 = (pos (0, y) l).2) -/ omega
lemma cnt (y x) : cnt (R2 y l) x = mc x l + (if 0 = x then 1 else 0) + if k + 1 = x then 1 else 0 := by
  rw [R2, cnt_insert (h.n2 y), Rs, cnt_insert (h.n1 y), (h.saw y).cnt rfl]; /-> ⊢ ((mc x l + if (eg 0 (0, y) 2).1 = x ∧ (eg 0 (0, y) 2).2.2 = false then 1 else 0) + if (eg 0 (pos (0, y) l) 0).1 = x ∧ (eg 0 (pos (0, y) l) 0).2.2 = false then 1 else 0) = … -/ simp [eg, h.2.1]
lemma anc (y) : Anc 0 (k + 1) (k + 1) (R2 y l) := by
  have v : Val 0 (k + 1) (R2 y l) := fun s r => (h.deg y r).1
  have r := (@inR_iff l k y).2 h.2.2
  --> r : InR 0 (k + 1) (0, y) l
  refine ⟨v, fun F f w g => eq_empty_of_forall_notMem fun e he => ?_⟩
  --> F : Finset Ed;  f : F ⊆ R2 y l;  w : Val 0 (k + 1) F;  g : ∀ e ∈ F, e.2.2 = false → ¬↑(k + 1) ∣ e.1
  --> e : Ed;  he : e ∈ F  ⊢ False
  rcases mem_insert.1 (f he) with rfl | i
  --> he : eg 0 (pos (0, y) l) 0 ∈ F
  · exact g _ he rfl (by simp [eg, h.2.1])
  --> i : e ∈ Rs 0 (0, y) l
  · exact g _ (((v.conn w f r (subset_insert ..)).1 e i).1 he) rfl (dvd_zero _)
lemma pw (b : R2 y l ⊆ Bx 0 (k + 1) N) : 2 ^ (k + 1) * PW 0 (k + 1) N z0 1 (Φb k) (R2 y l) = wI l := by
  have r := (@inR_iff l k y).2 h.2.2
  --> r : InR 0 (k + 1) (0, y) l
  have c : Con 0 (k + 1) N (R2 y l) = In 0 (Vs 0 (0, y) l) \ Es 0 (0, y) l := by
    rw [Con, show occ _ _ _ _ = Vs 0 (0, y) l from ?_, R2, Rs, sdiff_insert_of_notMem, sdiff_insert_of_notMem]
    --> ⊢ eg 0 (0, y) 2 ∉ In 0 (Vs 0 (0, y) l)
    iterate 2 exact fun g => by simpa [Rg, h.2.1] using r _ (eg_In.1 g).2
    --> ⊢ occ 0 (k + 1) N (R2 y l) = Vs 0 (0, y) l
    ext s
    --> s : Site  ⊢ s ∈ occ 0 (k + 1) N (R2 y l) ↔ s ∈ Vs 0 (0, y) l
    have a := mem_occ (s := s) b; have c := r s; have d := @h.deg _ _ y s
    --> a : red 0 s ∈ occ 0 (k + 1) N (R2 y l) ↔ Rg 0 (k + 1) s.1 ∧ pat 0 (R2 y l) s ≠ ∅
    --> c : red 0 s ∈ Vs 0 (0, y) l → Rg 0 (k + 1) s.1
    --> d : Rg 0 (k + 1) s.1 → ok2 (pat 0 (R2 y l) s) ∧ (pat 0 (R2 y l) s ≠ ∅ ↔ s ∈ Vs 0 (0, y) l)
    rw [red0] at a c; clear * - a c d; /-> a : s ∈ occ 0 (k + 1) N (R2 y l) ↔ Rg 0 (k + 1) s.1 ∧ pat 0 (R2 y l) s ≠ ∅;  c : s ∈ Vs 0 (0, y) l → Rg 0 (k + 1) s.1 -/ tauto
  rw [PW, c, wC, wI, if_pos h.2.2.1, wh, if_pos (by rw [Top, h.2.1, h.2.2.2]), h.1.wn (o := (0, y)) rfl, nc, if_pos rfl,
    prod_range_succ, prod_range_succ']
  have z {i} (g : mc i l = 0) := Nat.eq_zero_of_add_eq_zero_right (((h.1.con (o := (0, y)) rfl).2 i).trans (IV_zero g))
  --> z : ∀ {i : ℤ}, mc i l = 0 → SA.cnt (In 0 (Vs 0 (0, y) l) \ Es 0 (0, y) l) i = 0  ⊢ (long)
  simp only [h.cnt]
  rw [R2, prod_insert (h.n2 y), Rs, prod_insert (h.n1 y), prod_eq_pow_card (b := z0) fun e g => by simp [uw, h.es g], (h.saw y).card]
  have n (i : ℕ) : (i : ℤ) + 1 ≠ 0 := by omega
  have m (i) (h : i < k) : i ≠ k ∧ k ≠ i := by omega
  simp +contextual [uw, eg, h.2, z, Φb, n, (n _).symm, fun i h => m i (mem_range.1 h), ev, Φt, -mem_range]
  ring
lemma inj {y'} (g : Br k u) (e : R2 y l = R2 y' u) : l = u ∧ y = y' := by
  have a : eg 0 (0, y') 2 ∈ R2 y l := by rw [e]; /-> ⊢ eg 0 (0, y') 2 ∈ R2 y' u -/ simp [R2, Rs]
  have b : eg 0 (pos (0, y') u) 0 ∈ R2 y l := e ▸ mem_insert_self ..
  simp only [R2, Rs, mem_insert] at a b
  --> a : eg 0 (0, y') 2 = eg 0 (pos (0, y) l) 0 ∨ eg 0 (0, y') 2 = eg 0 (0, y) 2 ∨ eg 0 (0, y') 2 ∈ Es 0 (0, y) l
  --> b : eg 0 (pos (0, y') u) 0 = eg 0 (pos (0, y) l) 0 ∨ eg 0 (pos (0, y') u) 0 = eg 0 (0, y) 2 ∨ eg 0 (pos (0, y') u) 0 ∈ Es 0 (0, y) l
  replace a := a.imp id (Or.imp id h.es); replace b := b.imp id (Or.imp id h.es)
  --> a : … ∨ eg 0 (0, y') 2 = eg 0 (0, y) 2 ∨ (eg 0 (0, y') 2).1 ≤ ↑k ∧ ((eg 0 (0, y') 2).2.2 = false → (eg 0 (0, y') 2).1 ≠ 0)
  --> b : … ∨ … ∨ (eg 0 (pos (0, y') u) 0).1 ≤ ↑k ∧ ((eg 0 (pos (0, y') u) 0).2.2 = false → (eg 0 (pos (0, y') u) 0).1 ≠ 0)
  simp [eg, h.2.1, g.2.1] at a b
  --> a : 0 = ↑k + 1 ∧ y' = (pos (0, y) l).2 ∨ y' = y
  --> b : (pos (0, y') u).2 = (pos (0, y) l).2 ∨ ↑k + 1 = 0 ∧ (pos (0, y') u).2 = y
  obtain rfl : y = y' := by omega
  --> ⊢ l = u ∧ y = y
  have p : pos (0, y) l = pos (0, y) u := Prod.ext (by simp [h.2.1, g.2.1]) (by omega)
  refine ⟨(h.saw y).inj (g.saw y) p ?_, rfl⟩
  --> ⊢ Es 0 (0, y) l = Es 0 (0, y) u
  rw [← erase_insert (h.n1 y), ← erase_insert (g.n1 y), ← Rs, ← Rs, ← erase_insert (h.n2 y), ← erase_insert (g.n2 y), ← R2, e, p]; /-> ⊢ ((R2 y u).erase (eg 0 (pos (0, y) u) 0)).erase (eg 0 (0, y) 2) = ((insert (eg 0 (pos (0, y) u) 0) (Rs 0 (0, y) u)).erase (eg 0 (pos (0, y) u) 0)).erase (eg 0 (0, y) 2) -/ rfl
end Br

lemma br_surj (h : D ∈ AnS 0 (k + 1) N (k + 1)) (p : PW 0 (k + 1) N z0 1 (Φb k) D ≠ 0) : ∃ l y, Br k l ∧ R2 y l = D := by
  obtain ⟨b, v, a⟩ := mem_AS.1 h
  --> b : D ⊆ Bx 0 (k + 1) N;  v : Val 0 (k + 1) D
  --> a : ∀ F ⊆ D, Val 0 (k + 1) F → (∀ e ∈ F, e.2.2 = false → ¬↑(k + 1) ∣ e.1) → F = ∅
  have c {x : ℕ} (h : x = 0 ∨ x = k + 1) : cnt D x = 1 := by
    contrapose p
    --> p : ¬cnt D ↑x = 1  ⊢ PW 0 (k + 1) N z0 1 (Φb k) D = 0
    rw [PW, wC, prod_eq_zero (i := x) (by simp [nc]; omega) (by simp [Φb, h, p, ev])]; /-> ⊢ (∏ e ∈ D, uw (k + 1) z0 1 e) * ((3 / 2) ^ #(Con 0 (k + 1) N D) * 0) = 0 -/ simp
  have c0 := c (.inl rfl); have c1 := c (.inr rfl)
  --> c0 : cnt D ↑0 = 1;  c1 : cnt D ↑(k + 1) = 1
  push_cast at c0 c1
  --> c0 : cnt D 0 = 1;  c1 : cnt D (↑k + 1) = 1
  obtain ⟨y, e⟩ : ∃ y, (0, y, false) ∈ D := by simpa [c0] using @cnt_zero D 0
  obtain ⟨l, ⟨s, sub, -, r⟩, g⟩ := v.trace (o := (0, y)) (by simp [Rg]) (by simpa [eg])
  --> l : List L
  --> g : red 0 (pos (0, y) l) = red 0 ((0, y) + step 2) ∨ ∃ d, eg 0 (pos (0, y) l) d ∈ D \ Rs 0 (0, y) l ∧ ¬Rg 0 (k + 1) (pos (0, y) l + step d).1
  --> s : Saw 0 (0, y) l;  sub : Rs 0 (0, y) l ⊆ D;  r : InR 0 (k + 1) (0, y) l
  have x := r _ pos_mem
  --> x : Rg 0 (k + 1) (pos (0, y) l).1
  simp [Rg, Prod.ext_iff] at x g
  --> x : 0 ≤ xe l ∧ xe l ≤ ↑k
  --> g : xe l = -1 ∧ (pos (0, y) l).2 = y ∨ ∃ d, (eg 0 (pos (0, y) l) d ∈ D ∧ eg 0 (pos (0, y) l) d ∉ Rs 0 (0, y) l) ∧ (0 ≤ xe l + (step d).1 → ↑k < xe l + (step d).1)
  obtain ⟨d, ⟨i, n⟩, g⟩ := g.resolve_left (by omega)
  --> d : L;  g : 0 ≤ xe l + (step d).1 → ↑k < xe l + (step d).1;  i : eg 0 (pos (0, y) l) d ∈ D
  --> n : eg 0 (pos (0, y) l) d ∉ Rs 0 (0, y) l
  have : ¬ (d = 2 ∧ xe l = 0) := fun h => n <| mem_insert.2 <| .inl <|
    card_le_one.1 c0.le _ (mem_filter.2 ⟨i, by simp [eg, h]⟩) _ (mem_filter.2 (by simpa [eg]))
  obtain ⟨rfl, x⟩ : d = 0 ∧ xe l = k := by fin_cases d <;> simp at g this ⊢ <;> omega
  have h : Br k l := ⟨Saw_tr.1 s, x, inR_iff.1 r⟩
  replace sub : R2 y l ⊆ D := insert_subset i sub
  refine ⟨l, y, h, sub.antisymm (sdiff_eq_empty_iff_subset.1 (a _ sdiff_subset (v.sdiff v (h.anc y).1 Subset.rfl sub) ?_))⟩
  --> ⊢ ∀ e ∈ D \ R2 y l, e.2.2 = false → ¬↑(k + 1) ∣ e.1
  rintro ⟨x, t, _⟩ e rfl g
  --> x t : ℤ;  e : (x, t, false) ∈ D \ R2 y l;  g : ↑(k + 1) ∣ (x, t, false).1  ⊢ False
  have m := mem_Bx.1 (b (sdiff_subset e))
  --> m : 0 ≤ (x, t, false).1 ∧ (x, t, false).1 < ↑(nc 0 (k + 1)) ∧ 0 ≤ (x, t, false).2.1 ∧ (x, t, false).2.1 < ↑N ∧ ((x, t, false).2.2 = true → (x, t, false).1 < ↑(k + 1) ∧ 0 < (x, t, false).2.1)
  simp [nc] at m
  --> m : 0 ≤ x ∧ x ≤ ↑k + 1 ∧ 0 ≤ t ∧ t < ↑N
  have := (seam m.1 (by omega)).1 g
  --> this : x = 0 ∨ x = ↑(k + 1)
  have u := @cnt_union (R2 y l) (D \ R2 y l) disjoint_sdiff x
  --> u : cnt (R2 y l ∪ D \ R2 y l) x = cnt (R2 y l) x + cnt (D \ R2 y l) x
  rw [union_sdiff_of_subset sub, h.cnt] at u
  --> u : cnt D x = ((mc x l + if 0 = x then 1 else 0) + if ↑k + 1 = x then 1 else 0) + cnt (D \ R2 y l) x
  refine cnt_zero.1 ?_ _ e
  --> ⊢ cnt (D \ R2 y l) x = 0
  rcases this with rfl | rfl <;> simp at u ⊢ <;> omega

theorem lim_J (H : FK) (k : ℕ) : Lim (pr z0 · bare (T z0 1 ((U z0 1 ^ k) bare)))
    (z0 / 2 ^ (k + 1) * (∑' l, if Br k l then wI l else 0 : ℝ)) := by
  let g (l) := if Br k l then wI l else 0
  let S (N : ℕ) (l) := {y ∈ Ico (0 : ℤ) N | R2 y l ⊆ Bx 0 (k + 1) N}
  have mS {N l y} : y ∈ S N l ↔ R2 y l ⊆ Bx 0 (k + 1) N := mem_filter.trans <| and_iff_right_of_imp fun h => by
    --> N : ℕ;  l : List L;  y : ℤ;  h : R2 y l ⊆ Bx 0 (k + 1) N  ⊢ y ∈ Ico 0 ↑N
    have := mem_Bx.1 (h (mem_insert_of_mem (mem_insert_self ..)))
    --> this : 0 ≤ (eg 0 (0, y) 2).1 ∧ (eg 0 (0, y) 2).1 < ↑(nc 0 (k + 1)) ∧ 0 ≤ (eg 0 (0, y) 2).2.1 ∧ (eg 0 (0, y) 2).2.1 < ↑N ∧ ((eg 0 (0, y) 2).2.2 = true → (eg 0 (0, y) 2).1 < ↑(k + 1) ∧ 0 < (eg 0 (0, y) 2).2.1)
    simp [eg] at this; /-> this : 0 < nc 0 (k + 1) ∧ 0 ≤ y ∧ y < ↑N -/ simp [this]
  have e (N) : 2 ^ (k + 1) * ∑ D ∈ AnS 0 (k + 1) N (k + 1), PW 0 (k + 1) N z0 1 (Φb k) D = ∑' l, #(S N l) * g l := by
    have f {ι : Type} (S : Finset ι) (f : ι → ℝ) := hasSum_subtype_iff_indicator.1 (S.hasSum f)
    --> f : ∀ {ι : Type} (S : Finset ι) (f : ι → ℝ), HasSum ((↑S).indicator f) (∑ b ∈ S, f b)
    simp only [← nsmul_eq_mul, ← sum_const, mul_sum]
    --> ⊢ ∑ i ∈ AnS 0 (k + 1) N (k + 1), 2 ^ (k + 1) * PW 0 (k + 1) N z0 1 (Φb k) i = ∑' (l : List L), ∑ _x ∈ S N l, g l
    have s {l y} (h : Set.indicator (S N l) (fun _ => g l) y ≠ 0) : Br k l ∧ R2 y l ⊆ Bx 0 (k + 1) N := by
      constructor <;> contrapose h <;> simp [g, mS, h]
    refine (HasSum.prod_fiberwise (f := fun p : List L × ℤ => Set.indicator (S N p.1) (fun _ => g p.1) p.2)
      ((hasSum_iff_hasSum_of_ne_zero_bij (fun p => R2 p.1.2 p.1.1) ?_ ?_ ?_).1
      (f (AnS 0 (k + 1) N (k + 1)) fun D => 2 ^ (k + 1) * PW 0 (k + 1) N z0 1 (Φb k) D)) fun l => f (S N l) fun _ => g l).tsum_eq.symm
    --> ⊢ Function.Injective fun p => R2 (↑p).2 (↑p).1
    · exact fun p q h => Subtype.ext (Prod.ext_iff.2 ((s p.2).1.inj (s q.2).1 h))
    --> ⊢ Function.support ((↑(AnS 0 (k + 1) N (k + 1))).indicator fun D => 2 ^ (k + 1) * PW 0 (k + 1) N z0 1 (Φb k) D) ⊆ Set.range fun p => R2 (↑p).2 (↑p).1
    · intro D h'
      --> D : Finset Ed
      --> h' : D ∈ Function.support ((↑(AnS 0 (k + 1) N (k + 1))).indicator fun D => 2 ^ (k + 1) * PW 0 (k + 1) N z0 1 (Φb k) D)
      --> ⊢ D ∈ Set.range fun p => R2 (↑p).2 (↑p).1
      obtain ⟨a, b⟩ := Set.indicator_apply_ne_zero.1 h'
      --> a : D ∈ ↑(AnS 0 (k + 1) N (k + 1))
      --> b : D ∈ Function.support fun D => 2 ^ (k + 1) * PW 0 (k + 1) N z0 1 (Φb k) D
      obtain ⟨l, y, h, rfl⟩ := br_surj a (right_ne_zero_of_mul b)
      --> l : List L;  y : ℤ;  h : Br k l
      --> h' : R2 y l ∈ Function.support ((↑(AnS 0 (k + 1) N (k + 1))).indicator fun D => 2 ^ (k + 1) * PW 0 (k + 1) N z0 1 (Φb k) D)
      --> a : R2 y l ∈ ↑(AnS 0 (k + 1) N (k + 1))
      --> b : R2 y l ∈ Function.support fun D => 2 ^ (k + 1) * PW 0 (k + 1) N z0 1 (Φb k) D
      --> ⊢ R2 y l ∈ Set.range fun p => R2 (↑p).2 (↑p).1
      replace a := (mem_AS.1 a).1
      --> a : R2 y l ⊆ Bx 0 (k + 1) N
      exact ⟨⟨(l, y), by simpa [mS, a, g, h, ← h.pw a] using b⟩, rfl⟩
    --> ⊢ ∀ (x : ↑(Function.support fun p => (↑(S N p.1)).indicator (fun x => g p.1) p.2)), (↑(AnS 0 (k + 1) N (k + 1))).indicator (fun D => 2 ^ (k + 1) * PW 0 (k + 1) N z0 1 (Φb k) D) (R2 (↑x).2 (↑x).1) = (↑(S N (↑x).1)).indicator (fun x_1 => g (↑x).1) (↑x).2
    · intro p
      --> p : ↑(Function.support fun p => (↑(S N p.1)).indicator (fun x => g p.1) p.2)
      --> ⊢ … … (R2 (↑p).2 (↑p).1) = (↑(S N (↑p).1)).indicator (fun x => g (↑p).1) (↑p).2
      obtain ⟨h, a⟩ := s p.2
      --> h : Br k (↑p).1;  a : R2 (↑p).2 (↑p).1 ⊆ Bx 0 (k + 1) N
      simp [mS, a, g, h, h.pw a, h.anc]
  have b (N l) : (#(S N l) / N : ℝ) ≤ 1 := div_le_one_of_le₀ (by grw [card_filter_le]; simp) (by simp)
  have := tendsto_tsum_of_dominated_convergence (𝓕 := atTop) (f := fun (N : ℕ) l => #(S N l) / N * g l) (g := g) (wI_sum H)
    (fun l => ?_) (.of_forall fun N l => by grw [norm_mul, Real.norm_of_nonneg (by positivity), b]; simp only [g]; /-> N : ℕ;  l : List L  ⊢ 1 * ‖if Br k l then wI l else 0‖ ≤ wI l -/ split_ifs <;> simp [wI_nn, abs_le])
  --> this : Tendsto (fun x => ∑' (k : List L), ↑(#(S x k)) / ↑x * g k) atTop (𝓝 (∑' (k : List L), g k))
  · refine (this.ofReal.const_mul _).congr fun N => ?_
    --> N : ℕ  ⊢ ↑z0 / 2 ^ (k + 1) * ↑(∑' (k : List L), ↑(#(S N k)) / ↑N * g k) = … N / ↑N
    simp only [div_mul_eq_mul_div, tsum_div_const, ← e, pr_bare]; push_cast; /-> ⊢ ↑z0 * ((2 ^ (k + 1) * ∑ i ∈ AnS 0 (k + 1) N (k + 1), ↑(PW 0 (k + 1) N z0 1 (Φb k) i)) / ↑N) / 2 ^ (k + 1) = (↑z0 * ∑ i ∈ AnS 0 (k + 1) N (k + 1), ↑(PW 0 (k + 1) N z0 1 (Φb k) i)) / ↑N -/ field_simp
  --> l : List L  ⊢ Tendsto (fun x => ↑(#(S x l)) / ↑x * g l) atTop (𝓝 (g l))
  by_cases h : Br k l; swap; /-> h : ¬Br k l -/ simp [g, h]
  --> h : Br k l
  have t := (tendsto_const_div_atTop_nhds_zero_nat (2 * l.length : ℝ)).const_sub 1
  --> t : Tendsto (fun x => 1 - 2 * ↑l.length / ↑x) atTop (𝓝 (1 - 0))
  rw [sub_zero] at t
  --> t : Tendsto (fun x => 1 - 2 * ↑l.length / ↑x) atTop (𝓝 1)
  refine (one_mul (g l) ▸ (t.squeeze' tendsto_const_nhds ?_ (.of_forall (b · l))).mul_const (g l) :)
  --> ⊢ ∀ᶠ (b : ℕ) in atTop, 1 - 2 * ↑l.length / ↑b ≤ ↑(#(S b l)) / ↑b
  filter_upwards [eventually_gt_atTop 0] with N n
  --> N : ℕ;  n : 0 < N  ⊢ 1 - 2 * ↑l.length / ↑N ≤ ↑(#(S N l)) / ↑N
  have : Ico (l.length : ℤ) (N - l.length) ⊆ S N l := fun y m => mS.2 <| by
    --> y : ℤ;  m : y ∈ Ico (↑l.length) (↑N - ↑l.length)  ⊢ R2 y l ⊆ Bx 0 (k + 1) N
    have v (l s) (h : s ∈ Vs 0 (0, y) l) : s.2 ≤ y + l.length ∧ y ≤ s.2 + l.length := by
      clear * - h
      induction' l with d l ih generalizing s <;> simp at h; /-> h : s = (0, y)  ⊢ s.2 ≤ y + ↑[].length ∧ y ≤ s.2 + ↑[].length -/ simp [h]
      --> d : L;  ih : ∀ s ∈ Vs 0 (0, y) l, s.2 ≤ y + ↑l.length ∧ y ≤ s.2 + ↑l.length
      --> h : s = pos (0, y) l + step d ∨ s ∈ Vs 0 (0, y) l
      --> ⊢ s.2 ≤ y + ↑(d :: l).length ∧ y ≤ s.2 + ↑(d :: l).length
      rcases h with rfl | h
      --> ⊢ (pos (0, y) l + step d).2 ≤ y + ↑(d :: l).length ∧ y ≤ (pos (0, y) l + step d).2 + ↑(d :: l).length
      · have := ih _ pos_mem; /-> this : (red 0 (pos (0, y) l)).2 ≤ y + ↑l.length ∧ y ≤ (red 0 (pos (0, y) l)).2 + ↑l.length -/ fin_cases d <;> simp at this ⊢ <;> omega
      --> h : s ∈ Vs 0 (0, y) l
      · have := ih _ h; simp; /-> this : s.2 ≤ y + ↑l.length ∧ y ≤ s.2 + ↑l.length  ⊢ s.2 ≤ y + (↑l.length + 1) ∧ y ≤ s.2 + (↑l.length + 1) -/ omega
    have := v l _ pos_mem
    --> this : (red 0 (pos (0, y) l)).2 ≤ y + ↑l.length ∧ y ≤ (red 0 (pos (0, y) l)).2 + ↑l.length
    simp at m this
    --> m : ↑l.length ≤ y ∧ y < ↑N - ↑l.length
    --> this : (pos (0, y) l).2 ≤ y + ↑l.length ∧ y ≤ (pos (0, y) l).2 + ↑l.length
    refine insert_subset ?_ (insert_subset ?_ fun e g => ?_)
    --> ⊢ eg 0 (pos (0, y) l) 0 ∈ Bx 0 (k + 1) N
    iterate 2 simp [mem_Bx, eg, nc, h.2.1]; omega
    --> e✝ : ∀ (N : ℕ), 2 ^ (k + 1) * ∑ D ∈ AnS 0 (k + 1) N (k + 1), PW 0 (k + 1) N z0 1 (Φb k) D = ∑' (l : List L), ↑(#(S N l)) * g✝ l
    --> e : Ed;  g : e ∈ Es 0 (0, y) l  ⊢ e ∈ Bx 0 (k + 1) N
    obtain ⟨s, d, rfl⟩ := In_eg (Es_In g)
    --> e : ∀ (N : ℕ), 2 ^ (k + 1) * ∑ D ∈ AnS 0 (k + 1) N (k + 1), PW 0 (k + 1) N z0 1 (Φb k) D = ∑' (l : List L), ↑(#(S N l)) * g✝ l
    --> s : Site;  d : L;  g : eg 0 s d ∈ Es 0 (0, y) l  ⊢ eg 0 s d ∈ Bx 0 (k + 1) N
    have p (s g) := And.intro (inR_iff.2 h.2.2 s g) (v _ _ g)
    --> p : ∀ (s : Site), red 0 s ∈ Vs 0 (0, y) l → Rg 0 (k + 1) s.1 ∧ (red 0 s).2 ≤ y + ↑l.length ∧ y ≤ (red 0 s).2 + ↑l.length
    have := (eg_In.1 (Es_In g)).imp (p _) (p _)
    --> this : (Rg 0 (k + 1) s.1 ∧ (red 0 s).2 ≤ y + ↑l.length ∧ y ≤ (red 0 s).2 + ↑l.length) ∧ Rg 0 (k + 1) (s + step d).1 ∧ (red 0 (s + step d)).2 ≤ y + ↑l.length ∧ y ≤ (red 0 (s + step d)).2 + ↑l.length
    fin_cases d <;> simp [eg, Rg, mem_Bx, nc] at this ⊢ <;> omega
  have := card_le_card this
  --> this : #(Ico (↑l.length) (↑N - ↑l.length)) ≤ #(S N l)
  simp at this
  --> this : N ≤ #(S N l) + l.length + l.length
  field_simp; rw [sub_le_iff_le_add]; norm_cast; /-> ⊢ N ≤ #(S N l) + 2 * l.length -/ omega

theorem key (H : FK) (G : FLd) {x A ε R} {ψ ρ : Vec} (h : CC < x * tt) (hb : bare = ψ - Tab ψ) (hρ : ρ = (2 : ℂ) • T z0 1 ψ - ψ)
    (e0 : 0 ≤ ε) (a : Good z0 tt x A ψ) (r : Good z0 tt x ε ρ) (hR : Lim (pr z0 · ψ ρ) R) :
    ‖z0 * (∑' l, wI l : ℝ) - z0 - R‖ ≤ (tt ^ 2 - 1) ^ 2 / tt ^ 3 * ε * Kt := by
  refine Apr.schur ⟨kpos.1, H.2.2.1.2.2.2.2, h, apriori H G⟩ (KK_sum H) hb hρ e0 a r lim_bare hR (lim_J H) ?_
  --> ⊢ HasSum (fun k => 2 ^ (k + 1) * (↑z0 / 2 ^ (k + 1) * ↑(∑' (l : List L), if Br k l then wI l else 0))) (↑z0 * ↑(∑' (l : List L), wI l))
  refine ((Complex.hasSum_ofReal.2 ((wI_sum H).hasSum.tsum_fiberwise fun l => (xe l).toNat)).mul_left _).congr_fun fun k => ?_
  --> k : ℕ  ⊢ … = ↑z0 * ↑(∑' (b : ↑((fun l => (xe l).toNat) ⁻¹' {k})), wI ↑b)
  rw [← mul_assoc, mul_div_cancel₀ _ (by simp), _root_.tsum_subtype]
  --> ⊢ ↑z0 * … = ↑z0 * ↑(∑' (x : List L), ((fun l => (xe l).toNat) ⁻¹' {k}).indicator wI x)
  congr! 4 with l
  --> l : List L  ⊢ (if Br k l then wI l else 0) = ((fun l => (xe l).toNat) ⁻¹' {k}).indicator wI l
  have := @Top.nn l
  --> this : Top l → 0 ≤ xe l
  simp [Set.indicator_apply, Br, wI, wh, wn, wt, Top] at this ⊢
  --> this : mc (xe l + 1) l = 0 → 0 ≤ xe l  ⊢ (long)
  clear H G; grind

end
end SA
end

section -- S.Mps


/-! Covariant matrix products are additive families. -/
namespace SA
noncomputable section
open Finset Matrix Numerics
attribute [default_instance 200] Matrix.instHMulOfFintypeOfMulOfAddCommMonoid

class Gd (ι : Type) where
  dg : ι → P
  fg : ι → Bool
export Gd (dg fg)
instance : Gd Bool := ⟨(if · then od else 0), id⟩
variable {ι κ ω : Type} {z : ℝ} {τ : ℕ → ℂ} {w : List L} {d d' : P}

def clm (X : ω → Mx ι κ) : Mx (ω × ι) κ := of fun p => X p.1 p.2
def rwm (X : ω → Mx κ ι) : Mx κ (ω × ι) := of fun i p => X p.1 i p.2
@[simp] lemma clm_T (X : ω → Mx ι κ) : (clm X)ᵀ = rwm fun a => (X a)ᵀ := rfl
@[simp] lemma rwm_T (X : ω → Mx ι κ) : (rwm X)ᵀ = clm fun a => (X a)ᵀ := rfl
@[simp] lemma clm0 {X : ω → Mx ι κ} : clm X = 0 ↔ ∀ v, X v = 0 := by simp [← Matrix.ext_iff, clm]
@[simp] lemma rwm0 {X : ω → Mx ι κ} : rwm X = 0 ↔ ∀ v, X v = 0 := by rw [← transpose_eq_zero, rwm_T]; /-> ⊢ (clm fun a => (X a)ᵀ) = 0 ↔ ∀ (v : ω), X v = 0 -/ simp
variable [Fintype ι] [DecidableEq ι]
lemma rw_cl {α} [Fintype α] (X : α → Mx κ ι) (Y : α → Mx ι ω) : rwm X * clm Y = ∑ a, X a * Y a := by
  ext; /-> i✝ : κ;  j✝ : ω  ⊢ (rwm X * clm Y) i✝ j✝ = (∑ a, X a * Y a) i✝ j✝ -/ simp [mul_apply, rwm, clm, Matrix.sum_apply, Fintype.sum_prod_type]
lemma cl_mul {α} (X : α → Mx κ ι) (Y : Mx ι ω) : clm X * Y = clm (X · * Y) := rfl
lemma mul_rw {α} (X : Mx κ ι) (Y : α → Mx ι ω) : X * rwm Y = rwm (X * Y ·) := rfl

def Dm (π : Sq ι) (s : ℂ) := π + s • (1 - π)
def fm (A : L → Sq ι) (π : Sq ι) (τ : ℕ → ℂ) : List L → Sq ι
  | [] => Dm π (τ 0)
  | a :: w => Dm π (τ (w.length + 1)) * A a * fm A π τ w
@[simp] def pd (A : L → Sq ι) : List L → Sq ι | [] => 1 | a :: w => A a * pd A w
variable {A : L → Sq ι} {π : Sq ι}
@[simp] lemma fm1 : fm A π 1 w = pd A w := by induction w <;> simp [fm, Dm, *]
lemma fm_top (h : τ w.length = 0) : ∃ X, fm A π τ w = π * X := by
  cases w <;> simp at h <;> simp [fm, Dm, h, mul_assoc]; /-> h : τ 0 = 0  ⊢ ∃ X, π = π * X -/ exact ⟨1, by simp⟩
lemma fm_bot (h : τ 0 = 0) : ∃ X, fm A π τ w = X * π := by
  induction' w with a w ih; /-> ⊢ ∃ X, fm A π τ [] = X * π -/ exact ⟨1, by simp [fm, Dm, h]⟩
  --> a : L;  ih : ∃ X, fm A π τ w = X * π  ⊢ ∃ X, fm A π τ (a :: w) = X * π
  obtain ⟨X, h⟩ := ih; /-> X : Sq ι;  h : fm A π τ w = X * π -/ exact ⟨_, by rw [fm, h, ← mul_assoc]⟩
lemma fm_app (u) : fm A π τ (u ++ w) - fm A π (shf w.length τ) u * fm A π τ w = 0 ∨ Dm π (τ w.length) * fm A π τ w ≠ fm A π τ w := by
  refine or_not_of_imp (fun h => ?_) |>.symm.symm
  --> h : Dm π (τ w.length) * fm A π τ w = fm A π τ w
  --> ⊢ fm A π τ (u ++ w) - fm A π (shf w.length τ) u * fm A π τ w = 0
  rw [sub_eq_zero]; /-> ⊢ fm A π τ (u ++ w) = fm A π (shf w.length τ) u * fm A π τ w -/ induction u <;> simp [fm, shf, mul_assoc, add_comm, add_left_comm, *]

variable [Gd ι] [Gd κ] [Gd ω]
instance : Gd (L × ι) := ⟨fun p => pa p.1 + dg p.2, (fg ·.2)⟩
def ig (i : ι) : P := dg i + dg (fg i)
def Gr (d : P) (X : Mx κ ω) := ∀ i j, X i j ≠ 0 → dg i = d + dg j ∧ fg j ≤ fg i
def up : Mx κ ω →ₗ[ℂ] Mx κ ω where
  toFun X := of fun i j => if fg i = fg j then X i j else 0
  map_add' _ _ := by ext; /-> i✝ : κ;  j✝ : ω  ⊢ of (fun i j => if fg i = fg j then (x✝¹ + x✝) i j else 0) i✝ j✝ = ((of fun i j => if fg i = fg j then x✝¹ i j else 0) + of fun i j => if fg i = fg j then x✝ i j else 0) i✝ j✝ -/ simp [ite_add_ite]
  map_smul' _ _ := by ext; /-> i✝ : κ;  j✝ : ω  ⊢ of (fun i j => if fg i = fg j then (x✝¹ • x✝) i j else 0) i✝ j✝ = ((RingHom.id ℂ) x✝¹ • of fun i j => if fg i = fg j then x✝ i j else 0) i✝ j✝ -/ simp
lemma up_apply (X : Mx κ ω) (i j) : up X i j = if fg i = fg j then X i j else 0 := rfl
def dz (g : P → ℤ) : Sq ι := diagonal fun i => g (ig i)

namespace Gr
variable {X X' : Mx κ ω}
lemma add (h : Gr d X) (g : Gr d X') : Gr d (X + X') := fun i j k => by_cases (h i j) fun e => g i j (by simpa [not_not.1 e] using k)
lemma smul (h : Gr d X) (c : ℂ) : Gr d (c • X) := fun i j k => h i j (right_ne_zero_of_mul k)
lemma sub (h : Gr d X) (g : Gr d X') : Gr d (X - X') := by simpa [sub_eq_add_neg] using h.add (g.smul (-1))
lemma diag (f : ι → ℂ) : Gr 0 (diagonal f) := by simp +contextual [Gr, diagonal]
lemma mul {X : Mx κ ι} {Y : Mx ι ω} (h : Gr d X) (g : Gr d' Y) {c} (e : d + d' = c := by simp) : Gr c (X * Y) := fun i j k => by
  --> ⊢ dg i = c + dg j ∧ fg j ≤ fg i
  obtain ⟨l, -, k⟩ := exists_ne_zero_of_sum_ne_zero k
  --> l : ι;  k : (fun j => X i j) l * (fun j_1 => Y j_1 j) l ≠ 0
  obtain ⟨a, b⟩ := (mul_ne_zero_iff.1 k).imp (h _ _) (g _ _)
  --> a : dg i = d + dg l ∧ fg l ≤ fg i;  b : dg l = d' + dg j ∧ fg j ≤ fg l
  exact ⟨by rw [a.1, b.1, ← e, add_assoc], b.2.trans a.2⟩
lemma um {X : Mx κ ι} {Y : Mx ι ω} (h : Gr d X) (g : Gr d' Y) : up (X * Y) = up X * up Y := by
  ext i j; simp only [up_apply, mul_apply, ite_sum_zero]
  --> i : κ;  j : ω
  --> ⊢ (∑ x, if fg i = fg j then X i x * Y x j else 0) = ∑ j_1, (if fg i = fg j_1 then X i j_1 else 0) * if fg j_1 = fg j then Y j_1 j else 0
  scongr l _
  --> l : ι;  a✝ : l ∈ univ
  --> ⊢ (if fg i = fg j then X i l * Y l j else 0) = (if fg i = fg l then X i l else 0) * if fg l = fg j then Y l j else 0
  by_cases a : X i l = 0; /-> a : X i l = 0 -/ simp [a]
  --> a : ¬X i l = 0
  by_cases b : Y l j = 0; /-> b : Y l j = 0 -/ simp [b]
  --> b : ¬Y l j = 0
  have a := (h _ _ a).2; have b := (g _ _ b).2
  --> a : fg l ≤ fg i;  b : fg j ≤ fg l
  revert a b; /-> a : ¬X i l = 0;  b : ¬Y l j = 0  ⊢ fg l ≤ fg i → fg j ≤ fg l → … -/ cases fg i <;> cases fg j <;> cases fg l <;> simp +decide
lemma ig (h : Gr d X) {i j} (k : up X i j ≠ 0) : ig i = d + ig j := by
  simp [up_apply] at k; /-> k : fg i = fg j ∧ ¬X i j = 0 -/ simp only [SA.ig, k.1, (h _ _ k.2).1, add_assoc]
lemma dz {X : Mx ι Bool} (h : Gr d X) (g) : dz g * up X = (g d : ℂ) • up X := by
  ext i j; simp [SA.dz]
  --> i : ι;  j : Bool  ⊢ g (SA.ig i) = g d ∨ up X i j = 0
  exact or_iff_not_imp_right.2 fun k => by rw [h.ig k, (by decide : ∀ j : Bool, SA.ig j = 0), add_zero]
lemma two {X : Sq Bool} (h : Gr d X) : X false true = 0 ∧ (d ≠ od → X true false = 0) ∧ ∀ k, d ≠ 0 → X k k = 0 :=
  ⟨by simpa +decide using h false true, not_imp_comm.1 fun k => by simpa [dg] using (h _ _ k).1.symm,
    fun k => not_imp_comm.1 (by simpa using h k k)⟩
lemma up0 {X : Sq Bool} (h : Gr 0 X) : up X = X := by
  ext (_ | _) (_ | _) <;> simp [up_apply, fg, h.two.1, h.two.2.1 od_ne.symm]
lemma D (h : Gr 0 π) (s) : Gr 0 (Dm π s) := h.add (((diag 1).sub h).smul s)
end Gr

variable {Z : Bool → Sq ι} {o p b X : Mx ι Bool} {q c : Mx Bool ι} {k : ℂ}
def Cov (A : L → Sq ι) (Z : Bool → Sq ι) := ∀ e a, Z e * A a = A (fl a) * dz (qf e · a) + A a * Z e * dz (qk · a)
def Ex (Z : Bool → Sq ι) (X Y : Mx ι Bool) := ∀ c : Mx Bool ι, c * Z false = 0 → c * X = c * Y
def Kv (Z : Bool → Sq ι) (o b : Mx ι Bool) := Gr 0 b ∧ (∀ e, Z e * up b = 0) ∧ Ex Z (up b) o
def Bv (Z : Bool → Sq ι) (o : Mx ι Bool) (c : Mx Bool ι) := Gr 0 c ∧ (∀ e, up c * Z e = 0) ∧ up c * o = 1
structure Sy (A : L → Sq ι) (Z : Bool → Sq ι) (o : Mx ι Bool) : Prop where
  gr : ∀ a, Gr (pa a) (A a)
  cov : Cov (fun a => up (A a)) Z
  ex : ∀ a, st a = false → Ex Z (up (A a) * o) (if a = 0 then o else 0)
lemma Cov.comm (h : Cov A Z) (e) {a} (k : st a = false) : Z e * A a = A a * Z e := by simpa [dz, k] using h e a
lemma Bv.one (h : Bv Z o c) (g : Kv Z o b) : c * b = 1 := by rw [← (h.1.mul g.1).up0, h.1.um g.1, g.2.2 _ (h.2.1 _), h.2.2]
lemma gr_fm (h : ∀ a, Gr (pa a) (A a)) (g : Gr 0 π) (τ w) : Gr (par w) (fm A π τ w) := by
  induction w; /-> ⊢ Gr (par []) (fm A π τ []) -/ exacts [g.D _, ((g.D _).mul (h _) rfl).mul ‹_›]

lemma Sy.vl (H : Sy A Z o) (hp : Kv Z o p) (hq : Bv Z o q) (hb : Kv Z o b) (hc : Bv Z o c) (τ n k) :
    Vl n (fun w => (c * fm A (p * q) τ w * b) k k) 1 := by
  have g : Gr 0 (p * q) := hp.1.mul hq.1
  have G := gr_fm H.gr g τ
  --> G : ∀ (w : List L), Gr (par w) (fm A (p * q) τ w)
  have D (s) : up (Dm (p * q) s) = Dm (up p * up q) s := by
    have : up (1 : Sq ι) = 1 := by ext i j; /-> i j : ι  ⊢ up 1 i j = 1 i j -/ by_cases h : i = j <;> simp [up_apply, h, one_apply]
    simp [Dm, hp.1.um hq.1, this]
  have C (e s) : Dm (up p * up q) s * Z e = Z e * Dm (up p * up q) s := by
    simp [Dm, mul_add, mul_sub, ← Matrix.mul_assoc, hp.2.1]; /-> ⊢ (up p * up q + s • (1 - up p * up q)) * Z e = s • Z e -/ simp [add_mul, sub_mul, Matrix.mul_assoc, hq.2.1]
  have E (s) (c : Mx Bool ι) (h : c * Z false = 0) : c * Dm (up p * up q) s * Z false = 0 ∧ c * Dm (up p * up q) s * o = c * o := by
    rw [Matrix.mul_assoc, C, ← Matrix.mul_assoc, h]
    --> ⊢ 0 * Dm (up p * up q) s = 0 ∧ c * Dm (up p * up q) s * o = c * o
    simp [Dm, Matrix.mul_assoc, Matrix.add_mul, Matrix.sub_mul, Matrix.mul_add, Matrix.mul_sub, hq.2.2, hp.2.2 c h]
  have S (a w) : up (fm A (p * q) τ (a :: w)) = Dm (up p * up q) (τ (w.length + 1)) * up (A a) * up (fm A (p * q) τ w) := by
    rw [fm, ((g.D _).mul (H.gr a) rfl).um (G w), (g.D _).um (H.gr a), D]
  have e (w) : (c * fm A (p * q) τ w * b) k k = (up c * up (fm A (p * q) τ w) * up b) k k := by
    rw [← hc.1.um (G w), ← (hc.1.mul (G w) rfl).um hb.1, up_apply, if_pos rfl]
  refine ⟨fun f w h => ?_, fun w h => ?_, fun w _ => ((hc.1.mul (G w) rfl).mul hb.1).two.2.2 k⟩ <;> simp only [e] <;> subst h
  --> f : Bool;  w : List L  ⊢ Q f al (fun w => (up c * up (fm A (p * q) τ w) * up b) k k) w = 0
  · suffices ∀ c : Mx Bool ι, Q f al (fun w => (c * up (fm A (p * q) τ w) * up b) k k) w = (c * Z f * (up (fm A (p * q) τ w) * up b)) k k by
      --> this : ∀ (c : Mx Bool ι), Q f al (fun w => (c * up (fm A (p * q) τ w) * up b) k k) w = (c * Z f * (up (fm A (p * q) τ w) * up b)) k k
      simp [this, hc.2.1]
    induction' w with a w ih <;> intro c
    --> hc : Bv Z o c✝
    --> e : ∀ (w : List L), (c✝ * fm A (p * q) τ w * b) k k = (up c✝ * up (fm A (p * q) τ w) * up b) k k
    --> ⊢ Q f al (fun w => (c * up (fm A (p * q) τ w) * up b) k k) [] = (c * Z f * (up (fm A (p * q) τ []) * up b)) k k
    · rw [fm, D, Matrix.mul_assoc, ← Matrix.mul_assoc (Z f), ← C]; /-> ⊢ Q f al (fun w => (c * up (fm A (p * q) τ w) * up b) k k) [] = (c * (Dm (up p * up q) (τ 0) * Z f * up b)) k k -/ simp [Q, Matrix.mul_assoc, hb.2.1]
    --> hc : Bv Z o c✝
    --> e : ∀ (w : List L), (c✝ * fm A (p * q) τ w * b) k k = (up c✝ * up (fm A (p * q) τ w) * up b) k k
    --> a : L
    --> ih : ∀ (c : Mx Bool ι), Q f al (fun w => (c * up (fm A (p * q) τ w) * up b) k k) w = (c * Z f * (up (fm A (p * q) τ w) * up b)) k k
    --> ⊢ Q f al … (a :: w) = (c * Z f * (up (fm A (p * q) τ (a :: w)) * up b)) k k
    have := ((G w).mul hb.1 (add_zero _)).dz
    --> this : ∀ (g : P → ℤ), dz g * up (fm A (p * q) τ w * b) = ↑(g (par w)) • up (fm A (p * q) τ w * b)
    rw [(G w).um hb.1] at this
    --> this : ∀ (g : P → ℤ), dz g * (up (fm A (p * q) τ w) * up b) = ↑(g (par w)) • (up (fm A (p * q) τ w) * up b)
    rw [Q, Q_congr (y := fun u => (c * up (fm A (p * q) τ (a :: u)) * up b) k k) fun u h => by rw [S, h]]
    --> ⊢ ↑(al w.length).toNat * ↑(qf f (par w) a) * (c * up (fm A (p * q) τ (fl a :: w)) * up b) k k + ↑(qk (par w) a) * Q f al (fun u => (c * (Dm (up p * up q) (τ (w.length + 1)) * up (A a) * up (fm A (p * q) τ u)) * up b) k k) w = …
    simp only [S, ← Matrix.mul_assoc, ih]
    --> ⊢ … * (c * Dm (up p * up q) (τ (w.length + 1)) * up (A (fl a)) * up (fm A (p * q) τ w) * up b) k k + ↑(qk (par w) a) * (c * Dm (up p * up q) (τ (w.length + 1)) * up (A a) * Z f * up (fm A (p * q) τ w) * up b) k k = (c * Z f * Dm (up p * up q) (τ (w.length + 1)) * up (A a) * up (fm A (p * q) τ w) * up b) k k
    rw [Matrix.mul_assoc c (Z f), ← C, Matrix.mul_assoc c (_ * _), mul_assoc _ (Z f), H.cov]
    --> ⊢ … = (c * (Dm (up p * up q) (τ (w.length + 1)) * (((fun a => up (A a)) (fl a) * dz fun x => qf f x a) + (fun a => up (A a)) a * Z f * dz fun x => qk x a)) * up (fm A (p * q) τ w) * up b) k k
    simp [Matrix.mul_assoc, Matrix.add_mul, Matrix.mul_add, this]
  --> w : List L
  --> ⊢ SA.mk al w = false → (up c * up (fm A (p * q) τ w) * up b) k k = if w = zs w.length then 1 else 0
  suffices ∀ c : Mx Bool ι, c * Z false = 0 → SA.mk al w = false → c * up (fm A (p * q) τ w) * up b = if w = zs w.length then c * o else 0 by
    --> this : ∀ (c : Mx Bool ι), c * Z false = 0 → SA.mk al w = false → c * up (fm A (p * q) τ w) * up b = if w = zs w.length then c * o else 0
    intro h; rw [this _ (hc.2.1 _) h, hc.2.2]; /-> h : SA.mk al w = false  ⊢ (if w = zs w.length then 1 else 0) k k = if w = zs w.length then 1 else 0 -/ split_ifs <;> simp
  induction' w with a w ih <;> intro c h m
  --> hc : Bv Z o c✝
  --> e : ∀ (w : List L), (c✝ * fm A (p * q) τ w * b) k k = (up c✝ * up (fm A (p * q) τ w) * up b) k k
  --> h : c * Z false = 0;  m : SA.mk al [] = false
  --> ⊢ c * up (fm A (p * q) τ []) * up b = if [] = zs [].length then c * o else 0
  · simp [fm, D, hb.2.2 _ (E _ c h).1, E _ c h, zs]
  --> hc : Bv Z o c✝
  --> e : ∀ (w : List L), (c✝ * fm A (p * q) τ w * b) k k = (up c✝ * up (fm A (p * q) τ w) * up b) k k
  --> a : L
  --> ih : ∀ (c : Mx Bool ι), c * Z false = 0 → SA.mk al w = false → c * up (fm A (p * q) τ w) * up b = if w = zs w.length then c * o else 0
  --> h : c * Z false = 0;  m : SA.mk al (a :: w) = false
  --> ⊢ c * up (fm A (p * q) τ (a :: w)) * up b = if a :: w = zs (a :: w).length then c * o else 0
  simp at m
  --> m : st a = false ∧ SA.mk al w = false
  simp only [S, ← Matrix.mul_assoc]
  --> ⊢ c * Dm (up p * up q) (τ (w.length + 1)) * up (A a) * up (fm A (p * q) τ w) * up b = …
  rw [ih _ (by rw [Matrix.mul_assoc, ← H.cov.comm _ m.1, ← Matrix.mul_assoc, (E _ c h).1]; simp) m.2, Matrix.mul_assoc, H.ex a m.1 _ (E _ c h).1]
  --> ⊢ (if w = zs w.length then … * if a = 0 then o else 0 else 0) = …
  by_cases k : a = 0 <;> simp [zs_succ, k, E _ c h]

def fa (A : L → Sq ι) (π : Sq ι) (c : Mx Bool ι) (b : Mx ι Bool) : Fam := fun τ w => (c * fm A π τ w * b) true false
lemma Sy.ad (H : Sy A Z o) (hp : Kv Z o p) (hq : Bv Z o q) (hb : Kv Z o b) (hc : Bv Z o c) : Ad (fa A (p * q) c b) := by
  have G (τ w) := Gr.two (d := par w) ((hc.1.mul (gr_fm H.gr (hp.1.mul hq.1) τ w) rfl).mul hb.1)
  --> G : ∀ (τ : ℕ → ℂ) (w : List L), (c * fm A (p * q) τ w * b) false true = 0 ∧ (par w ≠ od → (c * fm A (p * q) τ w * b) true false = 0) ∧ ∀ (k : Bool), par w ≠ 0 → (c * fm A (p * q) τ w * b) k k = 0
  refine ⟨fun τ w => (G τ w).2.1, fun w => ?_, fun τ n h => ?_⟩
  --> w : List L  ⊢ Poly fun x => fa A (p * q) c b x w
  · suffices ∀ i j, Poly (fm A (p * q) · w i j) from .sum fun _ => .mul (.sum fun _ => .mul (.const _) (this ..)) (.const _)
    --> ⊢ ∀ (i j : ι), Poly fun x => fm A (p * q) x w i j
    have D (n i j) : Poly fun τ => Dm (p * q) (τ n) i j := .add (.const _) (.mul (.var _) (.const _))
    induction' w with a w ih; /-> ⊢ ∀ (i j : ι), Poly fun x => fm A (p * q) x [] i j -/ exact D 0
    --> a : L;  ih : ∀ (i j : ι), Poly fun x => fm A (p * q) x w i j
    --> ⊢ ∀ (i j : ι), Poly fun x => fm A (p * q) x (a :: w) i j
    exact fun i j => .sum fun _ => .mul (.sum fun _ => .mul (D ..) (.const _)) (ih ..)
  --> τ : ℕ → ℂ;  n : ℕ;  h : τ n = 0
  --> ⊢ Sp n (fa A (p * q) c b τ) (fa A (p * q) c b (shf n τ)) (fa A (p * q) c b τ)
  have e (u w) (hw : w.length = n) : c * fm A (p * q) τ (u ++ w) * b = c * fm A (p * q) (shf n τ) u * b * (c * fm A (p * q) τ w * b) := by
    subst hw
    --> h : τ w.length = 0
    --> ⊢ c * fm A (p * q) τ (u ++ w) * b = c * fm A (p * q) (shf w.length τ) u * b * (c * fm A (p * q) τ w * b)
    obtain ⟨X, x⟩ := fm_top (A := A) (π := p * q) h
    --> X : Sq ι;  x : fm A (p * q) τ w = p * q * X
    obtain ⟨Y, y⟩ := fm_bot (A := A) (π := p * q) (w := u) (τ := shf w.length τ) h
    --> Y : Sq ι;  y : fm A (p * q) (shf w.length τ) u = Y * (p * q)
    have i {c b} (h : Bv Z o c) (g : Kv Z o b) {κ} (X : Mx κ Bool) : X * c * b = X := by rw [Matrix.mul_assoc, h.one g]; /-> ⊢ X * 1 = X -/ simp
    rw [sub_eq_zero.1 ((fm_app u).resolve_right _)] <;> simp [x, y, h, Dm, ← Matrix.mul_assoc, i, hp, hq, hb, hc]
  refine ⟨fun u k => ((H.vl hp hq hb hc τ n false).smul _).congr (fun w l => ?_) (mul_one _).symm,
    fun m w l k => ((H.vl hp hq hb hc (shf n τ) m true).smul _).congr (fun u _ => ?_) (mul_one _).symm, fun u w l k k' => ?_⟩
  --> u : List L;  k : par u = od;  w : List L;  l : w.length = n
  --> ⊢ fa A (p * q) c b τ (u ++ w) = fa A (p * q) c b (shf n τ) u * (c * fm A (p * q) τ w * b) false false
  all_goals rw [fa, e u w l, mul_apply, Fintype.sum_bool]
  --> ⊢ (c * fm A (p * q) (shf n τ) u * b) true true * (c * fm A (p * q) τ w * b) true false + (c * fm A (p * q) (shf n τ) u * b) true false * … = fa A (p * q) c b (shf n τ) u * (c * fm A (p * q) τ w * b) false false
  · simp [fa, (G _ u).2.2 true, k]
  --> m : ℕ;  k : par w = od;  x✝ : u.length = m
  --> ⊢ (c * fm A (p * q) (shf n τ) u * b) true true * (c * fm A (p * q) τ w * b) true false + (c * fm A (p * q) (shf n τ) u * b) true false * … = fa A (p * q) c b τ w * (c * fm A (p * q) (shf n τ) u * b) true true
  · simp [fa, (G _ w).2.2 false, k, mul_comm]
  --> k : par u ≠ od;  k' : par w ≠ od
  --> ⊢ (c * fm A (p * q) (shf n τ) u * b) true true * (c * fm A (p * q) τ w * b) true false + (c * fm A (p * q) (shf n τ) u * b) true false * … = 0
  · simp [(G _ _).2.1 k, (G _ _).2.1 k']

def Mb (A : L → Sq ι) (a v u : L) : Sq ι := ∑ b, (mu z0 b * mu z0 u) • (dz (gate · v a b u) * A b)
def Mm (A : L → Sq ι) (a : L) : Sq (L × ι) := clm fun v => rwm (Mb A a v)
def sk (p : P) (v : L) : ℤ := if st v then sg p.2 else 1
def Zb (Z : Bool → Sq ι) (e : Bool) (v u : L) : Sq ι :=
  (if u = v then dz (sk · v) * Z e else 0) - if u = fl v then dz (sk · v) * dz (qf e · u) else 0
def ZM (Z : Bool → Sq ι) (e : Bool) : Sq (L × ι) := clm fun v => rwm (Zb Z e v)
lemma ig2 (i : ι) : (ig i).2 = (dg i).2 := by rw [ig]; /-> ⊢ (dg i + dg (fg i)).2 = (dg i).2 -/ cases fg i <;> simp [dg, od]
lemma ig_pr (v : L) (i : ι) : ig (v, i) = pa v + ig i := add_assoc ..
lemma up_M (a) : up (Mm A a) = Mm (fun a => up (A a)) a := by
  ext; /-> i✝ j✝ : L × ι  ⊢ up (Mm A a) i✝ j✝ = Mm (fun a => up (A a)) a i✝ j✝ -/ simp [up_apply, Mm, clm, rwm, Mb, Matrix.sum_apply, dz, fg]
lemma gr_cl {X : L → Mx ι κ} (h : ∀ v, Gr (pa v + d) (X v)) : Gr d (clm X) := fun i j k =>
  (h _ _ _ k).imp_left fun h => by simp only [dg, h]; /-> ⊢ pa i.1 + (pa i.1 + d + dg j) = d + dg j -/ exact (by decide : ∀ a b c : P, a + (a + b + c) = b + c) _ _ _
lemma gr_rw {X : L → Mx κ ι} (h : ∀ v, Gr (pa v + d) (X v)) : Gr d (rwm X) := fun i j k =>
  (h _ _ _ k).imp_left fun h => by simp only [dg, h]; /-> ⊢ pa j.1 + d + dg j.2 = d + (pa j.1 + dg j.2) -/ ring
lemma gr_M (h : ∀ a, Gr (pa a) (A a)) (a) : Gr (pa a) (Mm A a) := gr_cl fun v => gr_rw fun u i j k => by
  --> ⊢ dg i = pa u + (pa v + pa a) + dg j ∧ fg j ≤ fg i
  rw [Mb, Matrix.sum_apply] at k
  --> k : ∑ c, ((mu z0 c * mu z0 u) • ((dz fun x => gate x v a c u) * A c)) i j ≠ 0
  obtain ⟨b, -, k⟩ := exists_ne_zero_of_sum_ne_zero k
  --> b : L;  k : ((mu z0 b * mu z0 u) • ((dz fun x => gate x v a b u) * A b)) i j ≠ 0
  simp [dz] at k
  --> k : (¬mu z0 b = 0 ∧ ¬mu z0 u = 0) ∧ ¬gate (ig i) v a b u = 0 ∧ ¬A b i j = 0
  simpa only [gate_par _ _ _ _ _ k.2.1, add_comm (pa u), P_add] using h b _ _ k.2.2
def Hg (d : P) (X : Sq ι) := ∀ g, dz g * X = X * dz fun p => g (d + p)
lemma Gr.hg {X : Sq ι} (h : Gr d X) : Hg d (up X) := fun g => by
  --> ⊢ SA.dz g * up X = up X * SA.dz fun p => g (d + p)
  ext i j; by_cases k : up X i j = 0 <;> simp [SA.dz]; simp [k]; /-> i j : ι;  k : ¬up X i j = 0  ⊢ ↑(g (SA.ig i)) * up X i j = up X i j * ↑(g (d + SA.ig j)) -/ rw [h.ig k, mul_comm]
lemma eq_fl : ∀ a b, a = fl b ↔ b = fl a := by decide
lemma ZM_cl (e) (X : L → Mx ι κ) : ZM Z e * clm X = clm fun v => dz (sk · v) * (Z e * X v - dz (qf e · (fl v)) * X (fl v)) := by
  simp [ZM, cl_mul, rw_cl, Zb, Matrix.sub_mul, fun Y : Mx ι κ => apply_ite fun X : Sq ι => X * Y, Matrix.mul_sub, Matrix.mul_assoc]
lemma rw_ZM (e) (X : L → Mx κ ι) : rwm X * ZM Z e = rwm fun v => X v * (dz (sk · v) * Z e) - X (fl v) * (dz (sk · (fl v)) * dz (qf e · v)) := by
  rw [show ZM Z e = rwm fun u => clm (Zb Z e · u) from rfl, mul_rw]
  --> ⊢ (rwm fun x => rwm X * clm fun x_1 => Zb Z e x_1 x) = …
  congr! with u
  --> u : L
  --> ⊢ (rwm X * clm fun x => Zb Z e x u) = X u * ((dz fun x => sk x u) * Z e) - X (fl u) * ((dz fun x => sk x (fl u)) * dz fun x => qf e x u)
  simp [rw_cl, Zb, Matrix.mul_sub, fun X : Mx κ ι => apply_ite fun Y : Sq ι => X * Y, eq_fl u]

lemma Cov.M (h : Cov A Z) (a : ∀ a, Hg (pa a) (A a)) (z : ∀ e, Hg 1 (Z e)) : Cov (Mm A) (ZM Z) := by
  intro e c
  --> e : Bool;  c : L
  --> ⊢ ZM Z e * Mm A c = (Mm A (fl c) * dz fun x => qf e x c) + Mm A c * ZM Z e * dz fun x => qk x c
  have k (b X) := congr($(h e b) * X)
  --> k : ∀ (b : L) (X : Matrix ι ι ℂ), Z e * A b * X = ((A (fl b) * dz fun x => qf e x b) + A b * Z e * dz fun x => qk x b) * X
  have a' (b g X) := congr($(a b g) * X)
  --> a' : ∀ (b : L) (g : P → ℤ) (X : Sq ι), dz g * A b * X = (A b * dz fun p => g (pa b + p)) * X
  have z' (g X) := congr($(z e g) * X)
  --> z' : ∀ (g : P → ℤ) (X : Sq ι), dz g * Z e * X = (Z e * dz fun p => g (1 + p)) * X
  simp only [mul_assoc, add_mul] at k a' z'
  --> k : ∀ (b : L) (X : Matrix ι ι ℂ), Z e * (A b * X) = A (fl b) * ((dz fun x => qf e x b) * X) + A b * (Z e * ((dz fun x => qk x b) * X))
  --> a' : ∀ (b : L) (g : P → ℤ) (X : Sq ι), dz g * (A b * X) = A b * ((dz fun p => g (pa b + p)) * X)
  --> z' : ∀ (g : P → ℤ) (X : Sq ι), dz g * (Z e * X) = Z e * ((dz fun p => g (1 + p)) * X)
  simp only [Mm, ZM_cl, cl_mul _ (ZM Z e), rw_ZM, mul_rw, show ∀ X Y : L → Sq ι, rwm X - rwm Y = rwm fun a => X a - Y a from fun _ _ => rfl]
  --> ⊢ (clm fun v => rwm fun x => (dz fun x => sk x v) * (Z e * Mb A c v x - (dz fun x => qf e x (fl v)) * Mb A c (fl v) x)) = ((clm fun v => rwm (Mb A (fl c) v)) * dz fun x => qf e x c) + (clm fun x => rwm fun v => Mb A c x v * ((dz fun x => sk x v) * Z e) - Mb A c x (fl v) * ((dz fun x => sk x (fl v)) * dz fun x => qf e x v)) * dz fun x => qk x c
  ext ⟨v, i⟩ ⟨u, j⟩
  --> v : L;  i : ι;  u : L;  j : ι  ⊢ clm (fun v => …) (v, i) (u, j) = (… + …) (v, i) (u, j)
  simp only [Mb, mul_sub, mul_sum, sum_mul, mul_smul_comm, smul_mul_assoc, mul_assoc, a _ _, z _ _, a', z', k, mul_add, clm, rwm]
  simp only [← mul_assoc]
  simp only [dz, mul_diagonal, of_apply, Matrix.add_apply, Matrix.sub_apply, Matrix.sum_apply, Matrix.smul_apply, smul_add, sum_add_distrib, ig_pr]
  rw [← sum_fl]
  have m (a) : mu z0 (fl a) = mu z0 a := by rw [← mu_sh, sh_fl, mu_sh]
  simp only [← sum_add_distrib, ← sum_sub_distrib, sum_mul, fl_fl, m, Complex.real_smul]
  scongr b _
  --> b : L;  a✝ : b ∈ univ  ⊢ (long)
  obtain ⟨x, y⟩ := (by decide +kernel : ∀ e p v c b u,
    qk p b * sk (1 + (pa b + p)) v * gate (pa b + p) v c b u = gate (pa b + (1 + p)) v c b u * sk (1 + p) u * qk (pa u + p) c ∧
    qf e p (fl b) * sk (pa b + p) v * gate (pa (fl b) + p) v c (fl b) u - sk (pa b + p) v * qf e (pa b + p) (fl v) * gate (pa b + p) (fl v) c b u =
    gate (pa b + p) v (fl c) b u * qf e (pa u + p) c - gate (pa b + p) v c b (fl u) * sk p (fl u) * qf e p u * qk (pa u + p) c) e (ig j) v c b u
  --> x : qk (ig j) b * sk (1 + (pa b + ig j)) v * gate (pa b + ig j) v c b u = gate (pa b + (1 + ig j)) v c b u * sk (1 + ig j) u * qk (pa u + ig j) c
  --> y : qf e (ig j) (fl b) * sk (pa b + ig j) v * gate (pa (fl b) + ig j) v c (fl b) u - sk (pa b + ig j) v * qf e (pa b + ig j) (fl v) * gate (pa b + ig j) (fl v) c b u = gate (pa b + ig j) v (fl c) b u * qf e (pa u + ig j) c - gate (pa b + ig j) v c b (fl u) * sk (ig j) (fl u) * qf e (ig j) u * qk (pa u + ig j) c
  --> ⊢ (long)
  apply_fun Int.cast (R := ℂ) at x y; push_cast [add_left_comm (1 : P)] at x y ⊢
  --> x : ↑(qk (ig j) b) * ↑(sk (pa b + (1 + ig j)) v) * ↑(gate (pa b + ig j) v c b u) = ↑(gate (pa b + (1 + ig j)) v c b u) * ↑(sk (1 + ig j) u) * ↑(qk (pa u + ig j) c)
  --> y : ↑(qf e (ig j) (fl b)) * ↑(sk (pa b + ig j) v) * ↑(gate (pa (fl b) + ig j) v c (fl b) u) - ↑(sk (pa b + ig j) v) * ↑(qf e (pa b + ig j) (fl v)) * ↑(gate (pa b + ig j) (fl v) c b u) = ↑(gate (pa b + ig j) v (fl c) b u) * ↑(qf e (pa u + ig j) c) - ↑(gate (pa b + ig j) v c b (fl u)) * ↑(sk (ig j) (fl u)) * ↑(qf e (ig j) u) * ↑(qk (pa u + ig j) c)
  --> ⊢ (long)
  linear_combination mu z0 b * mu z0 u * (x * (A b * Z e) i j + y * A b i j)

lemma Ex.M (z : Hg 1 (Z false)) {X : L → Mx ι Bool} (h : ZM Z false * clm X = 0) (a : Ex Z (X 0) o) (b : Ex Z (X 1) 0) :
    Ex (ZM Z) (clm X) (clm (Pi.single (0 : L) o)) := by
  intro c k
  --> c : Mx Bool (L × ι);  k : c * ZM Z false = 0  ⊢ c * clm X = c * clm (Pi.single 0 o)
  obtain ⟨c, rfl⟩ : ∃ d, c = rwm d := ⟨fun v i j => c i (v, j), rfl⟩
  --> ⊢ rwm c * clm X = rwm c * clm (Pi.single 0 o)
  rw [ZM_cl] at h; rw [rw_ZM, rwm0] at k
  --> h : (clm fun v => (dz fun x => sk x v) * (Z false * X v - (dz fun x => qf false x (fl v)) * X (fl v))) = 0
  --> k : ∀ (v : L), c v * ((dz fun x => sk x v) * Z false) - c (fl v) * ((dz fun x => sk x (fl v)) * dz fun x => qf false x v) = 0
  replace h := clm0.1 h 3
  --> h : (dz fun x => sk x 3) * (Z false * X 3 - (dz fun x => qf false x (fl 3)) * X (fl 3)) = 0
  have k0 := k 0; have k1 := k 1; have k2 := k 2
  --> k0 : c 0 * ((dz fun x => sk x 0) * Z false) - c (fl 0) * ((dz fun x => sk x (fl 0)) * dz fun x => qf false x 0) = 0
  --> k1 : c 1 * ((dz fun x => sk x 1) * Z false) - c (fl 1) * ((dz fun x => sk x (fl 1)) * dz fun x => qf false x 1) = 0
  --> k2 : c 2 * ((dz fun x => sk x 2) * Z false) - c (fl 2) * ((dz fun x => sk x (fl 2)) * dz fun x => qf false x 2) = 0
  have d : (dz fun _ => 1 : Sq ι) = 1 ∧ (dz fun _ => 0 : Sq ι) = 0 ∧ (dz (sg ·.2) * dz (sg ·.2) : Sq ι) = 1 ∧ (dz fun p => sg (1 + p.2) : Sq ι) = -dz (sg ·.2) := by
    simp [dz, ← Int.cast_mul, (by decide : ∀ p, sg p * sg p = 1 ∧ sg (1 + p) = -sg p)]
  --> d : (dz fun x => 1) = 1 ∧ (dz fun x => 0) = 0 ∧ ((dz fun x => sg x.2) * dz fun x => sg x.2) = 1 ∧ (dz fun p => sg (1 + p.2)) = -dz fun x => sg x.2
  simp [sk, qf, fl, d, z _] at h k0 k1 k2
  --> h : (dz fun x => sg x.2) * (Z false * X 3 - X 2) = 0;  k0 : c 0 * Z false = 0;  k1 : c 1 * Z false = 0
  --> k2 : (-(c 2 * (Z false * dz fun x => sg x.2)) - c 3 * dz fun x => sg x.2) = 0
  replace h := congr((dz (sg ·.2) : Sq ι) * $h); replace k2 := congr($k2 * (dz (sg ·.2) : Sq ι))
  --> h : (dz fun x => sg x.2) * ((dz fun x => sg x.2) * (Z false * X 3 - X 2)) = (dz fun x => sg x.2) * 0
  --> k2 : (… * dz fun x => sg x.2) = 0 * dz fun x => sg x.2
  simp [← Matrix.mul_assoc, d, sub_eq_zero] at h; simp [Matrix.sub_mul, Matrix.mul_assoc, d, sub_eq_zero] at k2
  --> h : Z false * X 3 = X 2;  k2 : -(c 2 * Z false) = c 3
  simp [rw_cl, Fin.sum_univ_four, a _ k0, b _ k1, h, ← k2, Matrix.mul_assoc]

lemma ZM_o {e} (h : Z e * o = 0) : ZM Z e * clm (Pi.single (0 : L) o) = 0 := by
  rw [ZM_cl]; ext ⟨v, i⟩; /-> v : L;  i : ι  ⊢ clm (fun v => (dz fun x => sk x v) * (Z e * Pi.single 0 o v - (dz fun x => qf e x (fl v)) * Pi.single 0 o (fl v))) (v, i) j✝ = 0 (v, i) j✝ -/ fin_cases v <;> simp [clm, fl, h, dz]
lemma Sy.M (H : Sy A Z o) (z : ∀ e, Hg 1 (Z e)) (h : Z false * o = 0) : Sy (Mm A) (ZM Z) (clm (Pi.single (0 : L) o)) := by
  have C := H.cov.M (fun a => (H.gr a).hg) z
  --> C : Cov (Mm fun a => up (A a)) (ZM Z)
  refine ⟨gr_M H.gr, by simpa only [up_M], fun a k => ?_⟩
  --> a : L;  k : st a = false
  --> ⊢ Ex (ZM Z) (up (Mm A a) * clm (Pi.single 0 o)) (if a = 0 then clm (Pi.single 0 o) else 0)
  have := congr($(C.comm false k) * clm (Pi.single (0 : L) o))
  --> this : ZM Z false * Mm (fun a => up (A a)) a * clm (Pi.single 0 o) = Mm (fun a => up (A a)) a * ZM Z false * clm (Pi.single 0 o)
  rw [Matrix.mul_assoc, Matrix.mul_assoc, ZM_o h, Matrix.mul_zero, Mm, cl_mul] at this
  --> this : (ZM Z false * clm fun x => rwm (Mb (fun a => up (A a)) a x) * clm (Pi.single 0 o)) = 0
  have g := (by decide : ∀ a, st a = false → ∀ v, st v = false → ∀ p b, gate p v a b 0 = if b = 0 ∧ v = 0 ∧ a = 0 then 1 else 0) a k
  --> g : ∀ (v : L), st v = false → ∀ (p : P) (b : L), gate p v a b 0 = if b = 0 ∧ v = 0 ∧ a = 0 then 1 else 0
  rw [up_M]
  --> ⊢ Ex (ZM Z) (Mm (fun a => up (A a)) a * clm (Pi.single 0 o)) (if a = 0 then clm (Pi.single 0 o) else 0)
  convert! Ex.M (o := if a = 0 then o else 0) (z _) this ?_ ?_ using 1
  --> ⊢ (if a = 0 then clm (Pi.single 0 o) else 0) = clm (Pi.single 0 (if a = 0 then o else 0))
  · split_ifs <;> simp; /-> h✝ : ¬a = 0  ⊢ 0 = clm 0 -/ rfl
  --> ⊢ Ex Z (rwm (Mb (fun a => up (A a)) a 0) * clm (Pi.single 0 o)) (if a = 0 then o else 0)
  all_goals simp [rw_cl, Fin.sum_univ_four, Mb, g, dz]
  --> ⊢ Ex Z ((diagonal fun i => if a = 0 then 1 else 0) * up (A 0) * o) (if a = 0 then o else 0)
  · split_ifs <;> simp; /-> h✝ : a = 0  ⊢ Ex Z (up (A 0) * o) o -/ exacts [H.ex 0 rfl, fun _ _ => rfl]
  --> ⊢ Ex Z 0 0
  · exact fun _ _ => rfl

lemma T_pd (h : ∀ a, Gr (pa a) (A a)) (g : Gr 0 b) (c : Mx κ ι) (i v w) :
    col (std z0 1) 0 (fun u => (c * pd A u * b) i false) v w = (rwm (Pi.single v c) * (pd (Mm A) w * clm (Pi.single (0 : L) b))) i false := by
  induction' w with a w ih generalizing c v
  --> ⊢ col (std z0 1) 0 (fun u => (c * pd A u * b) i false) v [] = (rwm (Pi.single v c) * (pd (Mm A) [] * clm (Pi.single 0 b))) i false
  · fin_cases v <;> simp [rw_cl, Fin.sum_univ_four]
  --> a : L
  --> ih : ∀ (c : Mx κ ι) (v : L), col (std z0 1) 0 (fun u => (c * pd A u * b) i false) v w = (rwm (Pi.single v c) * (pd (Mm A) w * clm (Pi.single 0 b))) i false
  --> ⊢ col (std z0 1) 0 (fun u => (c * pd A u * b) i false) v (a :: w) = (rwm (Pi.single v c) * (pd (Mm A) (a :: w) * clm (Pi.single 0 b))) i false
  have G : Gr (par w) (fm (Mm A) 1 1 w * clm (Pi.single (0 : L) b)) := (gr_fm (gr_M h) (.diag 1) 1 w).mul
    (gr_cl (d := 0) fun v => by by_cases k : v = 0 <;> simp [k, g]; /-> k : ¬v = 0  ⊢ Gr (pa v) 0 -/ simp [Gr])
  simp only [col_cons, pd, ← Matrix.mul_assoc c, ih, std_sh, Matrix.mul_assoc (Mm A a)]
  --> ⊢ ∑ x, ∑ x_1, ↑(gate (par w) v a x x_1) * (↑(mu z0 x) * ↑(mu z0 x_1) * tw (1 w.length) x_1) * (rwm (Pi.single x_1 (c * A x)) * (pd (Mm A) w * clm (Pi.single 0 b))) i false = (rwm (Pi.single v c) * (Mm A a * (pd (Mm A) w * clm (Pi.single 0 b)))) i false
  rw [fm1] at G
  --> G : Gr (par w) (pd (Mm A) w * clm (Pi.single 0 b))
  generalize pd (Mm A) w * clm (Pi.single (0 : L) b) = X at G
  --> X : Matrix (L × ι) Bool ℂ;  G : Gr (par w) X
  --> ⊢ ∑ x, ∑ x_1, … * (rwm (Pi.single x_1 (c * A x)) * X) i false = (rwm (Pi.single v c) * (Mm A a * X)) i false
  obtain ⟨X, rfl⟩ : ∃ d, X = clm d := ⟨fun v i => X (v, i), rfl⟩
  --> ⊢ ∑ x, ∑ x_1, … * (rwm (Pi.single x_1 (c * A x)) * clm X) i false = (rwm (Pi.single v c) * (Mm A a * clm X)) i false
  have e (v : L) (c : Mx κ ι) (X : L → Mx ι Bool) : rwm (Pi.single v c) * clm X = c * X v := by
    rw [rw_cl, sum_eq_single v] <;> simp +contextual
  simp only [Mm, cl_mul, e]
  --> ⊢ ∑ x, ∑ x_1, … * (c * A x * X x_1) i false = (c * (rwm (Mb A a v) * clm X)) i false
  simp only [rw_cl, Mb, Matrix.sum_mul, Matrix.mul_sum, Matrix.sum_apply]
  --> ⊢ … = ∑ x, ∑ c_1, (c * ((mu z0 c_1 * mu z0 x) • ((dz fun x_1 => gate x_1 v a c_1 x) * A c_1) * X x)) i false
  rw [sum_comm]; scongr u _; scongr b _
  --> g : Gr 0 b✝
  --> ih : ∀ (c : Mx κ ι) (v : L), col (std z0 1) 0 (fun u => (c * pd A u * b✝) i false) v w = (rwm (Pi.single v c) * (pd (Mm A) w * clm (Pi.single 0 b✝))) i false
  --> u : L;  a✝¹ : u ∈ univ;  b : L;  a✝ : b ∈ univ
  --> ⊢ ↑(gate (par w) v a b u) * (↑(mu z0 b) * ↑(mu z0 u) * tw (1 w.length) u) * (c * A b * X u) i false = (c * ((mu z0 b * mu z0 u) • ((dz fun x => gate x v a b u) * A b) * X u)) i false
  suffices ∀ j, (dz (gate · v a b u) * A b * X u : Mx ι Bool) j false = gate (par w) v a b u * (A b * X u) j false by
    --> this : ∀ (j : ι), ((dz fun x => gate x v a b u) * A b * X u) j false = ↑(gate (par w) v a b u) * (A b * X u) j false
    simp [Matrix.mul_assoc c, mul_apply (M := c), this, tw, mul_sum]; scongr _ _; /-> x✝ : ι;  a✝ : x✝ ∈ univ  ⊢ ↑(gate (par w) v a b u) * (↑(mu z0 b) * ↑(mu z0 u)) * (c i x✝ * (A b * X u) x✝ false) = c i x✝ * (↑(mu z0 b) * ↑(mu z0 u) * (↑(gate (par w) v a b u) * (A b * X u) x✝ false)) -/ ring
  intro j
  --> j : ι
  simp only [mul_apply (N := X u), mul_sum, dz, diagonal_mul, mul_assoc]
  --> ⊢ ∑ x, ↑(gate (ig j) v a b u) * (A b j x * X u x false) = ∑ i, ↑(gate (par w) v a b u) * (A b j i * X u i false)
  scongr l _
  --> l : ι;  a✝ : l ∈ univ
  --> ⊢ ↑(gate (ig j) v a b u) * (A b j l * X u l false) = ↑(gate (par w) v a b u) * (A b j l * X u l false)
  by_cases k : A b j l * X u l false = 0; /-> k : A b j l * X u l false = 0 -/ simp [k]
  --> k : ¬A b j l * X u l false = 0
  obtain ⟨x, y⟩ := (mul_ne_zero_iff.1 k).imp (h _ _ _) (G (u, l) _)
  --> x : dg j = pa b + dg l ∧ fg l ≤ fg j;  y : dg (u, l) = par w + dg false ∧ fg false ≤ fg (u, l)
  simp [dg] at y
  --> y : pa u + dg l = par w ∧ fg false ≤ fg (u, l)
  rw [ig, x.1, ← y.1, (by decide +kernel : ∀ p (k : Bool) v a b u, gate (pa b + p + dg k) v a b u = gate (pa u + p) v a b u)]

def psi (A : L → Sq ι) (e : Mx ι Bool) : Vec := fun w => (eᵀ * pd A w * e) true false
def hv : Sq Bool := diagonal (if · then 1 / 2 else 1)
structure Sym (A : L → Sq ι) (Z : Bool → Sq ι) (e : Mx ι Bool) (p : L → Mx ι Bool) (q : L → Mx Bool ι) : Prop extends Sy A Z e where
  z : ∀ f, Hg 1 (Z f) ∧ Z f * e = 0 ∧ eᵀ * Z f = 0
  ge : Gr 0 e ∧ Gr 0 eᵀ ∧ up e = e ∧ up eᵀ = eᵀ ∧ eᵀ * e = 1
  a0 : A 0 * e = e ∧ eᵀ * A 0 = eᵀ ∧ (eᵀ * A 2 * e) true false = 1
  gp : ∀ v, Gr (pa v) (p v) ∧ ∀ f, Z f * up (p v) = dz (qf f · (fl v)) * up (p (fl v))
  gq : ∀ v, Gr (pa v) (q v) ∧ ∀ f, up (q v) * (dz (sk · v) * Z f) = up (q (fl v)) * (dz (sk · (fl v)) * dz (qf f · v))
  pe : Ex Z (up (p 0)) (e * hv) ∧ Ex Z (up (p 1)) 0
  qp : rwm q * clm p = 1

namespace Sym
variable {e : Mx ι Bool} {p : L → Mx ι Bool} {q : L → Mx Bool ι} (H : Sym A Z e p q)
include H
lemma kb : Kv Z e e ∧ Bv Z e eᵀ := by simp [Kv, Bv, Ex, H.z, H.ge]
lemma M {f g : Bool → ℂ} (h : ∀ k, g k * f k = 1) : letI o := clm (Pi.single (0 : L) (e * diagonal f))
    Sy (Mm A) (ZM Z) o ∧ Kv (ZM Z) o o ∧ Bv (ZM Z) o (rwm (Pi.single (0 : L) (diagonal g * eᵀ))) := by
  have z (k) : Z k * (e * diagonal f) = 0 := by simp [← Matrix.mul_assoc, H.z]
  have u (f : Bool → ℂ) : up (diagonal f) = _ := (Gr.diag f).up0
  --> u : ∀ (f : Bool → ℂ), up (diagonal f) = diagonal f
  have a (X : Mx ι Bool) : up (clm (Pi.single (0 : L) X)) = clm (Pi.single (0 : L) (up X)) := congrArg clm (funext (Pi.apply_single (fun _ => up) (by simp) 0 X))
  have b (X : Mx Bool ι) : up (rwm (Pi.single (0 : L) X)) = rwm (Pi.single (0 : L) (up X)) := congrArg rwm (funext (Pi.apply_single (fun _ => up) (by simp) 0 X))
  refine ⟨Sy.M ⟨H.gr, H.cov, fun a k c h => ?_⟩ (H.z · |>.1) (z _), ?_⟩
  --> a : L;  k : st a = false;  c : Mx Bool ι;  h : c * Z false = 0
  --> ⊢ c * (up (A a) * (e * diagonal f)) = c * if a = 0 then e * diagonal f else 0
  · have := congr($(H.ex a k c h) * diagonal f); /-> this : c * (up (A a) * e) * diagonal f = (c * if a = 0 then e else 0) * diagonal f -/ split_ifs at * <;> simpa [Matrix.mul_assoc] using this
  --> ⊢ Kv (ZM Z) (clm (Pi.single 0 (e * diagonal f))) (clm (Pi.single 0 (e * diagonal f))) ∧ Bv (ZM Z) (clm (Pi.single 0 (e * diagonal f))) (rwm (Pi.single 0 (diagonal g * eᵀ)))
  simp only [Kv, Bv, a, b, H.ge.1.um (.diag _), (Gr.diag _).um H.ge.2.1, u, H.ge]
  --> ⊢ (Gr 0 … ∧ (∀ (e_1 : Bool), ZM Z e_1 * clm (Pi.single 0 (e * diagonal f)) = 0) ∧ Ex (ZM Z) … …) ∧ Gr 0 … ∧ (∀ (e_1 : Bool), rwm (Pi.single 0 (diagonal g * eᵀ)) * ZM Z e_1 = 0) ∧ rwm (Pi.single 0 (diagonal g * eᵀ)) * clm (Pi.single 0 (e * diagonal f)) = 1
  refine ⟨⟨gr_cl fun v => ?_, fun k => ZM_o (z k), fun _ _ => rfl⟩, gr_rw fun v => ?_, fun k => ?_, ?_⟩
  --> v : L  ⊢ Gr (pa v + 0) (Pi.single 0 (e * diagonal f) v)
  · by_cases k : v = 0 <;> simp [k]; exact H.ge.1.mul (.diag _); simp [Gr]
  --> v : L  ⊢ Gr (pa v + 0) (Pi.single 0 (diagonal g * eᵀ) v)
  · by_cases k : v = 0 <;> simp [k]; exact (Gr.diag _).mul H.ge.2.1; simp [Gr]
  --> k : Bool  ⊢ rwm (Pi.single 0 (diagonal g * eᵀ)) * ZM Z k = 0
  · rw [rw_ZM]; ext i ⟨v, j⟩; /-> i : Bool;  v : L;  j : ι  ⊢ rwm (fun v => Pi.single 0 (diagonal g * eᵀ) v * ((dz fun x => sk x v) * Z k) - Pi.single 0 (diagonal g * eᵀ) (fl v) * ((dz fun x => sk x (fl v)) * dz fun x => qf k x v)) i (v, j) = 0 i (v, j) -/ fin_cases v <;> simp [rwm, fl, sk, dz, Matrix.mul_assoc, H.z]
  --> ⊢ rwm (Pi.single 0 (diagonal g * eᵀ)) * clm (Pi.single 0 (e * diagonal f)) = 1
  · simp [rw_cl, Fin.sum_univ_four, Matrix.mul_assoc]; /-> ⊢ diagonal g * (eᵀ * (e * diagonal f)) = 1 -/ simp [← Matrix.mul_assoc eᵀ, H.ge, h]

lemma T : T z0 1 (psi A e) = fun w => (rwm (Pi.single (0 : L) eᵀ) * pd (Mm A) w * clm (Pi.single (0 : L) e)) true false :=
  funext fun w => (T_pd H.gr H.ge.1 ..).trans (by rw [Matrix.mul_assoc])

lemma bare : bare = psi A e - Tab (psi A e) := by
  have a (n) : pd A (zs n) * e = e := by induction n <;> simp_all [zs, List.replicate_succ, Matrix.mul_assoc, H.a0]
  have b (w) (h : par w = od) (g : nz w = 1) : psi A e w = 1 := by
    induction' w with c w ih; /-> h : par [] = od;  g : nz [] = 1  ⊢ psi A e [] = 1 -/ cases g
    --> c : L;  ih : par w = od → nz w = 1 → psi A e w = 1;  h : par (c :: w) = od;  g : nz (c :: w) = 1
    --> ⊢ psi A e (c :: w) = 1
    by_cases k : c = 0 <;> simp only [nz, List.countP_cons, k, ne_eq, not_true, not_false_eq_true, decide_true, if_true, Nat.add_eq_right] at g
    --> k : c = 0;  g : (List.countP (fun x => decide ¬x = 0) w + if decide False = true then 1 else 0) = 1
    · simpa [psi, k, ← Matrix.mul_assoc, H.a0] using ih (by simpa [k] using h) g
    --> k : ¬c = 0;  g : List.countP (fun x => decide ¬x = 0) w = 0
    rw [nz_zero.1 g] at h ⊢
    --> h : par (c :: zs w.length) = od  ⊢ psi A e (c :: zs w.length) = 1
    obtain rfl := (by decide : ∀ c, pa c = od → c = 2) c (by simpa using h)
    --> h : par (2 :: zs w.length) = od;  k : ¬2 = 0  ⊢ psi A e (2 :: zs w.length) = 1
    simpa [psi, Matrix.mul_assoc, a] using H.a0.2.2
  ext w
  --> w : List L  ⊢ SA.bare w = (psi A e - Tab (psi A e)) w
  have := (H.ad H.kb.1 H.kb.2 H.kb.1 H.kb.2).od 1 w
  --> this : par w ≠ od → fa A (e * eᵀ) eᵀ e 1 w = 0
  rw [fa, fm1, ← psi] at this
  --> this : par w ≠ od → psi A e w = 0
  simp only [SA.bare, Pi.sub_apply, Tab_apply]; clear a H; /-> ⊢ (if par w = od ∧ nz w = 1 then 1 else 0) = psi A e w - if keep w then psi A e w else 0 -/ grind

lemma good {t x ε} (B : ∀ c b c' b', ∃ B, Bd z0 t x (fa (Mm A) (clm p * rwm q) c b - fa (Mm A) (clm p * rwm q) c' b') B)
    (h : Bd z0 t x (fa (Mm A) (clm p * rwm q) (rwm q) (clm p) - fa A (e * eᵀ) eᵀ e) ε) : Good z0 t x ε ((2 : ℂ) • SA.T z0 1 (psi A e) - psi A e) := by
  obtain ⟨S, hb, hc⟩ := H.M (f := (if · then 1 / 2 else 1)) (g := (if · then 2 else 1)) (by simp)
  --> S : Sy (Mm A) (ZM Z) (clm (Pi.single 0 (e * diagonal fun x => if x = true then 1 / 2 else 1)))
  --> hb : Kv (ZM Z) (clm (Pi.single 0 (e * diagonal fun x => if x = true then 1 / 2 else 1))) (clm (Pi.single 0 (e * diagonal fun x => if x = true then 1 / 2 else 1)))
  --> hc : Bv (ZM Z) (clm (Pi.single 0 (e * diagonal fun x => if x = true then 1 / 2 else 1))) (rwm (Pi.single 0 ((diagonal fun x => if x = true then 2 else 1) * eᵀ)))
  have z (f) : ZM Z f * clm (fun v => up (p v)) = 0 := by simp [ZM_cl, H.gp]
  have y (f) : rwm (fun v => up (q v)) * ZM Z f = 0 := by simp [rw_ZM, H.gq]
  have hp : Kv (ZM Z) _ (clm p) := ⟨gr_cl (by simp [H.gp]), z, .M (H.z _).1 (z _) H.pe.1 H.pe.2⟩
  --> hp : Kv (ZM Z) (clm (Pi.single 0 (e * hv))) (clm p)
  have g : Gr 0 (rwm q) := gr_rw (by simp [H.gq])
  have hq : Bv (ZM Z) _ (rwm q) := ⟨g, y, (hp.2.2 (up (rwm q)) (y _)).symm.trans (by rw [← g.um hp.1, (g.mul hp.1).up0, H.qp])⟩
  --> hq : Bv (ZM Z) (clm (Pi.single 0 (e * hv))) (rwm q)
  convert! ((Good.base ((S.ad hp hq hp hq).sub (H.ad H.kb.1 H.kb.2 H.kb.1 H.kb.2)) h).add
    ((S.ad hp hq hb hq).sub (S.ad hp hq hp hq)) (B ..).choose_spec (.inl fun τ w k => ?_)).add
    ((S.ad hp hq hb hc).sub (S.ad hp hq hb hq)) (B ..).choose_spec (.inr fun τ w k => ?_) using 1
  · ext w; rw [H.T]
    --> w : List L  ⊢ (long)
    simp [fa, psi, mul_apply (N := clm _), mul_apply (M := rwm (Pi.single _ _)), Fintype.sum_prod_type, Fin.sum_univ_four]
    simp [clm, rwm, mul_assoc, ← mul_sum]
  --> τ : ℕ → ℂ;  w : List L;  k : τ 0 = 0
  --> ⊢ (fa (Mm A) (clm p * rwm q) (rwm q) (clm (Pi.single 0 (e * diagonal fun x => if x = true then 1 / 2 else 1))) - fa (Mm A) (clm p * rwm q) (rwm q) (clm p)) τ w = 0
  · obtain ⟨X, x⟩ := fm_bot (A := Mm A) (π := clm p * rwm q) (w := w) k
    --> B : ∀ (c : Mx Bool (L × ι)) (b : Mx (L × ι) Bool) (c' : Mx Bool (L × ι)) (b' : Mx (L × ι) Bool), ∃ B, Bd z0 t x✝ … B
    --> h : Bd z0 t x✝ (fa (Mm A) (clm p * rwm q) (rwm q) (clm p) - fa A (e * eᵀ) eᵀ e) ε;  X : Sq (L × ι)
    --> x : fm (Mm A) (clm p * rwm q) τ w = X * (clm p * rwm q)
    simp only [Pi.sub_apply, fa, x, Matrix.mul_assoc, hq.one hb, H.qp, sub_self]
  --> τ : ℕ → ℂ;  w : List L;  k : τ w.length = 0
  --> ⊢ (fa (Mm A) (clm p * rwm q) (rwm (Pi.single 0 ((diagonal fun x => if x = true then 2 else 1) * eᵀ))) (clm (Pi.single 0 (e * diagonal fun x => if x = true then 1 / 2 else 1))) - fa (Mm A) (clm p * rwm q) (rwm q) (clm (Pi.single 0 (e * diagonal fun x => if x = true then 1 / 2 else 1)))) τ w = 0
  · obtain ⟨X, x⟩ := fm_top (A := Mm A) (π := clm p * rwm q) k
    --> B : ∀ (c : Mx Bool (L × ι)) (b : Mx (L × ι) Bool) (c' : Mx Bool (L × ι)) (b' : Mx (L × ι) Bool), ∃ B, Bd z0 t x✝ … B
    --> h : Bd z0 t x✝ (fa (Mm A) (clm p * rwm q) (rwm q) (clm p) - fa A (e * eᵀ) eᵀ e) ε;  X : Sq (L × ι)
    --> x : fm (Mm A) (clm p * rwm q) τ w = clm p * rwm q * X
    simp only [Pi.sub_apply, fa, x, ← Matrix.mul_assoc, hc.one hp, H.qp, sub_self]
end Sym

end
end SA
end

section -- S.Res

/-! The residual is quadratic in the defect of an approximate intertwiner. -/
namespace SA
noncomputable section
open Finset Matrix Numerics
variable {ι κ ω : Type} [Fintype ι] [DecidableEq ι] [Fintype κ] [DecidableEq κ] [Fintype ω] [DecidableEq ω]
  {ν : L → ℝ} {n : ℕ} {f g : List L → ℝ} {s : ℂ} {t : ℝ} {A : L → Sq ι} {M : L → Sq κ} {π : Sq κ} {e : Mx ι Bool}

def Sm (ν : L → ℝ) (n : ℕ) (f : List L → ℝ) := ∑ i ∈ range n, ∑ w ∈ words i, mw ν w * f w
lemma mw_snoc (w a) : mw ν (w ++ [a]) = ν a * mw ν w := by induction w <;> simp [*, mul_left_comm]
lemma Sm_rev : Sm ν n (f ·.reverse) = Sm ν n f := by
  have this (w) : mw ν w.reverse = mw ν w := by induction w <;> simp [*, mw_snoc]
  scongr _ _; /-> a✝ : x✝ ∈ range n  ⊢ ∑ w ∈ words x✝, mw ν w * (fun x => f x.reverse) w = ∑ w ∈ words x✝, mw ν w * f w -/ apply sum_nbij' List.reverse List.reverse <;> simp [this]
lemma Sm_succ : Sm ν (n + 1) f = f [] + ∑ a, ν a * Sm ν n fun w => f (w ++ [a]) := by
  rw [Sm, sum_range_succ', add_comm]; simp only [add_comm _ 1, sum_words_add]
  --> ⊢ ∑ w ∈ words 0, mw ν w * f w + ∑ x ∈ range n, ∑ u ∈ words x, ∑ w ∈ words 1, mw ν (u ++ w) * f (u ++ w) = …
  simp [sum_words, Sm, mw_snoc, mul_sum, mul_assoc, sum_comm (t := univ)]
@[gcongr] lemma Sm_le (hν : ∀ a, 0 ≤ ν a) (h : ∀ w, f w ≤ g w) : Sm ν n f ≤ Sm ν n g := by
  scongr _ _; scongr w -; gcongr; swap; /-> a✝ : i✝ ∈ range n;  w : List L  ⊢ f w ≤ g w -/ apply h
  --> a✝ : i✝ ∈ range n;  w : List L  ⊢ 0 ≤ mw ν w
  induction w; simp; /-> head✝ : L;  tail_ih✝ : 0 ≤ mw ν tail✝  ⊢ 0 ≤ mw ν (head✝ :: tail✝) -/ exact mul_nonneg (hν _) ‹_›
lemma Sm_mul (c) : Sm ν n (c * f ·) = c * Sm ν n f := by simp [Sm, mul_sum, mul_left_comm]
lemma Sm_add : Sm ν n (fun w => f w + g w) = Sm ν n f + Sm ν n g := by simp [Sm, mul_add, sum_add_distrib]
lemma Sm_sum (f : ι → List L → ℝ) : Sm ν n (∑ i, f i ·) = ∑ i, Sm ν n (f i) := by simp [Sm, mul_sum, sum_comm (t := univ)]
lemma fm_snoc (w a) : fm M π (fun _ => s) (w ++ [a]) = fm M π (fun _ => s) w * M a * Dm π s := by
  induction w <;> simp [fm, *, mul_assoc]
lemma fm_T (w) : (fm M π (fun _ => s) w)ᵀ = fm (fun a => (M a)ᵀ) πᵀ (fun _ => s) w.reverse := by
  induction w <;> simp [fm, fm_snoc, *, mul_assoc, Dm]
def En (ν : L → ℝ) (M : L → Sq κ) (π : Sq κ) (s : ℂ) (n : ℕ) (c : Mx ω κ) (m : κ → ℂ) :=
  Sm ν n fun w => ns 1 (c *ᵥ fm M π (fun _ => s) w *ᵥ m)
lemma En_succ (c : Mx ω κ) (m) : En ν M π s (n + 1) c m = ns 1 (c *ᵥ Dm π s *ᵥ m) + ∑ a, ν a * En ν M π s n c (M a *ᵥ Dm π s *ᵥ m) := by
  simp [En, Sm_succ, fm_snoc, fm, mul_assoc]
@[simp] lemma En_zero (c : Mx ω κ) (m) : En ν M π s 0 c m = 0 := (rfl)
@[simp] lemma ns1 (x : ι → ℂ) : 0 ≤ ns 1 x := ns_nn (by simp) _
lemma dual {ω'} [Fintype ω'] (X : Mx ω ι) (F : Mx ι κ) (O : Mx ω' κ) : ∑ i, ns 1 (X *ᵥ F *ᵥ O i) = ∑ j, ns 1 (O *ᵥ Fᵀ *ᵥ X j) := by
  refine sum_comm.trans ?_; scongr j _; scongr i _; congr 3
  --> j : ω;  a✝¹ : j ∈ univ;  i : ω';  a✝ : i ∈ univ  ⊢ (X *ᵥ F *ᵥ O i) j = (O *ᵥ Fᵀ *ᵥ X j) i
  exact (dotProduct_mulVec ..).trans (by rw [mulVec_transpose, dotProduct_comm]; /-> ⊢ O i ⬝ᵥ (fun j_1 => X j j_1) ᵥ* F = (O *ᵥ X j ᵥ* F) i -/ rfl)
lemma ns_mul (X : Mx ω ι) {w : ι → ℝ} (h : ∀ i, 0 < w i) (x) : ns 1 (X *ᵥ x) ≤ ns w x * ∑ i, ns w⁻¹ (X i) := by
  rw [mul_sum]; scongr i _; /-> i : ω;  a✝ : i ∈ univ  ⊢ 1 i * ‖(X *ᵥ x) i‖ ^ 2 ≤ ns w x * ns w⁻¹ (X i) -/ simpa [mul_comm] using! dot_ns h (X i) x
lemma ns_add {a b : ℝ} (h : 1 < a) (g : a + b ≤ a * b) {w : ι → ℝ} (k : ∀ i, 0 ≤ w i) (x y) : ns w (x + y) ≤ a * ns w x + b * ns w y := by
  simp only [ns, mul_sum, ← sum_add_distrib]; scongr i _
  --> i : ι;  a✝ : i ∈ univ  ⊢ w i * ‖(x + y) i‖ ^ 2 ≤ a * (w i * ‖x i‖ ^ 2) + b * (w i * ‖y i‖ ^ 2)
  grw [Pi.add_apply, sq_add h g]; linarith; /-> ⊢ 0 ≤ w i -/ exact k i
lemma ns_ex {w : ι → ℝ} (h : ∀ i, 0 < w i) (X : Mx ω ι) (v) : ∃ K ≥ 0, ∀ x, ns v (X *ᵥ x) ≤ K * ns w x := by
  refine ⟨‖v‖ * |∑ i, ns w⁻¹ (X i)|, by positivity, fun x => ?_⟩
  --> x : ι → ℂ  ⊢ ns v (X *ᵥ x) ≤ ‖v‖ * |∑ i, ns w⁻¹ (X i)| * ns w x
  have := ns_nn (h · |>.le) x
  --> this : 0 ≤ ns w x
  grw [← le_abs_self, mul_assoc, mul_comm _ (ns w x), ← ns_mul X h, ns, ns, mul_sum]
  --> ⊢ ∑ i, v i * ‖(X *ᵥ x) i‖ ^ 2 ≤ ∑ i, ‖v‖ * (1 i * ‖(X *ᵥ x) i‖ ^ 2)
  scongr i _; /-> i : ω;  a✝ : i ∈ univ  ⊢ v i * ‖(X *ᵥ x) i‖ ^ 2 ≤ ‖v‖ * (1 i * ‖(X *ᵥ x) i‖ ^ 2) -/ grw [← norm_le_pi_norm v i, ← Real.le_norm_self (v i)] <;> simp

def cp (m : ω × ι → ℂ) (a : ω) : ι → ℂ := fun i => m (a, i)
@[simp] lemma cp_cl (X : ω → Mx ι κ) (m a) : cp (clm X *ᵥ m) a = X a *ᵥ m := rfl
def Rm (Q : Mx ι κ) (M : L → Sq κ) (A : L → Sq ι) : Mx (L × ι) κ := clm fun a => Q * M a - A a * Q
def Sd (ν : L → ℝ) (t : ℝ) (A : L → Sq ι) (e : Mx ι Bool) (Y : Mx ω (L × ι)) (X : Mx ω ι) := ∃ V : (ι → ℂ) → ℝ,
  (∀ g, 0 ≤ V g) ∧ (∀ g, V g ≤ ns 1 (X *ᵥ g)) ∧ ∀ s : ℂ, ‖s‖ = t → ∀ g r,
    ns 1 (eᵀ *ᵥ g) + ∑ a, ν a * V (A a *ᵥ Dm (e * eᵀ) s *ᵥ g + cp r a) ≤ V g + ns 1 (Y *ᵥ r)
variable {Y Y' : Mx ω (L × ι)} {X X' : Mx ω ι} {Q P : Mx ι κ}
macro "mxs" "[" l:Lean.Parser.Tactic.simpLemma,* "]" : tactic =>
  `(tactic| simp [Matrix.mul_add, Matrix.add_mul, Matrix.mul_sub, Matrix.sub_mul, ← Matrix.mul_assoc, $l,*])
macro "mvs" "[" l:Lean.Parser.Tactic.simpLemma,* "]" : tactic =>
  `(tactic| simp [← mulVec_mulVec, mulVec_add, add_mulVec, mulVec_sub, sub_mulVec, mulVec_smul, smul_mulVec, mulVec_neg, neg_mulVec, $l,*])

lemma Sd.tr (H : Sd ν t A e Y X) (hν : ∀ a, 0 ≤ ν a) (he : eᵀ * e = 1) (hQ : Q * π = e * eᵀ * Q) (hs : ‖s‖ = t) (M n m f) :
    Sm ν (n + 1) (fun w => ns 1 (eᵀ *ᵥ (Q *ᵥ fm M π (fun _ => s) w *ᵥ m - fm A (e * eᵀ) (fun _ => s) w *ᵥ f))) ≤
      ns 1 (X *ᵥ (Q *ᵥ m - f)) + En ν M π s n (Y * Rm Q M A) m := by
  obtain ⟨V, a, b, c⟩ := H
  --> V : (ι → ℂ) → ℝ;  a : ∀ (g : ι → ℂ), 0 ≤ V g;  b : ∀ (g : ι → ℂ), V g ≤ ns 1 (X *ᵥ g)
  --> c : ∀ (s : ℂ), ‖s‖ = t → ∀ (g : ι → ℂ) (r : L × ι → ℂ), ns 1 (eᵀ *ᵥ g) + ∑ a, ν a * V (A a *ᵥ Dm (e * eᵀ) s *ᵥ g + cp r a) ≤ V g + ns 1 (Y *ᵥ r)
  have d (m) : Q *ᵥ Dm π s *ᵥ m = Dm (e * eᵀ) s *ᵥ Q *ᵥ m := by mxs [Dm, hQ]
  have k (m) : eᵀ *ᵥ Dm (e * eᵀ) s *ᵥ m = eᵀ *ᵥ m := by mxs [Dm, he]
  grw [← b]
  --> ⊢ … ≤ V (Q *ᵥ m - f) + En ν M π s n (Y * Rm Q M A) m
  induction' n with n ih generalizing m f <;> rw [Sm_succ, fm, fm, d, ← mulVec_sub, k]
  --> ⊢ (ns 1 (eᵀ *ᵥ (Q *ᵥ m - f)) + ∑ a, ν a * Sm ν 0 fun w => ns 1 (eᵀ *ᵥ (Q *ᵥ fm M π (fun x => s) (w ++ [a]) *ᵥ m - fm A (e * eᵀ) (fun x => s) (w ++ [a]) *ᵥ f))) ≤ V (Q *ᵥ m - f) + En ν M π s 0 (Y * Rm Q M A) m
  · refine le_trans ?_ ((c s hs (Q *ᵥ m - f) 0).trans (by simp)); gcongr with i; /-> i : L;  a✝ : i ∈ univ  ⊢ 0 ≤ ν i -/ exacts [hν _, a _]
  --> ih : ∀ (m : κ → ℂ) (f : ι → ℂ), (Sm ν (n + 1) fun w => ns 1 (eᵀ *ᵥ (Q *ᵥ fm M π (fun x => s) w *ᵥ m - fm A (e * eᵀ) (fun x => s) w *ᵥ f))) ≤ V (Q *ᵥ m - f) + En ν M π s n (Y * Rm Q M A) m
  --> ⊢ (ns 1 (eᵀ *ᵥ (Q *ᵥ m - f)) + ∑ a, ν a * Sm ν (n + 1) fun w => ns 1 (eᵀ *ᵥ (Q *ᵥ fm M π (fun x => s) (w ++ [a]) *ᵥ m - fm A (e * eᵀ) (fun x => s) (w ++ [a]) *ᵥ f))) ≤ V (Q *ᵥ m - f) + En ν M π s (n + 1) (Y * Rm Q M A) m
  grw [En_succ, ← add_assoc, ← mulVec_mulVec, ← c s hs, add_assoc _ (∑ _, _), ← sum_add_distrib]
  --> ⊢ … ≤ ns 1 (eᵀ *ᵥ (Q *ᵥ m - f)) + ∑ x, (ν x * V (A x *ᵥ Dm (e * eᵀ) s *ᵥ (Q *ᵥ m - f) + cp (Rm Q M A *ᵥ Dm π s *ᵥ m) x) + ν x * En ν M π s n (Y * Rm Q M A) (M x *ᵥ Dm π s *ᵥ m))
  gcongr _ + ∑ a, ?_ with a
  --> a : L;  a✝ : a ∈ univ
  --> ⊢ (ν a * …) ≤ ν a * V (A a *ᵥ Dm (e * eᵀ) s *ᵥ (Q *ᵥ m - f) + cp (Rm Q M A *ᵥ Dm π s *ᵥ m) a) + ν a * En ν M π s n (Y * Rm Q M A) (M a *ᵥ Dm π s *ᵥ m)
  simp only [fm_snoc, ← mulVec_mulVec]
  --> ⊢ (ν a * Sm ν (n + 1) fun w => ns 1 (eᵀ *ᵥ (Q *ᵥ fm M π (fun x => s) w *ᵥ M a *ᵥ Dm π s *ᵥ m - fm A (e * eᵀ) (fun x => s) w *ᵥ A a *ᵥ Dm (e * eᵀ) s *ᵥ f))) ≤ …
  grw [ih]; mvs [Rm, d, mul_add]; /-> ⊢ 0 ≤ ν a -/ exact hν _

def St (ν : L → ℝ) (M : L → Sq κ) (p : Mx κ Bool) (q : Mx Bool κ) (O : Mx ω κ) (α β : ℝ) (F : (κ → ℂ) → ℝ) (m : κ → ℂ) :=
  β * ns 1 (q *ᵥ m) + α * (ns 1 (O *ᵥ (1 - p * q) *ᵥ m) + ∑ a, ν a * F (M a *ᵥ (1 - p * q) *ᵥ m))

variable {p : Mx κ Bool} {q : Mx Bool κ} {O : Mx ω κ} {α β ε : ℝ} {W : κ → ℝ} {j : ℕ}
theorem Sd.mid (H : Sd ν t A e Y X) (hν : ∀ a, 0 ≤ ν a) (he : eᵀ * e = 1) (hp : pᵀ = eᵀ * P) (hq : P * qᵀ = e) (qp : q * p = 1) (hs : ‖s‖ = t)
    (hα : 1.002 * t ^ 2 ≤ α) (hβ : 501 * ε ≤ β) (e0 : 0 ≤ ε) (w0 : ∀ i, 0 ≤ W i) (hW : ∀ m, St ν M p q O α β (ns W) m ≤ ns W m)
    (h : ∑ i, (ns 1 (O *ᵥ Pᵀ *ᵥ X i) + (St ν M p q O α β)^[j] (ns W) ((Y * Rm P (fun a => (M a)ᵀ) A) i)) ≤ ε) (n) :
    (∀ c, En ν M (p * q) s n O (p *ᵥ c) ≤ ns 1 c * ε) ∧ ∀ j m, En ν M (p * q) s n O m ≤ (St ν M p q O α β)^[j] (ns W) m := by
  have a0 : 0 ≤ α := by grw [← hα]; /-> ⊢ 0 ≤ 1.002 * t ^ 2 -/ positivity
  induction' n with n ih
  --> ⊢ (∀ (c : Bool → ℂ), En ν M (p * q) s 0 O (p *ᵥ c) ≤ ns 1 c * ε) ∧ ∀ (j : ℕ) (m : κ → ℂ), En ν M (p * q) s 0 O m ≤ (St ν M p q O α β)^[j] (ns W) m
  · refine ⟨fun c => mul_nonneg (ns1 c) e0, fun j => ?_⟩
    --> h : ∑ i, (ns 1 (O *ᵥ Pᵀ *ᵥ X i) + (St ν M p q O α β)^[j✝] (ns W) ((Y * Rm P (fun a => (M a)ᵀ) A) i)) ≤ ε
    --> ⊢ ∀ (m : κ → ℂ), En ν M (p * q) s 0 O m ≤ (St ν M p q O α β)^[j] (ns W) m
    induction' j with j ih <;> intro m; /-> h : ∑ i, (ns 1 (O *ᵥ Pᵀ *ᵥ X i) + (St ν M p q O α β)^[j] (ns W) ((Y * Rm P (fun a => (M a)ᵀ) A) i)) ≤ ε;  m : κ → ℂ  ⊢ En ν M (p * q) s 0 O m ≤ (St ν M p q O α β)^[0] (ns W) m -/ exact ns_nn w0 m
    --> ih : ∀ (m : κ → ℂ), En ν M (p * q) s 0 O m ≤ (St ν M p q O α β)^[j] (ns W) m;  m : κ → ℂ
    --> ⊢ En ν M (p * q) s 0 O m ≤ (St ν M p q O α β)^[j + 1] (ns W) m
    rw [Function.iterate_succ_apply']
    --> ⊢ En ν M (p * q) s 0 O m ≤ St ν M p q O α β ((St ν M p q O α β)^[j] (ns W)) m
    exact add_nonneg (mul_nonneg (by linarith) (ns1 _)) (mul_nonneg a0 (add_nonneg (ns1 _) (sum_nonneg fun a _ => mul_nonneg (hν a) (ih _))))
  --> ih : (∀ (c : Bool → ℂ), En ν M (p * q) s n O (p *ᵥ c) ≤ ns 1 c * ε) ∧ ∀ (j : ℕ) (m : κ → ℂ), En ν M (p * q) s n O m ≤ (St ν M p q O α β)^[j] (ns W) m
  --> ⊢ (∀ (c : Bool → ℂ), En ν M (p * q) s (n + 1) O (p *ᵥ c) ≤ ns 1 c * ε) ∧ ∀ (j : ℕ) (m : κ → ℂ), En ν M (p * q) s (n + 1) O m ≤ (St ν M p q O α β)^[j] (ns W) m
  refine (and_iff_left_of_imp fun k j m => ?_).2 fun c => ?_
  --> h : ∑ i, (ns 1 (O *ᵥ Pᵀ *ᵥ X i) + (St ν M p q O α β)^[j✝] (ns W) ((Y * Rm P (fun a => (M a)ᵀ) A) i)) ≤ ε
  --> k : ∀ (c : Bool → ℂ), En ν M (p * q) s (n + 1) O (p *ᵥ c) ≤ ns 1 c * ε;  m : κ → ℂ
  · suffices ∀ j, En ν M (p * q) s (n + 1) O m ≤ (St ν M p q O α β)^[j + 1] (ns W) m by cases j; /-> h : ∑ i, (ns 1 (O *ᵥ Pᵀ *ᵥ X i) + (St ν M p q O α β)^[j] (ns W) ((Y * Rm P (fun a => (M a)ᵀ) A) i)) ≤ ε;  this : ∀ (j : ℕ), En ν M (p * q) s (n + 1) O m ≤ (St ν M p q O α β)^[j + 1] (ns W) m  ⊢ En ν M (p * q) s (n + 1) O m ≤ (St ν M p q O α β)^[0] (ns W) m -/ exacts [(this 0).trans (hW m), this _]
    intro j
    --> h : ∑ i, (ns 1 (O *ᵥ Pᵀ *ᵥ X i) + (St ν M p q O α β)^[j✝¹] (ns W) ((Y * Rm P (fun a => (M a)ᵀ) A) i)) ≤ ε
    trans 1.002 * En ν M (p * q) s (n + 1) O ((1 - p * q) *ᵥ m) + 501 * En ν M (p * q) s (n + 1) O (p *ᵥ q *ᵥ m)
    --> ⊢ En ν M (p * q) s (n + 1) O m ≤ 1.002 * En ν M (p * q) s (n + 1) O ((1 - p * q) *ᵥ m) + 501 * En ν M (p * q) s (n + 1) O (p *ᵥ q *ᵥ m)
    · simp only [En, ← Sm_mul, ← Sm_add]
      --> ⊢ (Sm ν (n + 1) fun w => ns 1 (O *ᵥ fm M (p * q) (fun x => s) w *ᵥ m)) ≤ Sm ν (n + 1) fun w => 1.002 * ns 1 (O *ᵥ fm M (p * q) (fun x => s) w *ᵥ (1 - p * q) *ᵥ m) + 501 * ns 1 (O *ᵥ fm M (p * q) (fun x => s) w *ᵥ p *ᵥ q *ᵥ m)
      refine Sm_le hν fun w => le_trans ?_ (ns_add (by norm_num) (by norm_num) (by simp) ..); /-> w : List L  ⊢ … ≤ ns 1 (O *ᵥ … + O *ᵥ …) -/ mvs []
    --> ⊢ 1.002 * En ν M (p * q) s (n + 1) O ((1 - p * q) *ᵥ m) + 501 * En ν M (p * q) s (n + 1) O (p *ᵥ q *ᵥ m) ≤ (St ν M p q O α β)^[j + 1] (ns W) m
    have d : Dm (p * q) s *ᵥ (1 - p * q) *ᵥ m = s • (1 - p * q) *ᵥ m := by mvs [Dm, show ∀ c, q *ᵥ p *ᵥ c = c by simp [qp]]
    have l (m) : En ν M (p * q) s n O (s • m) = t ^ 2 * En ν M (p * q) s n O m := by simp only [En, mulVec_smul, ns_smul, Sm_mul, hs]
    grw [k, En_succ, d, Function.iterate_succ_apply', St, ← ih.2, ← hβ, ← hα]
    --> ⊢ 1.002 * (ns 1 (O *ᵥ s • (1 - p * q) *ᵥ m) + ∑ a, ν a * En ν M (p * q) s n O (M a *ᵥ s • (1 - p * q) *ᵥ m)) + 501 * (ns 1 (q *ᵥ m) * ε) ≤ 501 * ε * ns 1 (q *ᵥ m) + 1.002 * t ^ 2 * (ns 1 (O *ᵥ (1 - p * q) *ᵥ m) + ∑ a, ν a * En ν M (p * q) s n O (M a *ᵥ (1 - p * q) *ᵥ m))
    · simp only [mulVec_smul, ns_smul, l, hs, mul_left_comm (ν _), ← mul_sum]; /-> ⊢ 1.002 * (t ^ 2 * ns 1 (O *ᵥ (1 - p * q) *ᵥ m) + t ^ 2 * ∑ i, ν i * En ν M (p * q) s n O (M i *ᵥ (1 - p * q) *ᵥ m)) + 501 * (ns 1 (q *ᵥ m) * ε) ≤ … -/ linarith
    --> ⊢ 0 ≤ ns 1 (O *ᵥ (1 - p * q) *ᵥ m) + ∑ a, ν a * En ν M (p * q) s n O (M a *ᵥ (1 - p * q) *ᵥ m)
    · exact add_nonneg (ns1 _) (sum_nonneg fun a _ => mul_nonneg (hν a) (le_trans (by simp [Sm]) (Sm_le hν fun _ => ns1 _)))
    --> ⊢ 0 ≤ ns 1 (q *ᵥ m)
    all_goals simp [hν]
  --> c : Bool → ℂ  ⊢ En ν M (p * q) s (n + 1) O (p *ᵥ c) ≤ ns 1 c * ε
  trans ns 1 c * ∑ i, En ν (fun a => (M a)ᵀ) (p * q)ᵀ s (n + 1) pᵀ (O i)
  --> ⊢ En ν M (p * q) s (n + 1) O (p *ᵥ c) ≤ ns 1 c * ∑ i, En ν (fun a => (M a)ᵀ) (p * q)ᵀ s (n + 1) pᵀ (O i)
  · simp only [En, ← Sm_sum, ← Sm_mul]
    --> ⊢ (Sm ν (n + 1) fun w => ns 1 (O *ᵥ fm M (p * q) (fun x => s) w *ᵥ p *ᵥ c)) ≤ Sm ν (n + 1) fun x => ns 1 c * ∑ i, ns 1 (pᵀ *ᵥ fm (fun a => (M a)ᵀ) (p * q)ᵀ (fun x => s) x *ᵥ O i)
    refine (Sm_le hν fun w => ?_).trans_eq Sm_rev
    --> w : List L
    --> ⊢ … ≤ ns 1 c * ∑ i, ns 1 (pᵀ *ᵥ fm (fun a => (M a)ᵀ) (p * q)ᵀ (fun x => s) w.reverse *ᵥ O i)
    simp only [← fm_T, mulVec_mulVec, ← transpose_mul, mulVec_transpose]
    --> ⊢ ns 1 ((O * (fm M (p * q) (fun x => s) w * p)) *ᵥ c) ≤ ns 1 c * ∑ x, ns 1 (O x ᵥ* fm M (p * q) (fun x => s) w ᵥ* p)
    simpa using! ns_mul (O * (fm M (p * q) (fun _ => s) w * p)) (w := 1) (by simp) c
  --> ⊢ ns 1 c * ∑ i, En ν (fun a => (M a)ᵀ) (p * q)ᵀ s (n + 1) pᵀ (O i) ≤ ns 1 c * ε
  have this (m) : En ν (fun a => (M a)ᵀ) (p * q)ᵀ s (n + 1) pᵀ m ≤ _ := le_of_eq_of_le (by mvs [En, hp])
    (H.tr hν he (Q := P) (π := (p * q)ᵀ) (by mxs [hp, hq]) hs (fun a => (M a)ᵀ) n m 0)
  --> this : ∀ (m : κ → ℂ), En ν (fun a => (M a)ᵀ) (p * q)ᵀ s (n + 1) pᵀ m ≤ ns 1 (X *ᵥ (P *ᵥ m - 0)) + En ν (fun a => (M a)ᵀ) (p * q)ᵀ s n (Y * Rm P (fun a => (M a)ᵀ) A) m
  refine mul_le_mul_of_nonneg_left ?_ (ns1 _)
  --> ⊢ ∑ i, En ν (fun a => (M a)ᵀ) (p * q)ᵀ s (n + 1) pᵀ (O i) ≤ ε
  grw [this, ← h, ← ih.2]
  --> ⊢ ∑ i, (ns 1 (X *ᵥ (P *ᵥ O i - 0)) + En ν (fun a => (M a)ᵀ) (p * q)ᵀ s n (Y * Rm P (fun a => (M a)ᵀ) A) (O i)) ≤ ∑ i, (ns 1 (O *ᵥ Pᵀ *ᵥ X i) + En ν M (p * q) s n O ((Y * Rm P (fun a => (M a)ᵀ) A) i))
  simp only [sum_add_distrib, sub_zero, En, ← Sm_sum, dual _ _ O, fm_T, transpose_transpose]
  --> ⊢ (∑ j, ns 1 (O *ᵥ Pᵀ *ᵥ X j) + Sm ν n fun x => ∑ x_1, ns 1 (O *ᵥ fm (fun a => M a) (p * q) (fun x => s) x.reverse *ᵥ (Y * Rm P (fun a => (M a)ᵀ) A) x_1)) ≤ ∑ j, ns 1 (O *ᵥ Pᵀ *ᵥ X j) + Sm ν n fun x => ∑ i, ns 1 (O *ᵥ fm M (p * q) (fun x => s) x *ᵥ (Y * Rm P (fun a => (M a)ᵀ) A) i)
  rw [← Sm_rev]; /-> ⊢ (∑ j, ns 1 (O *ᵥ Pᵀ *ᵥ X j) + Sm ν n fun x => ∑ x_1, ns 1 (O *ᵥ fm (fun a => M a) (p * q) (fun x => s) x.reverse.reverse *ᵥ (Y * Rm P (fun a => (M a)ᵀ) A) x_1)) ≤ … -/ simp only [List.reverse_reverse, le_rfl]

lemma Bd_iff {x B v} : Bd z0 t x v B ↔ ∀ s : ℂ, ‖s‖ = t → ∀ n, Sm (x * mu z0 ·) n (‖v (fun _ => s) ·‖ ^ 2) ≤ B := by
  have this (w) : mw (x * mu z0 ·) w = x ^ w.length * mw (mu z0) w := by induction w <;> simp [*]; /-> head✝ : L;  tail_ih✝ : mw (fun x_1 => x * mu z0 x_1) tail✝ = x ^ tail✝.length * mw (mu z0) tail✝  ⊢ x * mu z0 head✝ * (x ^ tail✝.length * mw (mu z0) tail✝) = x ^ (tail✝.length + 1) * (mu z0 head✝ * mw (mu z0) tail✝) -/ ring
  unfold Bd Sm nr; congr! 5; rw [mul_sum]; scongr w h; /-> a✝³ : ℂ;  a✝² : ‖a✝³‖ = t;  a✝¹ x✝ : ℕ;  a✝ : x✝ ∈ range a✝¹;  w : List L;  h : w ∈ words x✝  ⊢ x ^ x✝ * (mw (mu z0) w * ‖v (fun x => a✝³) w‖ ^ 2) = mw (fun x_1 => x * mu z0 x_1) w * (fun x => ‖v (fun x => a✝³) x‖ ^ 2) w -/ rw [this, mem_words.1 h, mul_assoc]
lemma Bd_mat {x B} (x0 : 0 ≤ x) (F : (ℕ → ℂ) → List L → Sq Bool)
    (h : ∀ s : ℂ, ‖s‖ = t → ∀ n, Sm (x * mu z0 ·) (n + 1) (fun w => ns 1 (F (fun _ => s) w *ᵥ Pi.single false 1)) ≤ B) : Bd z0 t x (F · · true false) B := by
  have hν (a) := mul_nonneg x0 (mu_pos kpos.1 a).le
  --> hν : ∀ (a : L), 0 ≤ x * mu z0 a
  rw [Bd_iff]; rintro s k (_ | n)
  --> s : ℂ;  k : ‖s‖ = t
  --> ⊢ (Sm (fun x_1 => x * mu z0 x_1) 0 fun x => ‖F (fun x => s) x true false‖ ^ 2) ≤ B
  · exact le_trans (by simp [Sm]) ((Sm_le hν fun _ => ns1 _).trans (h s k 0))
  --> s : ℂ;  k : ‖s‖ = t;  n : ℕ
  --> ⊢ (Sm (fun x_1 => x * mu z0 x_1) (n + 1) fun x => ‖F (fun x => s) x true false‖ ^ 2) ≤ B
  exact (Sm_le hν fun w => by simp [ns]).trans (h s k n)
lemma Bd.sub {x a b u v} (x0 : 0 ≤ x) (h : Bd z0 t x u a) (g : Bd z0 t x v b) : Bd z0 t x (u - v) (2 * a + 2 * b) := by
  rw [Bd_iff] at *; intro s k n
  --> h : ∀ (s : ℂ), ‖s‖ = t → ∀ (n : ℕ), (Sm (fun x_1 => x * mu z0 x_1) n fun x => ‖u (fun x => s) x‖ ^ 2) ≤ a
  --> g : ∀ (s : ℂ), ‖s‖ = t → ∀ (n : ℕ), (Sm (fun x_1 => x * mu z0 x_1) n fun x => ‖v (fun x => s) x‖ ^ 2) ≤ b
  --> s : ℂ;  k : ‖s‖ = t;  n : ℕ
  --> ⊢ (Sm (fun x_1 => x * mu z0 x_1) n fun x => ‖(u - v) (fun x => s) x‖ ^ 2) ≤ 2 * a + 2 * b
  grw [← h s k n, ← g s k n, ← Sm_mul, ← Sm_mul, ← Sm_add]
  --> ⊢ … ≤ Sm (fun x_1 => x * mu z0 x_1) n fun w => 2 * ‖u (fun x => s) w‖ ^ 2 + 2 * ‖v (fun x => s) w‖ ^ 2
  exact Sm_le (fun a => mul_nonneg x0 (mu_pos kpos.1 a).le) fun w => (sq_add (b := 2) one_lt_two (by norm_num) _ (-_)).trans (by simp)

theorem resid {x} (x0 : 0 ≤ x) (hν : ν = (x * mu z0 ·)) (U : Sd ν t A e Y X) (H : Sd ν t (fun a => (A a)ᵀ) e Y' X') (he : eᵀ * e = 1)
    (hp : p = Pᵀ * e) (hq : q = eᵀ * Q) (Qp : Q * p = e) (qP : q * Pᵀ = eᵀ) (hO : O = Y * Rm Q M A)
    (hα : 1.002 * t ^ 2 ≤ α) (hβ : 501 * ε ≤ β) (e0 : 0 ≤ ε) (w0 : ∀ i, 0 ≤ W i) {V} (v0 : ∀ i, 0 < V i) (hW : ∀ m, St ν M p q O α β (ns W) m + ns V m ≤ ns W m)
    (h : ∑ i, (ns 1 (O *ᵥ Pᵀ *ᵥ X' i) + (St ν M p q O α β)^[j] (ns W) ((Y' * Rm P (fun a => (M a)ᵀ) fun a => (A a)ᵀ) i)) ≤ ε) :
    Bd z0 t x (fa M (p * q) q p - fa A (e * eᵀ) eᵀ e) ε ∧ (∃ B, Bd z0 t x (fa A (e * eᵀ) eᵀ e) B) ∧ ∀ c b, ∃ B, Bd z0 t x (fa M (p * q) c b) B := by
  have n0 (a) : 0 ≤ ν a := hν ▸ mul_nonneg x0 (mu_pos kpos.1 a).le
  have v1 := ns_nn (v0 · |>.le)
  --> v1 : ∀ (x : κ → ℂ), 0 ≤ ns V x
  have a {s} (hs : ‖s‖ = t) := H.mid n0 he (by simp [hp]) (by simpa using congr($qPᵀ)) (by mxs [hp, qP, he]) hs hα hβ e0 w0 (fun m => by linarith [hW m, v1 m]) h
  --> a : ∀ {s : ℂ}, ‖s‖ = t → ∀ (n : ℕ), (∀ (c : Bool → ℂ), En ν M (p * q) s n O (p *ᵥ c) ≤ ns 1 c * ε) ∧ ∀ (j : ℕ) (m : κ → ℂ), En ν M (p * q) s n O m ≤ (St ν M p q O α β)^[j] (ns W) m
  have b {s} (hs : ‖s‖ = t) := U.tr n0 he (Q := Q) (π := p * q) (by mxs [Qp, hq]) hs M
  --> b : ∀ {s : ℂ}, ‖s‖ = t → ∀ (n : ℕ) (m : κ → ℂ) (f : ι → ℂ), (Sm ν (n + 1) fun w => ns 1 (eᵀ *ᵥ (Q *ᵥ fm M (p * q) (fun x => s) w *ᵥ m - fm A (e * eᵀ) (fun x => s) w *ᵥ f))) ≤ ns 1 (X *ᵥ (Q *ᵥ m - f)) + En ν M (p * q) s n (Y * Rm Q M A) m
  rw [← hO] at b
  --> b : ∀ {s : ℂ}, ‖s‖ = t → ∀ (n : ℕ) (m : κ → ℂ) (f : ι → ℂ), … ≤ ns 1 (X *ᵥ (Q *ᵥ m - f)) + En ν M (p * q) s n O m
  refine ⟨Bd_mat x0 (fun τ w => q * fm M _ τ w * p - eᵀ * fm A _ τ w * e) fun s k n => ?_,
    ⟨ns 1 (X *ᵥ e *ᵥ Pi.single false 1), Bd_mat x0 _ fun s k n => ?_⟩, fun c d => ?_⟩
  --> s : ℂ;  k : ‖s‖ = t;  n : ℕ
  --> ⊢ (Sm (fun x_1 => x * mu z0 x_1) (n + 1) fun w => ns 1 ((q * fm M (p * q) (fun x => s) w * p - eᵀ * fm A (e * eᵀ) (fun x => s) w * e) *ᵥ Pi.single false 1)) ≤ ε
  · have := b k n (p *ᵥ Pi.single false 1) (e *ᵥ Pi.single false 1)
    --> this : (Sm ν (n + 1) fun w => ns 1 (eᵀ *ᵥ (Q *ᵥ fm M (p * q) (fun x => s) w *ᵥ p *ᵥ Pi.single false 1 - fm A (e * eᵀ) (fun x => s) w *ᵥ e *ᵥ Pi.single false 1))) ≤ ns 1 (X *ᵥ (Q *ᵥ p *ᵥ Pi.single false 1 - e *ᵥ Pi.single false 1)) + En ν M (p * q) s n O (p *ᵥ Pi.single false 1)
    grw [(a k n).1, mulVec_mulVec _ Q, Qp, hν] at this
    --> this : (Sm (fun x_1 => x * mu z0 x_1) (n + 1) …) ≤ ns 1 (X *ᵥ (e *ᵥ Pi.single false 1 - e *ᵥ Pi.single false 1)) + ns 1 (Pi.single false 1) * ε
    convert! this using 1; mvs [hq, ↓ ← mulVec_mulVec, ↓ sub_mulVec]; /-> ⊢ ε = ns 1 (X *ᵥ (e *ᵥ Pi.single false 1 - e *ᵥ Pi.single false 1)) + ns 1 (Pi.single false 1) * ε -/ simp [ns]
  --> s : ℂ;  k : ‖s‖ = t;  n : ℕ
  --> ⊢ (Sm (fun x_1 => x * mu z0 x_1) (n + 1) fun w => ns 1 ((eᵀ * fm A (e * eᵀ) (fun x => s) w * e) *ᵥ Pi.single false 1)) ≤ ns 1 (X *ᵥ e *ᵥ Pi.single false 1)
  · have := b k n 0 (-(e *ᵥ Pi.single false 1))
    --> this : (Sm ν (n + 1) fun w => ns 1 (eᵀ *ᵥ (Q *ᵥ fm M (p * q) (fun x => s) w *ᵥ 0 - fm A (e * eᵀ) (fun x => s) w *ᵥ -(e *ᵥ Pi.single false 1)))) ≤ ns 1 (X *ᵥ (Q *ᵥ 0 - -(e *ᵥ Pi.single false 1))) + En ν M (p * q) s n O 0
    grw [(a k n).2 0, hν] at this
    --> this : (Sm (fun x_1 => x * mu z0 x_1) (n + 1) …) ≤ … + (St (fun x_1 => x * mu z0 x_1) M p q O α β)^[0] (ns W) 0
    convert! this using 1 <;> mvs [↓ ← mulVec_mulVec]
  --> c : Mx Bool κ;  d : Mx κ Bool  ⊢ ∃ B, Bd z0 t x (fa M (p * q) c d) B
  choose K k0 k using fun a => ns_ex (w := 1) (by simp) (M a * p) W
  --> K : L → ℝ;  k0 : ∀ (a : L), K a ≥ 0
  --> k : ∀ (a : L) (x : Bool → ℂ), ns W ((M a * p) *ᵥ x) ≤ K a * ns 1 x
  obtain ⟨K1, p1, k1⟩ := ns_ex v0 (c * (p * q)) 1
  --> K1 : ℝ;  p1 : K1 ≥ 0;  k1 : ∀ (x : κ → ℂ), ns 1 ((c * (p * q)) *ᵥ x) ≤ K1 * ns V x
  obtain ⟨K2, p2, k2⟩ := ns_ex v0 (c * (1 - p * q)) 1
  --> K2 : ℝ;  p2 : K2 ≥ 0;  k2 : ∀ (x : κ → ℂ), ns 1 ((c * (1 - p * q)) *ᵥ x) ≤ K2 * ns V x
  have r {s : ℂ} (hs : ‖s‖ = t) (n m) : En ν M (p * q) s n c m ≤ (2 * K1 + 2 * t ^ 2 * K2) * (ns W m + 501 * (∑ a, ν a * K a) * En ν M (p * q) s n q m) := by
    induction' n with n ih generalizing m
    --> ⊢ En ν M (p * q) s 0 c m ≤ (2 * K1 + 2 * t ^ 2 * K2) * (ns W m + (501 * ∑ a, ν a * K a) * En ν M (p * q) s 0 q m)
    · have := ns_nn w0 m; simp only [En_zero, mul_zero]; /-> this : 0 ≤ ns W m  ⊢ 0 ≤ (2 * K1 + 2 * t ^ 2 * K2) * (ns W m + 0) -/ positivity
    --> ih : ∀ (m : κ → ℂ), En ν M (p * q) s n c m ≤ (2 * K1 + 2 * t ^ 2 * K2) * (ns W m + (501 * ∑ a, ν a * K a) * En ν M (p * q) s n q m)
    --> ⊢ En ν M (p * q) s (n + 1) c m ≤ (2 * K1 + 2 * t ^ 2 * K2) * (ns W m + (501 * ∑ a, ν a * K a) * En ν M (p * q) s (n + 1) q m)
    have D : Dm (p * q) s *ᵥ m = p *ᵥ q *ᵥ m + s • (1 - p * q) *ᵥ m := by mvs [Dm]
    have h1 : ns 1 (c *ᵥ Dm (p * q) s *ᵥ m) ≤ (2 * K1 + 2 * t ^ 2 * K2) * ns V m := by
      simp only [← mulVec_mulVec] at k1 k2
      --> k1 : ∀ (x : κ → ℂ), ns 1 (c *ᵥ p *ᵥ q *ᵥ x) ≤ K1 * ns V x
      --> k2 : ∀ (x : κ → ℂ), ns 1 (c *ᵥ (1 - p * q) *ᵥ x) ≤ K2 * ns V x
      grw [D, mulVec_add, ns_add (b := 2) one_lt_two (by norm_num) (by simp), mulVec_smul, ns_smul, k1, k2, hs]; /-> ⊢ 2 * (K1 * ns V m) + 2 * (t ^ 2 * (K2 * ns V m)) ≤ (2 * K1 + 2 * t ^ 2 * K2) * ns V m -/ linarith
    have h2 (a) : ns W (M a *ᵥ Dm (p * q) s *ᵥ m) ≤ α * ns W (M a *ᵥ (1 - p * q) *ᵥ m) + 501 * ns 1 (q *ᵥ m) * K a := by
      have := ns_nn w0 (M a *ᵥ (1 - p * q) *ᵥ m)
      --> this : 0 ≤ ns W (M a *ᵥ (1 - p * q) *ᵥ m)
      grw [D, mulVec_add, ns_add (a := 501) (b := 1.002) (by simp) (by norm_num) w0, mulVec_smul, ns_smul, mulVec_mulVec, k, hs, ← hα]; /-> ⊢ 501 * (K a * ns 1 (q *ᵥ m)) + 1.002 * (t ^ 2 * ns W (M a *ᵥ (1 - p * q) *ᵥ m)) ≤ 1.002 * t ^ 2 * ns W (M a *ᵥ (1 - p * q) *ᵥ m) + 501 * ns 1 (q *ᵥ m) * K a -/ linarith
    have h3 : q *ᵥ Dm (p * q) s *ᵥ m = q *ᵥ m := by mxs [Dm, hp, qP, he]
    have a0 : 0 ≤ α := by grw [← hα]; positivity
    have := ns1 (q *ᵥ m)
    --> this : 0 ≤ ns 1 (q *ᵥ m)
    grw [En_succ, En_succ, ih, h1, h2, h3, ← hW m, St, ← ns1 (O *ᵥ _), ← hβ, ← e0]
    · simp only [Fin.sum_univ_four]; linarith
    --> a : L;  a✝ : a ∈ univ  ⊢ 0 ≤ ν a
    all_goals exact n0 _
  have := sum_nonneg fun a (_ : a ∈ univ) => mul_nonneg (n0 a) (k0 a)
  --> this : 0 ≤ ∑ i, ν i * K i
  let m := d *ᵥ Pi.single false 1
  refine ⟨(2 * K1 + 2 * t ^ 2 * K2) * (ns W m + 501 * (∑ a, ν a * K a) * (ns 1 (X *ᵥ (Q *ᵥ m - 0)) + ns W m)), Bd_mat x0 _ fun s k n => ?_⟩
  --> s : ℂ;  k : ‖s‖ = t;  n : ℕ
  --> ⊢ (Sm (fun x_1 => x * mu z0 x_1) (n + 1) fun w => ns 1 ((c * fm M (p * q) (fun x => s) w * d) *ᵥ Pi.single false 1)) ≤ (2 * K1 + 2 * t ^ 2 * K2) * (ns W m + (501 * ∑ a, ν a * K a) * (ns 1 (X *ᵥ (Q *ᵥ m - 0)) + ns W m))
  simp only [← mulVec_mulVec, ← hν]
  --> ⊢ (Sm ν (n + 1) fun w => ns 1 (c *ᵥ fm M (p * q) (fun x => s) w *ᵥ d *ᵥ Pi.single false 1)) ≤ …
  refine (r k _ m).trans ?_; gcongr
  --> ⊢ En ν M (p * q) s (n + 1) q m ≤ ns 1 (X *ᵥ (Q *ᵥ m - 0)) + ns W m
  exact le_trans (by mvs [En, hq]) ((b k n m 0).trans (add_le_add le_rfl ((a k n).2 0 m)))

variable [Gd ι] {o : Bool → ι} {w : ι → ℝ}
def tv (o : Bool → ι) (i : ι) : ℝ := if i = o (fg i) then 1 else 0
def em (o : Bool → ι) : Mx ι Bool := of fun i k => if i = o k then 1 else 0
def Xc (o : Bool → ι) (x y : ι → ℂ) := ∑ j, 2 * ‖x (o (fg j))‖ * ((1 - tv o j) * ‖y j‖)
def Wok (o : Bool → ι) (w : ι → ℝ) := (∀ j, 0 < w j) ∧ ∀ k, ∑ j, (if fg j = k then (1 - tv o j) / w j else 0) ≤ w (o k)
@[simp] lemma em_T (x k) : ((em o)ᵀ *ᵥ x) k = x (o k) := by simp [em, mulVec, dotProduct]
variable (ho : ∀ k, fg (o k) = k)
include ho
lemma em_em : (em o)ᵀ * em o = 1 ∧ em o * (em o)ᵀ = di (tv o) := by
  constructor <;> ext i j <;> simp [em, mul_apply, one_apply, di, diagonal, tv]
  --> i j : Bool  ⊢ (if o j = o i then 1 else 0) = if i = j then 1 else 0
  · grind
  --> i j : ι
  --> ⊢ ((if j = o true then if i = o true then 1 else 0 else 0) + if j = o false then if i = o false then 1 else 0 else 0) = if i = j then ↑(if i = o (fg i) then 1 else 0) else 0
  · have := ho true; have := ho false; /-> this✝ : fg (o true) = true;  this : fg (o false) = false -/ cases h : fg i <;> split_ifs <;> simp_all
lemma sum_tv (f : ι → ℝ) : ∑ i, tv o i * f i = ∑ k, f (o k) :=
  (Fintype.sum_of_injective o (Function.LeftInverse.injective ho) _ _ (by simp only [tv]; grind) (by simp [tv, ho])).symm
lemma Wok.le (h : Wok o w) (x y) (e0 : 0 < ε) : Xc o x x ≤ ns w x ∧ Xc o (x + y) (x + y) ≤ Xc o x x + ε * ns w x + (1 + ε⁻¹) * ns w y := by
  have a (x : ι → ℂ) : ∑ j, (1 - tv o j) * ((w j)⁻¹ * ‖x (o (fg j))‖ ^ 2 + w j * ‖x j‖ ^ 2) ≤ ns w x := by
    have := sum_le_sum fun k (_ : k ∈ univ) => mul_le_mul_of_nonneg_right (h.2 k) (sq_nonneg ‖x (o k)‖)
    --> this : ∑ i, (∑ j, if fg j = i then (1 - tv o j) / w j else 0) * ‖x (o i)‖ ^ 2 ≤ ∑ i, w (o i) * ‖x (o i)‖ ^ 2
    simp only [sum_mul] at this
    --> this : ∑ x_1, ∑ i, (if fg i = x_1 then (1 - tv o i) / w i else 0) * ‖x (o x_1)‖ ^ 2 ≤ ∑ i, w (o i) * ‖x (o i)‖ ^ 2
    rw [← sum_tv ho fun i => w i * ‖x i‖ ^ 2, sum_comm] at this
    --> this : ∑ y, ∑ x_1, (if fg y = x_1 then (1 - tv o y) / w y else 0) * ‖x (o x_1)‖ ^ 2 ≤ ∑ i, tv o i * (w i * ‖x i‖ ^ 2)
    unfold ns; rw [← sub_nonneg, ← sum_sub_distrib] at this ⊢
    --> this : 0 ≤ ∑ x_1, (tv o x_1 * (w x_1 * ‖x x_1‖ ^ 2) - ∑ x_2, (if fg x_1 = x_2 then (1 - tv o x_1) / w x_1 else 0) * ‖x (o x_2)‖ ^ 2)
    --> ⊢ 0 ≤ ∑ x_1, (w x_1 * ‖x x_1‖ ^ 2 - (1 - tv o x_1) * ((w x_1)⁻¹ * ‖x (o (fg x_1))‖ ^ 2 + w x_1 * ‖x x_1‖ ^ 2))
    convert! this using 2; simp; /-> x✝ : ι;  a✝ : x✝ ∈ univ  ⊢ w x✝ * ‖x x✝‖ ^ 2 - (1 - tv o x✝) * ((w x✝)⁻¹ * ‖x (o (fg x✝))‖ ^ 2 + w x✝ * ‖x x✝‖ ^ 2) = tv o x✝ * (w x✝ * ‖x x✝‖ ^ 2) - (1 - tv o x✝) / w x✝ * ‖x (o (fg x✝))‖ ^ 2 -/ ring
  have p (j) : 0 ≤ 1 - tv o j := by unfold tv; /-> ⊢ 0 ≤ 1 - if j = o (fg j) then 1 else 0 -/ grind
  grw [← a x, ← a y]
  --> ⊢ Xc o x x ≤ ∑ j, (1 - tv o j) * ((w j)⁻¹ * ‖x (o (fg j))‖ ^ 2 + w j * ‖x j‖ ^ 2) ∧ Xc o (x + y) (x + y) ≤ Xc o x x + ε * ∑ j, (1 - tv o j) * ((w j)⁻¹ * ‖x (o (fg j))‖ ^ 2 + w j * ‖x j‖ ^ 2) + (1 + ε⁻¹) * ∑ j, (1 - tv o j) * ((w j)⁻¹ * ‖y (o (fg j))‖ ^ 2 + w j * ‖y j‖ ^ 2)
  simp only [Xc, mul_sum, ← sum_add_distrib, fun a j => mul_left_comm a (1 - tv o j), ← mul_add]
  --> ⊢ ∑ x_1, (1 - tv o x_1) * (2 * ‖x (o (fg x_1))‖ * ‖x x_1‖) ≤ … ∧ ∑ x_1, (1 - tv o x_1) * (2 * ‖(x + y) (o (fg x_1))‖ * ‖(x + y) x_1‖) ≤ ∑ x_1, (1 - tv o x_1) * (2 * ‖x (o (fg x_1))‖ * ‖x x_1‖ + ε * ((w x_1)⁻¹ * ‖x (o (fg x_1))‖ ^ 2 + w x_1 * ‖x x_1‖ ^ 2) + (1 + ε⁻¹) * ((w x_1)⁻¹ * ‖y (o (fg x_1))‖ ^ 2 + w x_1 * ‖y x_1‖ ^ 2))
  constructor <;> scongr j _ <;> refine mul_le_mul_of_nonneg_left ?_ (p j) <;> have m := amg (h.1 j)
  --> j : ι;  a✝ : j ∈ univ;  m : ∀ (a b : ℝ), 2 * (a * b) ≤ (w j)⁻¹ * a ^ 2 + w j * b ^ 2
  --> ⊢ 2 * ‖x (o (fg j))‖ * ‖x j‖ ≤ (w j)⁻¹ * ‖x (o (fg j))‖ ^ 2 + w j * ‖x j‖ ^ 2
  · rw [mul_assoc]; /-> ⊢ 2 * (‖x (o (fg j))‖ * ‖x j‖) ≤ (w j)⁻¹ * ‖x (o (fg j))‖ ^ 2 + w j * ‖x j‖ ^ 2 -/ apply m
  --> j : ι;  a✝ : j ∈ univ;  m : ∀ (a b : ℝ), 2 * (a * b) ≤ (w j)⁻¹ * a ^ 2 + w j * b ^ 2
  --> ⊢ 2 * ‖(x + y) (o (fg j))‖ * ‖(x + y) j‖ ≤ 2 * ‖x (o (fg j))‖ * ‖x j‖ + ε * … + (1 + ε⁻¹) * ((w j)⁻¹ * ‖y (o (fg j))‖ ^ 2 + w j * ‖y j‖ ^ 2)
  grw [Pi.add_apply, Pi.add_apply, norm_add_le, norm_add_le]
  --> ⊢ 2 * (‖x (o (fg j))‖ + ‖y (o (fg j))‖) * (‖x j‖ + ‖y j‖) ≤ …
  linear_combination (norm := (field_simp; ring_nf; simp)) m ‖y (o (fg j))‖ ‖y j‖ + ε * m ‖x (o (fg j))‖ (‖y j‖ / ε) + ε * m (‖y (o (fg j))‖ / ε) ‖x j‖

theorem side {C h h' J D E : Sq ι} {δ} (t0 : 0 < t) (hν : ∀ a, 0 ≤ ν a) (e0 : 0 < ε) (hw : Wok o w) (hδ : Wok o δ)
    (hC : di (tv o) * C = C * di (tv o)) (h1 : di (tv o) * h = di (tv o)) (h2 : h * di (tv o) = di (tv o)) (hA : di (tv o) * A 0 = di (tv o))
    (hD : D = Dm (di (tv o)) t) (hE : E = di (tv o) + (1 - di (tv o)) * (ν 0 • (h * A 0 * D) - h'))
    (sh : ∀ g, ∑ j, 2 * ‖g (o (fg j))‖ * ‖(h' *ᵥ g) j‖ ≤ Xc o g (h *ᵥ g))
    (pd : ∀ y g, J *ᵥ y = g → ns 1 y + ns (tv o) g + ∑ a, ν a * (ns 1 (C *ᵥ A a *ᵥ D *ᵥ g) + (min a.1 1 + ε) * ns w (h *ᵥ A a *ᵥ D *ᵥ g)) + ns δ (E *ᵥ g) ≤
      ns 1 (C *ᵥ g) + 2 * nq (di (tv o) * h') g)
    (hX : ∀ g, ns 1 (C *ᵥ g) + ns w (h *ᵥ g) ≤ ns 1 (X *ᵥ g))
    (hY : ∀ r, ∑ a, ν a * (ns 1 (C *ᵥ cp r a) + (1 + ε⁻¹) * ns w (h *ᵥ cp r a)) + ns 1 (∑ a, ν a • (C * A a * D * J)ᴴ *ᵥ C *ᵥ cp r a) ≤ ns 1 (Y *ᵥ r)) :
    Sd ν t A (em o) Y X := by
  have p (x y) : 0 ≤ Xc o x y := sum_nonneg fun j _ => by unfold tv; split_ifs <;> simp; /-> x y : ι → ℂ;  j : ι;  x✝ : j ∈ univ;  h✝ : ¬j = o (fg j)  ⊢ 0 ≤ 2 * ‖x (o (fg j))‖ * ‖y j‖ -/ positivity
  refine ⟨fun g => ns 1 (C *ᵥ g) + Xc o (h *ᵥ g) (h *ᵥ g), fun g => add_nonneg (ns1 _) (p ..), fun g => by grw [← hX, ← (hw.le ho _ 0 e0).1], fun s hs g r => ?_⟩
  --> s : ℂ;  hs : ‖s‖ = t;  g : ι → ℂ;  r : L × ι → ℂ
  --> ⊢ ns 1 ((em o)ᵀ *ᵥ g) + ∑ a, ν a * (fun g => ns 1 (C *ᵥ g) + Xc o (h *ᵥ g) (h *ᵥ g)) (A a *ᵥ Dm (em o * (em o)ᵀ) s *ᵥ g + cp r a) ≤ (fun g => ns 1 (C *ᵥ g) + Xc o (h *ᵥ g) (h *ᵥ g)) g + ns 1 (Y *ᵥ r)
  rw [(em_em ho).2]
  --> ⊢ ns 1 ((em o)ᵀ *ᵥ g) + ∑ a, ν a * … (A a *ᵥ Dm (di (tv o)) s *ᵥ g + cp r a) ≤ …
  wlog k : s = t generalizing s g
  --> this : ∀ (s : ℂ), ‖s‖ = t → ∀ (g : ι → ℂ), s = ↑t → ns 1 ((em o)ᵀ *ᵥ g) + ∑ a, ν a * (fun g => ns 1 (C *ᵥ g) + Xc o (h *ᵥ g) (h *ᵥ g)) (A a *ᵥ Dm (di (tv o)) s *ᵥ g + cp r a) ≤ (fun g => ns 1 (C *ᵥ g) + Xc o (h *ᵥ g) (h *ᵥ g)) g + ns 1 (Y *ᵥ r)
  --> k : ¬s = ↑t
  · have a (y j) : ‖(Dm (di (tv o)) (s / t) *ᵥ y) j‖ = ‖y j‖ := by mvs [Dm, tv]; /-> ⊢ ‖↑(if j = o (fg j) then 1 else 0) * y j + s / ↑t * (y j - ↑(if j = o (fg j) then 1 else 0) * y j)‖ = ‖y j‖ -/ split_ifs <;> simp [hs, abs_of_pos t0, t0.ne']
    have b (y) : C *ᵥ Dm (di (tv o)) (s / t) *ᵥ y = Dm (di (tv o)) (s / t) *ᵥ C *ᵥ y ∧ h *ᵥ Dm (di (tv o)) (s / t) *ᵥ y = Dm (di (tv o)) (s / t) *ᵥ h *ᵥ y := by mxs [Dm, hC, h1, h2]
    have c : Dm (di (tv o)) t *ᵥ Dm (di (tv o)) (s / t) *ᵥ g = Dm (di (tv o)) s *ᵥ g := by
      ext; mvs [Dm, tv]; /-> x✝ : ι  ⊢ (long) -/ split_ifs <;> simp [← mul_assoc, t0.ne']
    simpa only [c, b, ns, Xc, em_T, a] using this t (by simp [t0.le]) (Dm (di (tv o)) (s / t) *ᵥ g) rfl
  --> k : s = ↑t
  obtain ⟨y, hy⟩ : ∃ y, J *ᵥ y = g := by
    refine LinearMap.surjective_of_injective (f := J.mulVecLin) ((injective_iff_map_eq_zero _).2 fun y k => funext fun i => ?_) g
    --> y : ι → ℂ;  k : (mulVecLin J) y = 0;  i : ι  ⊢ y i = 0 i
    have := pd y 0 k; simp at this
    --> this : ns 1 y ≤ 0
    simpa using (ns_le (by simp) y i).trans this
  have T {h : Sq ι} (e : di (tv o) * h = di (tv o)) (x k) : (h *ᵥ x) (o k) = x (o k) := by
    simpa [← mulVec_mulVec, tv, ho] using congr(($e *ᵥ x) (o k))
  have a : ν 0 * Xc o (h *ᵥ A 0 *ᵥ D *ᵥ g) (h *ᵥ A 0 *ᵥ D *ᵥ g) + 2 * nq (di (tv o) * h') g ≤ Xc o (h *ᵥ g) (h *ᵥ g) + ns δ (E *ᵥ g) := by
    grw [← (hδ.le ho _ 0 e0).1, show Xc o (h *ᵥ g) = Xc o g by ext; simp only [Xc, T h1], ← sh, nq, dp_le]
    --> ⊢ … + 2 * ∑ i, ‖g i‖ * ‖((di (tv o) * h') *ᵥ g) i‖ ≤ ∑ j, 2 * ‖g (o (fg j))‖ * ‖(h' *ᵥ g) j‖ + Xc o (E *ᵥ g) (E *ᵥ g)
    simp only [Xc, mul_sum, ← sum_add_distrib, T h1, T hA]
    --> ⊢ ∑ x, (ν 0 * (2 * ‖(D *ᵥ g) (o (fg x))‖ * ((1 - tv o x) * ‖(h *ᵥ A 0 *ᵥ D *ᵥ g) x‖)) + 2 * (‖g x‖ * ‖((di (tv o) * h') *ᵥ g) x‖)) ≤ ∑ x, (2 * ‖g (o (fg x))‖ * ‖(h' *ᵥ g) x‖ + 2 * ‖(E *ᵥ g) (o (fg x))‖ * ((1 - tv o x) * ‖(E *ᵥ g) x‖))
    scongr j _
    --> j : ι;  a✝ : j ∈ univ
    --> ⊢ ν 0 * (2 * ‖(D *ᵥ g) (o (fg j))‖ * ((1 - tv o j) * ‖(h *ᵥ A 0 *ᵥ D *ᵥ g) j‖)) + 2 * (‖g j‖ * ‖((di (tv o) * h') *ᵥ g) j‖) ≤ 2 * ‖g (o (fg j))‖ * ‖(h' *ᵥ g) j‖ + 2 * ‖(E *ᵥ g) (o (fg j))‖ * ((1 - tv o j) * ‖(E *ᵥ g) j‖)
    have this (k) : (D *ᵥ g) (o k) = g (o k) := by mvs [hD, Dm, tv, ho]
    mvs [this, hE, tv, ho]; split_ifs with k
    --> k : j = o (fg j)
    --> ⊢ ν 0 * (2 * ‖g (o (fg j))‖ * ((1 - 1) * ‖(h *ᵥ A 0 *ᵥ D *ᵥ g) j‖)) + 2 * (‖g j‖ * (|1| * ‖(h' *ᵥ g) j‖)) ≤ 2 * ‖g (o (fg j))‖ * ‖(h' *ᵥ g) j‖ + 2 * ‖g (o (fg j))‖ * ((1 - 1) * ‖↑1 * g j + (↑(ν 0) * ((h *ᵥ A 0 *ᵥ D *ᵥ g) j - ↑1 * (h *ᵥ A 0 *ᵥ D *ᵥ g) j) - ((h' *ᵥ g) j - ↑1 * (h' *ᵥ g) j))‖)
    · simp [← k, mul_assoc]
    --> k : ¬j = o (fg j)
    --> ⊢ ν 0 * (2 * ‖g (o (fg j))‖ * ((1 - 0) * ‖(h *ᵥ A 0 *ᵥ D *ᵥ g) j‖)) + 2 * (‖g j‖ * (|0| * ‖(h' *ᵥ g) j‖)) ≤ 2 * ‖g (o (fg j))‖ * ‖(h' *ᵥ g) j‖ + 2 * ‖g (o (fg j))‖ * ((1 - 0) * ‖↑0 * g j + (↑(ν 0) * ((h *ᵥ A 0 *ᵥ D *ᵥ g) j - ↑0 * (h *ᵥ A 0 *ᵥ D *ᵥ g) j) - ((h' *ᵥ g) j - ↑0 * (h' *ᵥ g) j))‖)
    simp; grw [← mul_add, ← norm_le_insert']; simp [abs_of_nonneg (hν 0)]; /-> ⊢ ν 0 * (2 * ‖g (o (fg j))‖ * ‖((h * (A 0 * D)) *ᵥ g) j‖) ≤ 2 * ‖g (o (fg j))‖ * (ν 0 * ‖((h * (A 0 * D)) *ᵥ g) j‖) -/ linarith
  have b := dp_ns (w := 1) (by simp) y (∑ a, ν a • (C * A a * D * J)ᴴ *ᵥ C *ᵥ cp r a)
  --> b : 2 * dp y (∑ a, ν a • (C * A a * D * J)ᴴ *ᵥ C *ᵥ cp r a) ≤ ns 1⁻¹ y + ns 1 (∑ a, ν a • (C * A a * D * J)ᴴ *ᵥ C *ᵥ cp r a)
  simp only [dp_sum, dp_smul, dp_H, ← mulVec_mulVec, hy, inv_one] at b
  --> b : 2 * ∑ x, ν x * dp (C *ᵥ A x *ᵥ D *ᵥ g) (C *ᵥ cp r x) ≤ ns 1 y + …
  have c (x y : ι → ℂ) : ns 1 (x + y) = ns 1 x + 2 * dp x y + ns 1 y := by simpa using nq_two (x := x) (y := y) conjTranspose_one
  have d : ns 1 ((em o)ᵀ *ᵥ g) = ns (tv o) g := by simp [ns, sum_tv ho]
  have f (a) := mul_le_mul_of_nonneg_left (hw.le ho (h *ᵥ A a *ᵥ D *ᵥ g) 0 e0).1 (hν a)
  --> f : ∀ (a : L), ν a * Xc o (h *ᵥ A a *ᵥ D *ᵥ g) (h *ᵥ A a *ᵥ D *ᵥ g) ≤ ν a * ns w (h *ᵥ A a *ᵥ D *ᵥ g)
  replace pd := pd y g hy
  --> pd : ns 1 y + ns (tv o) g + ∑ a, ν a * (ns 1 (C *ᵥ A a *ᵥ D *ᵥ g) + (↑(min (↑a) 1) + ε) * ns w (h *ᵥ A a *ᵥ D *ᵥ g)) + ns δ (E *ᵥ g) ≤ ns 1 (C *ᵥ g) + 2 * nq (di (tv o) * h') g
  simp only [k, ← hD, mulVec_add, c, d]
  --> ⊢ ns (tv o) g + ∑ x, ν x * (ns 1 (C *ᵥ A x *ᵥ D *ᵥ g) + 2 * dp (C *ᵥ A x *ᵥ D *ᵥ g) (C *ᵥ cp r x) + ns 1 (C *ᵥ cp r x) + Xc o (h *ᵥ A x *ᵥ D *ᵥ g + h *ᵥ cp r x) (h *ᵥ A x *ᵥ D *ᵥ g + h *ᵥ cp r x)) ≤ … + ns 1 (Y *ᵥ r)
  grw [← hY, (hw.le ho _ _ e0).2]; swap; /-> x : L;  a✝ : x ∈ univ  ⊢ 0 ≤ ν x -/ exact hν _
  --> ⊢ ns (tv o) g + ∑ x, ν x * (… + (Xc o (h *ᵥ A x *ᵥ D *ᵥ g) (h *ᵥ A x *ᵥ D *ᵥ g) + ε * ns w (h *ᵥ A x *ᵥ D *ᵥ g) + (1 + ε⁻¹) * ns w (h *ᵥ cp r x))) ≤ … + (∑ a, ν a * (ns 1 (C *ᵥ cp r a) + (1 + ε⁻¹) * ns w (h *ᵥ cp r a)) + ns 1 (∑ a, ν a • (C * A a * D * J)ᴴ *ᵥ C *ᵥ cp r a))
  simp [Fin.sum_univ_four, -mulVec_mulVec] at pd b ⊢
  --> pd : ns 1 y + ns (tv o) g + (ν 0 * (ns 1 (C *ᵥ A 0 *ᵥ D *ᵥ g) + ε * ns w (h *ᵥ A 0 *ᵥ D *ᵥ g)) + ν 1 * (ns 1 (C *ᵥ A 1 *ᵥ D *ᵥ g) + (1 + ε) * ns w (h *ᵥ A 1 *ᵥ D *ᵥ g)) + ν 2 * (ns 1 (C *ᵥ A 2 *ᵥ D *ᵥ g) + (1 + ε) * ns w (h *ᵥ A 2 *ᵥ D *ᵥ g)) + ν 3 * (ns 1 (C *ᵥ A 3 *ᵥ D *ᵥ g) + (1 + ε) * ns w (h *ᵥ A 3 *ᵥ D *ᵥ g))) + ns δ (E *ᵥ g) ≤ …
  --> b : 2 * (ν 0 * dp (C *ᵥ A 0 *ᵥ D *ᵥ g) (C *ᵥ cp r 0) + ν 1 * dp (C *ᵥ A 1 *ᵥ D *ᵥ g) (C *ᵥ cp r 1) + ν 2 * dp (C *ᵥ A 2 *ᵥ D *ᵥ g) (C *ᵥ cp r 2) + ν 3 * dp (C *ᵥ A 3 *ᵥ D *ᵥ g) (C *ᵥ cp r 3)) ≤ ns 1 y + ns 1 (ν 0 • (Jᴴ * (Dᴴ * ((A 0)ᴴ * Cᴴ))) *ᵥ C *ᵥ cp r 0 + ν 1 • (Jᴴ * (Dᴴ * ((A 1)ᴴ * Cᴴ))) *ᵥ C *ᵥ cp r 1 + ν 2 • (Jᴴ * (Dᴴ * ((A 2)ᴴ * Cᴴ))) *ᵥ C *ᵥ cp r 2 + ν 3 • (Jᴴ * (Dᴴ * ((A 3)ᴴ * Cᴴ))) *ᵥ C *ᵥ cp r 3)
  --> ⊢ (long)
  linarith [f 1, f 2, f 3]

end
end SA
end

section -- S.Ray

/-! The slope of a ladder, to second order in the errors of its approximate fixed points. -/
namespace SA
noncomputable section
open Finset Matrix Numerics Filter

lemma slope {V V'} [AddCommGroup V] [Module ℂ V] [FiniteDimensional ℂ V] [NormedAddCommGroup V'] [NormedSpace ℂ V'] (W : V →ₗ[ℂ] V')
    (i : Function.Injective W) (E π : Module.End ℂ V) (f : V →ₗ[ℂ] ℂ) {b c K} {a : ℕ → ℂ} {θ x y : ℝ} (t0 : 0 ≤ θ) (t1 : θ < 1) (y0 : 0 ≤ y)
    (hθ : ∀ X, π X = 0 → ‖W (E X - π (E X))‖ ≤ θ * ‖W X‖ ∧ ‖f (E X - X)‖ ≤ y * (θ * ‖W X‖)) (hc : f c = 1) (a0 : a 0 = 0)
    (h : ∀ N, π ((E ^ N) c) = c ∧ π ((E ^ N) b) = b + a N • c) (hK : π K = b) (hx : ‖W (E K - K - π (E K - K))‖ ≤ x) :
    ∃ d, Lim a d ∧ ‖d - f (E K - K)‖ ≤ y * (θ * (x / (1 - θ))) := by
  let := NormedAddCommGroup.induced _ _ W i; let : NormedSpace ℂ V := .induced ℂ _ _ W
  let S (n : ℕ) : V := n.rec b fun n X => E X - (a (n + 1) - a n) • c
  have e (n) : S (n + 1) = E (S n) - (a (n + 1) - a n) • c := rfl
  have k (n N) : π ((E ^ N) (S n)) = b + (a (n + N) - a n) • c := by
    induction' n with n ih generalizing N; /-> ⊢ π ((E ^ N) (S 0)) = b + (a (0 + N) - a 0) • c -/ simp [S, h, a0]
    --> ih : ∀ (N : ℕ), π ((E ^ N) (S n)) = b + (a (n + N) - a n) • c
    --> ⊢ π ((E ^ N) (S (n + 1))) = b + (a (n + 1 + N) - a (n + 1)) • c
    simp only [e, map_sub, map_smul, ← Module.End.mul_apply _ E, ← pow_succ, ih, h, add_right_comm n 1, ← add_assoc]; /-> ⊢ b + (a (n + N + 1) - a n) • c - (a (n + 1) - a n) • c = b + (a (n + N + 1) - a (n + 1)) • c -/ module
  have k0 (n) : π (S n) = b := by simpa using k n 0
  have k1 (n) := k n 1; rw [pow_one] at k1
  --> k1 : ∀ (n : ℕ), π (E (S n)) = b + (a (n + 1) - a n) • c
  obtain ⟨X, l⟩ := cauchySeq_tendsto_of_complete (by
    --> ⊢ CauchySeq ?m.358
    refine cauchySeq_of_le_geometric (f := S) θ (dist (S 0) (S 1)) t1 fun n => ?_
    --> n : ℕ  ⊢ dist (S n) (S (n + 1)) ≤ dist (S 0) (S 1) * θ ^ n
    induction' n with n ih; /-> ⊢ dist (S 0) (S (0 + 1)) ≤ dist (S 0) (S 1) * θ ^ 0 -/ simp
    --> ih : dist (S n) (S (n + 1)) ≤ dist (S 0) (S 1) * θ ^ n
    --> ⊢ dist (S (n + 1)) (S (n + 1 + 1)) ≤ dist (S 0) (S 1) * θ ^ (n + 1)
    grw [pow_succ', mul_left_comm, ← ih, dist_eq_norm, dist_eq_norm]
    --> ⊢ ‖S (n + 1) - S (n + 1 + 1)‖ ≤ θ * ‖S n - S (n + 1)‖
    refine le_of_eq_of_le (congrArg (‖W ·‖) ?_) (hθ _ (by simp [k0])).1
    --> ⊢ S (n + 1) - S (n + 1 + 1) = E (S n - S (n + 1)) - π (E (S n - S (n + 1)))
    simp only [map_sub, k1]; /-> ⊢ S (n + 1) - S (n + 1 + 1) = E (S n) - E (S (n + 1)) - (b + (a (n + 1) - a n) • c - (b + (a (n + 1 + 1) - a (n + 1)) • c)) -/ linear_combination (norm := module) e n - e (n + 1))
  --> X : V;  l : Tendsto S atTop (nhds X)
  have l1 := (E.continuous_of_finiteDimensional.tendsto _).comp l
  --> l1 : Tendsto (⇑E ∘ S) atTop (nhds (E X))
  have l2 := l.comp (tendsto_add_atTop_nat 1)
  --> l2 : Tendsto (S ∘ fun a => a + 1) atTop (nhds X)
  have m : Tendsto (fun n => a (n + 1) - a n) _ _ := ((f.continuous_of_finiteDimensional.tendsto _).comp (l1.sub l2)).congr (by simp [e, hc])
  --> m : Tendsto (fun n => a (n + 1) - a n) atTop (nhds (f (E X - X)))
  have p : π X = b := tendsto_nhds_unique ((π.continuous_of_finiteDimensional.tendsto _).comp l) (by simp [Function.comp_def, k0])
  have q : E X = X + f (E X - X) • c := eq_add_of_sub_eq (tendsto_nhds_unique (l1.sub (m.smul_const c)) l2)
  obtain ⟨u, v⟩ := hθ (X - K) (by simp [p, hK])
  --> u : ‖W (E (X - K) - π (E (X - K)))‖ ≤ θ * ‖W (X - K)‖
  --> v : ‖f (E (X - K) - (X - K))‖ ≤ y * (θ * ‖W (X - K)‖)
  refine ⟨_, .diff a0 m, ?_⟩
  --> ⊢ ‖f (E X - X) - f (E K - K)‖ ≤ y * (θ * (x / (1 - θ)))
  grw [← map_sub, sub_sub_sub_comm, ← map_sub, v]; gcongr
  --> ⊢ ‖W (X - K)‖ ≤ x / (1 - θ)
  have := (norm_add_le ..).trans (add_le_add u hx)
  --> this : ‖W (E (X - K) - π (E (X - K))) + W (E K - K - π (E K - K))‖ ≤ θ * ‖W (X - K)‖ + x
  rw [← map_add, show E (X - K) - π (E (X - K)) + (E K - K - π (E K - K)) = X - K by
    generalize f _ = d at q; simp [q, p, hK, show π c = c from (h 0).1]; abel] at this
  --> this : ‖W (X - K)‖ ≤ θ * ‖W (X - K)‖ + x
  rw [le_div_iff₀] <;> linarith

variable {ι κ : Type} [Fintype ι] [DecidableEq ι] [Gd ι] [Fintype κ] [DecidableEq κ] [Gd κ] {A B : L → Sq ι} {M : L → Sq κ}
  {W S : κ → ℝ} {V R : ι → ℝ}
def EE (M : L → Sq κ) (B : L → Sq ι) : Module.End ℂ (Mx κ ι) where
  toFun X := ∑ a, mu z0 a • (M a * X * B a)
  map_add' _ _ := by mxs [sum_add_distrib]
  map_smul' c _ := by simp [smul_sum, smul_comm c]
lemma EE_apply (X) : EE M B X = ∑ a, mu z0 a • (M a * X * B a) := rfl
def Ct (M : L → Sq κ) (W S : κ → ℝ) := (∀ i, 0 < W i) ∧ (∀ i, 0 < S i) ∧ ∀ x, ∑ a, mu z0 a * ns W (M a *ᵥ di S *ᵥ x) ≤ ns 1 x
lemma ns_di (x) : ns W (di S *ᵥ x) = ns (fun i => W i * S i ^ 2) x := by simp [ns, mul_pow, mul_assoc]
lemma Ct.le (h : Ct M W S) (x) : ∑ a, mu z0 a * ns W (M a *ᵥ x) ≤ ns (fun i => (S i ^ 2)⁻¹) x := by
  convert! h.2.2 (di S⁻¹ *ᵥ x) using 1
  --> ⊢ ∑ a, mu z0 a * ns W (M a *ᵥ x) = ∑ a, mu z0 a * ns W (M a *ᵥ di S *ᵥ di S⁻¹ *ᵥ x)
  · congr! 4; ext; /-> x✝¹ : L;  a✝ : x✝¹ ∈ univ;  x✝ : κ  ⊢ x x✝ = (di S *ᵥ di S⁻¹ *ᵥ x) x✝ -/ mvs [(h.2.1 _).ne']
  --> ⊢ ns (fun i => (S i ^ 2)⁻¹) x = ns 1 (di S⁻¹ *ᵥ x)
  · simp [ns_di]
lemma Ct.row (h : Ct B V R) (x : L → ι → ℂ) : ns 1 (di R *ᵥ ∑ a, mu z0 a • x a ᵥ* B a) ≤ ∑ a, mu z0 a * ns V⁻¹ (x a) := by
  generalize e : di R *ᵥ _ = y
  --> y : ι → ℂ;  e : di R *ᵥ ∑ a, mu z0 a • x a ᵥ* B a = y  ⊢ ns 1 y ≤ ∑ a, mu z0 a * ns V⁻¹ (x a)
  have a := sum_le_sum fun a (_ : a ∈ univ) => mul_le_mul_of_nonneg_left (dp_ns h.1 (star (x a)) (B a *ᵥ di R *ᵥ star y)) (mu_pos kpos.1 a).le
  --> a : ∑ i, mu z0 i * (2 * dp (star (x i)) (B i *ᵥ di R *ᵥ star y)) ≤ ∑ i, mu z0 i * (ns V⁻¹ (star (x i)) + ns V (B i *ᵥ di R *ᵥ star y))
  have b := h.2.2 (star y)
  --> b : ∑ a, mu z0 a * ns V (B a *ᵥ di R *ᵥ star y) ≤ ns 1 (star y)
  have c : ns 1 y = (y ⬝ᵥ star y).re := by simp [← nq_one, nq, dp, dotProduct_comm y]
  nth_rw 2 [← e] at c
  --> c : ns 1 y = ((di R *ᵥ ∑ a, mu z0 a • x a ᵥ* B a) ⬝ᵥ star y).re
  rw [← vecMul_transpose, di_T] at c; rw [Fin.sum_univ_four]
  --> c : ns 1 y = ((∑ a, mu z0 a • x a ᵥ* B a) ᵥ* di R ⬝ᵥ star y).re
  --> ⊢ ns 1 y ≤ mu z0 0 * ns V⁻¹ (x 0) + mu z0 1 * ns V⁻¹ (x 1) + mu z0 2 * ns V⁻¹ (x 2) + mu z0 3 * ns V⁻¹ (x 3)
  simp only [← dotProduct_mulVec, sum_dotProduct, smul_dotProduct, Complex.re_sum, Complex.smul_re, smul_eq_mul] at c
  --> c : ns 1 y = ∑ x_1, mu z0 x_1 * (x x_1 ⬝ᵥ B x_1 *ᵥ di R *ᵥ star y).re
  simp only [show ∀ V (y : ι → ℂ), ns V (star y) = ns V y by simp [ns], dp, star_star, Fin.sum_univ_four] at a b c; /-> b : mu z0 0 * ns V (B 0 *ᵥ di R *ᵥ star y) + mu z0 1 * ns V (B 1 *ᵥ di R *ᵥ star y) + mu z0 2 * ns V (B 2 *ᵥ di R *ᵥ star y) + mu z0 3 * ns V (B 3 *ᵥ di R *ᵥ star y) ≤ ns 1 y;  c : ns 1 y = mu z0 0 * (x 0 ⬝ᵥ B 0 *ᵥ di R *ᵥ star y).re + mu z0 1 * (x 1 ⬝ᵥ B 1 *ᵥ di R *ᵥ star y).re + mu z0 2 * (x 2 ⬝ᵥ B 2 *ᵥ di R *ᵥ star y).re + mu z0 3 * (x 3 ⬝ᵥ B 3 *ᵥ di R *ᵥ star y).re -/ linarith
def fr (W : κ → ℝ) (V : ι → ℝ) (X : Mx κ ι) := ns (fun p => W p.1 * V p.2) fun p : κ × ι => X p.1 p.2
lemma fr_row (X) : fr W V X = ∑ i, W i * ns V (X i) := by simp [fr, ns, Fintype.sum_prod_type, mul_sum, mul_assoc]
lemma fr_T (X) : fr W V X = fr V W Xᵀ := Fintype.sum_equiv (.prodComm ..) _ _ (by simp [mul_comm])
lemma Ct.fr (h : Ct M W S) (g : Ct B V R) (X) : fr W (R · ^ 2) (EE M B X) ≤ fr (fun i => (S i ^ 2)⁻¹) V⁻¹ X := by
  trans ∑ a, mu z0 a * SA.fr W V⁻¹ (M a * X)
  --> ⊢ SA.fr W (fun x => R x ^ 2) ((EE M B) X) ≤ ∑ a, mu z0 a * SA.fr W V⁻¹ (M a * X)
  · simp only [fr_row, mul_sum, mul_left_comm (mu ..)]; rw [sum_comm]; scongr i _
    --> i : κ;  a✝ : i ∈ univ
    --> ⊢ W i * ns (fun x => R x ^ 2) ((EE M B) X i) ≤ ∑ x, W i * (mu z0 x * ns V⁻¹ ((M x * X) i))
    grw [← mul_sum, ← g.row, ns_di]; simp only [Pi.one_apply, one_mul]; rfl; /-> ⊢ 0 ≤ W i -/ exact (h.1 i).le
  --> ⊢ ∑ a, mu z0 a * SA.fr W V⁻¹ (M a * X) ≤ SA.fr (fun i => (S i ^ 2)⁻¹) V⁻¹ X
  simp only [fr_T (V := V⁻¹)]; simp only [fr_row, mul_sum, mul_left_comm (mu ..)]; rw [sum_comm]; scongr i _
  --> i : ι;  a✝ : i ∈ univ
  --> ⊢ ∑ x, V⁻¹ i * (mu z0 x * ns W ((M x * X)ᵀ i)) ≤ V⁻¹ i * ns (fun i => (S i ^ 2)⁻¹) (Xᵀ i)
  grw [← mul_sum, ← h.le]; rfl; /-> ⊢ 0 ≤ V⁻¹ i -/ exact inv_nonneg.2 (g.1 i).le

def cu (a : L) : Sq ι := dz (cup · a)
def T2 (M : L → Sq κ) (e : Mx κ Bool) := (∀ w, Gr (par w) (eᵀ * pd M w * e)) ∧ ∀ n k, Vl n (fun w => (eᵀ * pd M w * e) k k) 1
lemma Sy.t2 {Z e} (h : Sy M Z e) (k : Kv Z e e ∧ Bv Z e eᵀ) : T2 M e :=
  ⟨fun w => by simpa using (k.2.1.mul (gr_fm h.gr (.diag 1) 1 w) rfl).mul k.1.1 rfl, by simpa only [fm1] using h.vl k.1 k.2 k.1 k.2 1⟩
lemma T2.dyn {e o} (h : T2 M o) (g : T2 A e) (a : ∀ a, Gr (pa a) (A a)) (b : Gr 0 e) (N k) :
    oᵀ * (EE M (fun a => cu a * (A a)ᵀ) ^ N) (o * single k k 1 * eᵀ) * e =
    single k k 1 + if k then 0 else pr z0 N (psi A e) (psi M o) • single true true 1 := by
  have (X : Mx κ Bool) : (EE M (fun a => cu a * (A a)ᵀ) ^ N) (X * eᵀ) = ∑ w ∈ words N, ms z0 w • (pd M w * X * (pd A w * e)ᵀ) := by
    induction' N with N ih; /-> ⊢ ((EE M fun a => cu a * (A a)ᵀ) ^ 0) (X * eᵀ) = ∑ w ∈ words 0, ms z0 w • (pd M w * X * (pd A w * e)ᵀ) -/ simp [ms]
    --> ih : ((EE M fun a => cu a * (A a)ᵀ) ^ N) (X * eᵀ) = ∑ w ∈ words N, ms z0 w • (pd M w * X * (pd A w * e)ᵀ)
    --> ⊢ ((EE M fun a => cu a * (A a)ᵀ) ^ (N + 1)) (X * eᵀ) = ∑ w ∈ words (N + 1), …
    simp only [pow_succ', Module.End.mul_apply, ih, EE_apply, sum_words, Matrix.mul_sum, Matrix.sum_mul, smul_sum]
    --> ⊢ ∑ x, ∑ x_1 ∈ words N, mu z0 x • (M x * ms z0 x_1 • (pd M x_1 * X * (pd A x_1 * e)ᵀ) * (cu x * (A x)ᵀ)) = ∑ a, ∑ w ∈ words N, ms z0 (a :: w) • (pd M (a :: w) * X * (pd A (a :: w) * e)ᵀ)
    scongr c _; scongr w _
    --> c : L;  a✝¹ : c ∈ univ;  w : List L;  a✝ : w ∈ words N
    --> ⊢ mu z0 c • (M c * ms z0 w • (pd M w * X * (pd A w * e)ᵀ) * (cu c * (A c)ᵀ)) = ms z0 (c :: w) • (pd M (c :: w) * X * (pd A (c :: w) * e)ᵀ)
    have : (pd A w * e)ᵀ * cu c = (cup (par w) c : ℂ) • (pd A w * e)ᵀ := by
      ext k i; simp [cu, dz, -transpose_mul, mul_comm]
      --> i : ι  ⊢ cup (ig i) c = cup (par w) c ∨ (pd A w * e) i k = 0
      refine or_iff_not_imp_right.2 fun h => ?_
      --> h : ¬(pd A w * e) i k = 0  ⊢ cup (ig i) c = cup (par w) c
      have := (gr_fm a (.diag 1) 1 w).mul b (add_zero _); rw [fm1] at this
      --> this : Gr (par w) (pd A w * e)
      rw [cup, ig2, (this _ _ h).1]; /-> ⊢ (if c = 3 then -sg (par w + dg k).2 else 1) = cup (par w) c -/ cases k <;> simp [dg, od, cup]
    simp only [Matrix.mul_smul, Matrix.smul_mul, Matrix.mul_assoc, ← Matrix.mul_assoc _ (cu c), this]
    --> ⊢ mu z0 c • ms z0 w • ↑(cup (par w) c) • (M c * (pd M w * (X * ((pd A w * e)ᵀ * (A c)ᵀ)))) = ms z0 (c :: w) • (pd M (c :: w) * (X * (pd A (c :: w) * e)ᵀ))
    simp [ms, Matrix.mul_assoc]; /-> ⊢ mu z0 c • ms z0 w • ↑(cup (par w) c) • (M c * (pd M w * (X * (eᵀ * ((pd A w)ᵀ * (A c)ᵀ))))) = (↑(mu z0 c) * ↑(cup (par w) c) * ms z0 w) • (M c * (pd M w * (X * (eᵀ * ((pd A w)ᵀ * (A c)ᵀ))))) -/ module
  have e (w) (S : Sq Bool) : oᵀ * (pd M w * (o * S) * (pd A w * e)ᵀ) * e = oᵀ * pd M w * o * S * (eᵀ * pd A w * e)ᵀ := by mxs []
  --> ⊢ oᵀ * ((EE M fun a => cu a * (A a)ᵀ) ^ N) (o * single k k 1 * e✝ᵀ) * e✝ = single k k 1 + if k = true then 0 else pr z0 N (psi A e✝) (psi M o) • single true true 1
  simp only [this, Matrix.mul_sum, Matrix.sum_mul, Matrix.mul_smul, Matrix.smul_mul, e, pr, psi]
  --> ⊢ ∑ x ∈ words N, ms z0 x • (oᵀ * pd M x * o * single k k 1 * (e✝ᵀ * pd A x * e✝)ᵀ) = single k k 1 + if k = true then 0 else (∑ w ∈ words N, ms z0 w * (e✝ᵀ * pd A w * e✝) true false * (oᵀ * pd M w * o) true false) • single true true 1
  obtain ⟨F, f⟩ : ∃ F : List L → _, ∀ w, oᵀ * pd M w * o = F w := ⟨_, fun _ => rfl⟩
  --> F : List L → Matrix Bool Bool ℂ;  f : ∀ (w : List L), oᵀ * pd M w * o = F w
  obtain ⟨G, f'⟩ : ∃ F : List L → _, ∀ w, ‹Mx ι Bool›ᵀ * pd A w * ‹Mx ι Bool› = F w := ⟨_, fun _ => rfl⟩
  --> G : List L → Matrix Bool Bool ℂ;  f' : ∀ (w : List L), e✝ᵀ * pd A w * e✝ = G w
  simp only [T2, f, f'] at h g ⊢
  --> h : (∀ (w : List L), Gr (par w) (F w)) ∧ ∀ (n : ℕ) (k : Bool), Vl n (fun w => F w k k) 1
  --> g : (∀ (w : List L), Gr (par w) (G w)) ∧ ∀ (n : ℕ) (k : Bool), Vl n (fun w => G w k k) 1
  --> ⊢ ∑ x ∈ words N, ms z0 x • (F x * single k k 1 * (G x)ᵀ) = single k k 1 + if k = true then 0 else (∑ x ∈ words N, ms z0 x * G x true false * F x true false) • single true true 1
  have v := (h.2 N k).pr (z := z0) (g.2 N k)
  --> v : (pr z0 N (fun w => F w k k) fun w => G w k k) = 1 * 1
  have x (w) := (h.1 w).two; have y (w) := (g.1 w).two
  --> x : ∀ (w : List L), F w false true = 0 ∧ (par w ≠ od → F w true false = 0) ∧ ∀ (k : Bool), par w ≠ 0 → F w k k = 0
  --> y : ∀ (w : List L), G w false true = 0 ∧ (par w ≠ od → G w true false = 0) ∧ ∀ (k : Bool), par w ≠ 0 → G w k k = 0
  simp only [pr, mul_assoc] at v
  --> v : ∑ x ∈ words N, ms z0 x * (F x k k * G x k k) = 1 * 1
  clear * - v x y
  ext (_ | _) (_ | _) <;> cases k <;> simp [Matrix.sum_apply, mul_apply, v, (x _).1, (y _).1] <;> scongr w _ <;> by_cases h : par w = od <;>
    simp [(x w).2.1, (y w).2.1, (x w).2.2, (y w).2.2, h, mul_assoc, mul_comm (F ..)]

theorem ray {o : Bool → κ} {e : Bool → ι} (ho : ∀ k, fg (o k) = k) (he : ∀ k, fg (e k) = k) (h : T2 M (em o)) (g : T2 A (em e)) (a : ∀ a, Gr (pa a) (A a)) (b : Gr 0 (em e))
    (hM : Ct M W S) (hA : Ct (fun a => (A a)ᵀ) V R) (hB : B = fun a => cu a * (A a)ᵀ) {θ x y} (t0 : 0 ≤ θ) (t1 : θ < 1)
    (hθ : ∀ i j, tv o i * tv e j = 0 → 1 ≤ θ ^ 2 * (W i * S i ^ 2) * (V j * R j ^ 2)) {K K' : Mx κ ι} {U U' : Mx ι κ}
    (hK : ∀ k l, K (o k) (e l) = single false false 1 k l) (hU : U (e true) (o true) = 1)
    (hx : ∑ j, ns W ((EE M B K - K - di (tv o) * K' * di (tv e)) *ᵥ di R *ᵥ Pi.single j 1) ≤ x)
    (hy : ∑ j, ns V ((EE B M U - U - di (tv e) * U' * di (tv o)) *ᵥ di S *ᵥ Pi.single j 1) ≤ y) :
    ∃ d, Lim (pr z0 · (psi A (em e)) (psi M (em o))) d ∧ ‖d - trace (U * (EE M B K - K))‖ ≤ √y * (θ * (√x / (1 - θ))) := by
  have hC : Ct B V R := ⟨hA.1, hA.2.1, fun x => le_of_eq_of_le (by
    --> hx : ∑ j, ns W (((EE M B) K - K - di (tv o) * K' * di (tv e)) *ᵥ di R *ᵥ Pi.single j 1) ≤ x✝
    --> x : ι → ℂ
    --> ⊢ ∑ a, mu z0 a * ns V (B a *ᵥ di R *ᵥ x) = ∑ a, mu z0 a * ns V ((fun a => (A a)ᵀ) a *ᵥ di R *ᵥ x)
    mvs [hB, ns, cu, dz, mulVec_diagonal, ← Int.cast_abs, (by decide : ∀ p a, |cup p a| = 1)]) (hA.2.2 x)⟩
  let N : Mx κ ι →ₗ[ℂ] EuclideanSpace ℂ (κ × ι) := ⟨⟨fun X => .toLp 2 fun p => √(W p.1) * R p.2 * X p.1 p.2, fun _ _ => by ext; simp [mul_add]⟩, fun _ _ => by ext; simp; /-> x✝¹ : ℂ;  i✝ : κ × ι  ⊢ ↑√(W i✝.1) * ↑(R i✝.2) * (x✝¹ * x✝ i✝.1 i✝.2) = x✝¹ * (↑√(W i✝.1) * ↑(R i✝.2) * x✝ i✝.1 i✝.2) -/ ring⟩
  have n (X) : ‖N X‖ ^ 2 = fr W (R · ^ 2) X := by simp [EuclideanSpace.norm_sq_eq, N, fr, ns, mul_pow, (hM.1 _).le]
  let π : Module.End ℂ (Mx κ ι) := ⟨⟨fun X => di (tv o) * X * di (tv e), by mxs []⟩, by simp⟩
  have p (X i j) : π X i j = if tv o i * tv e j = 0 then 0 else X i j := by simp [π, di, tv]; /-> ⊢ ↑(if i = o (fg i) then 1 else 0) * X i j * ↑(if j = e (fg j) then 1 else 0) = if j = e (fg j) → ¬i = o (fg i) then 0 else X i j -/ split_ifs <;> simp <;> tauto
  have q (X) : π X = em o * ((em o)ᵀ * X * em e) * (em e)ᵀ := by mxs [π, ← (em_em ho).2, ← (em_em he).2]
  have c {ι κ} [Fintype ι] [DecidableEq ι] [Fintype κ] (W : κ → ℝ) (R : ι → ℝ) (X) : ∑ j, ns W (X *ᵥ di R *ᵥ Pi.single j 1) = fr W (R · ^ 2) X := by
    simp [fr, ns, Fintype.sum_prod_type_right, di]; scongr _ _; scongr _ _; simp [mul_pow]; /-> x✝¹ : ι;  a✝¹ : x✝¹ ∈ univ;  x✝ : κ;  a✝ : x✝ ∈ univ  ⊢ W x✝ * (‖X x✝ x✝¹‖ ^ 2 * R x✝¹ ^ 2) = W x✝ * R x✝¹ ^ 2 * ‖X x✝ x✝¹‖ ^ 2 -/ ring
  rw [c] at hx hy
  --> hx : fr W (fun x => R x ^ 2) ((EE M B) K - K - di (tv o) * K' * di (tv e)) ≤ x
  --> hy : fr V (fun x => S x ^ 2) ((EE B M) U - U - di (tv e) * U' * di (tv o)) ≤ y
  refine slope N (fun X Y h => ?_) (EE M B) π ⟨⟨fun X => trace (U * X), by mxs []⟩, by simp⟩ (b := em o * single false false 1 * (em e)ᵀ)
    (c := em o * single true true 1 * (em e)ᵀ) t0 t1 (by positivity) (fun X k => ?_) ?_ ?_ (fun n => ?_) ?_ ?_
  --> X Y : Mx κ ι;  h : N X = N Y  ⊢ X = Y
  · ext i j; /-> i : κ;  j : ι  ⊢ X i j = Y i j -/ simpa [N, (hA.2.1 _).ne', (Real.sqrt_pos.2 (hM.1 _)).ne'] using congr($h (i, j))
  --> X : Mx κ ι;  k : π X = 0
  --> ⊢ ‖N ((EE M B) X - π ((EE M B) X))‖ ≤ θ * ‖N X‖ ∧ ‖{ toFun := fun X => (U * X).trace, map_add' := ⋯, map_smul' := ⋯ } ((EE M B) X - X)‖ ≤ √y * (θ * ‖N X‖)
  · have l : fr (fun i => (S i ^ 2)⁻¹) V⁻¹ X ≤ (θ * ‖N X‖) ^ 2 := by
      rw [mul_pow, n, fr, fr, ns, ns, mul_sum]; scongr ⟨i, j⟩ _
      --> i : κ;  j : ι;  a✝ : (i, j) ∈ univ
      --> ⊢ (S (i, j).1 ^ 2)⁻¹ * V⁻¹ (i, j).2 * ‖X (i, j).1 (i, j).2‖ ^ 2 ≤ θ ^ 2 * (W (i, j).1 * R (i, j).2 ^ 2 * ‖X (i, j).1 (i, j).2‖ ^ 2)
      by_cases h : X i j = 0; /-> h : X i j = 0 -/ simp [h]
      --> h : ¬X i j = 0
      have l := hθ i j (by_contra fun g => h (by simpa only [p, g] using! congr($k i j)))
      --> l : 1 ≤ θ ^ 2 * (W i * S i ^ 2) * (V j * R j ^ 2)
      have := hM.2.1 i; have := hA.1 j
      --> this✝ : 0 < S i;  this : 0 < V j
      dsimp; field_simp; /-> ⊢ 1 ≤ S i ^ 2 * V j * θ ^ 2 * W i * R j ^ 2 -/ linarith
    constructor <;> refine le_of_sq_le_sq ?_ (by positivity)
    --> ⊢ ‖N ((EE M B) X - π ((EE M B) X))‖ ^ 2 ≤ (θ * ‖N X‖) ^ 2
    · grw [← l, ← hM.fr hC, n]; scongr i _
      --> i : κ × ι;  a✝ : i ∈ univ
      --> ⊢ (fun p => W p.1 * (fun x => R x ^ 2) p.2) i * ‖(fun p => ((EE M B) X - π ((EE M B) X)) p.1 p.2) i‖ ^ 2 ≤ (fun p => W p.1 * (fun x => R x ^ 2) p.2) i * ‖(fun p => (EE M B) X p.1 p.2) i‖ ^ 2
      have := hM.1 i.1
      --> this : 0 < W i.1
      gcongr; simp only [Matrix.sub_apply, p]; /-> ⊢ ‖(EE M B) X i.1 i.2 - if tv o i.1 * tv e i.2 = 0 then 0 else (EE M B) X i.1 i.2‖ ≤ ‖(EE M B) X i.1 i.2‖ -/ split_ifs <;> simp
    --> ⊢ … ^ 2 ≤ (√y * (θ * ‖N X‖)) ^ 2
    have w (i : κ × ι) : 0 < (S i.1 ^ 2)⁻¹ * V⁻¹ i.2 := by simp [hM.2.1, hA.1]
    grw [mul_pow, Real.sq_sqrt', ← l, ← le_max_left, ← hy, fr_T (W := V)]
    rotate_left; /-> ⊢ 0 ≤ fr (fun i => (S i ^ 2)⁻¹) V⁻¹ X -/ iterate 2 exact ns_nn (w · |>.le) _
    --> ⊢ … ≤ fr (fun x => S x ^ 2) V ((EE B M) U - U - di (tv e) * U' * di (tv o))ᵀ * fr (fun i => (S i ^ 2)⁻¹) V⁻¹ X
    have t : trace (U * (EE M B X - X)) = trace ((EE B M U - U - di (tv e) * U' * di (tv o)) * X) := by
      simp [Matrix.mul_sub, Matrix.sub_mul, EE_apply, Matrix.mul_sum, Matrix.sum_mul, Matrix.mul_assoc, trace_mul_comm (B _), trace_mul_comm (di _),
        (Matrix.mul_assoc ..).symm.trans k]
    generalize EE B M U - U - _ = Y at t
    --> Y : Mx ι κ;  t : (U * ((EE M B) X - X)).trace = (Y * X).trace
    --> ⊢ … ≤ fr (fun x => S x ^ 2) V Yᵀ * fr (fun i => (S i ^ 2)⁻¹) V⁻¹ X
    convert! dot_ns w (fun p => Y p.2 p.1) fun p => X p.1 p.2 using 3
    --> ⊢ … = (fun p => Y p.2 p.1) ⬝ᵥ fun p => X p.1 p.2
    · rw [dotProduct, Fintype.sum_prod_type_right]; /-> ⊢ … = ∑ y, ∑ x, Y (x, y).2 (x, y).1 * X (x, y).1 (x, y).2 -/ exact t
    --> ⊢ fr (fun x => S x ^ 2) V Yᵀ = ns (fun i => (S i.1 ^ 2)⁻¹ * V⁻¹ i.2)⁻¹ fun p => Y p.2 p.1
    · simp [fr, ns, mul_comm]
  --> ⊢ { toFun := fun X => (U * X).trace, map_add' := ⋯, map_smul' := ⋯ } (em o * single true true 1 * (em e)ᵀ) = 1
  · simpa [trace, mul_apply, em]
  --> ⊢ pr z0 0 (psi A (em e)) (psi M (em o)) = 0
  · simp [pr, psi, (em_em he).1]
  --> n : ℕ
  --> ⊢ π ((EE M B ^ n) (em o * single true true 1 * (em e)ᵀ)) = em o * single true true 1 * (em e)ᵀ ∧ π ((EE M B ^ n) (em o * single false false 1 * (em e)ᵀ)) = em o * single false false 1 * (em e)ᵀ + pr z0 n (psi A (em e)) (psi M (em o)) • (em o * single true true 1 * (em e)ᵀ)
  · rw [q, q, hB, h.dyn g a b, h.dyn g a b]; generalize single true true (1 : ℂ) = S; mxs []
  --> ⊢ π K = em o * single false false 1 * (em e)ᵀ
  · rw [q]; congr; ext; /-> i✝ j✝ : Bool  ⊢ ((em o)ᵀ * K * em e) i✝ j✝ = single false false 1 i✝ j✝ -/ simp [mul_apply, em, hK]
  --> ⊢ ‖N ((EE M B) K - K - π ((EE M B) K - K))‖ ≤ √x
  refine Real.le_sqrt_of_sq_le ?_
  --> ⊢ ‖N ((EE M B) K - K - π ((EE M B) K - K))‖ ^ 2 ≤ x
  grw [n, ← hx]; scongr i _
  --> i : κ × ι;  a✝ : i ∈ univ
  --> ⊢ (fun p => W p.1 * (fun x => R x ^ 2) p.2) i * ‖(fun p => … p.1 p.2) i‖ ^ 2 ≤ (fun p => W p.1 * (fun x => R x ^ 2) p.2) i * ‖(fun p => ((EE M B) K - K - di (tv o) * K' * di (tv e)) p.1 p.2) i‖ ^ 2
  have := hM.1 i.1
  --> this : 0 < W i.1
  gcongr _ * ?_ ^ 2; simp only [Matrix.sub_apply, show di (tv o) * K' * di (tv e) = π K' from rfl, p]; /-> ⊢ ‖(EE M B) K i.1 i.2 - K i.1 i.2 - if tv o i.1 * tv e i.2 = 0 then 0 else (EE M B) K i.1 i.2 - K i.1 i.2‖ ≤ ‖(EE M B) K i.1 i.2 - K i.1 i.2 - if tv o i.1 * tv e i.2 = 0 then 0 else K' i.1 i.2‖ -/ split_ifs <;> simp

end
end SA
end

section -- S.NG


attribute [irreducible] Numerics.«NMW»
attribute [irreducible] Numerics.«MW»
attribute [irreducible] Numerics.«RID»
attribute [irreducible] Numerics.«RW»
attribute [irreducible] Numerics.«OW»
attribute [irreducible] Numerics.«REP»
attribute [irreducible] Numerics.«WI»
attribute [irreducible] Numerics.«WD0»
attribute [irreducible] Numerics.«PAR»
attribute [irreducible] Numerics.«RLG»
attribute [irreducible] Numerics.«VS0»
attribute [irreducible] Numerics.«FP»
attribute [irreducible] Numerics.«TC»
attribute [irreducible] Numerics.«NC1»
attribute [irreducible] Numerics.«NC2»
attribute [irreducible] Numerics.«RT0»
attribute [irreducible] Numerics.«CW»
attribute [irreducible] Numerics.«FIND»
attribute [irreducible] Numerics.«QC»
attribute [irreducible] Numerics.«FINDQ»
attribute [irreducible] Numerics.«FINDL»
attribute [irreducible] Numerics.«CUT»
attribute [irreducible] Numerics.«RN»
attribute [irreducible] Numerics.«TSZ»
attribute [irreducible] Numerics.«ARG»
attribute [irreducible] Numerics.«DZ»
attribute [irreducible] Numerics.«VW»
attribute [irreducible] Numerics.«PD»
def FG : Prop :=
  True

end

section -- S.NE


attribute [irreducible] Numerics.«HR»
def FE : Prop :=
  (∀ «n» : ℕ, «n» < (2176 : ℕ) → (∀ «i» : ℕ, «i» < (Numerics.«DIM» («n» % (32 : ℕ))) → (∀ «f» : ℕ, «f» < (2 : ℕ) → ((Numerics.«ROW» («n» / (32 : ℕ)) («n» % (32 : ℕ)) «i» «f») = (1 : ℕ))))) ∧
  (∀ «s» : ℕ, «s» < (32 : ℕ) → (∀ «i» : ℕ, «i» < (Numerics.«DIM» «s») → ((((Numerics.«LV» … (the rest restates the numerics in Lean)

end

section -- S.Eng


/-! Planes of digits, and their products. -/
namespace SA
noncomputable section
open Finset Numerics Matrix
variable {Y : ℕ → ℕ} {c o w v : ℕ} {F : ℕ → ℕ → ℝ}

def dq (Y : ℕ → ℕ) (c h j : ℕ) : ℕ := if j / 16 < h % 128 then HF (Y (ADR h j)) (j + c) else 33554432
def dr (Y : ℕ → ℕ) (c h j : ℕ) : ℝ := dq Y c h j - 33554432
def Wf (Y : ℕ → ℕ) (h : ℕ) := ∀ k < h % 128, letI f := fun u => Y (h / 128 + 9 * k + u); WFC k (f 0) (f 1) (f 2) (f 3) (f 4) (f 5) (f 6) (f 7) (f 8) (f 9) = 1
def sB (f : ℕ → ℝ) := ∑ l ∈ range 256, f l * BP l
def vl (Y : ℕ → ℕ) (c w j : ℕ) := sB fun l => dr Y c (PL w l) j
def dd (Y : ℕ → ℕ) (c h g : ℕ) : ℝ := ∑ j ∈ range 2048, dr MW 0 h j * dr Y c g j
def dw (Y : ℕ → ℕ) (c w v l m : ℕ) := dd Y c (PL w l) (PL v m)
def Spt (w v : ℕ) (F : ℕ → ℕ → ℝ) := ∀ {l m}, F l m ≠ 0 → (LO w ≤ l ∧ l < HI w) ∧ LO v ≤ m ∧ m < HI v
def Nk (a : ℕ) (x : ℝ) := a < 2 ^ 64 → a = x

lemma ite1 {p} {_ : Decidable p} : (if p then 1 else 0) = 1 ↔ p := by simp
lemma HI_lt (w) : HI w < 256 := by unfold HI; omega
lemma BP_pos (l) : 0 < BP l := by simp [BP]
@[simp] lemma BP_nn (l) : 0 ≤ BP l ∧ |BP l| = BP l := by simp [BP]
lemma BP_add (l m) : BP (l + m) = BP l * BP m := pow_add ..
lemma dr_ne {h j} (k : dr Y c h j ≠ 0) : j < 16 * (h % 128) := by contrapose! k; rw [dr, dq, if_neg (by omega)]; /-> k : 16 * (h % 128) ≤ j  ⊢ ↑33554432 - 33554432 = 0 -/ simp
lemma PL_ne {l j} (k : dr Y c (PL w l) j ≠ 0) : LO w ≤ l ∧ l < HI w := by have := dr_ne k; unfold PL at this; /-> this : j < 16 * ((if LO w ≤ l ∧ l < HI w then PD (w / 16777216 + l) else 0) % 128) -/ split_ifs at this <;> omega
lemma vl_ne {j} (k : vl Y c w j ≠ 0) : ∃ l, dr Y c (PL w l) j ≠ 0 := by
  unfold vl sB at k; /-> k : ∑ l ∈ range 256, (fun l => dr Y c (PL w l) j) l * BP l ≠ 0 -/ exact (exists_ne_zero_of_sum_ne_zero k).imp fun _ h => left_ne_zero_of_mul h.2
lemma dd_ne : Spt w v (dw Y c w v) := fun k => by
  --> ⊢ (LO w ≤ l✝ ∧ l✝ < HI w) ∧ LO v ≤ m✝ ∧ m✝ < HI v
  unfold dw dd at k; obtain ⟨j, -, h⟩ := exists_ne_zero_of_sum_ne_zero k
  --> k : ∑ j ∈ range 2048, dr MW 0 (PL w l✝) j * dr Y c (PL v m✝) j ≠ 0;  j : ℕ
  --> h : dr MW 0 (PL w l✝) j * dr Y c (PL v m✝) j ≠ 0
  exact (mul_ne_zero_iff.1 h).imp PL_ne PL_ne
lemma sum_supp {α} {s t : Finset α} {f : α → ℝ} (h : ∀ j, f j ≠ 0 → (j ∈ s ↔ j ∈ t)) : ∑ j ∈ s, f j = ∑ j ∈ t, f j := by
  classical rw [← sum_filter_ne_zero, ← sum_filter_ne_zero t]; congr 1; /-> ⊢ {x ∈ s | f x ≠ 0} = {x ∈ t | f x ≠ 0} -/ grind
lemma sum_blk (m n) (f : ℕ → ℝ) : ∑ j ∈ range (m * n), f j = ∑ k ∈ range n, ∑ u ∈ range m, f (m * k + u) := by
  induction n; simp; rw [mul_add, sum_range_add, sum_range_succ]; simp [*]
lemma sB_eq {f : ℕ → ℝ} {a} (h : ∀ {l}, f l ≠ 0 → a ≤ l ∧ l < HI w) : sB f = ∑ l ∈ range (HI w - a), f (a + l) * BP (a + l) :=
  (sum_supp fun l k => by have := h (left_ne_zero_of_mul k); have := HI_lt w; simp; omega).trans (sum_Ico_eq_sum_range (fun l => f l * BP l) ..)
lemma Wf.at {h} (a : Wf Y h) (k) (hk : k < h % 128) : letI f := fun u => Y (h / 128 + 9 * k + (u + 1)); (k ≠ 0 ∨ Y (h / 128 + 9 * k) = 0) ∧
    Y (h / 128 + 9 * (k + 1)) = Y (h / 128 + 9 * k) + ∑ u ∈ range 8, CR (f u) ∧ ∀ u < 8, f u % 4294967296 < 67108864 ∧ f u < 2 ^ 58 := by
  simpa [sum_range_succ, Nat.forall_lt_succ_right, and_assoc, -Nat.reduceMul, Nat.mul_succ, ← add_assoc, -Order.lt_two_iff] using! ite1.1 (a k hk)
lemma dig_le {n : ℕ} (h : n < 67108864) : |(n - 33554432 : ℝ)| ≤ 2 ^ 25 := by rify at h; rw [abs_le]; /-> h : ↑n < 67108864  ⊢ -2 ^ 25 ≤ ↑n - 33554432 ∧ ↑n - 33554432 ≤ 2 ^ 25 -/ norm_num [h.le]
lemma Wf.le {h j} (a : Wf Y h) : |dr Y c h j| ≤ 2 ^ 25 := dig_le <| by
  --> ⊢ dq Y c h j < 67108864
  unfold dq; split_ifs with k; swap; /-> k : ¬j / 16 < h % 128  ⊢ 33554432 < 67108864 -/ simp
  --> k : j / 16 < h % 128  ⊢ HF (Y (ADR h j)) (j + c) < 67108864
  have := (a.at _ k).2.2 (j % 16 / 2) (by omega); unfold HF ADR; /-> this : (fun u => Y (h / 128 + 9 * (j / 16) + (u + 1))) (j % 16 / 2) % 4294967296 < 67108864 ∧ (fun u => Y (h / 128 + 9 * (j / 16) + (u + 1))) (j % 16 / 2) < 2 ^ 58  ⊢ (if (j + c) % 2 = 0 then Y (h / 128 + 9 * (j / 16) + (j % 16 / 2 + 1)) % 4294967296 else Y (h / 128 + 9 * (j / 16) + (j % 16 / 2 + 1)) / 4294967296) < 67108864 -/ grind
lemma dd_le {h g} (a : Wf MW h) (b : Wf Y g) : |dd Y c h g| ≤ 2 ^ 61 := by
  grw [dd, abs_sum_le_sum_abs]; simp only [abs_mul]; grw [a.le, b.le]; /-> ⊢ ∑ x ∈ range 2048, 2 ^ 25 * 2 ^ 25 ≤ 2 ^ 61 -/ norm_num

def wm (x : ℕ) := x % 134217728 * (x / 4294967296 % 4294967296)
lemma wm_sum (f : ℕ → ℕ → ℕ) : ∑ q ∈ range 2, ∑ u ∈ range 8, wm (f q u) = 9223372036854775808 - (9223372036854775808 - ∑ q ∈ range 2, ∑ u ∈ range 8, wm (f q u)) := by
  have this (x) : wm x ≤ 2 ^ 27 * 2 ^ 32 := Nat.mul_le_mul (by omega) (by omega)
  rw [Nat.sub_sub_self]; grw [this]; /-> ⊢ ∑ q ∈ range 2, ∑ u ∈ range 8, 2 ^ 27 * 2 ^ 32 ≤ 9223372036854775808 -/ simp
lemma unroll {n a b h g} {T : ℕ → ℕ} (f : ℕ → ℕ → ℕ) (e : a = f h g) (p : ∀ k, n = k + 1 → b = f (h + 9 * k) (g + 9 * k))
    (q : ∀ k < n / 2, T k = ∑ q ∈ range 2, f (h + 18 * k + 9 * q) (g + 18 * k + 9 * q)) :
    (if n % 2 = 0 then 0 else if n = 1 then a else b) + ∑ k ∈ range (n / 2), T k = ∑ k ∈ range n, f (h + 9 * k) (g + 9 * k) := by
  conv_rhs => rw [← n.div_add_mod 2, sum_range_add, add_comm]
  --> ⊢ … = ∑ x ∈ range (n % 2), f (h + 9 * (2 * (n / 2) + x)) (g + 9 * (2 * (n / 2) + x)) + ∑ x ∈ range (2 * (n / 2)), f (h + 9 * x) (g + 9 * x)
  rw [show ∀ m (f : ℕ → ℕ), ∑ j ∈ range (2 * m), f j = ∑ k ∈ range m, ∑ u ∈ range 2, f (2 * k + u) from
    fun m f => by induction m <;> simp [*, Nat.mul_succ, sum_range_succ, add_assoc]]
  --> ⊢ … = … + ∑ k ∈ range (n / 2), ∑ u ∈ range 2, f (h + 9 * (2 * k + u)) (g + 9 * (2 * k + u))
  congr 1
  --> ⊢ (if n % 2 = 0 then 0 else if n = 1 then a else b) = ∑ x ∈ range (n % 2), f (h + 9 * (2 * (n / 2) + x)) (g + 9 * (2 * (n / 2) + x))
  · obtain k | k := n.mod_two_eq_zero_or_one <;> simp [k]
    --> k : n % 2 = 1  ⊢ (if n = 1 then a else b) = f (h + 9 * (2 * (n / 2))) (g + 9 * (2 * (n / 2)))
    split; simp [*]; /-> h✝ : ¬n = 1  ⊢ b = f (h + 9 * (2 * (n / 2))) (g + 9 * (2 * (n / 2))) -/ exact p _ (by omega)
  --> ⊢ ∑ k ∈ range (n / 2), T k = ∑ k ∈ range (n / 2), ∑ u ∈ range 2, f (h + 9 * (2 * k + u)) (g + 9 * (2 * k + u))
  scongr k h; rw [q k (mem_range.1 h)]; scongr _ _; /-> e : a = f h✝ g;  p : ∀ (k : ℕ), n = k + 1 → b = f (h✝ + 9 * k) (g + 9 * k);  q : ∀ k < n / 2, T k = ∑ q ∈ range 2, f (h✝ + 18 * k + 9 * q) (g + 18 * k + 9 * q);  k : ℕ;  h : k ∈ range (n / 2);  a✝ : x✝ ∈ range 2  ⊢ f (h✝ + 18 * k + 9 * x✝) (g + 18 * k + 9 * x✝) = f (h✝ + 9 * (2 * k + x✝)) (g + 9 * (2 * k + x✝)) -/ ring_nf
lemma pair_eq {h g n S : ℕ} (F : ℕ → ℕ → ℕ) (a : Wf MW h) (b : Wf Y g) (hc : c < 2) (hF : ∀ a b, a % 4294967296 < 67108864 ∧ a < 2 ^ 58 → b % 4294967296 < 67108864 ∧ b < 2 ^ 58 →
    F a b = (HF a 0 + HF b (1 + c)) * (HF a 1 + HF b c)) (hn : n = min (h % 128) (g % 128))
    (hS : n ≠ 0 → S = ∑ k ∈ range n, ∑ u ∈ range 8, F (MW (h / 128 + 9 * k + (u + 1))) (Y (g / 128 + 9 * k + (u + 1)))) :
    Nk (if n = 0 then 2 ^ 58 else DIF n S (MW (h / 128 + 9 * n) + Y (g / 128 + 9 * n))) (2 ^ 58 + dd Y c h g) := by
  intro k
  --> k : (if n = 0 then 2 ^ 58 else DIF n S (MW (h / 128 + 9 * n) + Y (g / 128 + 9 * n))) < 2 ^ 64
  --> ⊢ ↑(if n = 0 then 2 ^ 58 else DIF n S (MW (h / 128 + 9 * n) + Y (g / 128 + 9 * n))) = 2 ^ 58 + dd Y c h g
  rw [dd, sum_supp (t := range (2 * 8 * n)) fun j e => by have := (mul_ne_zero_iff.1 e).imp dr_ne dr_ne; simp only [mem_range]; omega, sum_blk]
  --> ⊢ … = 2 ^ 58 + ∑ k ∈ range n, ∑ u ∈ range (2 * 8), dr MW 0 h (2 * 8 * k + u) * dr Y c g (2 * 8 * k + u)
  unfold DIF at k ⊢
  --> k : (if n = 0 then 2 ^ 58 else if MW (h / 128 + 9 * n) + Y (g / 128 + 9 * n) ≤ 288230376151711744 + n * 18014398509481984 + S then 288230376151711744 + n * 18014398509481984 + S - … else 9223372036854775808 + 9223372036854775808) < 2 ^ 64
  --> ⊢ ↑(if n = 0 then 2 ^ 58 else if MW (h / 128 + 9 * n) + Y (g / 128 + 9 * n) ≤ 288230376151711744 + n * 18014398509481984 + S then 288230376151711744 + n * 18014398509481984 + S - … else 9223372036854775808 + 9223372036854775808) = …
  split_ifs at k ⊢ with n0 e
  --> n0 : n = 0;  k : 2 ^ 58 < 2 ^ 64
  --> ⊢ ↑(2 ^ 58) = 2 ^ 58 + ∑ k ∈ range n, ∑ u ∈ range (2 * 8), dr MW 0 h (2 * 8 * k + u) * dr Y c g (2 * 8 * k + u)
  · simp [n0]; /-> ⊢ 288230376151711744 = 2 ^ 58 -/ norm_num
  swap; /-> n0 : ¬n = 0;  e : ¬MW (h / 128 + 9 * n) + Y (g / 128 + 9 * n) ≤ 288230376151711744 + n * 18014398509481984 + S;  k : 9223372036854775808 + 9223372036854775808 < 2 ^ 64  ⊢ ↑(9223372036854775808 + 9223372036854775808) = … -/ omega
  --> n0 : ¬n = 0
  --> e : MW (h / 128 + 9 * n) + Y (g / 128 + 9 * n) ≤ 288230376151711744 + n * 18014398509481984 + S
  --> k : 288230376151711744 + n * 18014398509481984 + S - (MW (h / 128 + 9 * n) + Y (g / 128 + 9 * n)) < 2 ^ 64
  --> ⊢ ↑(288230376151711744 + n * 18014398509481984 + S - (MW (h / 128 + 9 * n) + Y (g / 128 + 9 * n))) = 2 ^ 58 + ∑ k ∈ range n, ∑ u ∈ range (2 * 8), dr MW 0 h (2 * 8 * k + u) * dr Y c g (2 * 8 * k + u)
  obtain rfl := hS n0
  --> hS : n ≠ 0 → … = ∑ k ∈ range n, ∑ u ∈ range 8, F (MW (h / 128 + 9 * k + (u + 1))) (Y (g / 128 + 9 * k + (u + 1)))
  --> e : … ≤ … + ∑ k ∈ range n, ∑ u ∈ range 8, F (MW (h / 128 + 9 * k + (u + 1))) (Y (g / 128 + 9 * k + (u + 1)))
  --> k : … + ∑ k ∈ range n, ∑ u ∈ range 8, F (MW (h / 128 + 9 * k + (u + 1))) (Y (g / 128 + 9 * k + (u + 1))) - … < 2 ^ 64
  --> ⊢ ↑(… + ∑ k ∈ range n, ∑ u ∈ range 8, F (MW (h / 128 + 9 * k + (u + 1))) (Y (g / 128 + 9 * k + (u + 1))) - …) = …
  have := sum_range_sub (fun k => (MW (h / 128 + 9 * k) + Y (g / 128 + 9 * k) : ℝ)) n
  --> this : ∑ i ∈ range n, (↑(MW (h / 128 + 9 * (i + 1))) + ↑(Y (g / 128 + 9 * (i + 1))) - (↑(MW (h / 128 + 9 * i)) + ↑(Y (g / 128 + 9 * i)))) = ↑(MW (h / 128 + 9 * n)) + ↑(Y (g / 128 + 9 * n)) - (↑(MW (h / 128 + 9 * 0)) + ↑(Y (g / 128 + 9 * 0)))
  rw [(a.at 0 (by omega)).1.resolve_left (by simp), (b.at 0 (by omega)).1.resolve_left (by simp), Nat.cast_zero, add_zero, sub_zero] at this
  --> this : ∑ i ∈ range n, (↑(MW (h / 128 + 9 * (i + 1))) + ↑(Y (g / 128 + 9 * (i + 1))) - (↑(MW (h / 128 + 9 * i)) + ↑(Y (g / 128 + 9 * i)))) = ↑(MW (h / 128 + 9 * n)) + ↑(Y (g / 128 + 9 * n))
  rw [Nat.cast_sub e, Nat.cast_add (MW _), ← this, add_assoc, show n * 18014398509481984 = ∑ _ ∈ range n, ∑ _ ∈ range 8, 2 ^ 51 by simp,
    ← sum_add_distrib, Nat.cast_add, Nat.cast_sum, add_sub_assoc, ← sum_sub_distrib]
  --> ⊢ ↑288230376151711744 + ∑ x ∈ range n, (↑(∑ x ∈ range 8, 2 ^ 51 + ∑ u ∈ range 8, F (MW (h / 128 + 9 * x + (u + 1))) (Y (g / 128 + 9 * x + (u + 1)))) - (↑(MW (h / 128 + 9 * (x + 1))) + ↑(Y (g / 128 + 9 * (x + 1))) - (↑(MW (h / 128 + 9 * x)) + ↑(Y (g / 128 + 9 * x))))) = …
  congr 1; /-> ⊢ ↑288230376151711744 = 2 ^ 58 -/ norm_num
  --> ⊢ ∑ x ∈ range n, (↑(∑ x ∈ range 8, 2 ^ 51 + ∑ u ∈ range 8, F (MW (h / 128 + 9 * x + (u + 1))) (Y (g / 128 + 9 * x + (u + 1)))) - (↑(MW (h / 128 + 9 * (x + 1))) + ↑(Y (g / 128 + 9 * (x + 1))) - (↑(MW (h / 128 + 9 * x)) + ↑(Y (g / 128 + 9 * x))))) = ∑ k ∈ range n, ∑ u ∈ range (2 * 8), dr MW 0 h (2 * 8 * k + u) * dr Y c g (2 * 8 * k + u)
  clear k e this hS
  scongr k hk
  --> k : ℕ;  hk : k ∈ range n
  --> ⊢ ↑(∑ x ∈ range 8, 2 ^ 51 + ∑ u ∈ range 8, F (MW (h / 128 + 9 * k + (u + 1))) (Y (g / 128 + 9 * k + (u + 1)))) - (↑(MW (h / 128 + 9 * (k + 1))) + ↑(Y (g / 128 + 9 * (k + 1))) - (↑(MW (h / 128 + 9 * k)) + ↑(Y (g / 128 + 9 * k)))) = …
  rw [sum_blk]
  --> ⊢ … = ∑ k_1 ∈ range 8, ∑ u ∈ range 2, dr MW 0 h (2 * 8 * k + (2 * k_1 + u)) * dr Y c g (2 * 8 * k + (2 * k_1 + u))
  simp [hn] at hk
  --> hk : k < h % 128 ∧ k < g % 128
  obtain ⟨-, a, p⟩ := a.at k hk.1
  --> a : MW (h / 128 + 9 * (k + 1)) = MW (h / 128 + 9 * k) + ∑ u ∈ range 8, CR ((fun u => MW (h / 128 + 9 * k + (u + 1))) u)
  --> p : ∀ u < 8, (fun u => MW (h / 128 + 9 * k + (u + 1))) u % 4294967296 < 67108864 ∧ (fun u => MW (h / 128 + 9 * k + (u + 1))) u < 2 ^ 58
  obtain ⟨-, b, q⟩ := b.at k hk.2
  --> b : Y (g / 128 + 9 * (k + 1)) = Y (g / 128 + 9 * k) + ∑ u ∈ range 8, CR ((fun u => Y (g / 128 + 9 * k + (u + 1))) u)
  --> q : ∀ u < 8, (fun u => Y (g / 128 + 9 * k + (u + 1))) u % 4294967296 < 67108864 ∧ (fun u => Y (g / 128 + 9 * k + (u + 1))) u < 2 ^ 58
  simp only [a, b, Nat.cast_add, Nat.cast_sum, add_sub_add_comm, add_sub_cancel_left]
  --> ⊢ ∑ x ∈ range 8, ↑(2 ^ 51) - ∑ x ∈ range 8, ↑(CR (MW (h / 128 + 9 * k + (x + 1)))) + (∑ x ∈ range 8, ↑(F (MW (h / 128 + 9 * k + (x + 1))) (Y (g / 128 + 9 * k + (x + 1)))) - ∑ x ∈ range 8, ↑(CR (Y (g / 128 + 9 * k + (x + 1))))) = …
  simp only [← sum_sub_distrib, ← sum_add_distrib]
  --> ⊢ ∑ x ∈ range 8, (↑(2 ^ 51) - … + (… - …)) = …
  scongr u hu; rw [mem_range] at hu
  --> u : ℕ;  hu : u < 8
  --> ⊢ ↑(2 ^ 51) - ↑(CR (MW (h / 128 + 9 * k + (u + 1)))) + (↑(F (MW (h / 128 + 9 * k + (u + 1))) (Y (g / 128 + 9 * k + (u + 1)))) - ↑(CR (Y (g / 128 + 9 * k + (u + 1))))) = ∑ u_1 ∈ range 2, dr MW 0 h (2 * 8 * k + (2 * u + u_1)) * dr Y c g (2 * 8 * k + (2 * u + u_1))
  have e (v) (_ : v < 2) : letI j := 16 * k + (2 * u + v); j / 16 = k ∧ j % 16 / 2 = u ∧ (j + c) % 2 = (v + c) % 2 ∧ (j + 0) % 2 = v := by clear hn; omega
  simp only [sum_range_succ, dr, dq, ADR, HF, Nat.reduceMul, e 0 two_pos, e 1 one_lt_two, hk, hF _ _ (p u hu) (q u hu)]
  interval_cases c <;> simp [CR] <;> ring

def an (K : ℕ → ℕ → ℕ) (w v e : ℕ) := if CNT w v e ≤ 16 then (16 - CNT w v e) * 288230376151711744 +
  ∑ l ∈ range (CNT w v e), K (CA w v e + l) (e - (CA w v e + l)) else 9223372036854775808 + 9223372036854775808
def sl (F : ℕ → ℕ → ℝ) (e : ℕ) := ∑ l ∈ range (e + 1), F l (e - l)
def s2 (F : ℕ → ℕ → ℝ) := ∑ l ∈ range 256, ∑ m ∈ range 256, F l m * BP (l + m)
lemma sB_mul (f g) : sB f * sB g = s2 (f · * g ·) := by simp only [sB, s2, sum_mul_sum, BP_add, mul_mul_mul_comm]
lemma Nk.add {a b x y} (h : Nk a (2 ^ 62 + x)) (g : Nk b (2 ^ 62 + y)) : Nk (a + b) (2 ^ 63 + (x + y)) := fun _ => by
  --> ⊢ ↑(a + b) = 2 ^ 63 + (x + y)
  rw [Nat.cast_add, h (by omega), g (by omega)]; /-> ⊢ 2 ^ 62 + x + (2 ^ 62 + y) = 2 ^ 63 + (x + y) -/ ring
lemma an_eq {K : ℕ → ℕ → ℕ} {e} (s : Spt w v F) (H : ∀ l m, LO w ≤ l ∧ l < HI w → LO v ≤ m ∧ m < HI v → Nk (K l m) (2 ^ 58 + F l m)) : Nk (an K w v e) (2 ^ 62 + sl F e) := by
  unfold an; split_ifs with h <;> intro k; swap; /-> h : ¬CNT w v e ≤ 16;  k : 9223372036854775808 + 9223372036854775808 < 2 ^ 64  ⊢ ↑(9223372036854775808 + 9223372036854775808) = 2 ^ 62 + sl F e -/ omega
  --> h : CNT w v e ≤ 16
  --> k : (16 - CNT w v e) * 288230376151711744 + ∑ l ∈ range (CNT w v e), K (CA w v e + l) (e - (CA w v e + l)) < 2 ^ 64
  --> ⊢ ↑((16 - CNT w v e) * 288230376151711744 + ∑ l ∈ range (CNT w v e), K (CA w v e + l) (e - (CA w v e + l))) = 2 ^ 62 + sl F e
  rw [Nat.cast_add, Nat.cast_sum, sum_congr rfl fun l hl => H _ _ (by grind [CNT, CA]) (by grind [CNT, CA])
    (lt_of_le_of_lt (by grw [← single_le_sum (by simp) hl]; simp) k), sl, sum_supp (s := range (e + 1))
    (t := Ico (CA w v e) (min (HI w) (e + 1 - LO v))) fun j h => ?_, sum_Ico_eq_sum_range, ← CNT]
  --> ⊢ ↑((16 - CNT w v e) * 288230376151711744) + ∑ l ∈ range (CNT w v e), (2 ^ 58 + F (CA w v e + l) (e - (CA w v e + l))) = 2 ^ 62 + ∑ k ∈ range (CNT w v e), F (CA w v e + k) (e - (CA w v e + k))
  · simp [sum_add_distrib, h]; /-> ⊢ (16 - ↑(CNT w v e)) * 288230376151711744 + (↑(CNT w v e) * 2 ^ 58 + ∑ x ∈ range (CNT w v e), F (CA w v e + x) (e - (CA w v e + x))) = 2 ^ 62 + ∑ x ∈ range (CNT w v e), F (CA w v e + x) (e - (CA w v e + x)) -/ ring
  --> j : ℕ;  h : F j (e - j) ≠ 0  ⊢ j ∈ range (e + 1) ↔ j ∈ Ico (CA w v e) (min (HI w) (e + 1 - LO v))
  have := s h; clear * - this; /-> this : (LO w ≤ j ∧ j < HI w) ∧ LO v ≤ e - j ∧ e - j < HI v -/ grind [CA]
lemma sl_sum (s : Spt w v F) (S : Finset ℕ) : s2 F - ∑ e ∈ S, sl F e * BP e = s2 fun l m => if l + m ∈ S then 0 else F l m := by
  suffices ∀ e, sl F e * BP e = s2 fun l m => if l + m = e then F l m else 0 by
    --> this : ∀ (e : ℕ), sl F e * BP e = s2 fun l m => if l + m = e then F l m else 0
    simp only [this, s2, sum_comm (s := S), ← sum_sub_distrib]; scongr _ _; scongr _ _; simp; /-> a✝¹ : x✝¹ ∈ range 256;  a✝ : x✝ ∈ range 256  ⊢ (F x✝¹ x✝ * BP (x✝¹ + x✝) - if x✝¹ + x✝ ∈ S then F x✝¹ x✝ * BP (x✝¹ + x✝) else 0) = if x✝¹ + x✝ ∈ S then 0 else F x✝¹ x✝ * BP (x✝¹ + x✝) -/ split_ifs <;> simp
  intro e
  --> e : ℕ
  rw [sl, ← Nat.sum_antidiagonal_eq_sum_range_succ, s2, ← sum_product', sum_supp (s := _ ×ˢ _) (t := antidiagonal e), sum_mul]
  --> ⊢ ∑ i ∈ HasAntidiagonal.antidiagonal e, F i.1 i.2 * BP e = ∑ j ∈ HasAntidiagonal.antidiagonal e, (if j.1 + j.2 = e then F j.1 j.2 else 0) * BP (j.1 + j.2)
  · scongr _ h; simp at h; /-> x✝ : ℕ × ℕ;  h : x✝.1 + x✝.2 = e  ⊢ F x✝.1 x✝.2 * BP e = (if x✝.1 + x✝.2 = e then F x✝.1 x✝.2 else 0) * BP (x✝.1 + x✝.2) -/ simp [h]
  --> ⊢ ∀ (j : ℕ × ℕ), (if j.1 + j.2 = e then F j.1 j.2 else 0) * BP (j.1 + j.2) ≠ 0 → (j ∈ range 256 ×ˢ range 256 ↔ j ∈ HasAntidiagonal.antidiagonal e)
  intro j h; simp at h ⊢; have := s h.2.1; have := HI_lt w; have := HI_lt v; /-> j : ℕ × ℕ;  h : j.1 + j.2 = e ∧ ¬F j.1 j.2 = 0 ∧ ¬BP (j.1 + j.2) = 0;  this✝¹ : (LO w ≤ j.1 ∧ j.1 < HI w) ∧ LO v ≤ j.2 ∧ j.2 < HI v;  this✝ : HI w < 256;  this : HI v < 256  ⊢ j.1 < 256 ∧ j.2 < 256 ↔ j.1 + j.2 = e -/ omega
lemma sl_all (s : Spt w v F) {a b} (h : a ≤ LO w + LO v ∧ HI w + HI v ≤ b + 1 ∨ HI w ≤ LO w ∨ HI v ≤ LO v) : s2 F = ∑ e ∈ Ico a b, sl F e * BP e := by
  rw [← sub_eq_zero, sl_sum s]; scongr l _; scongr m _; have := @s l m; /-> l : ℕ;  a✝¹ : l ∈ range 256;  m : ℕ;  a✝ : m ∈ range 256;  this : F l m ≠ 0 → (LO w ≤ l ∧ l < HI w) ∧ LO v ≤ m ∧ m < HI v  ⊢ (fun l m => if l + m ∈ Ico a b then 0 else F l m) l m * BP (l + m) = 0 -/ grind
lemma geom {f : ℕ → ℝ} {K n} (l N) (h : ∀ m, |f m| ≤ K) (s : ∀ m, f m ≠ 0 → n ≤ l + m) : |∑ m ∈ range N, f m * BP (l + m)| ≤ 17 / 16 * K * BP n := by
  have k := (abs_nonneg _).trans (h 0)
  --> k : 0 ≤ K
  grw [abs_sum_le_sum_abs]
  --> ⊢ ∑ i ∈ range N, |f i * BP (l + i)| ≤ 17 / 16 * K * BP n
  refine le_trans ?_ ((sum_range_sub' (fun m => 17 / 16 * K * BP (max n (l + m))) N).trans_le ?_)
  --> ⊢ ∑ i ∈ range N, |f i * BP (l + i)| ≤ ∑ i ∈ range N, (17 / 16 * K * BP (max n (l + i)) - 17 / 16 * K * BP (max n (l + (i + 1))))
  · scongr m _; by_cases g : n ≤ l + m
    --> m : ℕ;  a✝ : m ∈ range N;  g : n ≤ l + m
    --> ⊢ |f m * BP (l + m)| ≤ 17 / 16 * K * BP (max n (l + m)) - 17 / 16 * K * BP (max n (l + (m + 1)))
    · grw [abs_mul, h, max_eq_right g, max_eq_right (by omega), ← add_assoc, BP_add _ 1]; simp [BP.eq_1 1]; /-> ⊢ K * BP (l + m) ≤ 17 / 16 * K * BP (l + m) - 17 / 16 * K * (BP (l + m) * 67108864⁻¹) -/ nlinarith [BP_pos (l + m)]
    --> m : ℕ;  a✝ : m ∈ range N;  g : ¬n ≤ l + m
    --> ⊢ |f m * BP (l + m)| ≤ 17 / 16 * K * BP (max n (l + m)) - 17 / 16 * K * BP (max n (l + (m + 1)))
    rw [not_not.1 (mt (s m) g), max_eq_left, max_eq_left]; simp; /-> ⊢ l + (m + 1) ≤ n -/ all_goals omega
  --> ⊢ 17 / 16 * K * BP (max n (l + 0)) - 17 / 16 * K * BP (max n (l + N)) ≤ 17 / 16 * K * BP n
  grw [← BP_pos (max n (l + N)), mul_zero, sub_zero]; gcongr; /-> ⊢ BP (max n (l + 0)) ≤ BP n -/ apply pow_le_pow_of_le_one <;> norm_num
lemma trunc {K} (s : Spt w v F) (h : ∀ l m, |F l m| ≤ K) (z d) : |s2 F - ∑ e ∈ Ico (TP z + d) (HI z + d), sl F e * BP e| ≤ 17 / 16 * K * TER w v z d := by
  have k := (abs_nonneg _).trans (h 0 0)
  --> k : 0 ≤ K
  unfold TER; split_ifs; rotate_left; rotate_left; swap; rotate_left
  --> h✝² : ¬(HI w ≤ LO w ∨ HI v ≤ LO v);  h✝¹ : ¬LO w + LO v < TP z + d;  h✝ : HI w + HI v ≤ HI z + d + 1
  --> ⊢ |s2 F - ∑ e ∈ Ico (TP z + d) (HI z + d), sl F e * BP e| ≤ 17 / 16 * K * 0
  iterate 2 rw [← sl_all s (by omega)]; simp
  --> h✝¹ : ¬(HI w ≤ LO w ∨ HI v ≤ LO v);  h✝ : LO w + LO v < TP z + d
  --> ⊢ |s2 F - ∑ e ∈ Ico (TP z + d) (HI z + d), sl F e * BP e| ≤ 17 / 16 * K * (↑(HI w - LO w) * BP (LO w + LO v))
  all_goals
    grw [sl_sum s, s2, abs_sum_le_sum_abs, ← sum_subset (s₁ := Ico (LO w) (HI w)) (by have := HI_lt w; grind) fun l _ g => by simp [show ∀ m, F l m = 0 from fun m => by have := @s l m; grind]]
    rw [mul_left_comm, ← Nat.card_Ico, ← nsmul_eq_mul]
    refine sum_le_card_nsmul _ _ _ fun l _ => geom _ _ (fun m => by split_ifs <;> simp [h, k]) fun m => by have := @s l m; grind

abbrev I := Σ s : Fin 32, Fin (DIM s)
lemma sum_I {M} [AddCommMonoid M] (f : ℕ → ℕ → M) : ∑ s ∈ range 32, ∑ i ∈ range (DIM s), f s i = ∑ α : I, f α.1 α.2 := by
  simp only [sum_range, Fintype.sum_sigma]
def ent (o : ℕ) (α β : I) : ℝ := vl MW 0 (WIN o α.1 α.2 β.1) β.2
lemma vl0 (h : HI w = 0) (j) : vl Y c w j = 0 := by simp [vl, sB_eq PL_ne, h]
lemma SEC_lt {s f} (h : f < 2) : SEC o s f < 32 := by unfold SEC; /-> ⊢ TG o s % 16 * 2 + f < 32 -/ omega
lemma wf_all (h : ∀ l < HI w, Wf Y (PL w l)) (l) : Wf Y (PL w l) := by
  by_cases k : l < HI w; exact h l k; /-> k : ¬l < HI w -/ simp [PL, k, Wf]
lemma win_sum {s i} (G : ℕ → ℕ → ℕ → ℝ) (h : ∀ u j, G 0 u j = 0) : ∑ β : I, G (WIN o s i β.1) β.1 β.2 =
    ∑ f ∈ range 2, ∑ j ∈ range (DIM (SEC o s f)), G (RW (RID o s i + f)) (SEC o s f) j := by
  rw [← sum_I fun u => G (WIN o s i u) u, sum_eq_add (SEC o s 0) (SEC o s 1)]
  --> ⊢ ∑ i_1 ∈ range (DIM (SEC o s 0)), G (WIN o s i (SEC o s 0)) (SEC o s 0) i_1 + ∑ i_1 ∈ range (DIM (SEC o s 1)), G (WIN o s i (SEC o s 1)) (SEC o s 1) i_1 = …
  · simp [sum_range_succ, WIN, SEC, (by omega : ∀ a, (a * 2 + 1) / 2 = a)]
  --> ⊢ SEC o s 0 ≠ SEC o s 1
  · unfold SEC; /-> ⊢ TG o s % 16 * 2 + 0 ≠ TG o s % 16 * 2 + 1 -/ omega
  --> ⊢ ∀ c ∈ range 32, c ≠ SEC o s 0 ∧ c ≠ SEC o s 1 → ∑ i_1 ∈ range (DIM c), G (WIN o s i c) c i_1 = 0
  · intro u _ k
    --> u : ℕ;  a✝ : u ∈ range 32;  k : u ≠ SEC o s 0 ∧ u ≠ SEC o s 1
    --> ⊢ ∑ i_1 ∈ range (DIM u), G (WIN o s i u) u i_1 = 0
    rw [WIN, if_neg]; simp [h]; unfold SEC at k; /-> k : u ≠ TG o s % 16 * 2 + 0 ∧ u ≠ TG o s % 16 * 2 + 1  ⊢ ¬TG o s % 16 = u / 2 -/ omega
  --> ⊢ SEC o s 0 ∉ range 32 → ∑ i_1 ∈ range (DIM (SEC o s 0)), G (WIN o s i (SEC o s 0)) (SEC o s 0) i_1 = 0
  all_goals simp [SEC_lt]
lemma row_ok (H : FE) (ho : o < 68) (α : I) {f} (hf : f < 2) : ROW o α.1 α.2 f = 1 := by
  have := H.1 (32 * o + α.1) (by omega)
  --> this : ∀ i < DIM ((32 * o + ↑α.fst) % 32), ∀ f < 2, ROW ((32 * o + ↑α.fst) / 32) ((32 * o + ↑α.fst) % 32) i f = 1
  rw [(by omega : (32 * o + α.1) / 32 = o), (by omega : (32 * o + α.1) % 32 = α.1)] at this
  --> this : ∀ i < DIM ↑α.fst, ∀ f < 2, ROW o (↑α.fst) i f = 1
  exact this _ α.2.2 _ hf
lemma row_pl (H : FE) (ho : o < 68) (α : I) {f} (hf : f < 2) (l) : letI h := PL (RW (RID o α.1 α.2 + f)) l
    h % 128 ≤ NBK (SEC o α.1 f) ∧ Wf MW h ∧ ∀ j < 16 * (h % 128), MD h j = MD (PL (WIN (o + 1 - o % 2 * 2) (SEC o α.1 f) j α.1) l) α.2 := by
  by_cases k : l < HI (RW (RID o α.1 α.2 + f))
  --> k : l < HI (RW (RID o ↑α.fst ↑α.snd + f))
  · exact ite1.1 ((ite1.1 (row_ok H ho α hf)).1 l k)
  --> k : ¬l < HI (RW (RID o ↑α.fst ↑α.snd + f))
  · simp [PL, k, Wf]
lemma win_eq (o s i u) : HI (WIN o s i u) = 0 ∨ ∃ f < 2, WIN o s i u = RW (RID o s i + f) ∧ SEC o s f = u := by
  rw [WIN]; split_ifs; /-> h✝ : TG o s % 16 = u / 2  ⊢ HI (RW (RID o s i + u % 2)) = 0 ∨ ∃ f < 2, RW (RID o s i + u % 2) = RW (RID o s i + f) ∧ SEC o s f = u -/ exacts [.inr ⟨_, by omega, rfl, by unfold SEC; omega⟩, .inl rfl]

lemma dot_eq (H : FE) (ho : o < 68) (α : I) (V : ℕ → ℕ) :
    ∑ β : I, ent o α β * vl Y c (V β.1) β.2 = ∑ f ∈ range 2, s2 (dw Y c (RW (RID o α.1 α.2 + f)) (V (SEC o α.1 f))) := by
  refine (win_sum (fun w u j => vl MW 0 w j * vl Y c (V u) j) (by simp [vl0 (w := 0) rfl])).trans ?_
  --> ⊢ ∑ f ∈ range 2, ∑ j ∈ range (DIM (SEC o (↑α.fst) f)), vl MW 0 (RW (RID o ↑α.fst ↑α.snd + f)) j * vl Y c (V (SEC o (↑α.fst) f)) j = …
  scongr f hf
  --> f : ℕ;  hf : f ∈ range 2
  --> ⊢ ∑ j ∈ range (DIM (SEC o (↑α.fst) f)), vl MW 0 (RW (RID o ↑α.fst ↑α.snd + f)) j * vl Y c (V (SEC o (↑α.fst) f)) j = s2 (dw Y c (RW (RID o ↑α.fst ↑α.snd + f)) (V (SEC o (↑α.fst) f)))
  rw [sum_supp (t := range 2048)]; /-> ⊢ ∑ j ∈ range 2048, … = … -/ simp only [vl, sB_mul, s2, dw, dd, sum_mul, sum_comm (s := range 2048)]
  --> ⊢ ∀ (j : ℕ), … ≠ 0 → (j ∈ range (DIM (SEC o (↑α.fst) f)) ↔ j ∈ range 2048)
  intro j k; obtain ⟨l, k⟩ := vl_ne (left_ne_zero_of_mul k)
  --> j : ℕ;  k✝ : vl MW 0 (RW (RID o ↑α.fst ↑α.snd + f)) j * vl Y c (V (SEC o (↑α.fst) f)) j ≠ 0;  l : ℕ
  --> k : dr MW 0 (PL (RW (RID o ↑α.fst ↑α.snd + f)) l) j ≠ 0
  --> ⊢ j ∈ range (DIM (SEC o (↑α.fst) f)) ↔ j ∈ range 2048
  have := dr_ne k; have := (row_pl H ho α (mem_range.1 hf) l).1
  --> this✝ : j < 16 * (PL (RW (RID o ↑α.fst ↑α.snd + f)) l % 128)
  --> this : PL (RW (RID o ↑α.fst ↑α.snd + f)) l % 128 ≤ NBK (SEC o (↑α.fst) f)
  simp only [mem_range, DIM.eq_1 (SEC ..)]; /-> ⊢ j < 16 * NBK (SEC o (↑α.fst) f) ↔ j < 2048 -/ omega

lemma mx_eq (a n : ℕ) : max (a + n) n = a + n ∧ 16 < a + 17 := by omega
macro "kern" t:term : tactic => `(tactic| (
  simp (disch := omega) only [mx_eq, Nat.reduceSubDiff, Nat.reduceEqDiff, false_and, and_true, if_true, if_false, if_pos, if_neg, Nat.sub_zero]
  simp only [$t:term, sum_range_zero, ← wm.eq_1, MV, Nat.sub_sub, Nat.reduceMul, Nat.reduceAdd, Nat.add_assoc, zero_add, add_zero]))
lemma MK_eq {h g} (a : Wf MW h) (b : Wf MW g) : Nk (MK h g) (2 ^ 58 + dd MW 0 h g) := by
  simp only [MK, lt_irrefl, false_and, if_false, Nat.reduceMod, and_self, if_true]
  exact pair_eq (fun a b => wm (a + (b % 4294967296 * 4294967296 + b / 4294967296))) a b two_pos (fun _ _ _ _ => by simp [HF, wm]; rw [Nat.mod_eq_of_lt (a := _ / _) (by omega)]; congr 1 <;> omega) rfl fun _ => by
    --> x✝ : min (h % 128) (g % 128) ≠ 0  ⊢ (long)
    refine unroll (fun a b => ∑ u ∈ range 8, wm (MW (a + (u + 1)) + MV (b + (u + 1)))) ?_ (fun k e => ?_) fun k _ => ?_
    · clear a b; kern sum_range_succ
    --> k : ℕ;  e : min (h % 128) (g % 128) = k + 1  ⊢ (long)
    · simp only [e, (by omega : ∀ a, a + 9 * (k + 1) - 1 = a + 9 * k + 8)]; clear * -; kern sum_range_succ
    --> k : ℕ;  x✝ : k < min (h % 128) (g % 128) / 2  ⊢ (long)
    · rw [wm_sum, (by omega : k % 64 = k), if_neg]; clear * -; kern sum_range_succ_comm; /-> ⊢ ¬h / 128 + 18 * k + 17 = 0 -/ omega
lemma MM_eq (H : FE) {p} (ho : o < 68) (hp : p < 68) (α γ : I) : MM o α.1 α.2 p γ.1 γ.2 = ∑ β, ent o α β * ent p γ β := by
  have W (s l) : Wf MW (PL (WIN p γ.1 γ.2 s) l) := by
    obtain h | ⟨f, a, h, -⟩ := win_eq p γ.1 γ.2 s
    --> h : HI (WIN p (↑γ.fst) (↑γ.snd) s) = 0
    exacts [by simp [PL, Wf, h], h ▸ (row_pl H hp γ a l).2.1]
  have A (f) (hf : f < 2) (e) := an_eq (e := e) dd_ne fun l m _ _ => MK_eq (row_pl H ho α hf l).2.1 (W (SEC o α.1 f) m)
  --> A : ∀ f < 2, ∀ (e : ℕ), Nk (an (fun l m => MK (PL (RW (RID o ↑α.fst ↑α.snd + f)) l) (PL (WIN p (↑γ.fst) (↑γ.snd) (SEC o (↑α.fst) f)) m)) (RW (RID o ↑α.fst ↑α.snd + f)) (WIN p (↑γ.fst) (↑γ.snd) (SEC o (↑α.fst) f)) e) (2 ^ 62 + sl (fun {l m} => dw MW 0 (RW (RID o ↑α.fst ↑α.snd + f)) (WIN p (↑γ.fst) (↑γ.snd) (SEC o (↑α.fst) f)) l m) e)
  refine .trans ?_ (dot_eq H ho α (WIN p γ.1 γ.2)).symm
  --> ⊢ … = ∑ f ∈ range 2, s2 (dw MW 0 (RW (RID o ↑α.fst ↑α.snd + f)) (WIN p (↑γ.fst) (↑γ.snd) (SEC o (↑α.fst) f)))
  delta MM; extract_lets -underBinder _ _ _ _ _ _ a' w v x y b fa
  --> xfPD0✝ yfPD0✝ : ℕ → ℕ → ℕ;  fPD0✝ : ℕ → ℕ;  xfPD1✝ yfPD1✝ : ℕ → ℕ → ℕ;  fPD1✝ : ℕ → ℕ
  --> a' : ℕ → ℕ → ℕ → ℕ;  w v x y b : ℕ;  fa : ℕ → ℝ
  --> ⊢ ∑ e ∈ range (max (HI w + HI v) (HI x + HI y) - 1 - b), fa (b + e) = …
  have E (w v e) : an (fun l m => MK (PL w l) (PL v m)) w v e = a' w v e := by simp +zetaDelta only [an, ← PL.eq_1, lt_irrefl, false_and, if_false, Nat.reduceMod, and_self, if_true]
  simp only [E] at A; clear E; clear_value a'
  --> A : ∀ f < 2, ∀ (e : ℕ), Nk (a' (RW (RID o ↑α.fst ↑α.snd + f)) … e) …
  let n := max (HI w + HI v) (HI x + HI y) - 1
  rw [sum_range (n := 2), Fin.sum_univ_two]
  --> ⊢ … = s2 (dw MW 0 (RW (RID o ↑α.fst ↑α.snd + ↑0)) (WIN p (↑γ.fst) (↑γ.snd) (SEC o ↑α.fst ↑0))) + s2 (dw MW 0 (RW (RID o ↑α.fst ↑α.snd + ↑1)) (WIN p (↑γ.fst) (↑γ.snd) (SEC o ↑α.fst ↑1)))
  refine .trans ?_ congr($(@sl_all w v _ dd_ne b n (by omega)) + $(@sl_all x y _ dd_ne b n (by omega))).symm
  --> ⊢ … = ∑ e ∈ Ico b n, sl (fun {l m} => dw MW 0 w v l m) e * BP e + ∑ e ∈ Ico b n, sl (fun {l m} => dw MW 0 x y l m) e * BP e
  rw [← sum_add_distrib, sum_Ico_eq_sum_range]
  --> ⊢ … = ∑ k ∈ range (n - b), (sl (fun {l m} => dw MW 0 w v l m) (b + k) * BP (b + k) + sl (fun {l m} => dw MW 0 x y l m) (b + k) * BP (b + k))
  scongr e _; rw [← add_mul]
  --> e : ℕ;  a✝ : e ∈ range (n - b)
  --> ⊢ fa (b + e) = (sl (fun {l m} => dw MW 0 w v l m) (b + e) + sl (fun {l m} => dw MW 0 x y l m) (b + e)) * BP (b + e)
  refine congrArg (· * _) (ite_eq_right_iff.2 fun h => sub_eq_of_eq_add' (((A 0 two_pos _).add (A 1 one_lt_two _) (Nat.lt_succ_of_le h)).trans ?_))
  --> h : a' w v (b + e) + a' x y (b + e) ≤ 18446744073709551615
  --> ⊢ 2 ^ 63 + (sl (fun {l m} => dw MW 0 (RW (RID o ↑α.fst ↑α.snd + 0)) (WIN p (↑γ.fst) (↑γ.snd) (SEC o (↑α.fst) 0)) l m) (b + e) + sl (fun {l m} => dw MW 0 (RW (RID o ↑α.fst ↑α.snd + 1)) (WIN p (↑γ.fst) (↑γ.snd) (SEC o (↑α.fst) 1)) l m) (b + e)) = HR + (SL w v (b + e) + SL x y (b + e))
  exact congrArg (· + _) (by norm_num [HR])

lemma ent_T (H : FE) (ho : o < 68) (α β) : ent (o + 1 - o % 2 * 2) β α = ent o α β := by
  have A (o) (ho : o < 68) (α β : I) (l) (k : dr MW 0 (PL (WIN o α.1 α.2 β.1) l) β.2 ≠ 0) :
      dr MW 0 (PL (WIN o α.1 α.2 β.1) l) β.2 = dr MW 0 (PL (WIN (o + 1 - o % 2 * 2) β.1 β.2 α.1) l) α.2 := by
    obtain ⟨f, a, h, e⟩ := (win_eq ..).resolve_left (PL_ne k).2.ne_zero
    --> f : ℕ;  a : f < 2;  h : WIN o ↑α.fst ↑α.snd ↑β.fst = RW (RID o ↑α.fst ↑α.snd + f)
    --> e : SEC o (↑α.fst) f = ↑β.fst
    rw [h] at k ⊢
    --> k : dr MW 0 (PL (RW (RID o ↑α.fst ↑α.snd + f)) l) ↑β.snd ≠ 0
    --> ⊢ dr MW 0 (PL (RW (RID o ↑α.fst ↑α.snd + f)) l) ↑β.snd = …
    have := (row_pl H ho α a l).2.2 _ (dr_ne k)
    --> this : MD (PL (RW (RID o ↑α.fst ↑α.snd + f)) l) ↑β.snd = MD (PL (WIN (o + 1 - o % 2 * 2) (SEC o (↑α.fst) f) ↑β.snd ↑α.fst) l) ↑α.snd
    rw [e] at this
    --> this : … = MD (PL (WIN (o + 1 - o % 2 * 2) ↑β.fst ↑β.snd ↑α.fst) l) ↑α.snd
    exact congrArg (fun n : ℕ => (n - 33554432 : ℝ)) this
  unfold ent vl sB; scongr l _
  --> l : ℕ;  a✝ : l ∈ range 256
  --> ⊢ (fun l => dr MW 0 (PL (WIN (o + 1 - o % 2 * 2) ↑β.fst ↑β.snd ↑α.fst) l) ↑α.snd) l * BP l = (fun l => dr MW 0 (PL (WIN o ↑α.fst ↑α.snd ↑β.fst) l) ↑β.snd) l * BP l
  have a := A o ho α β l
  --> a : dr MW 0 (PL (WIN o ↑α.fst ↑α.snd ↑β.fst) l) ↑β.snd ≠ 0 → dr MW 0 (PL (WIN o ↑α.fst ↑α.snd ↑β.fst) l) ↑β.snd = dr MW 0 (PL (WIN (o + 1 - o % 2 * 2) ↑β.fst ↑β.snd ↑α.fst) l) ↑α.snd
  have b := A (o + 1 - o % 2 * 2) (by omega) β α l
  --> b : dr MW 0 (PL (WIN (o + 1 - o % 2 * 2) ↑β.fst ↑β.snd ↑α.fst) l) ↑α.snd ≠ 0 → dr MW 0 (PL (WIN (o + 1 - o % 2 * 2) ↑β.fst ↑β.snd ↑α.fst) l) ↑α.snd = dr MW 0 (PL (WIN (o + 1 - o % 2 * 2 + 1 - (o + 1 - o % 2 * 2) % 2 * 2) ↑α.fst ↑α.snd ↑β.fst) l) ↑β.snd
  rw [(by omega : o + 1 - o % 2 * 2 + 1 - (o + 1 - o % 2 * 2) % 2 * 2 = o)] at b
  --> b : … → … = dr MW 0 (PL (WIN o ↑α.fst ↑α.snd ↑β.fst) l) ↑β.snd
  clear * - a b; grind

@[simp] lemma RT_nn (e) : 0 ≤ RT e := by unfold RT; /-> ⊢ 0 ≤ ↑(min e 1) * |RT0 e| -/ positivity
lemma AW_le (w a b) : ∑ j ∈ Ico a b, |vl MW 0 w j| ≤ AW w a b := by
  simp only [vl, sB_eq PL_ne]; grw [sum_le_sum fun _ _ => abs_sum_le_sum_abs .., sum_comm]
  --> ⊢ ∑ y ∈ range (HI w - LO w), ∑ x ∈ Ico a b, |dr MW 0 (PL w (LO w + y)) x * BP (LO w + y)| ≤ AW w a b
  scongr l _
  --> l : ℕ;  a✝ : l ∈ range (HI w - LO w)
  --> ⊢ ∑ x ∈ Ico a b, |dr MW 0 (PL w (LO w + l)) x * BP (LO w + l)| ≤ ↑(AP1 (PL w (LO w + l)) a b) * BP (LO w + l)
  have e (a) : (AD a : ℝ) = |(a - 33554432 : ℝ)| := by exact_mod_cast (by grind [AD] : AD a = |(a - 33554432 : ℤ)|)
  simp only [abs_mul, BP_nn, ← sum_mul, AP1, Nat.cast_sum, e]
  --> ⊢ (∑ i ∈ Ico a b, |dr MW 0 (PL w (LO w + l)) i|) * BP (LO w + l) ≤ (∑ x ∈ range (min b (16 * (PL w (LO w + l) % 128)) - a), |↑(MD (PL w (LO w + l)) (a + x)) - 33554432|) * BP (LO w + l)
  exact (congrArg (· * _) ((sum_supp fun j k => by simp [dr_ne (abs_ne_zero.1 k)]).trans (sum_Ico_eq_sum_range (|dr MW 0 _ ·|) ..))).le
lemma AB_le (H : FE) (α : I) (x) : ∑ β, |ent o α β| * RAD x β.1 β.2 ≤ ∑ f ∈ range 2, ∑ c ∈ range 32, AB o α.1 (LV α.1 α.2) f c * RT (RLG x (SEC o α.1 f) c) := by
  have A {s i f a b k} (n) (h : i ≤ k) (g : k < i + n) : ∑ j ∈ Ico a b, |vl MW 0 (RW (RID o s k + f)) j| ≤ AM o s i f a b n := by
    induction' n with n ih; /-> g : k < i + 0  ⊢ ∑ j ∈ Ico a b, |vl MW 0 (RW (RID o s k + f)) j| ≤ AM o s i f a b 0 -/ omega
    --> ih : k < i + n → ∑ j ∈ Ico a b, |vl MW 0 (RW (RID o s k + f)) j| ≤ AM o s i f a b n
    --> g : k < i + (n + 1)  ⊢ ∑ j ∈ Ico a b, |vl MW 0 (RW (RID o s k + f)) j| ≤ AM o s i f a b (n + 1)
    rw [AM]; simp; split_ifs with e; /-> e : b ≤ a  ⊢ ∑ j ∈ Ico a b, |vl MW 0 (RW (RID o s k + f)) j| ≤ 0 -/ simp [e]
    --> e : ¬b ≤ a
    --> ⊢ ∑ j ∈ Ico a b, |vl MW 0 (RW (RID o s k + f)) j| ≤ max (AW (RW (RID o s (i + n) + f)) a b) (AM o s i f a b n)
    obtain g | rfl := Nat.lt_succ_iff_lt_or_eq.1 g
    --> g : k < i.add n
    exacts [le_max_of_le_right (ih g), le_max_of_le_left (AW_le ..)]
  refine (win_sum (fun w u j => |vl MW 0 w j| * RAD x u j) (by simp [vl0 (w := 0) rfl])).trans_le ?_
  --> ⊢ ∑ f ∈ range 2, ∑ j ∈ range (DIM (SEC o (↑α.fst) f)), |vl MW 0 (RW (RID o ↑α.fst ↑α.snd + f)) j| * RAD x (SEC o (↑α.fst) f) j ≤ …
  scongr f hf
  --> f : ℕ;  hf : f ∈ range 2
  --> ⊢ ∑ j ∈ range (DIM (SEC o (↑α.fst) f)), |vl MW 0 (RW (RID o ↑α.fst ↑α.snd + f)) j| * RAD x (SEC o (↑α.fst) f) j ≤ ∑ c ∈ range 32, AB o (↑α.fst) (LV ↑α.fst ↑α.snd) f c * RT (RLG x (SEC o (↑α.fst) f) c)
  obtain ⟨-, a, b⟩ := (H.2.1 _ α.1.2 _ α.2.2).1
  --> a : LS (↑α.fst) (LV ↑α.fst ↑α.snd) ≤ ↑α.snd;  b : ↑α.snd < LS (↑α.fst) (LV ↑α.fst ↑α.snd + 1)
  unfold AB; grw [← A _ a (by omega)]; swap; /-> c : ℕ;  a✝ : c ∈ range 32  ⊢ 0 ≤ RT (RLG x (SEC o (↑α.fst) f) c) -/ simp
  --> ⊢ … ≤ ∑ c ∈ range 32, (∑ j ∈ Ico (LS (SEC o (↑α.fst) f) c) (LS (SEC o (↑α.fst) f) (c + 1)), |vl MW 0 (RW (RID o ↑α.fst ↑α.snd + f)) j|) * RT (RLG x (SEC o (↑α.fst) f) c)
  have := H.2.1 _ (@SEC_lt o α.1 _ (mem_range.1 hf)); generalize SEC .. = u at *
  --> u : ℕ
  --> this : ∀ i < DIM u, (LV u i < 32 ∧ LS u (LV u i) ≤ i ∧ i < LS u (LV u i + 1)) ∧ REP u (REP u i) = REP u i ∧ REP u i / 16 = i / 16 ∧ LV u (REP u i) = LV u i ∧ ∀ w < 64, WT w u (REP u i) = WT w u i ∧ WI w u (REP u i) = WI w u i
  --> ⊢ ∑ j ∈ range (DIM u), … * RAD x u j ≤ ∑ c ∈ range 32, (∑ j ∈ Ico (LS u c) (LS u (c + 1)), …) * RT (RLG x u c)
  trans ∑ c ∈ range 32, (∑ j ∈ range (DIM u) with LV u j = c, |vl MW 0 (RW (RID o α.1 α.2 + f)) j|) * RT (RLG x u c)
  --> ⊢ … ≤ ∑ c ∈ range 32, (∑ j ∈ range (DIM u) with LV u j = c, …) * RT (RLG x u c)
  · simp only [sum_filter, sum_mul]; rw [sum_comm]; scongr j h; /-> j : ℕ;  h : j ∈ range (DIM u)  ⊢ … ≤ ∑ x_1 ∈ range 32, (if LV u j = x_1 then … else 0) * RT (RLG x u x_1) -/ simp [(this j (mem_range.1 h)).1, RAD]
  --> ⊢ ∑ c ∈ range 32, (∑ j ∈ range (DIM u) with LV u j = c, …) * RT (RLG x u c) ≤ …
  gcongr; /-> c : ℕ;  a✝ : c ∈ range 32  ⊢ 0 ≤ RT (RLG x u c) -/ simp
  --> c : ℕ;  a✝ : c ∈ range 32  ⊢ {j ∈ range (DIM u) | LV u j = c} ⊆ Ico (LS u c) (LS u (c + 1))
  intro j h; simp at h; /-> j : ℕ;  h : j < DIM u ∧ LV u j = c  ⊢ j ∈ Ico (LS u c) (LS u (c + 1)) -/ simp [← h.2, (this j h.1).1]

end
end SA
end

section -- S.Run

/-! The fixed-point engine computes what its program says. -/
namespace SA
noncomputable section
open Finset Numerics Matrix
variable {Y : ℕ → ℕ} {n r s i k z : ℕ} {d : Chance.Draw}

def Me (n : ℕ) (d : Chance.Draw) := RUN.mem n d fun m => DEC (ARG n (m / 5)) (m % 5)
def gd (f : ℕ → ℕ) (z l : ℕ) : ℝ := (if LO z ≤ l ∧ l < HI z then f l % 67108864 else 33554432 : ℕ) - 33554432
def nv (Y : ℕ → ℕ) (z i : ℕ) := sB (gd (Y <| NAD z · i) z)
def cw (Y : ℕ → ℕ) (w z i l m : ℕ) := gd (CD <| w / 16777216 + ·) w l * gd (Y <| NAD z · i) z m
def PRB (t : ℕ) (d : Chance.Draw) (n s i : ℕ) : ℝ := PRN t d n s i / 2 ^ 51 - TU t
def tm (Y : ℕ → ℕ) (n : ℕ) (d : Chance.Draw) (r s i k e : ℕ) : ℝ :=
  letI f := fun p z => sl (cw Y (CW (CI p s i)) z i) (e + 32)
  letI g := fun f => sl (dw Y 1 (RW (RID (NO r) s i + f)) (VW (NX r) (SEC (NO r) s f))) e
  if k = 0 then f (NB r % 4294967296) (DZ (if NO r = 0 then NX r else r) s (i / 16) (min (NO r) 1)) + f (NB r / 4294967296) (DZ (NY r) s (i / 16) 0)
  else if k = 1 then g 0 + g 1 else if e = 18 then 2 ^ 52 * PRB (n / 16) d (NL r - 1) s i else 0
lemma gd_ne {l} (h : gd Y z l ≠ 0) : LO z ≤ l ∧ l < HI z := by contrapose h; /-> h : ¬(LO z ≤ l ∧ l < HI z)  ⊢ gd Y z l = 0 -/ simp [gd, h]
lemma gd_le (l) : |gd Y z l| ≤ 2 ^ 25 := dig_le (by split_ifs <;> omega)
lemma gd_eq : sB (gd Y z) = ∑ l ∈ range (HI z - LO z), ((Y (LO z + l) % 67108864 : ℕ) - 33554432) * BP (LO z + l) := by
  rw [sB_eq gd_ne]; scongr l h; /-> l : ℕ;  h : l ∈ range (HI z - LO z)  ⊢ gd Y z (LO z + l) * BP (LO z + l) = (↑(Y (LO z + l) % 67108864) - 33554432) * BP (LO z + l) -/ rw [gd, if_pos (by grind)]
lemma cw_ne {w} : Spt w z (cw Y w z i) := fun h => (mul_ne_zero_iff.1 h).imp gd_ne gd_ne
lemma an_eq' {G : ℕ → ℕ} {w v F e} (s : Spt w v F) (h : ∀ k l m, CA w v e + k = l → e - l = m → LO w ≤ l ∧ l < HI w → LO v ≤ m ∧ m < HI v → Nk (G k) (2 ^ 58 + F l m)) :
    Nk (if CNT w v e ≤ 16 then (16 - CNT w v e) * 288230376151711744 + ∑ l ∈ range (CNT w v e), G l else 9223372036854775808 + 9223372036854775808) (2 ^ 62 + sl F e) := by
  have := an_eq (K := fun l m => if CA w v e ≤ l ∧ e - l = m then G (l - CA w v e) else 2 ^ 64) (e := e) s fun l m a b => by
    --> l m : ℕ;  a : LO w ≤ l ∧ l < HI w;  b : LO v ≤ m ∧ m < HI v
    --> ⊢ Nk (if CA w v e ≤ l ∧ e - l = m then G (l - CA w v e) else 2 ^ 64) (2 ^ 58 + F l m)
    split_ifs with g; /-> g : CA w v e ≤ l ∧ e - l = m  ⊢ Nk (G (l - CA w v e)) (2 ^ 58 + F l m) -/ exacts [h _ _ _ (by omega) g.2 a b, by simp [Nk]]
  --> this : Nk (an (fun l m => if CA w v e ≤ l ∧ e - l = m then G (l - CA w v e) else 2 ^ 64) w v e) (2 ^ 62 + sl (fun {l m} => F l m) e)
  simpa [an] using this

def Wfs (Y : ℕ → ℕ) (r s i : ℕ) := ∀ f < 2, ∀ l, Wf MW (PL (RW (RID (NO r) s i + f)) l) ∧ Wf Y (PL (VW (NX r) (SEC (NO r) s f)) l)
lemma guard_eq {u j a b c : ℕ} {p} {_ : Decidable (j ≤ u ∧ p)} : (if u < j then (if j ≤ u ∧ p then a else b) / n else c) = if u < j then b / n else c := by grind
lemma mem_eq {D : ℕ → ℕ} {j A e} (y : RUN.mem n d D = Y) (h : ∀ q < 5, D (5 * (j / 16) + q) = DEC A q) (g : A % 4 = k ∧ AE A = e ∧ AK A = i / 16 ∧ AS A = s ∧ AR A = r)
    (l : j % 16 = i % 16) (k3 : k ≠ 3) (u : TU (n / 16) < 99) (W : k = 1 → Wfs Y r s i) (hz : DZ r s (i / 16) (k % 2) = z) : ∃ a,
    Y j = STEP z e (a + if e + 1 = HI z then 137438957568 else if NAD z (e + 1) i < j then Y (NAD z (e + 1) i) / 67108864 else 9223372036854775808 + 9223372036854775808) ∧
    Nk a (2 ^ 63 + tm Y n d r s i k e) := by
  nth_rw 1 [← y, RUN.mem]; rw [y]
  simp only [h, Nat.reduceLT, DEC, Nat.reduceEqDiff, if_true, if_false, g, l, Nat.div_add_mod, k3, hz, lt_irrefl, false_and, Nat.reduceMod, and_self, Nat.reduceSub, tm, guard_eq, ← PL.eq_1]
  refine ⟨_, rfl, ?_⟩
  clear h g l hz
  by_cases h : k = 0 <;> simp only [h, if_true, if_false, Nat.reduceEqDiff]
  --> h : k = 0  ⊢ (long)
  · apply Nk.add <;> refine an_eq' cw_ne fun _ l m a b p q => ?_ <;> simp only [a, b, cw, gd, p, q, and_self, if_true, CDG] <;> generalize NAD _ m i = x <;> split_ifs <;> intro _
    --> l m : ℕ
    --> a : CA (CW (CI (NB r % 4294967296) s i)) (DZ (if NO r = 0 then NX r else r) s (i / 16) (min (NO r) 1)) (e + 32) + x✝ = l
    --> b : e + 32 - l = m
    --> p : LO (CW (CI (NB r % 4294967296) s i)) ≤ l ∧ l < HI (CW (CI (NB r % 4294967296) s i))
    --> q : LO (DZ (if NO r = 0 then NX r else r) s (i / 16) (min (NO r) 1)) ≤ m ∧ m < HI (DZ (if NO r = 0 then NX r else r) s (i / 16) (min (NO r) 1))
    --> x : ℕ;  h✝ : x < j
    --> a✝ : CD (CW (CI (NB r % 4294967296) s i) / 16777216 + l) % 67108864 * (Y x % 67108864) + (289356276058554368 - 33554432 * (CD (CW (CI (NB r % 4294967296) s i) / 16777216 + l) % 67108864 + Y x % 67108864)) < 2 ^ 64
    --> ⊢ ↑(CD (CW (CI (NB r % 4294967296) s i) / 16777216 + l) % 67108864 * (Y x % 67108864) + (289356276058554368 - 33554432 * (CD (CW (CI (NB r % 4294967296) s i) / 16777216 + l) % 67108864 + Y x % 67108864))) = 2 ^ 58 + (↑(CD (CW (CI (NB r % 4294967296) s i) / 16777216 + l) % 67108864) - 33554432) * (↑(Y x % 67108864) - 33554432)
    all_goals first | omega | (rw [Nat.cast_add, Nat.cast_sub (by omega)]; push_cast; ring)
  --> h : ¬k = 0  ⊢ (long)
  by_cases h : k = 1 <;> simp only [h, if_true, if_false]
  swap; split_ifs <;> intro _; rw [Nat.cast_add, Nat.cast_sub (by omega), PRB]; push_cast; ring; /-> h : ¬k = 1;  h✝ : ¬e = 18;  a✝ : 9223372036854775808 < 2 ^ 64  ⊢ ↑9223372036854775808 = 2 ^ 63 + 0 -/ norm_num
  --> h : k = 1  ⊢ (long)
  apply Nk.add <;> refine an_eq' dd_ne fun _ l m a b _ _ => ?_ <;> simp only [a, b, dw]
  --> l m : ℕ;  a : CA (RW (RID (NO r) s i + 0)) (VW (NX r) (SEC (NO r) s 0)) e + x✝² = l;  b : e - l = m
  --> x✝¹ : LO (RW (RID (NO r) s i + 0)) ≤ l ∧ l < HI (RW (RID (NO r) s i + 0))
  --> x✝ : LO (VW (NX r) (SEC (NO r) s 0)) ≤ m ∧ m < HI (VW (NX r) (SEC (NO r) s 0))  ⊢ (long)
  on_goal 1 => have p := W h 0 two_pos
  on_goal 2 => have p := W h 1 one_lt_two
  --> p : ∀ (l : ℕ), Wf MW (PL (RW (RID (NO r) s i + 0)) l) ∧ Wf Y (PL (VW (NX r) (SEC (NO r) s 0)) l)
  --> ⊢ (long)
  all_goals
    have q := (p m).2; replace p := (p l).1; clear * - p q
    generalize PL _ l = h at *; generalize PL _ m = g at *; generalize e : min (h % 128) _ = n
    have this (S) := @pair_eq Y 1 h g n S (fun a b => wm (a + b)) p q one_lt_two (fun a b _ _ => by simp [HF, wm]; rw [Nat.mod_eq_of_lt (a := _ / _) (by omega)]; congr 1 <;> omega) e.symm
    by_cases z : n = 0; simpa [z] using this 0 (by simp [z])
    by_cases k : g / 128 + 9 * n < j <;> simp only [k, if_true, if_false]; swap; simp [z, Nk]
    simp only [k.not_ge, false_and, if_false]
    refine this _ fun _ => ?_
    have l : n < 128 := by omega
    clear this e p q; generalize h / 128 = h, g / 128 = g at *
    refine unroll (fun a b => ∑ u ∈ range 8, wm (MW (a + (u + 1)) + Y (b + (u + 1)))) ?_ (fun m e => ?_) fun m _ => ?_
    · kern sum_range_succ
    · simp only [e, (by omega : ∀ a, a + 9 * (m + 1) - 1 = a + 9 * m + 8)]; kern sum_range_succ
    · rw [wm_sum, (by omega : m % 64 = m)]; kern sum_range_succ_comm

lemma laid (b : ∀ j < 16 * TSZ n, Me n d j < 2 ^ 64) (u : TU (n / 16) < 99) (o : RN r s = n) (h : LAID r s (i / 16) k = 1) (k3 : k ≠ 3) (W : k = 1 → Wfs (Me n d) r s i)
    (hz : DZ r s (i / 16) (k % 2) = z) : nv (Me n d) z i = ∑ e ∈ Ico (TP z) (HI z), tm (Me n d) n d r s i k e * BP e := by
  have A (e) (l : TP z ≤ e) (m : e < HI z) := ite1.1 (((ite1.1 h) e (hz ▸ m)).resolve_left (hz ▸ l.not_gt))
  --> A : ∀ (e : ℕ), TP z ≤ e → e < HI z → DZ r s (i / 16) (k % 2) / 16777216 - e < TSZ (RN r s) ∧ ARG (RN r s) (DZ r s (i / 16) (k % 2) / 16777216 - e) % 4 = k ∧ AE (ARG (RN r s) (DZ r s (i / 16) (k % 2) / 16777216 - e)) = e ∧ AK (ARG (RN r s) (DZ r s (i / 16) (k % 2) / 16777216 - e)) = i / 16 ∧ AS (ARG (RN r s) (DZ r s (i / 16) (k % 2) / 16777216 - e)) = s ∧ AR (ARG (RN r s) (DZ r s (i / 16) (k % 2) / 16777216 - e)) = r
  simp only [hz, o] at A
  --> A : ∀ (e : ℕ), TP z ≤ e → e < HI z → z / 16777216 - e < TSZ n ∧ ARG n (z / 16777216 - e) % 4 = k ∧ AE (ARG n (z / 16777216 - e)) = e ∧ AK (ARG n (z / 16777216 - e)) = i / 16 ∧ AS (ARG n (z / 16777216 - e)) = s ∧ AR (ARG n (z / 16777216 - e)) = r
  generalize y : Me n d = Y at *
  --> Y : ℕ → ℕ;  y : Me n d = Y;  b : ∀ j < 16 * TSZ n, Y j < 2 ^ 64;  W : k = 1 → Wfs Y r s i
  --> ⊢ nv Y z i = ∑ e ∈ Ico (TP z) (HI z), tm Y n d r s i k e * BP e
  let c (e) : ℝ := (if HI z ≤ e then 137438957568 else Y (NAD z e i) / 67108864 : ℕ) - 137438957568
  have B (e) (l : TP z ≤ e) (m : e < HI z) : (e = TP z → c e = 0) ∧ gd (Y <| NAD z · i) z e + 67108864 * c e = tm Y n d r s i k e + c (e + 1) := by
    obtain ⟨p, q⟩ := A e l m
    --> p : z / 16777216 - e < TSZ n
    --> q : ARG n (z / 16777216 - e) % 4 = k ∧ AE (ARG n (z / 16777216 - e)) = e ∧ AK (ARG n (z / 16777216 - e)) = i / 16 ∧ AS (ARG n (z / 16777216 - e)) = s ∧ AR (ARG n (z / 16777216 - e)) = r
    obtain ⟨a, x, w⟩ := mem_eq (j := NAD z e i) y (fun q _ => by unfold NAD; congr 2 <;> omega) q (by simp [NAD]) k3 u W hz
    --> a : ℕ
    --> x : Y (NAD z e i) = STEP z e (a + if e + 1 = HI z then 137438957568 else if NAD z (e + 1) i < NAD z e i then Y (NAD z (e + 1) i) / 67108864 else 9223372036854775808 + 9223372036854775808)
    --> w : Nk a (2 ^ 63 + tm Y n d r s i k e)
    replace b := b (NAD z e i) (by unfold NAD; /-> ⊢ 16 * (z / 16777216 - e) + i % 16 < 16 * TSZ n -/ omega)
    --> b : Y (NAD z e i) < 2 ^ 64
    clear A p q hz u
    simp only [STEP] at x
    rw [← sub_eq_of_eq_add' (w (by split_ifs at x <;> omega))]
    --> ⊢ (e = TP z → c e = 0) ∧ gd (fun x => Y (NAD z x i)) z e + 67108864 * c e = ↑a - 2 ^ 63 + c (e + 1)
    simp only [c, gd]; norm_cast; simp only [Int.subNatNat_eq_coe]
    --> ⊢ (e = TP z → ↑(if HI z ≤ e then 137438957568 else Y (NAD z e i) / 67108864) - ↑137438957568 = 0) ∧ ↑(if LO z ≤ e ∧ e < HI z then Y (NAD z e i) % 67108864 else 33554432) - ↑33554432 + 67108864 * (↑(if HI z ≤ e then 137438957568 else Y (NAD z e i) / 67108864) - ↑137438957568) = ↑a - ↑(2 ^ 63) + (↑(if HI z ≤ e + 1 then 137438957568 else Y (NAD z (e + 1) i) / 67108864) - ↑137438957568)
    split_ifs at x ⊢ <;> omega
  rw [nv, sB_eq (a := TP z) fun h => (gd_ne h).imp_left min_le_of_right_le, sum_Ico_eq_sum_range, ← sub_eq_zero, ← sum_sub_distrib]
  --> ⊢ ∑ x ∈ range (HI z - TP z), (gd (fun x => Y (NAD z x i)) z (TP z + x) * BP (TP z + x) - tm Y n d r s i k (TP z + x) * BP (TP z + x)) = 0
  refine .trans ?_ ((sum_range_sub (fun e => 67108864 * c (TP z + e) * BP (TP z + e)) (HI z - TP z)).trans ?_)
  --> ⊢ … = ∑ i ∈ range (HI z - TP z), (67108864 * c (TP z + (i + 1)) * BP (TP z + (i + 1)) - 67108864 * c (TP z + i) * BP (TP z + i))
  · scongr e h; rw [← add_assoc, BP_add _ 1, BP.eq_1 1]; /-> e : ℕ;  h : e ∈ range (HI z - TP z)  ⊢ gd (fun x => Y (NAD z x i)) z (TP z + e) * BP (TP z + e) - tm Y n d r s i k (TP z + e) * BP (TP z + e) = 67108864 * c (TP z + e + 1) * (BP (TP z + e) * (1 / 67108864) ^ 1) - 67108864 * c (TP z + e) * BP (TP z + e) -/ linear_combination (B (TP z + e) (by simp) (by simp at h; omega)).2 * BP (TP z + e)
  --> ⊢ 67108864 * c (TP z + (HI z - TP z)) * BP (TP z + (HI z - TP z)) - 67108864 * c (TP z + 0) * BP (TP z + 0) = 0
  have C (e) (h : HI z ≤ e) : c e = 0 := by simp [c, h]
  simp [C _ le_add_tsub, (le_or_gt (HI z) (TP z)).elim (C _) fun h => (B _ le_rfl h).1 rfl]

def wv (w : ℕ) (α : I) : ℝ := WT w α.1 α.2
def Op (o : ℕ) : Sq I := if o = 0 then 1 else of fun α β => ((OS o α.1 * ent o α β : ℝ) : ℂ)
def xv (σ : ℕ → I → ℂ) (r : ℕ) : I → ℂ := if NX r < r ∧ NY r < r then if NL r ≠ 0 then σ (NL r - 1) else
  NC1 r • di (wv (NW r)) *ᵥ Op (NO r) *ᵥ xv σ (NX r) + NC2 r • di (wv (NW2 r)) *ᵥ xv σ (NY r) else 0
def qc (S : ℕ → ℕ) (σ : ℕ → I → ℂ) (r : ℕ) : ℝ := if QY r < r then
  QC r * (if QW r = 1 then if QX r < r then qc S σ (QX r) else 0 else ns (fun α => S (RN (QX r) α.1 % 16) * |wv (QW r) α|) (xv σ (QX r))) + qc S σ (QY r) else 0
def xh (n : ℕ) (d : Chance.Draw) (r s i : ℕ) := VSC (NF r) * nv (Me n d) (DZ r s (i / 16) 0) i
def sig (t : ℕ) (d : Chance.Draw) (n : ℕ) (α : I) : ℂ := if n < 16 ∨ t < 6 then PRB t d n α.1 α.2 else xh (RN (n - 16) α.1) d (n - 16) α.1 α.2
@[simp] lemma VSC_nn (f) : 0 ≤ VSC f ∧ |VSC f| = VSC f := by simp [VSC]

lemma run_ok (h : 0 ≤ RUN n d) : RUN n d = RUN.sq n (xh n d) (TR (n / 16)) ∧ (∀ j < 16 * TSZ n, Me n d j < 2 ^ 64) ∧ ∀ r < NR, FP (NF r) ≠ 0 → ∀ s < 32, OWN n r s = 1 → ∀ l,
    letI h := PL (VW r s) l; Wf (Me n d) h ∧ ∀ i, i / 16 < NBK s → letI z := DZ r s (i / 16) 0
    dr (Me n d) 1 h i = gd (Me n d <| NAD z · i) z l ∨ dr (Me n d) 1 h i = 0 ∧ min (CUT (NF r) s (i / 16)) (HI (VW r s)) ≤ l := by
  generalize e : RUN n d = R at h ⊢
  --> R : ℝ;  e : RUN n d = R;  h : 0 ≤ R  ⊢ R = RUN.sq n (xh n d) (TR (n / 16)) ∧ …
  delta RUN at e
  extract_lets -underBinder dec xh' bl pl at e
  --> dec : ℕ → ℕ;  xh' : ℕ → ℕ → ℕ → ℝ;  bl : ℕ → ℕ → ℕ → ℕ → ℕ → ℕ;  pl : ℕ → ℕ → ℕ → ℕ
  --> e : (if (∀ j < 16 * TSZ n, RUN.mem n d dec j ≤ 18446744073709551615) ∧ ∀ r < NR, FP (NF r) = 0 ∨ ∀ s < 32, OWN n r s = 0 ∨ ∀ l < HI (VW r s), pl r s l = 1 then RUN.sq n xh' (TR (n / 16)) else -1) = R
  split_ifs at e with G <;> subst e
  swap; /-> G : ¬((∀ j < 16 * TSZ n, RUN.mem n d dec j ≤ 18446744073709551615) ∧ ∀ r < NR, FP (NF r) = 0 ∨ ∀ s < 32, OWN n r s = 0 ∨ ∀ l < HI (VW r s), pl r s l = 1);  h : 0 ≤ -1  ⊢ -1 = RUN.sq n (xh n d) (TR (n / 16)) ∧ … -/ norm_num at h
  --> G : (∀ j < 16 * TSZ n, RUN.mem n d dec j ≤ 18446744073709551615) ∧ ∀ r < NR, FP (NF r) = 0 ∨ ∀ s < 32, OWN n r s = 0 ∨ ∀ l < HI (VW r s), pl r s l = 1
  --> h : 0 ≤ RUN.sq n xh' (TR (n / 16))
  --> ⊢ RUN.sq n xh' (TR (n / 16)) = RUN.sq n (xh n d) (TR (n / 16)) ∧ …
  refine ⟨by congr; ext; rw [xh, nv, gd_eq]; rfl, fun j h => Nat.lt_succ_of_le (G.1 j h), fun r a b s c o l => ?_⟩
  --> r : ℕ;  a : r < NR;  b : FP (NF r) ≠ 0;  s : ℕ;  c : s < 32;  o : OWN n r s = 1;  l : ℕ
  by_cases k : l < HI (VW r s); swap; /-> k : ¬l < HI (VW r s) -/ simp [PL, k, not_lt.1 k, Wf, dr, dq]
  --> k : l < HI (VW r s)
  refine (ite1.1 ((((G.2 r a).resolve_left b s c).resolve_left (by simp [o])) l k)).imp_right fun h i k => ?_
  --> h : ∀ b < NBK s, bl r s l (PL (VW r s) l) b = 1;  i : ℕ;  k : i / 16 < NBK s
  replace h := ite1.1 (h _ k)
  --> h : if i / 16 < PL (VW r s) l % 128 then ∀ u < 16, HF (RUN.mem n d dec (ADR (PL (VW r s) l) (16 * (i / 16) + u))) (16 * (i / 16) + u + 1) = if LO (DZ r s (i / 16) 0) ≤ l ∧ l < HI (DZ r s (i / 16) 0) then RUN.mem n d dec (NAD (DZ r s (i / 16) 0) l (16 * (i / 16) + u)) % 67108864 else 33554432 else l < LO (DZ r s (i / 16) 0) ∨ CUT (NF r) s (i / 16) ≤ l
  unfold dr dq gd
  --> ⊢ ↑(if i / 16 < PL (VW r s) l % 128 then HF (Me n d (ADR (PL (VW r s) l) i)) (i + 1) else 33554432) - 33554432 = ↑(if LO (DZ r s (i / 16) 0) ≤ l ∧ l < HI (DZ r s (i / 16) 0) then … l % 67108864 else 33554432) - 33554432 ∨ ↑(if i / 16 < PL (VW r s) l % 128 then HF (Me n d (ADR (PL (VW r s) l) i)) (i + 1) else 33554432) - 33554432 = 0 ∧ …
  split
  --> h✝ : i / 16 < PL (VW r s) l % 128
  --> ⊢ ↑(HF (Me n d (ADR (PL (VW r s) l) i)) (i + 1)) - 33554432 = … ∨ ↑(HF (Me n d (ADR (PL (VW r s) l) i)) (i + 1)) - 33554432 = 0 ∧ …
  · rw [if_pos ‹_›] at h; replace h := h (i % 16) (by omega); rw [Nat.div_add_mod] at h; /-> h : HF (RUN.mem n d dec (ADR (PL (VW r s) l) i)) (i + 1) = if … then RUN.mem n d dec (NAD (DZ r s (i / 16) 0) l i) % 67108864 else 33554432 -/ exact .inl (congrArg (fun n : ℕ => (n - _ : ℝ)) h)
  --> h✝ : ¬i / 16 < PL (VW r s) l % 128  ⊢ ↑33554432 - 33554432 = … ∨ ↑33554432 - 33554432 = 0 ∧ …
  rw [if_neg ‹_›] at h; rcases h with h | h; simp [h.not_ge]; /-> h : CUT (NF r) s (i / 16) ≤ l -/ simp [h]

lemma term {x : ℂ} {a V c e : ℝ} {p u} (z) (c0 : 0 ≤ c) (h : a * V = c * CV p) (g : ‖x - (V * nv Y u i : ℝ)‖ ≤ e) :
    ‖a * x - (c * BP 32 * ∑ e ∈ Ico (TP z) (HI z), sl (cw Y (CW p) u i) (e + 32) * BP e : ℝ)‖ ≤ |a| * e + c * (17 / 16 * (2 ^ 25 * 2 ^ 25) * TER (CW p) u z 32) := by
  grw [← g, ← trunc (@cw_ne Y i _ _) fun l m => by grw [cw, abs_mul, gd_le, gd_le], norm_sub_le_norm_sub_add_norm_sub _ (a * (V * nv Y u i : ℝ) : ℂ), ← mul_sub]
  --> ⊢ ‖↑a * (x - ↑(V * nv Y u i))‖ + ‖↑a * ↑(V * nv Y u i) - …‖ ≤ |a| * ‖x - ↑(V * nv Y u i)‖ + c * |s2 (cw Y (CW p) u i) - ∑ e ∈ Ico (TP z + 32) (HI z + 32), sl (cw Y (CW p) u i) e * BP e|
  refine add_le_add (by simp) (le_of_eq ?_); norm_cast
  --> ⊢ ‖a * (V * nv Y u i) - c * BP 32 * …‖ = …
  rw [← abs_of_nonneg c0, ← abs_mul, abs_of_nonneg c0, ← mul_assoc, h, ← sum_Ico_add', show s2 (cw Y _ u i) = _ from (sB_mul ..).symm, gd_eq]
  --> ⊢ ‖c * CV p * nv Y u i - …‖ = |c * ((∑ l ∈ range (HI (CW p) - LO (CW p)), (↑(CD (CW p / 16777216 + (LO (CW p) + l)) % 67108864) - 33554432) * BP (LO (CW p) + l)) * sB (gd (fun x => Y (NAD u x i)) u) - ∑ x ∈ Ico (TP z) (HI z), sl (cw Y (CW p) u i) (x + 32) * BP (x + 32))|
  refine congrArg abs ?_; simp only [BP, pow_add, ← mul_assoc, ← sum_mul, CV, CDG, nv]; ring

theorem node (H : FE) (hn : n < 192) (h : 0 ≤ RUN n d) (hr : r < NR) (α : I) (o : OWN n r α.1 = 1) :
    ‖xv (sig (n / 16) d) r α - xh n d r α.1 α.2‖ ≤ RAD (NF r) α.1 α.2 - VSC (NF r) * CER (NF r) α.1 (α.2 / 16) := by
  obtain ⟨-, B, P⟩ := run_ok h
  --> B : ∀ j < 16 * TSZ n, Me n d j < 2 ^ 64
  --> P : ∀ r < NR, FP (NF r) ≠ 0 → ∀ s < 32, OWN n r s = 1 → ∀ (l : ℕ), Wf (Me n d) (PL (VW r s) l) ∧ ∀ (i : ℕ), i / 16 < NBK s → dr (Me n d) 1 (PL (VW r s) l) i = gd (fun x => Me n d (NAD (DZ r s (i / 16) 0) x i)) (DZ r s (i / 16) 0) l ∨ dr (Me n d) 1 (PL (VW r s) l) i = 0 ∧ min (CUT (NF r) s (i / 16)) (HI (VW r s)) ≤ l
  have L := fun {r s i k z} => @laid n r s i k z d B ((H.2.2.2.2.2.1.1 _ (by omega)).2.2.1)
  --> L : ∀ {r s i k z : ℕ}, RN r s = n → LAID r s (i / 16) k = 1 → k ≠ 3 → (k = 1 → Wfs (Me n d) r s i) → DZ r s (i / 16) (k % 2) = z → nv (Me n d) z i = ∑ e ∈ Ico (TP z) (HI z), tm (Me n d) n d r s i k e * BP e
  have nb (α : I) : α.2 / 16 < NBK α.1 := Nat.div_lt_of_lt_mul α.2.2
  have N := H.2.2.2.1
  have S (r h) (α : I) := ((N r h).2.2 _ α.1.2).1.2 _ (nb α)
  --> S : ∀ r < NR, ∀ (α : I), ∀ k < 2, LO (DZ (NF r) (↑α.fst) (↑α.snd / 16) k) = LO (DZ r (↑α.fst) (↑α.snd / 16) k) ∧ HI (DZ (NF r) (↑α.fst) (↑α.snd / 16) k) = HI (DZ r (↑α.fst) (↑α.snd / 16) k) ∧ TP (DZ (NF r) (↑α.fst) (↑α.snd / 16) k) = TP (DZ r (↑α.fst) (↑α.snd / 16) k)
  have V (r h s k) := ((N r h).2.2 s k).1.1
  --> V : ∀ r < NR, ∀ s < 32, LO (VW (NF r) s) = LO (VW r s) ∧ HI (VW (NF r) s) = HI (VW r s)
  induction' r using Nat.strong_induction_on with r ih generalizing α
  --> ih : ∀ m < r, m < NR → ∀ (α : I), OWN n m ↑α.fst = 1 → ‖xv (sig (n / 16) d) m α - ↑(xh n d m ↑α.fst ↑α.snd)‖ ≤ RAD (NF m) ↑α.fst ↑α.snd - VSC (NF m) * CER (NF m) (↑α.fst) (↑α.snd / 16)
  obtain ⟨⟨ho, w1, w2, k⟩, e, m⟩ := N r hr
  --> ho : NO r < 68;  w1 : NW r < 64;  w2 : NW2 r < 64;  k : NK r < NR
  --> e : NK (NK r) = NK r ∧ NC1 (NK r) = NC1 r ∧ NC2 (NK r) = NC2 r ∧ NW (NK r) = NW r ∧ NW2 (NK r) = NW2 r ∧ NO (NK r) = NO r ∧ NL (NK r) = NL r ∧ NB (NK r) = NB r ∧ NF (NK r) = NF r ∧ NF (NX (NK r)) = NF (NX r) ∧ NF (NY (NK r)) = NF (NY r)
  replace m := (m _ α.1.2).2
  --> m : if r = 0 then ∀ b < NBK ↑α.fst, HI (DZ r (↑α.fst) b 0) = 0 else (NX r < r ∧ NY r < r) ∧ OWN (RN r ↑α.fst) (NY r) ↑α.fst = 1 ∧ (∀ g < 2, OWN (RN r ↑α.fst) (NX r) (if NO r = 0 then ↑α.fst else SEC (NO r) (↑α.fst) g) = 1) ∧ (NL r ≤ 16 ∨ NL r = r + 17 ∧ 96 ≤ RN r ↑α.fst) ∧ ∀ b < NBK ↑α.fst, ∀ k < 3, k = 2 - 2 * min (NL r) 1 ∨ 16 < NL r ∨ LAID r (↑α.fst) b k = 1
  by_cases r0 : r = 0
  --> r0 : r = 0
  · rw [if_pos r0] at m; subst r0; rw [xv]; simp [xh, nv, gd_eq, CER, S 0 hr, m _ (nb α), RAD]
  --> r0 : ¬r = 0
  obtain ⟨lt, oy, ox, lf, la⟩ := (if_neg r0).mp m
  --> lt : NX r < r ∧ NY r < r;  oy : OWN (RN r ↑α.fst) (NY r) ↑α.fst = 1
  --> ox : ∀ g < 2, OWN (RN r ↑α.fst) (NX r) (if NO r = 0 then ↑α.fst else SEC (NO r) (↑α.fst) g) = 1
  --> lf : NL r ≤ 16 ∨ NL r = r + 17 ∧ 96 ≤ RN r ↑α.fst
  --> la : ∀ b < NBK ↑α.fst, ∀ k < 3, k = 2 - 2 * min (NL r) 1 ∨ 16 < NL r ∨ LAID r (↑α.fst) b k = 1
  replace o := (ite1.1 o).resolve_left r0
  --> o : RN r ↑α.fst = n
  rw [o] at ox oy lf
  --> oy : OWN n (NY r) ↑α.fst = 1
  --> ox : ∀ g < 2, OWN n (NX r) (if NO r = 0 then ↑α.fst else SEC (NO r) (↑α.fst) g) = 1
  --> lf : NL r ≤ 16 ∨ NL r = r + 17 ∧ 96 ≤ n
  have x1 := lt.1.trans hr; have y1 := lt.2.trans hr
  --> x1 : NX r < NR;  y1 : NY r < NR
  obtain ⟨-, a1, a2, a3, a4⟩ := H.2.1 _ α.1.2 _ α.2.2
  --> a1 : REP (↑α.fst) (REP ↑α.fst ↑α.snd) = REP ↑α.fst ↑α.snd;  a2 : REP ↑α.fst ↑α.snd / 16 = ↑α.snd / 16
  --> a3 : LV (↑α.fst) (REP ↑α.fst ↑α.snd) = LV ↑α.fst ↑α.snd
  --> a4 : ∀ w < 64, WT w (↑α.fst) (REP ↑α.fst ↑α.snd) = WT w ↑α.fst ↑α.snd ∧ WI w (↑α.fst) (REP ↑α.fst ↑α.snd) = WI w ↑α.fst ↑α.snd
  have C := ite1.1 (((H.2.2.1 _ k).neg_resolve_left e.1 _ α.1.2 _ (by have := nb α; rw [← a2] at this; exact Nat.lt_mul_of_div_lt this (by simp) |>.trans_eq (mul_comm ..))).neg_resolve_left a1)
  simp only [e, a2, show ∀ p, CI p α.1 (REP α.1 α.2) = CI p α.1 α.2 from fun p => by simp [CI, a4 (p % 64) (by omega)], a4 _ w1, a4 _ w2,
    show ∀ f, RAD f α.1 (REP α.1 α.2) = RAD f α.1 α.2 by simp [RAD, a3], show ∀ f o x g, MER f o x α.1 (REP α.1 α.2) g = MER f o x α.1 α.2 g by simp [MER, a2, a3]] at C
  replace la := la _ (nb α)
  --> la : ∀ k < 3, k = 2 - 2 * min (NL r) 1 ∨ 16 < NL r ∨ LAID r (↑α.fst) (↑α.snd / 16) k = 1
  clear a1 a2 a3 a4 e m N B k w1 w2
  rw [xv, if_pos lt]
  --> ⊢ ‖(if NL r ≠ 0 then sig (n / 16) d (NL r - 1) else NC1 r • di (wv (NW r)) *ᵥ Op (NO r) *ᵥ xv (sig (n / 16) d) (NX r) + NC2 r • di (wv (NW2 r)) *ᵥ xv (sig (n / 16) d) (NY r)) α - ↑(xh n d r ↑α.fst ↑α.snd)‖ ≤ …
  by_cases l : NL r = 0 <;> simp only [l, ne_eq, not_true, not_false_eq_true, if_true, if_false] at C ⊢
  swap
  --> l : ¬NL r = 0
  --> C : 0 ≤ RAD (NF r) ↑α.fst ↑α.snd - VSC (NF r) * CER (NF r) (↑α.fst) (↑α.snd / 16) ∧ (16 < NL r ∨ TP (DZ (NF r) (↑α.fst) (↑α.snd / 16) 0) ≤ 18 ∧ 18 < HI (DZ (NF r) (↑α.fst) (↑α.snd / 16) 0) ∧ VSC (NF r) * BP 18 * 4503599627370496 = 1)
  --> ⊢ ‖sig (n / 16) d (NL r - 1) α - ↑(xh n d r ↑α.fst ↑α.snd)‖ ≤ …
  · refine le_of_eq_of_le (norm_eq_zero.2 (sub_eq_zero.2 ?_)) C.1
    --> ⊢ sig (n / 16) d (NL r - 1) α = ↑(xh n d r ↑α.fst ↑α.snd)
    obtain g | g := lf; swap; rw [sig, if_neg (by omega), g.1, ← o]; /-> g : NL r = r + 17 ∧ 96 ≤ n  ⊢ ↑(xh (RN (r + 17 - 1 - 16) ↑α.fst) d (r + 17 - 1 - 16) ↑α.fst ↑α.snd) = ↑(xh (RN r ↑α.fst) d r ↑α.fst ↑α.snd) -/ rfl
    --> g : NL r ≤ 16
    replace C := C.2.resolve_left g.not_gt
    --> C : TP (DZ (NF r) (↑α.fst) (↑α.snd / 16) 0) ≤ 18 ∧ 18 < HI (DZ (NF r) (↑α.fst) (↑α.snd / 16) 0) ∧ VSC (NF r) * BP 18 * 4503599627370496 = 1
    simp only [S r hr α 0 two_pos] at C
    --> C : TP (DZ r (↑α.fst) (↑α.snd / 16) 0) ≤ 18 ∧ 18 < HI (DZ r (↑α.fst) (↑α.snd / 16) 0) ∧ …
    rw [sig, if_pos (by omega), xh, L (k := 2) o (by have := la 2; omega) (by simp) (by simp) rfl, Complex.ofReal_inj]
    --> ⊢ PRB (n / 16) d (NL r - 1) ↑α.fst ↑α.snd = VSC (NF r) * ∑ e ∈ Ico (TP (DZ r (↑α.fst) (↑α.snd / 16) (2 % 2))) (HI (DZ r (↑α.fst) (↑α.snd / 16) (2 % 2))), tm (Me n d) n d r (↑α.fst) (↑α.snd) 2 e * BP e
    simp [tm, C]; /-> ⊢ … = VSC (NF r) * (2 ^ 52 * PRB (n / 16) d (NL r - 1) ↑α.fst ↑α.snd * BP 18) -/ linear_combination -C.2.2 * PRB (n / 16) d (NL r - 1) α.1 α.2
  --> l : NL r = 0  ⊢ ‖(… + …) α - ↑(xh n d r ↑α.fst ↑α.snd)‖ ≤ …
  obtain ⟨c1, c2, fp, C⟩ := C
  --> c1 : (NC1 r * WT (NW r) ↑α.fst ↑α.snd * if NO r = 0 then 1 else OS (NO r) ↑α.fst) * VSC (NF (NX r)) = VSC (NF r) / BP 32 * CV (CI (NB r % 4294967296) ↑α.fst ↑α.snd)
  --> c2 : NC2 r * WT (NW2 r) ↑α.fst ↑α.snd * VSC (NF (NY r)) = VSC (NF r) / BP 32 * CV (CI (NB r / 4294967296) ↑α.fst ↑α.snd)
  --> fp : NO r = 0 ∨ ¬FP (NF (NX r)) = 0
  have J (x h g o) := (ih x h g α o).trans (sub_le_self _ (by simp only [VSC, CER, BP]; /-> x : ℕ;  h : x < r;  g : x < NR;  o : OWN n x ↑α.fst = 1  ⊢ 0 ≤ |VS0 (NF x)| * if FP (NF x) = 0 ∨ HI (DZ (NF x) (↑α.fst) (↑α.snd / 16) 0) ≤ min (CUT (NF x) (↑α.fst) (↑α.snd / 16)) (HI (VW (NF x) ↑α.fst)) then 0 else 35651584 * (1 / 67108864) ^ min (CUT (NF x) (↑α.fst) (↑α.snd / 16)) (HI (VW (NF x) ↑α.fst)) -/ positivity))
  --> J : ∀ x < r, x < NR → OWN n x ↑α.fst = 1 → ‖xv (sig (n / 16) d) x α - ↑(xh n d x ↑α.fst ↑α.snd)‖ ≤ RAD (NF x) ↑α.fst ↑α.snd
  obtain ⟨X, e, x⟩ : ∃ X : ℂ, (Op (NO r) *ᵥ xv (sig (n / 16) d) (NX r)) α = (if NO r = 0 then 1 else OS (NO r) α.1 : ℝ) * X ∧
      ‖X - (VSC (NF (NX r)) * nv (Me n d) (DZ (if NO r = 0 then NX r else r) α.1 (α.2 / 16) (min (NO r) 1)) α.2 : ℝ)‖ ≤
      if NO r = 0 then RAD (NF (NX r)) α.1 α.2 else ∑ g ∈ range 2, MER (NF r) (NO r) (NF (NX r)) α.1 α.2 g := by
    clear c1 c2 C
    unfold Op; split_ifs with o0
    --> o0 : NO r = 0
    --> ⊢ ∃ X, (1 *ᵥ xv (sig (n / 16) d) (NX r)) α = ↑1 * X ∧ ‖X - ↑(VSC (NF (NX r)) * nv (Me n d) (DZ (NX r) (↑α.fst) (↑α.snd / 16) (min (NO r) 1)) ↑α.snd)‖ ≤ RAD (NF (NX r)) ↑α.fst ↑α.snd
    · exact ⟨xv (sig (n / 16) d) (NX r) α, by simp, by rw [o0]; /-> ⊢ ‖xv (sig (n / 16) d) (NX r) α - ↑(VSC (NF (NX r)) * nv (Me n d) (DZ (NX r) (↑α.fst) (↑α.snd / 16) (min 0 1)) ↑α.snd)‖ ≤ RAD (NF (NX r)) ↑α.fst ↑α.snd -/ exact J _ lt.1 x1 (by simpa [o0] using ox 0)⟩
    --> o0 : ¬NO r = 0
    --> ⊢ ∃ X, ((of fun α β => ↑(OS (NO r) ↑α.fst * ent (NO r) α β)) *ᵥ xv (sig (n / 16) d) (NX r)) α = ↑(OS (NO r) ↑α.fst) * X ∧ ‖X - ↑(VSC (NF (NX r)) * nv (Me n d) (DZ r (↑α.fst) (↑α.snd / 16) (min (NO r) 1)) ↑α.snd)‖ ≤ …
    simp only [o0, if_false, false_or] at ox fp
    --> ox : ∀ g < 2, OWN n (NX r) (SEC (NO r) (↑α.fst) g) = 1;  fp : ¬FP (NF (NX r)) = 0
    replace P := P _ x1 fp
    --> P : ∀ s < 32, OWN n (NX r) s = 1 → ∀ (l : ℕ), Wf (Me n d) (PL (VW (NX r) s) l) ∧ ∀ (i : ℕ), i / 16 < NBK s → dr (Me n d) 1 (PL (VW (NX r) s) l) i = gd (fun x => Me n d (NAD (DZ (NX r) s (i / 16) 0) x i)) (DZ (NX r) s (i / 16) 0) l ∨ dr (Me n d) 1 (PL (VW (NX r) s) l) i = 0 ∧ min (CUT (NF (NX r)) s (i / 16)) (HI (VW (NX r) s)) ≤ l
    refine ⟨∑ β, ent (NO r) α β * xv (sig (n / 16) d) (NX r) β, by simp [mulVec, dotProduct, mul_sum, mul_assoc], ?_⟩
    --> ⊢ ‖∑ β, ↑(ent (NO r) α β) * xv (sig (n / 16) d) (NX r) β - …‖ ≤ …
    have W : Wfs (Me n d) r α.1 α.2 := fun f h l => ⟨(row_pl H ho α h l).2.1, (P _ (SEC_lt h) (ox f h) l).1⟩
    simp only [MER, sum_add_distrib]
    --> ⊢ … ≤ ∑ x ∈ range 2, VSC (NF (NX r)) * (2449958197289549824 * TER (OW (NO r) (↑α.fst) (↑α.snd / 16) x) (VW (NF (NX r)) (SEC (NO r) (↑α.fst) x)) (DZ (NF r) (↑α.fst) (↑α.snd / 16) 1) 0) + ∑ x ∈ range 2, ∑ c ∈ range 32, AB (NO r) (↑α.fst) (LV ↑α.fst ↑α.snd) x c * RT (RLG (NF (NX r)) (SEC (NO r) (↑α.fst) x) c)
    grw [← AB_le H, norm_sub_le_norm_sub_add_norm_sub _ ((VSC (NF (NX r)) * ∑ β : I, ent (NO r) α β * vl (Me n d) 1 (VW (NX r) β.1) β.2 : ℝ) : ℂ), add_comm]
    --> ⊢ ‖↑(VSC (NF (NX r)) * ∑ β, ent (NO r) α β * vl (Me n d) 1 (VW (NX r) ↑β.fst) ↑β.snd) - …‖ + ‖∑ β, ↑(ent (NO r) α β) * xv (sig (n / 16) d) (NX r) β - ↑(VSC (NF (NX r)) * ∑ β, ent (NO r) α β * vl (Me n d) 1 (VW (NX r) ↑β.fst) ↑β.snd)‖ ≤ … + ∑ β, |ent (NO r) α β| * RAD (NF (NX r)) ↑β.fst ↑β.snd
    refine add_le_add ?_ ?_
    --> ⊢ ‖↑(VSC (NF (NX r)) * ∑ β, ent (NO r) α β * vl (Me n d) 1 (VW (NX r) ↑β.fst) ↑β.snd) - ↑(VSC (NF (NX r)) * nv (Me n d) (DZ r (↑α.fst) (↑α.snd / 16) (min (NO r) 1)) ↑α.snd)‖ ≤ ∑ x ∈ range 2, VSC (NF (NX r)) * (2449958197289549824 * TER (OW (NO r) (↑α.fst) (↑α.snd / 16) x) (VW (NF (NX r)) (SEC (NO r) (↑α.fst) x)) (DZ (NF r) (↑α.fst) (↑α.snd / 16) 1) 0)
    · rw [← Complex.ofReal_sub, Complex.norm_real, ← mul_sub, ← mul_sum, norm_mul, dot_eq H ho, min_eq_right (by omega),
        L (k := 1) o (by have := la 1; omega) (by simp) (fun _ => W) rfl]
      --> ⊢ ‖VSC (NF (NX r))‖ * ‖∑ f ∈ range 2, s2 (dw (Me n d) 1 (RW (RID (NO r) ↑α.fst ↑α.snd + f)) (VW (NX r) (SEC (NO r) (↑α.fst) f))) - ∑ e ∈ Ico (TP (DZ r (↑α.fst) (↑α.snd / 16) (1 % 2))) (HI (DZ r (↑α.fst) (↑α.snd / 16) (1 % 2))), tm (Me n d) n d r (↑α.fst) (↑α.snd) 1 e * BP e‖ ≤ VSC (NF (NX r)) * ∑ i ∈ range 2, 2449958197289549824 * TER (OW (NO r) (↑α.fst) (↑α.snd / 16) i) (VW (NF (NX r)) (SEC (NO r) (↑α.fst) i)) … 0
      gcongr; simp; /-> ⊢ ‖VSC (NF (NX r))‖ ≤ VSC (NF (NX r)) -/ simp
      --> ⊢ ‖∑ f ∈ range 2, s2 (dw (Me n d) 1 (RW (RID (NO r) ↑α.fst ↑α.snd + f)) (VW (NX r) (SEC (NO r) (↑α.fst) f))) - ∑ e ∈ Ico (TP (DZ r (↑α.fst) (↑α.snd / 16) (1 % 2))) (HI (DZ r (↑α.fst) (↑α.snd / 16) (1 % 2))), tm (Me n d) n d r (↑α.fst) (↑α.snd) 1 e * BP e‖ ≤ ∑ i ∈ range 2, 2449958197289549824 * TER (OW (NO r) (↑α.fst) (↑α.snd / 16) i) (VW (NF (NX r)) (SEC (NO r) (↑α.fst) i)) (DZ (NF r) (↑α.fst) (↑α.snd / 16) 1) 0
      refine le_of_eq_of_le ?_ (norm_sum_le_of_le _ fun f hf => le_of_le_of_eq (α := ℝ) (a := ‖(_ : ℝ)‖) (trunc (F := dw (Me n d) 1 (RW (RID (NO r) α.1 α.2 + f)) (VW (NX r) (SEC (NO r) α.1 f))) (w := OW (NO r) α.1 (α.2 / 16) f) (fun h => (dd_ne h).imp_left ?_)
        (fun l m => dd_le (W f (mem_range.1 hf) l).1 (W f (mem_range.1 hf) m).2) (DZ r α.1 (α.2 / 16) 1) 0) ?_)
      --> ⊢ … = ‖∑ b ∈ range 2, (s2 (dw (Me n d) 1 (RW (RID (NO r) ↑α.fst ↑α.snd + b)) (VW (NX r) (SEC (NO r) (↑α.fst) b))) - ∑ e ∈ Ico (TP (DZ r (↑α.fst) (↑α.snd / 16) 1) + 0) (HI (DZ r (↑α.fst) (↑α.snd / 16) 1) + 0), sl (dw (Me n d) 1 (RW (RID (NO r) ↑α.fst ↑α.snd + b)) (VW (NX r) (SEC (NO r) (↑α.fst) b))) e * BP e)‖
      · simp [sum_range_succ, tm, add_mul, sum_add_distrib, add_sub_add_comm]
      --> f : ℕ;  hf : f ∈ range 2
      --> h : dw (Me n d) 1 (RW (RID (NO r) ↑α.fst ↑α.snd + f)) (VW (NX r) (SEC (NO r) (↑α.fst) f)) l✝ m✝ ≠ 0
      --> ⊢ LO (RW (RID (NO r) ↑α.fst ↑α.snd + f)) ≤ l✝ ∧ l✝ < HI (RW (RID (NO r) ↑α.fst ↑α.snd + f)) → LO (OW (NO r) (↑α.fst) (↑α.snd / 16) f) ≤ l✝ ∧ l✝ < HI (OW (NO r) (↑α.fst) (↑α.snd / 16) f)
      · have := (ite1.1 (row_ok H ho α (mem_range.1 hf))).2.1; /-> this : LO (OW (NO r) (↑α.fst) (↑α.snd / 16) f) ≤ LO (RW (RID (NO r) ↑α.fst ↑α.snd + f)) ∧ HI (RW (RID (NO r) ↑α.fst ↑α.snd + f)) ≤ HI (OW (NO r) (↑α.fst) (↑α.snd / 16) f) -/ omega
      --> f : ℕ;  hf : f ∈ range 2
      --> ⊢ 17 / 16 * 2 ^ 61 * TER (OW (NO r) (↑α.fst) (↑α.snd / 16) f) (VW (NX r) (SEC (NO r) (↑α.fst) f)) (DZ r (↑α.fst) (↑α.snd / 16) 1) 0 = 2449958197289549824 * TER (OW (NO r) (↑α.fst) (↑α.snd / 16) f) (VW (NF (NX r)) (SEC (NO r) (↑α.fst) f)) … 0
      norm_num only [TER, S r hr α 1 one_lt_two, V _ x1 _ (SEC_lt (mem_range.1 hf))]
    --> ⊢ ‖∑ β, ↑(ent (NO r) α β) * xv (sig (n / 16) d) (NX r) β - ↑(VSC (NF (NX r)) * ∑ β, ent (NO r) α β * vl (Me n d) 1 (VW (NX r) ↑β.fst) ↑β.snd)‖ ≤ ∑ β, |ent (NO r) α β| * RAD (NF (NX r)) ↑β.fst ↑β.snd
    rw [mul_sum, Complex.ofReal_sum, ← sum_sub_distrib]
    --> ⊢ ‖∑ x, (↑(ent (NO r) α x) * xv (sig (n / 16) d) (NX r) x - ↑(VSC (NF (NX r)) * (ent (NO r) α x * vl (Me n d) 1 (VW (NX r) ↑x.fst) ↑x.snd)))‖ ≤ …
    refine norm_sum_le_of_le _ fun β _ => ?_
    --> β : I;  x✝ : β ∈ univ
    --> ⊢ ‖↑(ent (NO r) α β) * xv (sig (n / 16) d) (NX r) β - ↑(VSC (NF (NX r)) * (ent (NO r) α β * vl (Me n d) 1 (VW (NX r) ↑β.fst) ↑β.snd))‖ ≤ …
    obtain g | ⟨f, a, -, e⟩ := win_eq (NO r) α.1 α.2 β.1; /-> g : HI (WIN (NO r) ↑α.fst ↑α.snd ↑β.fst) = 0 -/ simp [ent, vl0 g]
    --> f : ℕ;  a : f < 2;  e : SEC (NO r) (↑α.fst) f = ↑β.fst
    replace ox := e ▸ ox f a
    --> ox : OWN n (NX r) ↑β.fst = 1
    rw [mul_left_comm, Complex.ofReal_mul, ← mul_sub, norm_mul, Complex.norm_real]
    --> ⊢ ‖ent (NO r) α β‖ * ‖xv (sig (n / 16) d) (NX r) β - ↑(VSC (NF (NX r)) * …)‖ ≤ …
    refine mul_le_mul_of_nonneg_left ?_ (abs_nonneg _)
    --> ⊢ … ≤ RAD (NF (NX r)) ↑β.fst ↑β.snd
    grw [norm_sub_le_norm_sub_add_norm_sub, ih _ lt.1 x1 β ox, sub_add, sub_le_self_iff, sub_nonneg, ← Complex.ofReal_sub, xh, ← mul_sub, Complex.norm_real, norm_mul]
    --> ⊢ ‖VSC (NF (NX r))‖ * ‖nv (Me n d) (DZ (NX r) (↑β.fst) (↑β.snd / 16) 0) ↑β.snd - …‖ ≤ VSC (NF (NX r)) * CER (NF (NX r)) (↑β.fst) (↑β.snd / 16)
    gcongr; simp; simp
    --> ⊢ ‖nv (Me n d) (DZ (NX r) (↑β.fst) (↑β.snd / 16) 0) ↑β.snd - vl (Me n d) 1 (VW (NX r) ↑β.fst) ↑β.snd‖ ≤ CER (NF (NX r)) (↑β.fst) (↑β.snd / 16)
    replace P (l) := (P _ β.1.2 ox l).2 _ (nb β)
    --> P : ∀ (l : ℕ), dr (Me n d) 1 (PL (VW (NX r) ↑β.fst) l) ↑β.snd = gd (fun x => Me n d (NAD (DZ (NX r) (↑β.fst) (↑β.snd / 16) 0) x ↑β.snd)) (DZ (NX r) (↑β.fst) (↑β.snd / 16) 0) l ∨ dr (Me n d) 1 (PL (VW (NX r) ↑β.fst) l) ↑β.snd = 0 ∧ min (CUT (NF (NX r)) (↑β.fst) (↑β.snd / 16)) (HI (VW (NX r) ↑β.fst)) ≤ l
    simp only [CER, fp, false_or, S _ x1 β 0 two_pos, V _ x1 _ β.1.2, nv, vl, sB, ← sum_sub_distrib, ← sub_mul]
    --> ⊢ ‖∑ x ∈ range 256, (gd (fun x => Me n d (NAD … x ↑β.snd)) (DZ (NX r) (↑β.fst) (↑β.snd / 16) 0) x - dr (Me n d) 1 (PL (VW (NX r) ↑β.fst) x) ↑β.snd) * BP x‖ ≤ if HI (DZ (NX r) (↑β.fst) (↑β.snd / 16) 0) ≤ min (CUT (NF (NX r)) (↑β.fst) (↑β.snd / 16)) (HI (VW (NX r) ↑β.fst)) then 0 else 35651584 * BP (min (CUT (NF (NX r)) (↑β.fst) (↑β.snd / 16)) (HI (VW (NX r) ↑β.fst)))
    clear * - P; generalize DZ .. = z, min (CUT ..) _ = c at *
    --> z c : ℕ;  P : ∀ (l : ℕ), … = gd (fun x => Me n d (NAD z x ↑β.snd)) z l ∨ … ∧ c ≤ l
    --> ⊢ ‖∑ x ∈ range 256, (gd (fun x => Me n d (NAD z x ↑β.snd)) z x - …) * BP x‖ ≤ if HI z ≤ c then 0 else 35651584 * BP c
    have := @gd_ne (Me n d <| NAD z · β.2) z
    --> this : ∀ {l : ℕ}, gd (fun x => Me n d (NAD z x ↑β.snd)) z l ≠ 0 → LO z ≤ l ∧ l < HI z
    split_ifs; rw [norm_le_zero_iff]; scongr l _; have := P l; /-> h✝ : HI z ≤ c;  l : ℕ;  a✝ : l ∈ range 256;  this : dr (Me n d) 1 (PL (VW (NX r) ↑β.fst) l) ↑β.snd = … ∨ dr (Me n d) 1 (PL (VW (NX r) ↑β.fst) l) ↑β.snd = 0 ∧ c ≤ l  ⊢ (gd (fun x => Me n d (NAD z x ↑β.snd)) z l - dr (Me n d) 1 (PL (VW (NX r) ↑β.fst) l) ↑β.snd) * BP l = 0 -/ grind
    --> h✝ : ¬HI z ≤ c  ⊢ … ≤ 35651584 * BP c
    convert! geom 0 256 (K := 2 ^ 25) (n := c) (f := fun l => gd (Me n d <| NAD z · β.2) z l - dr (Me n d) 1 (PL (VW (NX r) β.1) l) β.2)
      (fun l => by rcases P l with h | h <;> simp [h, gd_le]) (fun l => by have := P l; grind) using 1 <;> norm_num
  have c0 := div_nonneg (VSC_nn (NF r)).1 (BP_nn 32).1
  --> c0 : 0 ≤ VSC (NF r) / BP 32
  have := norm_add_le_of_le (term (DZ r α.1 (α.2 / 16) 0) c0 c1 x) (term (DZ r α.1 (α.2 / 16) 0) c0 c2 (J _ lt.2 y1 oy))
  refine le_of_eq_of_le (congrArg _ ?_) (this.trans (le_of_eq_of_le ?_ C)) <;> clear this C c1 c2 x
  · rw [xh, L (k := 0) o (by have := la 0; omega) (by simp) (by simp) rfl, div_mul_cancel₀ _ (BP_pos _).ne']
    simp only [Pi.add_apply, Pi.smul_apply, di_apply, Complex.real_smul, e, wv, tm, if_true, add_mul, sum_add_distrib]; push_cast; ring
  have T (x h k g w) : TER w (DZ (NF x) α.1 (α.2 / 16) k) (DZ (NF r) α.1 (α.2 / 16) 0) 32 = TER w (DZ x α.1 (α.2 / 16) k) (DZ r α.1 (α.2 / 16) 0) 32 :=
    have := S x h α k g; by simp only [TER, this, S r hr α 0 two_pos]
  split_ifs <;> simp [T, x1, y1, hr] <;> ring

theorem run_le (H : FE) (hn : n < 192) (h : 0 ≤ RUN n d) : qc (Pi.single (n % 16) 1) (sig (n / 16) d) (TR (n / 16)) ≤ RUN n d := by
  obtain ⟨r1, r2, -⟩ := H.2.2.2.2.2.1.1 (n / 16) (by omega)
  --> r1 : TR (n / 16) < NQ;  r2 : QT (TR (n / 16)) = n / 16
  rw [(run_ok h).1]; generalize TR _ = r at *; replace r2 : r = 0 ∨ _ := .inr r2
  --> r : ℕ;  r1 : r < NQ;  r2 : r = 0 ∨ QT r = n / 16
  --> ⊢ qc (Pi.single (n % 16) 1) (sig (n / 16) d) r ≤ RUN.sq n (xh n d) r
  induction' r using Nat.strong_induction_on with r ih
  --> ih : ∀ m < r, m < NQ → m = 0 ∨ QT m = n / 16 → qc (Pi.single (n % 16) 1) (sig (n / 16) d) m ≤ RUN.sq n (xh n d) m
  rw [qc, RUN.sq]
  obtain rfl | ⟨c0, y1, y2, x1⟩ := H.2.2.2.2.1 r r1
  --> ih : ∀ m < 0, m < NQ → m = 0 ∨ QT m = n / 16 → qc (Pi.single (n % 16) 1) (sig (n / 16) d) m ≤ RUN.sq n (xh n d) m
  --> r1 : 0 < NQ;  r2 : 0 = 0 ∨ QT 0 = n / 16  ⊢ (long)
  · simp
  --> c0 : 0 ≤ QC r;  y1 : QY r < r;  y2 : QY r = 0 ∨ QT (QY r) = QT r
  --> x1 : if QW r = 1 then QX r < r ∧ (QX r = 0 ∨ QT (QX r) = QT r) else QX r < NR ∧ ∀ s < 32, RN (QX r) s / 16 = QT r
  --> ⊢ (long)
  replace r2 := r2.resolve_left (by omega)
  --> r2 : QT r = n / 16  ⊢ (long)
  rw [r2] at y2 x1
  --> y2 : QY r = 0 ∨ QT (QY r) = n / 16
  --> x1 : if QW r = 1 then QX r < r ∧ (QX r = 0 ∨ QT (QX r) = n / 16) else QX r < NR ∧ ∀ s < 32, RN (QX r) s / 16 = n / 16
  --> ⊢ (long)
  simp only [y1, r2, and_self, if_true]
  refine add_le_add (mul_le_mul_of_nonneg_left ?_ c0) (ih _ y1 (by omega) y2)
  --> ⊢ (if QW r = 1 then if QX r < r then qc (Pi.single (n % 16) 1) (sig (n / 16) d) (QX r) else 0 else ns (fun α => ↑(Pi.single (n % 16) 1 (RN (QX r) ↑α.fst % 16)) * |wv (QW r) α|) (xv (sig (n / 16) d) (QX r))) ≤ if QW r = 1 then if QX r < r then RUN.sq n (xh n d) (QX r) else 0 else ∑ s ∈ range 32, if RN (QX r) s = n then ∑ i ∈ range (DIM s), |WT (QW r) s i| * (|xh n d (QX r) s i| + RAD (NF (QX r)) s i) ^ 2 else 0
  split_ifs at x1 ⊢
  --> h✝¹ : QW r = 1;  x1 : QX r < r ∧ (QX r = 0 ∨ QT (QX r) = n / 16);  h✝ : QX r < r
  --> ⊢ qc (Pi.single (n % 16) 1) (sig (n / 16) d) (QX r) ≤ RUN.sq n (xh n d) (QX r)
  · exact ih _ x1.1 (by omega) x1.2
  --> h✝¹ : QW r = 1;  x1 : QX r < r ∧ (QX r = 0 ∨ QT (QX r) = n / 16);  h✝ : ¬QX r < r  ⊢ 0 ≤ 0
  · rfl
  --> h✝ : ¬QW r = 1;  x1 : QX r < NR ∧ ∀ s < 32, RN (QX r) s / 16 = n / 16
  --> ⊢ ns (fun α => ↑(Pi.single (n % 16) 1 (RN (QX r) ↑α.fst % 16)) * |wv (QW r) α|) (xv (sig (n / 16) d) (QX r)) ≤ ∑ s ∈ range 32, if RN (QX r) s = n then ∑ i ∈ range (DIM s), |WT (QW r) s i| * (|xh n d (QX r) s i| + RAD (NF (QX r)) s i) ^ 2 else 0
  simp only [ns, Fintype.sum_sigma, sum_range]
  --> ⊢ ∑ x, ∑ x_1, ↑(Pi.single (n % 16) 1 (RN (QX r) ↑x % 16)) * |wv (QW r) ⟨x, x_1⟩| * ‖xv (sig (n / 16) d) (QX r) ⟨x, x_1⟩‖ ^ 2 ≤ ∑ i, if RN (QX r) ↑i = n then ∑ i_1, |WT (QW r) ↑i ↑i_1| * (|xh n d (QX r) ↑i ↑i_1| + RAD (NF (QX r)) ↑i ↑i_1) ^ 2 else 0
  scongr s _; have := x1.2 s s.2
  --> s : Fin 32;  a✝ : s ∈ univ;  this : RN (QX r) ↑s / 16 = n / 16
  --> ⊢ ∑ x, ↑(Pi.single (n % 16) 1 (RN (QX r) ↑s % 16)) * |wv (QW r) ⟨s, x⟩| * ‖xv (sig (n / 16) d) (QX r) ⟨s, x⟩‖ ^ 2 ≤ if RN (QX r) ↑s = n then ∑ i, |WT (QW r) ↑s ↑i| * (|xh n d (QX r) ↑s ↑i| + RAD (NF (QX r)) ↑s ↑i) ^ 2 else 0
  split_ifs with k; swap; rw [Pi.single_eq_of_ne (by omega)]; /-> k : ¬RN (QX r) ↑s = n  ⊢ ∑ x, ↑0 * |wv (QW r) ⟨s, x⟩| * ‖xv (sig (n / 16) d) (QX r) ⟨s, x⟩‖ ^ 2 ≤ 0 -/ simp
  --> k : RN (QX r) ↑s = n
  --> ⊢ ∑ x, ↑(Pi.single (n % 16) 1 (RN (QX r) ↑s % 16)) * |wv (QW r) ⟨s, x⟩| * ‖xv (sig (n / 16) d) (QX r) ⟨s, x⟩‖ ^ 2 ≤ ∑ i, |WT (QW r) ↑s ↑i| * (|xh n d (QX r) ↑s ↑i| + RAD (NF (QX r)) ↑s ↑i) ^ 2
  scongr i _
  --> i : Fin (DIM ↑s);  a✝ : i ∈ univ
  --> ⊢ … * |wv (QW r) ⟨s, i⟩| * ‖xv (sig (n / 16) d) (QX r) ⟨s, i⟩‖ ^ 2 ≤ …
  grw [norm_le_insert' _ (xh n d (QX r) s i : ℂ), (node H hn h x1.1 ⟨s, i⟩ (by simp [OWN, k])).trans (sub_le_self _ (by simp only [VSC, CER, BP]; /-> ⊢ 0 ≤ |VS0 (NF (QX r))| * if FP (NF (QX r)) = 0 ∨ HI (DZ (NF (QX r)) (↑s) (↑i / 16) 0) ≤ min (CUT (NF (QX r)) (↑s) (↑i / 16)) (HI (VW (NF (QX r)) ↑s)) then 0 else 35651584 * (1 / 67108864) ^ min (CUT (NF (QX r)) (↑s) (↑i / 16)) (HI (VW (NF (QX r)) ↑s)) -/ positivity))]
  --> ⊢ … * (‖↑(xh n d (QX r) ↑s ↑i)‖ + RAD (NF (QX r)) ↑⟨s, i⟩.fst ↑⟨s, i⟩.snd) ^ 2 ≤ …
  simp [k, wv]

end
end SA
end

section -- S.Prob

/-! A sum of squares is rarely small at random points. -/
namespace SA
noncomputable section
open Finset Numerics Chance MeasureTheory ProbabilityTheory Real Matrix
variable {J : Type} [Fintype J] [DecidableEq J] {ky : J → ℕ} {c : ℝ} {t : ℕ}

lemma sinc_le {y : ℝ} (h : |y| ≤ π) : |sinc y| ≤ rexp (-(y ^ 2 / 6)) := by
  obtain ⟨x, rfl⟩ := mul_left_surjective₀ pi_ne_zero y
  --> x : ℝ;  h : |(fun g => π * g) x| ≤ π
  --> ⊢ |sinc ((fun g => π * g) x)| ≤ rexp (-((fun g => π * g) x ^ 2 / 6))
  by_cases x0 : x = 0; /-> x0 : x = 0 -/ simp [x0]
  --> x0 : ¬x = 0
  simp [abs_of_pos pi_pos, pi_pos] at h
  --> h : |x| ≤ 1
  have a := (((hasSum_nat_add_iff' 1).2 hasSum_zeta_two).mul_left (x ^ 2)).neg.tendsto_sum_nat.rexp
  --> a : Filter.Tendsto (fun x_1 => rexp (∑ i ∈ range x_1, -(x ^ 2 * (1 / ↑(i + 1) ^ 2)))) Filter.atTop (nhds (rexp (-(x ^ 2 * (π ^ 2 / 6 - ∑ i ∈ range 1, 1 / ↑i ^ 2)))))
  convert! le_of_tendsto_of_tendsto' ((tendsto_euler_sin_prod x).div_const (π * x)).abs a fun n => ?_ using 2
  --> ⊢ sinc ((fun g => π * g) x) = sin (π * x) / (π * x)
  · simp [sinc, x0]
  --> ⊢ -((fun g => π * g) x ^ 2 / 6) = -(x ^ 2 * (π ^ 2 / 6 - ∑ i ∈ range 1, 1 / ↑i ^ 2))
  · simp; /-> ⊢ (π * x) ^ 2 / 6 = x ^ 2 * (π ^ 2 / 6) -/ ring
  --> n : ℕ
  --> ⊢ |(π * x * ∏ j ∈ range n, (1 - x ^ 2 / (↑j + 1) ^ 2)) / (π * x)| ≤ rexp (∑ i ∈ range n, -(x ^ 2 * (1 / ↑(i + 1) ^ 2)))
  rw [mul_div_cancel_left₀ _ (by simpa), abs_prod, exp_sum]
  --> ⊢ ∏ x_1 ∈ range n, |1 - x ^ 2 / (↑x_1 + 1) ^ 2| ≤ ∏ x_1 ∈ range n, rexp (-(x ^ 2 * (1 / ↑(x_1 + 1) ^ 2)))
  gcongr with j
  --> j : ℕ;  a✝ : j ∈ range n  ⊢ |1 - x ^ 2 / (↑j + 1) ^ 2| ≤ rexp (-(x ^ 2 * (1 / ↑(j + 1) ^ 2)))
  rw [abs_of_nonneg, mul_one_div]; /-> ⊢ 1 - x ^ 2 / (↑j + 1) ^ 2 ≤ rexp (-(x ^ 2 / ↑(j + 1) ^ 2)) -/ exact_mod_cast one_sub_le_exp_neg _
  --> ⊢ 0 ≤ 1 - x ^ 2 / (↑j + 1) ^ 2
  rw [sub_nonneg, div_le_one (by positivity), ← sq_abs]; gcongr; grw [h]; /-> ⊢ 1 ≤ ↑j + 1 -/ simp

lemma chr (hk : ky.Injective) (u : J → ℝ) :
    ∫ d, Complex.exp ((∑ j, u j * (2 * uniform d (ky j) - 1) : ℝ) * .I) ∂law = (∏ j, sinc (u j) : ℝ) := by
  simp only [Complex.ofReal_sum, Finset.sum_mul, Complex.exp_sum, Complex.ofReal_prod]
  --> ⊢ ∫ (d : Draw), ∏ x, Complex.exp (↑(u x * (2 * uniform d (ky x) - 1)) * Complex.I) ∂law = ∏ i, ↑(sinc (u i))
  rw [(indep_uniform.precomp hk).integral_fun_prod_comp (f := fun j x => Complex.exp ((u j * (2 * x - 1) : ℝ) * .I))
    (by fun_prop) fun _ => by fun_prop]
  --> ⊢ ∏ i, ∫ (ω : Draw), Complex.exp (↑(u i * (2 * uniform ω (ky i) - 1)) * Complex.I) ∂law = ∏ i, ↑(sinc (u i))
  scongr j _
  --> j : J;  a✝ : j ∈ univ
  --> ⊢ ∫ (ω : Draw), Complex.exp (↑(u j * (2 * uniform ω (ky j) - 1)) * Complex.I) ∂law = ↑(sinc (u j))
  by_cases h : u j = 0; /-> h : u j = 0 -/ simp [h]
  --> h : ¬u j = 0
  rw [← integral_map (measurable_uniform _).aemeasurable (f := fun x => Complex.exp ((u j * (2 * x - 1) : ℝ) * .I)) (by fun_prop),
    (law_uniform _).map_eq, integral_Icc_eq_integral_Ioc, ← intervalIntegral.integral_of_le zero_le_one]
  --> ⊢ ∫ (x : ℝ) in 0..1, Complex.exp (↑(u j * (2 * x - 1)) * Complex.I) = ↑(sinc (u j))
  convert! intervalIntegral.integral_comp_mul_sub (fun t : ℝ => Complex.exp (t * .I)) (mul_ne_zero two_ne_zero h) (u j) using 1
  --> ⊢ … = ∫ (x : ℝ) in ?neg.convert_1✝..?neg.convert_2✝, Complex.exp (↑(2 * u j * x - u j) * Complex.I)
  · congr! 5; /-> x✝ : ℝ  ⊢ u j * (2 * x✝ - 1) = 2 * u j * x✝ - u j -/ ring
  --> ⊢ ↑(sinc (u j)) = (2 * u j)⁻¹ • ∫ (x : ℝ) in 2 * u j * 0 - u j..2 * u j * 1 - u j, Complex.exp (↑x * Complex.I)
  · simp [two_mul (u j), integral_exp_mul_I_eq_sinc]; norm_cast; field_simp; /-> ⊢ sinc (u j) * (1 + 1) = sinc (u j) * 2 -/ ring

lemma lap (hk : ky.Injective) {N : ℕ} (hc : 0 < c) (u : J → ℝ) :
    ∫ d, rexp (-(c * (∑ j, u j * (2 * ∑ k ∈ range N, uniform d (ky j * N + k) - N)) ^ 2)) ∂law ≤
    1 / √(1 + 2 / 3 * (c * ∑ j, u j ^ 2) * N) + (1 / π) ^ N := by
  let Z (d) := ∑ j, u j * (2 * ∑ k ∈ range N, uniform d (ky j * N + k) - N)
  obtain ⟨b, b0, rfl⟩ : ∃ b > 0, c = 1 / (4 * b) := ⟨1 / (4 * c), by positivity, by field_simp⟩
  --> ⊢ ∫ (d : Draw), rexp (-(1 / (4 * b) * …)) ∂law ≤ 1 / √(1 + 2 / 3 * (1 / (4 * b) * ∑ j, u j ^ 2) * ↑N) + (1 / π) ^ N
  have A (g : ℝ) : ‖∫ d, Complex.exp (.I * Z d * g) ∂law‖ ≤ rexp (-(N / 6 * ∑ j, u j ^ 2) * g ^ 2) + (1 / π) ^ N := by
    have := chr (ky := fun p : J × Fin N => ky p.1 * N + p.2) (fun p q h => by
      --> p q : J × Fin N;  h : (fun p => ky p.1 * N + ↑p.2) p = (fun p => ky p.1 * N + ↑p.2) q  ⊢ p = q
      have := NeZero.of_pos p.2.pos
      --> this : NeZero N
      simpa [Prod.ext_iff, hk.eq_iff] using @Equiv.injective _ _ (Nat.divModEquiv N).symm (ky p.1, p.2) (ky q.1, q.2) h) fun p => u p.1 * g
    --> this : ∫ (d : Draw), Complex.exp (↑(∑ j, u j.1 * g * (2 * uniform d (ky j.1 * N + ↑j.2) - 1)) * Complex.I) ∂law = ↑(∏ j, sinc (u j.1 * g))
    trans (∏ j, |sinc (u j * g)|) ^ N
    --> ⊢ ‖∫ (d : Draw), Complex.exp (Complex.I * ↑(Z d) * ↑g) ∂law‖ ≤ (∏ j, |sinc (u j * g)|) ^ N
    · convert! (congrArg norm this).le using 1
      --> ⊢ … = ‖∫ (d : Draw), Complex.exp (↑(∑ j, u j.1 * g * (2 * uniform d (ky j.1 * N + ↑j.2) - 1)) * Complex.I) ∂law‖
      · congr! 4; simp [Z, Fintype.sum_prod_type, ← Finset.mul_sum, sum_range]; simp only [Finset.mul_sum _ _ Complex.I, Finset.sum_mul]
        --> x✝ : Draw
        --> ⊢ ∑ i, Complex.I * (↑(u i) * (2 * ∑ i_1, ↑(uniform x✝ (ky i * N + ↑i_1)) - ↑N)) * ↑g = ∑ i, ↑(u i) * ↑g * (2 * ∑ i_1, ↑(uniform x✝ (ky i * N + ↑i_1)) - ↑N) * Complex.I
        scongr _ _; /-> x✝ : J;  a✝ : x✝ ∈ univ  ⊢ Complex.I * (↑(u x✝) * (2 * ∑ i, ↑(uniform x✝¹ (ky x✝ * N + ↑i)) - ↑N)) * ↑g = ↑(u x✝) * ↑g * (2 * ∑ i, ↑(uniform x✝¹ (ky x✝ * N + ↑i)) - ↑N) * Complex.I -/ ring
      --> ⊢ (∏ j, |sinc (u j * g)|) ^ N = ‖↑(∏ j, sinc (u j.1 * g))‖
      · simp [Fintype.prod_prod_type, prod_pow]
    --> ⊢ (∏ j, |sinc (u j * g)|) ^ N ≤ rexp (-(↑N / 6 * ∑ j, u j ^ 2) * g ^ 2) + (1 / π) ^ N
    by_cases! h : ∀ j, |u j * g| ≤ π
    --> h : ∀ (j : J), |u j * g| ≤ π
    · refine le_add_of_le_of_nonneg ?_ (by positivity)
      --> ⊢ (∏ j, |sinc (u j * g)|) ^ N ≤ rexp (-(↑N / 6 * ∑ j, u j ^ 2) * g ^ 2)
      grw [sinc_le (h _), ← exp_sum, ← exp_nat_mul]
      --> ⊢ rexp (↑N * ∑ x, -((u x * g) ^ 2 / 6)) ≤ rexp (-(↑N / 6 * ∑ j, u j ^ 2) * g ^ 2)
      simp [mul_pow, ← sum_div, ← Finset.sum_mul]; /-> ⊢ (↑N / 6 * ∑ j, u j ^ 2) * g ^ 2 ≤ ↑N * ((∑ i, u i ^ 2) * g ^ 2 / 6) -/ linarith
    --> h : ∃ j, π < |u j * g|
    obtain ⟨j, h⟩ := h
    --> j : J;  h : π < |u j * g|
    refine le_add_of_nonneg_of_le (by positivity) ?_
    --> ⊢ (∏ j, |sinc (u j * g)|) ^ N ≤ (1 / π) ^ N
    gcongr
    --> ⊢ ∏ j, |sinc (u j * g)| ≤ 1 / π
    grw [← mul_prod_erase _ _ (mem_univ j), prod_le_one (by simp) fun _ _ => abs_sinc_le_one _,
      sinc_of_ne_zero (abs_pos.1 (pi_pos.trans h)), abs_div, abs_sin_le_one, ← h, mul_one]
  have B := integral_integral_swap (μ := law) (ν := volume) (f := fun d (g : ℝ) => Complex.exp (.I * Z d * g) * .exp (-b * g ^ 2))
    (((integrable_exp_neg_mul_sq b0).comp_snd _).mono' (Measurable.aestronglyMeasurable (by fun_prop))
      (.of_forall fun p => by simp [Function.uncurry, Complex.norm_exp, sq]))
  --> B : ∫ (x : Draw), ∫ (y : ℝ), Complex.exp (Complex.I * ↑(Z x) * ↑y) * Complex.exp (-↑b * ↑y ^ 2) ∂law = ∫ (y : ℝ), ∫ (x : Draw), Complex.exp (Complex.I * ↑(Z x) * ↑y) * Complex.exp (-↑b * ↑y ^ 2) ∂law
  have C := norm_integral_le_of_norm_le (f := fun g : ℝ => ∫ d, Complex.exp (.I * Z d * g) * .exp (-b * g ^ 2) ∂law)
    ((integrable_exp_neg_mul_sq (b := N / 6 * ∑ j, u j ^ 2 + b) (by positivity)).add ((integrable_exp_neg_mul_sq b0).const_mul ((1 / π) ^ N)))
    (.of_forall fun g => by grw [integral_mul_const, norm_mul, A]; /-> g : ℝ  ⊢ (rexp (-(↑N / 6 * ∑ j, u j ^ 2) * g ^ 2) + (1 / π) ^ N) * ‖Complex.exp (-↑b * ↑g ^ 2)‖ ≤ ((fun x => rexp (-(↑N / 6 * ∑ j, u j ^ 2 + b) * x ^ 2)) + fun x => (1 / π) ^ N * rexp (-b * x ^ 2)) g -/ simp [Complex.norm_exp, sq, add_mul, ← exp_add, add_comm])
  --> C : ‖∫ (x : ℝ), ∫ (d : Draw), Complex.exp (Complex.I * ↑(Z d) * ↑x) * Complex.exp (-↑b * ↑x ^ 2) ∂law‖ ≤ ∫ (x : ℝ), ((fun x => rexp (-(↑N / 6 * ∑ j, u j ^ 2 + b) * x ^ 2)) + fun x => (1 / π) ^ N * rexp (-b * x ^ 2)) x
  rw [← B, integral_add' (integrable_exp_neg_mul_sq (by positivity)) ((integrable_exp_neg_mul_sq b0).const_mul _)] at C
  --> C : ‖∫ (x : Draw), ∫ (y : ℝ), Complex.exp (Complex.I * ↑(Z x) * ↑y) * Complex.exp (-↑b * ↑y ^ 2) ∂law‖ ≤ (∫ (a : ℝ), rexp (-(↑N / 6 * ∑ j, u j ^ 2 + b) * a ^ 2)) + ∫ (a : ℝ), (1 / π) ^ N * rexp (-b * a ^ 2)
  have e (y : ℝ) : Complex.exp (-y ^ 2 / (4 * b)) = rexp (-(1 / (4 * b) * y ^ 2)) := by push_cast; /-> ⊢ Complex.exp (-↑y ^ 2 / (4 * ↑b)) = Complex.exp (-(1 / (4 * ↑b) * ↑y ^ 2)) -/ ring_nf
  simp only [@fourierIntegral_gaussian b b0, integral_const_mul, integral_gaussian, e, integral_complex_ofReal, norm_mul] at C
  --> C : ‖(↑π / ↑b) ^ (1 / 2)‖ * ‖↑(∫ (x : Draw), rexp (-(1 / (4 * b) * Z x ^ 2)) ∂law)‖ ≤ √(π / (↑N / 6 * ∑ j, u j ^ 2 + b)) + (1 / π) ^ N * √(π / b)
  rw [← Complex.ofReal_div, Complex.norm_cpow_eq_rpow_re_of_pos (by positivity), (by simp : (1 / 2 : ℂ).re = 1 / 2), ← sqrt_eq_rpow, Complex.norm_real] at C
  --> C : √(π / b) * ‖∫ (x : Draw), rexp (-(1 / (4 * b) * Z x ^ 2)) ∂law‖ ≤ …
  refine (le_norm_self _).trans (le_of_mul_le_mul_left (C.trans_eq ?_) (by positivity))
  --> ⊢ √(π / (↑N / 6 * ∑ j, u j ^ 2 + b)) + (1 / π) ^ N * √(π / b) = √(π / b) * (… + (1 / π) ^ N)
  rw [mul_add, mul_one_div, ← sqrt_div (by positivity), mul_comm √_]; congr 2; field_simp; /-> ⊢ 6 * (b * 3 * 4 + (↑N * ∑ x, u x ^ 2) * 2) = (↑N * ∑ x, u x ^ 2 + 6 * b) * 3 * 4 -/ ring

inductive Sos : ((J → ℝ) → ℝ) → Prop
  | sq (u : J → ℝ) : Sos fun ω => (u ⬝ᵥ ω) ^ 2
  | add {f g} : Sos f → Sos g → Sos fun ω => f ω + g ω
def trq (q : (J → ℝ) → ℝ) := ∑ j, q (Pi.single j 1)
namespace Sos
variable {q : (J → ℝ) → ℝ}
lemma nn (h : Sos q) (ω) : 0 ≤ q ω := by induction h <;> positivity
lemma ms (h : Sos q) : Measurable q := by induction h <;> fun_prop
lemma tr (h : Sos q) : 0 ≤ trq q := sum_nonneg fun _ _ => h.nn _
lemma zero : @Sos J _ fun _ => 0 := by simpa using sq (0 : J → ℝ)
lemma mul (h : Sos q) (hc : 0 ≤ c) : Sos fun ω => c * q ω := by
  induction h with
  --> u : J → ℝ  ⊢ Sos fun ω => c * (fun ω => (u ⬝ᵥ ω) ^ 2) ω
  | sq u => simpa [mul_pow, hc] using sq (√c • u)
  --> a✝¹ : Sos f✝;  a✝ : Sos g✝;  a : Sos fun ω => c * f✝ ω;  b : Sos fun ω => c * g✝ ω
  --> ⊢ Sos fun ω => c * (fun ω => f✝ ω + g✝ ω) ω
  | add _ _ a b => simpa [mul_add] using a.add b
lemma lin {f : (J → ℝ) → ℂ} (h : IsLinearMap ℝ f) : Sos (‖f ·‖ ^ 2) := by
  have a (g : (J → ℝ) →ₗ[ℝ] ℝ) : Sos (g · ^ 2) := by
    convert sq fun i => g fun j => if i = j then 1 else 0 with ω
    --> ω : J → ℝ  ⊢ g ω = (fun i => g fun j => if i = j then 1 else 0) ⬝ᵥ ω
    rw [g.pi_apply_eq_sum_univ, dotProduct_comm]; /-> ⊢ (∑ i, ω i • g fun j => if i = j then 1 else 0) = ω ⬝ᵥ fun i => g fun j => if i = j then 1 else 0 -/ rfl
  simp only [Complex.sq_norm, Complex.normSq_apply, ← _root_.sq]
  --> ⊢ Sos fun x => (f x).re ^ 2 + (f x).im ^ 2
  exact (a (Complex.reLm ∘ₗ h.mk' _)).add (a (Complex.imLm ∘ₗ h.mk' _))
lemma int (h : Sos q) {ω : Draw → J → ℝ} (m : Measurable ω) (hc : 0 ≤ c) : Integrable (fun d => rexp (-(c * q (ω d)))) law :=
  have := h.ms
  .of_bound (Measurable.aestronglyMeasurable (by fun_prop)) 1 (.of_forall fun d => by simpa using mul_nonneg hc (h.nn _))
lemma lap (h : Sos q) {ω : Draw → J → ℝ} (m : Measurable ω) (hc : 0 < c) {B}
    (H : ∀ u : J → ℝ, 0 < ∑ j, u j ^ 2 → ∫ d, rexp (-(c / (∑ j, u j ^ 2) * (u ⬝ᵥ ω d) ^ 2)) ∂law ≤ B) (p : 0 < trq q) :
    ∫ d, rexp (-(c / trq q * q (ω d))) ∂law ≤ B := by
  induction h with
  --> u : J → ℝ;  p : 0 < trq fun ω => (u ⬝ᵥ ω) ^ 2
  --> ⊢ ∫ (d : Draw), rexp (-((c / trq fun ω => (u ⬝ᵥ ω) ^ 2) * (fun ω => (u ⬝ᵥ ω) ^ 2) (ω d))) ∂law ≤ B
  | sq u => simp [trq] at p ⊢; /-> p : 0 < ∑ x, u x ^ 2  ⊢ ∫ (d : Draw), rexp (-((c / ∑ x, u x ^ 2) * (u ⬝ᵥ ω d) ^ 2)) ∂law ≤ B -/ exact H u p
  | @add f g a b A A' =>
    --> f g : (J → ℝ) → ℝ;  a : Sos f;  b : Sos g
    --> A : 0 < trq f → ∫ (d : Draw), rexp (-(c / trq f * f (ω d))) ∂law ≤ B
    --> A' : 0 < trq g → ∫ (d : Draw), rexp (-(c / trq g * g (ω d))) ∂law ≤ B;  p : 0 < trq fun ω => f ω + g ω
    --> ⊢ ∫ (d : Draw), rexp (-((c / trq fun ω => f ω + g ω) * (fun ω => f ω + g ω) (ω d))) ∂law ≤ B
    have a0 := a.tr; have b0 := b.tr
    --> a0 : 0 ≤ trq f;  b0 : 0 ≤ trq g
    have i := a.int m (div_nonneg hc.le a0); have j := b.int m (div_nonneg hc.le b0)
    --> i : Integrable (fun d => rexp (-(c / trq f * f (ω d)))) law
    --> j : Integrable (fun d => rexp (-(c / trq g * g (ω d)))) law
    have k := (a.add b).int m (div_pos hc p).le
    --> k : Integrable (fun d => rexp (-((c / trq fun ω => f ω + g ω) * (f (ω d) + g (ω d))))) law
    rw [show trq (fun ω => f ω + g ω) = trq f + trq g from sum_add_distrib] at p k ⊢
    --> p : 0 < trq f + trq g
    --> k : Integrable (fun d => rexp (-(c / (trq f + trq g) * (f (ω d) + g (ω d))))) law
    --> ⊢ ∫ (d : Draw), rexp (-(c / (trq f + trq g) * (fun ω => f ω + g ω) (ω d))) ∂law ≤ B
    generalize trq f = x, trq g = y at *
    --> x y : ℝ;  A : 0 < x → ∫ (d : Draw), rexp (-(c / x * f (ω d))) ∂law ≤ B
    --> A' : 0 < y → ∫ (d : Draw), rexp (-(c / y * g (ω d))) ∂law ≤ B;  p : 0 < x + y;  a0 : 0 ≤ x
    --> b0 : 0 ≤ y;  i : Integrable (fun d => rexp (-(c / x * f (ω d)))) law
    --> j : Integrable (fun d => rexp (-(c / y * g (ω d)))) law
    --> k : Integrable (fun d => rexp (-(c / (x + y) * (f (ω d) + g (ω d))))) law
    --> ⊢ ∫ (d : Draw), rexp (-(c / (x + y) * (fun ω => f ω + g ω) (ω d))) ∂law ≤ B
    obtain rfl | x0 := a0.eq_or_lt
    --> A : 0 < 0 → ∫ (d : Draw), rexp (-(c / 0 * f (ω d))) ∂law ≤ B;  p : 0 < 0 + y;  a0 : 0 ≤ 0
    --> i : Integrable (fun d => rexp (-(c / 0 * f (ω d)))) law
    --> k : Integrable (fun d => rexp (-(c / (0 + y) * (f (ω d) + g (ω d))))) law
    --> ⊢ ∫ (d : Draw), rexp (-(c / (0 + y) * (fun ω => f ω + g ω) (ω d))) ∂law ≤ B
    · exact (integral_mono k j fun d => by dsimp; grw [← a.nn]; simp).trans (A' (by linarith))
    --> x0 : 0 < x
    obtain rfl | y0 := b0.eq_or_lt
    --> A' : 0 < 0 → ∫ (d : Draw), rexp (-(c / 0 * g (ω d))) ∂law ≤ B;  p : 0 < x + 0;  b0 : 0 ≤ 0
    --> j : Integrable (fun d => rexp (-(c / 0 * g (ω d)))) law
    --> k : Integrable (fun d => rexp (-(c / (x + 0) * (f (ω d) + g (ω d))))) law
    --> ⊢ ∫ (d : Draw), rexp (-(c / (x + 0) * (fun ω => f ω + g ω) (ω d))) ∂law ≤ B
    · exact (integral_mono k i fun d => by dsimp; grw [← b.nn]; simp).trans (A x0)
    --> y0 : 0 < y
    refine (integral_mono k ((i.const_mul (x / (x + y))).add (j.const_mul (y / (x + y)))) fun d => ?_).trans ?_
    --> d : Draw
    --> ⊢ rexp (-(c / (x + y) * (f (ω d) + g (ω d)))) ≤ ((fun x_1 => x / (x + y) * rexp (-(c / x * f (ω x_1)))) + fun x_1 => y / (x + y) * rexp (-(c / y * g (ω x_1)))) d
    · refine le_of_eq_of_le ?_ (convexOn_exp.2 trivial trivial (by positivity) (by positivity) (by field_simp))
      --> ⊢ … = rexp ((x / (x + y)) • -(c / x * f (ω d)) + (y / (x + y)) • -(c / y * g (ω d)))
      simp; field_simp; /-> ⊢ -(f (ω d) + g (ω d)) = -f (ω d) + -g (ω d) -/ ring
    --> ⊢ ∫ (x_1 : Draw), ((fun x_2 => x / (x + y) * rexp (-(c / x * f (ω x_2)))) + fun x_2 => y / (x + y) * rexp (-(c / y * g (ω x_2)))) x_1 ∂law ≤ B
    grw [integral_add' (i.const_mul _) (j.const_mul _), integral_const_mul, integral_const_mul, A x0, A' y0]
    --> ⊢ x / (x + y) * B + y / (x + y) * B ≤ B
    field_simp; /-> ⊢ B ≤ B -/ rfl
lemma pert (h : Sos q) (x y) : q x ≤ 1.01 * q y + 101 * trq q * ∑ j, (x j - y j) ^ 2 := by
  induction h with
  --> a✝¹ : Sos f✝;  a✝ : Sos g✝;  a : f✝ x ≤ 1.01 * f✝ y + 101 * trq f✝ * ∑ j, (x j - y j) ^ 2
  --> b : g✝ x ≤ 1.01 * g✝ y + 101 * trq g✝ * ∑ j, (x j - y j) ^ 2
  --> ⊢ (fun ω => f✝ ω + g✝ ω) x ≤ 1.01 * (fun ω => f✝ ω + g✝ ω) y + (101 * trq fun ω => f✝ ω + g✝ ω) * ∑ j, (x j - y j) ^ 2
  | add _ _ a b => simp only [trq, sum_add_distrib] at *; /-> a : f✝ x ≤ 1.01 * f✝ y + (101 * ∑ j, f✝ (Pi.single j 1)) * ∑ j, (x j - y j) ^ 2;  b : g✝ x ≤ 1.01 * g✝ y + (101 * ∑ j, g✝ (Pi.single j 1)) * ∑ j, (x j - y j) ^ 2  ⊢ f✝ x + g✝ x ≤ 1.01 * (f✝ y + g✝ y) + 101 * (∑ x, f✝ (Pi.single x 1) + ∑ x, g✝ (Pi.single x 1)) * ∑ j, (x j - y j) ^ 2 -/ linarith
  | sq u =>
    --> u : J → ℝ
    --> ⊢ (fun ω => (u ⬝ᵥ ω) ^ 2) x ≤ 1.01 * (fun ω => (u ⬝ᵥ ω) ^ 2) y + (101 * trq fun ω => (u ⬝ᵥ ω) ^ 2) * ∑ j, (x j - y j) ^ 2
    have := sum_mul_sq_le_sq_mul_sq univ u (x - y); rw [← dotProduct] at this
    --> this : (u ⬝ᵥ (x - y)) ^ 2 ≤ (∑ i, u i ^ 2) * ∑ i, (x - y) i ^ 2
    simp [trq] at this ⊢; /-> this : (u ⬝ᵥ x - u ⬝ᵥ y) ^ 2 ≤ (∑ i, u i ^ 2) * ∑ x_1, (x x_1 - y x_1) ^ 2  ⊢ (u ⬝ᵥ x) ^ 2 ≤ 1.01 * (u ⬝ᵥ y) ^ 2 + (101 * ∑ x, u x ^ 2) * ∑ j, (x j - y j) ^ 2 -/ linarith [sq_nonneg (u ⬝ᵥ x - 1.01 * u ⬝ᵥ y)]
end Sos

lemma chern {f : Draw → ℝ} (m : Measurable f) (i : Integrable (fun d => rexp (-(c * f d))) law) (hc : 0 ≤ c) (n v) :
    law.real {d | ∑ k ∈ range n, f (part d k) ≤ v} ≤ rexp (c * v) * (∫ d, rexp (-(c * f d)) ∂law) ^ n := by
  have a := indep_part.comp _ fun _ => m
  --> a : iIndepFun (fun i => f ∘ fun d => part d i) law
  have b (k) := m.comp (measurable_part k)
  --> b : ∀ (k : ℕ), Measurable (f ∘ fun x => part x k)
  have := measure_le_le_exp_mul_mgf v (neg_nonpos.2 hc) (a.integrable_exp_mul_sum (s := range n) b fun k _ => by
    --> k : ℕ;  x✝ : k ∈ range n  ⊢ Integrable (fun ω => rexp (-c * (f ∘ fun d => part d k) ω)) law
    simpa using! (law_part k).integrable_comp_of_integrable i)
  --> this : law.real {ω | (∑ i ∈ range n, f ∘ fun d => part d i) ω ≤ v} ≤ rexp (- -c * v) * mgf (∑ i ∈ range n, f ∘ fun d => part d i) law (-c)
  have e (k) : mgf (f ∘ (part · k)) law (-c) = mgf f law (-c) := by
    rw [← mgf_map (by fun_prop) (Measurable.aestronglyMeasurable (by fun_prop)), (law_part k).map_eq]
  simp only [a.mgf_sum b, e] at this
  --> this : law.real {ω | (∑ i ∈ range n, f ∘ fun d => part d i) ω ≤ v} ≤ rexp (- -c * v) * ∏ x ∈ range n, mgf f law (-c)
  simpa [mgf] using this

def lf (ω : Fin 16 × I → ℝ) (n : ℕ) (α : I) : ℂ := ω (.ofNat 16 n, α)
def FR := FE ∧ (1 : ℝ) / 10 ^ 9 < law.real {d | Passes d}

def prb (t : ℕ) (d : Draw) (j : Fin 16 × I) := PRB t d j.1 j.2.1 j.2.2

lemma rint {d j M} (m : 0 < M) (h : uniform d j ≠ 1) : ‖uniform d j - randint d j M / M‖ ≤ 1 / M := by
  obtain ⟨x, y⟩ := uniform_mem d j
  --> x : 0 ≤ uniform d j;  y : uniform d j ≤ 1
  replace y := y.lt_of_ne h; replace x := mul_nonneg M.cast_nonneg x
  --> y : uniform d j < 1;  x : 0 ≤ ↑M * uniform d j
  rw [randint, Nat.mod_eq_of_lt ((Nat.floor_lt x).2 (by simpa [m])), sub_div' (by positivity), norm_div, Real.norm_natCast, mul_comm]
  --> ⊢ ‖↑M * uniform d j - ↑⌊↑M * uniform d j⌋₊‖ / ↑M ≤ 1 / ↑M
  gcongr; /-> ⊢ ‖↑M * uniform d j - ↑⌊↑M * uniform d j⌋₊‖ ≤ 1 -/ exact Nat.abs_sub_floor_le x
lemma rare (H : FE) {n k : ℕ} {q} (hn : n < 192) (e : n / 16 = t) (hk : k < 256) (h : Sos q) (g : TA n + k * TH t < trq q) :
    law.real {d | ∑ i ∈ range (TN n), q (prb t (part d i)) ≤ TV n} ≤ 0.9222 ^ (k + 1) := by
  have h0 := (H.2.2.2.2.2.1.1 t (by omega)).2.2.2
  --> h0 : 0 ≤ TH t
  obtain ⟨-, v0, v1, c⟩ := H.2.2.2.2.2.1.2 n hn
  --> v0 : 0 ≤ TV n;  v1 : TV n ≤ TA n * 1000
  --> c : ∀ k < 256, 0 < TC n k ∧ CHB (n / 16) n k ≤ 0.9222 ^ (k + 1)
  obtain ⟨c0, c⟩ := c k hk
  --> c0 : 0 < TC n k;  c : CHB (n / 16) n k ≤ 0.9222 ^ (k + 1)
  let ky (j : Fin 16 × I) : ℕ := (j.2.2 * 32 + j.2.1) * 16 + j.1 % 16
  have hk : ky.Injective := by
    rintro ⟨a, b, c⟩ ⟨d, e, f⟩ h
    --> a : Fin 16;  b : Fin 32;  c : Fin (DIM ↑b);  d : Fin 16;  e : Fin 32;  f : Fin (DIM ↑e)
    --> h : ky (a, ⟨b, c⟩) = ky (d, ⟨e, f⟩)  ⊢ (a, ⟨b, c⟩) = (d, ⟨e, f⟩)
    simp only [ky] at h
    --> h : (↑c * 32 + ↑b) * 16 + ↑a % 16 = (↑f * 32 + ↑e) * 16 + ↑d % 16
    obtain rfl : b = e := by omega
    --> ⊢ (a, ⟨b, c⟩) = (d, ⟨b, f⟩)
    simp; /-> ⊢ a = d ∧ c = f -/ omega
  let ω (d j) := 2 * ∑ k ∈ range (TU t), uniform d (ky j * TU t + k) - TU t
  have m : Measurable ω := by fun_prop
  replace h0 := mul_nonneg k.cast_nonneg h0
  --> h0 : 0 ≤ ↑k * TH t
  have q0 : 0 < trq q := by linarith
  have b := h.lap m c0 (B := 1 / √(1 + 2 / 3 * TC n k * TU t) + (1 / π) ^ TU t) (fun u p => by simpa only [div_mul_cancel₀ _ p.ne'] using! lap (N := TU t) hk (div_pos c0 p) u) q0
  --> b : ∫ (d : Draw), rexp (-(TC n k / trq q * q (ω d))) ∂law ≤ 1 / √(1 + 2 / 3 * TC n k * ↑(TU t)) + (1 / π) ^ TU t
  refine (ENNReal.toReal_mono (measure_ne_top _ _) (measure_mono_ae ?_)).trans ((chern (h.ms.comp m) (h.int m (div_pos c0 q0).le) (by positivity) (TN n)
    (1.01 * TV n + TN n * (101 * trq q * (16 * NN 32 * (TU t / 2 ^ 51) ^ 2)))).trans (le_trans ?_ c))
  --> ⊢ … ≤ᵐ[law] {d | ∑ k ∈ range (TN n), (q ∘ ω) (part d k) ≤ 1.01 * TV n + ↑(TN n) * (101 * trq q * (16 * ↑(NN 32) * (↑(TU t) / 2 ^ 51) ^ 2))}
  · have this (i j) : ∀ᵐ d ∂law, uniform (part d i) j ≠ 1 := ((law_uniform j).comp (law_part i)).quasiMeasurePreserving.ae (Measure.ae_ne _ 1)
    filter_upwards [ae_all_iff.2 fun i => ae_all_iff.2 (this i)] with d a b
    --> d : Draw;  a : ∀ (i i_1 : ℕ), uniform (part d i) i_1 ≠ 1
    --> b : {d | ∑ i ∈ range (TN n), q (prb t (part d i)) ≤ TV n} d
    --> ⊢ {d | ∑ k ∈ range (TN n), (q ∘ ω) (part d k) ≤ 1.01 * TV n + ↑(TN n) * (101 * trq q * (16 * ↑(NN 32) * (↑(TU t) / 2 ^ 51) ^ 2))} d
    replace b : ∑ _ ∈ _, _ ≤ TV n := b
    --> b : ∑ x ∈ range (TN n), q (prb t (part d x)) ≤ TV n
    have this (i j) : (ω (part d i) j - prb t (part d i) j) ^ 2 ≤ (TU t / 2 ^ 51) ^ 2 := by
      have := abs_le.1 (norm_sum_le_of_le (E := ℝ) (range (TU t)) fun k _ => rint (M := 4503599627370496) (by simp) (a i (ky j * TU t + k)))
      --> this : -∑ b ∈ range (TU t), 1 / ↑4503599627370496 ≤ ∑ b ∈ range (TU t), (uniform (part d i) (ky j * TU t + b) - ↑(randint (part d i) (ky j * TU t + b) 4503599627370496) / ↑4503599627370496) ∧ ∑ b ∈ range (TU t), (uniform (part d i) (ky j * TU t + b) - ↑(randint (part d i) (ky j * TU t + b) 4503599627370496) / ↑4503599627370496) ≤ ∑ b ∈ range (TU t), 1 / ↑4503599627370496
      apply sq_le_sq' <;> simp [ω, ky, prb, PRB, PRN, ← sum_div] at this ⊢ <;> linarith
    refine le_trans (α := ℝ) (sum_le_sum fun i _ => h.pert (ω (part d i)) (prb t (part d i))) ?_
    --> ⊢ ∑ i ∈ range (TN n), (1.01 * q (prb t (part d i)) + 101 * trq q * ∑ j, (ω (part d i) j - prb t (part d i) j) ^ 2) ≤ …
    refine (sum_le_sum fun i _ => add_le_add le_rfl (mul_le_mul_of_nonneg_left (sum_le_sum fun j _ => this i j) (by positivity))).trans ?_
    --> ⊢ ∑ i ∈ range (TN n), (1.01 * q (prb t (part d i)) + 101 * trq q * ∑ i, (↑(TU t) / 2 ^ 51) ^ 2) ≤ …
    have e : Fintype.card (Fin 16 × I) = 16 * NN 32 := by rw [NN, sum_range, Fintype.card_prod, Fintype.card_sigma]; /-> ⊢ Fintype.card (Fin 16) * ∑ i, Fintype.card (Fin (DIM ↑i)) = 16 * ∑ i, DIM ↑i -/ simp only [Fintype.card_fin]
    simp only [sum_add_distrib, sum_const, card_univ, e, card_range, nsmul_eq_mul]; rw [← Finset.mul_sum]; push_cast; /-> ⊢ 1.01 * ∑ i ∈ range (TN n), q (prb t (part d i)) + … ≤ 1.01 * TV n + ↑(TN n) * (101 * trq q * (16 * ↑(NN 32) * (↑(TU t) / 2 ^ 51) ^ 2)) -/ linarith only [b]
  --> ⊢ rexp (TC n k / trq q * (1.01 * TV n + ↑(TN n) * (101 * trq q * (16 * ↑(NN 32) * (↑(TU t) / 2 ^ 51) ^ 2)))) * (∫ (d : Draw), rexp (-(TC n k / trq q * (q ∘ ω) d)) ∂law) ^ TN n ≤ CHB (n / 16) n k
  rw [CHB, e]; gcongr rexp ?_ * ?_ ^ _; swap; /-> ⊢ ∫ (d : Draw), rexp (-(TC n k / trq q * (q ∘ ω) d)) ∂law ≤ 1 / √(1 + 2 / 3 * TC n k * ↑(TU t)) + (1 / π) ^ TU t -/ exact b
  --> ⊢ TC n k / trq q * … ≤ TC n k * ((1.01 * if TV n = 0 then 0 else TV n / (TA n + ↑k * TH t)) + ↑(TN n) * (101 * (↑(16 * NN 32) * (↑(TU t) / 2251799813685248) ^ 2)))
  grw [← show TV n / trq q ≤ if TV n = 0 then 0 else TV n / (TA n + k * TH t) by split_ifs with z; simp [z]; gcongr; /-> z : ¬TV n = 0  ⊢ 0 < TA n + ↑k * TH t -/ linarith [v0.lt_of_ne' z]]
  --> ⊢ … ≤ TC n k * (1.01 * (TV n / trq q) + …)
  apply le_of_eq; push_cast; field_simp; /-> ⊢ (1.01 * TV n * 2 ^ 102 + trq q * ↑(TN n) * 101 * 16 * ↑(NN 32) * ↑(TU t) ^ 2) * 2251799813685248 ^ 2 = 2 ^ 102 * (1.01 * TV n * 2251799813685248 ^ 2 + trq q * ↑(TN n) * 101 * 16 * ↑(NN 32) * ↑(TU t) ^ 2) -/ ring

lemma many (G : FR) (ht : t < 12) {q : ℕ → _} (h : ∀ c, Sos (q c))
    (k : ∀ d, Passes d → ∀ c < 16, ∑ i ∈ range (TN (16 * t + c)), q c (prb t (part (part d c) i)) ≤ TV (16 * t + c)) : ∑ c ∈ range 16, trq (q c) ≤ TE t := by
  let S (c) := {d | ∑ i ∈ range (TN (16 * t + c)), q c (prb t (part d i)) ≤ TV (16 * t + c)}
  have m (c) : MeasurableSet (S c) := measurableSet_le (by have := (h c).ms; unfold prb PRB PRN; fun_prop) measurable_const
  have A (c) (g : c ∈ range 16) (N) (n : N ≤ 256) : ∃ k : ℕ, law.real (S c) ≤ 0.9222 ^ k ∧ (k = N ∨ trq (q c) ≤ TA (16 * t + c) + k * TH t) := by
    induction' N with N ih; /-> n : 0 ≤ 256  ⊢ ∃ k, law.real (S c) ≤ 0.9222 ^ k ∧ (k = 0 ∨ trq (q c) ≤ TA (16 * t + c) + ↑k * TH t) -/ exact ⟨0, by simp⟩
    --> ih : N ≤ 256 → ∃ k, law.real (S c) ≤ 0.9222 ^ k ∧ (k = N ∨ trq (q c) ≤ TA (16 * t + c) + ↑k * TH t)
    --> n : N + 1 ≤ 256
    --> ⊢ ∃ k, law.real (S c) ≤ 0.9222 ^ k ∧ (k = N + 1 ∨ trq (q c) ≤ TA (16 * t + c) + ↑k * TH t)
    obtain ⟨k, a, b⟩ := ih (by omega)
    --> k : ℕ;  a : law.real (S c) ≤ 0.9222 ^ k;  b : k = N ∨ trq (q c) ≤ TA (16 * t + c) + ↑k * TH t
    rw [mem_range] at g
    --> g : c < 16
    refine (le_or_gt _ _).elim (⟨k, a, .inr ·⟩) fun l => ⟨_, rare G.1 (by omega) (by omega) n (h c) (b.resolve_right l.not_ge ▸ l), .inl rfl⟩
  choose! K a b using fun c g => A c g 256 le_rfl
  --> K : ℕ → ℕ;  a : ∀ c ∈ range 16, law.real (S c) ≤ 0.9222 ^ K c
  --> b : ∀ c ∈ range 16, K c = 256 ∨ trq (q c) ≤ TA (16 * t + c) + ↑(K c) * TH t
  have : law.real {d | Passes d} ≤ 0.9222 ^ ∑ c ∈ range 16, K c := by
    grw [← prod_pow_eq_pow_sum, ← prod_le_prod (by simp) a, measureReal_mono (s₂ := ⋂ c ∈ range 16, (part · c) ⁻¹' S c)
      (fun d p => Set.mem_iInter₂.2 fun c g => k d p c (mem_range.1 g)) (s₁ := {d | Passes d}), Measure.real, indep_part.measure_inter_preimage_eq_mul _ fun c _ => m c]
    --> ⊢ (∏ i ∈ range 16, law ((fun d => part d i) ⁻¹' S i)).toReal ≤ ∏ i ∈ range 16, law.real (S i)
    simp [(law_part _).measure_preimage (m _).nullMeasurableSet, Measure.real]
  have l : ∑ c ∈ range 16, K c < 256 := (pow_lt_pow_iff_right_of_lt_one₀ (by norm_num) (by norm_num)).1 (lt_trans (by norm_num) (G.2.trans_le this))
  grw [sum_le_sum fun c g => (b c g).resolve_left ((single_le_sum (by simp) g).trans_lt l).ne, sum_add_distrib, ← Finset.sum_mul, ← Nat.cast_sum, l]; /-> ⊢ ∑ x ∈ range 16, TA (16 * t + x) + ↑256 * TH t ≤ TE t -/ rfl
  --> ⊢ 0 ≤ TH t
  exact (G.1.2.2.2.2.2.1.1 t ht).2.2.2

lemma passes (H : FE) {d} (p : Passes d) (ht : t < 12) : letI f := fun c g k => qc (Pi.single c 1) (sig t (part (part d g) k)) (TR t)
    if t < 6 then ∀ c < 16, ∑ k ∈ range (TN (16 * t + c)), f c c k ≤ TV (16 * t + c) else ∑ c ∈ range 16, f c 0 0 ≤ TV (16 * t) := by
  obtain ⟨a, b⟩ := ite1.1 p.1
  --> a : ∀ n < 192, ∀ k < TN n, 0 ≤ (fun n k => (fun m k => have n := (m + 176) % 192; if k < TN n then RUN n (part (part d (if n < 96 then n % 16 else 0)) k) else 0) ((n + 16) % 192) k) n k
  replace b := b t ht
  have e (c) (_ : c < 16) : letI n := 16 * t + c; n < 192 ∧ ((n + 16) % 192 + 176) % 192 = n ∧ n / 16 = t ∧ n % 16 = c ∧ (n < 96 ↔ t < 6) := by omega
  split <;> simp only [‹_›, if_true, if_false] at b
  --> h✝ : t < 6
  --> b : ∀ c < 16, (∑ x ∈ range (TN (16 * t + c)), if x < TN (((16 * t + c + 16) % 192 + 176) % 192) then RUN (((16 * t + c + 16) % 192 + 176) % 192) (part (part d (if ((16 * t + c + 16) % 192 + 176) % 192 < 96 then ((16 * t + c + 16) % 192 + 176) % 192 % 16 else 0)) x) else 0) ≤ TV (16 * t + c)
  --> ⊢ ∀ c < 16, ∑ k ∈ range (TN (16 * t + c)), (fun c g k => qc (Pi.single c 1) (sig t (part (part d g) k)) (TR t)) c c k ≤ TV (16 * t + c)
  on_goal 1 => refine fun c h => le_trans ?_ (b c h); scongr k g; rw [mem_range] at g
  on_goal 2 => refine le_trans ?_ b; scongr c h; rw [mem_range] at h; have g : 0 < TN (16 * t + c) := by have := (H.2.2.2.2.2.1.2 _ (e c h).1).1; /-> h✝ : ¬t < 6;  b : (∑ x ∈ range 16, if 0 < TN (((16 * t + x + 16) % 192 + 176) % 192) then RUN (((16 * t + x + 16) % 192 + 176) % 192) (part (part d (if ((16 * t + x + 16) % 192 + 176) % 192 < 96 then ((16 * t + x + 16) % 192 + 176) % 192 % 16 else 0)) 0) else 0) ≤ TV (16 * t);  c : ℕ;  h : c < 16;  this : 16 * t + c < 96 ∨ TN (16 * t + c) = 1 -/ omega
  --> c : ℕ;  h : c < 16;  k : ℕ;  g : k < TN (16 * t + c)
  --> ⊢ … ≤ if k < TN (((16 * t + c + 16) % 192 + 176) % 192) then RUN (((16 * t + c + 16) % 192 + 176) % 192) (part (part d (if ((16 * t + c + 16) % 192 + 176) % 192 < 96 then ((16 * t + c + 16) % 192 + 176) % 192 % 16 else 0)) k) else 0
  all_goals
    replace a := a _ (e c h).1 _ g; simp only [e c h, g, if_true] at a ⊢
    have := run_le H (e c h).1 a; simp only [e c h] at this; split_ifs at this ⊢; exact this

lemma xv_lin (r) : IsLinearMap ℝ fun ω => xv (lf ω) r := by
  induction' r using Nat.strong_induction_on with r ih
  --> ih : ∀ m < r, IsLinearMap ℝ fun ω => xv (lf ω) m
  unfold xv; split_ifs with h
  --> h : NX r < r ∧ NY r < r;  h✝ : NL r ≠ 0  ⊢ IsLinearMap ℝ fun ω => lf ω (NL r - 1)
  · constructor <;> intros <;> ext <;> simp [lf]
  --> h : NX r < r ∧ NY r < r;  h✝ : ¬NL r ≠ 0
  --> ⊢ IsLinearMap ℝ fun ω => NC1 r • di (wv (NW r)) *ᵥ Op (NO r) *ᵥ xv (lf ω) (NX r) + NC2 r • di (wv (NW2 r)) *ᵥ xv (lf ω) (NY r)
  · have a := ih _ h.1; have b := ih _ h.2
    --> a : IsLinearMap ℝ fun ω => xv (lf ω) (NX r);  b : IsLinearMap ℝ fun ω => xv (lf ω) (NY r)
    constructor <;> intros <;> simp only [a.1, a.2, b.1, b.2, mulVec_add, mulVec_smul] <;> module
  --> h : ¬(NX r < r ∧ NY r < r)  ⊢ IsLinearMap ℝ fun ω => 0
  · constructor <;> simp
lemma qv_sos (H : FE) (S r) (hr : r < NQ) : Sos fun ω => qc S (lf ω) r := by
  induction' r using Nat.strong_induction_on with r ih
  --> ih : ∀ m < r, m < NQ → Sos fun ω => qc S (lf ω) m
  unfold qc
  --> ⊢ Sos fun ω => if QY r < r then (QC r * if QW r = 1 then if QX r < r then qc S (lf ω) (QX r) else 0 else ns (fun α => ↑(S (RN (QX r) ↑α.fst % 16)) * |wv (QW r) α|) (xv (lf ω) (QX r))) + qc S (lf ω) (QY r) else 0
  by_cases h : QY r < r <;> simp only [h, if_true, if_false, Sos.zero]
  --> h : QY r < r  ⊢ Sos fun ω => …
  refine .add (.mul ?_ ((H.2.2.2.2.1 r hr).resolve_left (by omega)).1) (ih _ h (by omega))
  --> ⊢ Sos fun ω => …
  split_ifs; exact ih _ ‹_› (by omega); /-> h✝¹ : QW r = 1;  h✝ : ¬QX r < r  ⊢ Sos fun ω => 0 -/ exact .zero
  --> h✝ : ¬QW r = 1
  --> ⊢ Sos fun ω => ns (fun α => ↑(S (RN (QX r) ↑α.fst % 16)) * |wv (QW r) α|) (xv (lf ω) (QX r))
  simp only [ns, ← Finset.sum_fn]
  --> ⊢ Sos (∑ c, fun a => ↑(S (RN (QX r) ↑c.fst % 16)) * |wv (QW r) c| * ‖xv (lf a) (QX r) c‖ ^ 2)
  exact sum_induction _ _ (fun _ _ => .add) .zero fun α _ => (Sos.lin (LinearMap.proj α ∘ₗ (xv_lin _).mk' _).isLinear).mul (by positivity)
def qv := qc 1
lemma qv_eq (σ r) : qv σ r = if QY r < r then QC r * (if QW r = 1 then if QX r < r then qv σ (QX r) else 0 else ns |wv (QW r)| (xv σ (QX r))) + qv σ (QY r) else 0 := by
  rw [qv, qc]; simp only [Pi.one_apply, Nat.cast_one, one_mul]; /-> ⊢ (if QY r < r then (QC r * if QW r = 1 then if QX r < r then qc 1 σ (QX r) else 0 else ns (fun α => |wv (QW r) α|) (xv σ (QX r))) + qc 1 σ (QY r) else 0) = if QY r < r then (QC r * if QW r = 1 then if QX r < r then qc 1 σ (QX r) else 0 else ns |wv (QW r)| (xv σ (QX r))) + qc 1 σ (QY r) else 0 -/ rfl
lemma qv_sum (σ r) : qv σ r = ∑ c ∈ range 16, qc (Pi.single c 1) σ r := by
  induction' r using Nat.strong_induction_on with r ih
  --> ih : ∀ m < r, qv σ m = ∑ c ∈ range 16, qc (Pi.single c 1) σ m
  rw [qv_eq]; unfold qc; split_ifs <;> simp [sum_add_distrib, ← Finset.mul_sum, *]
  --> h✝¹ : QY r < r;  h✝ : ¬QW r = 1
  --> ⊢ ns |wv (QW r)| (xv σ (QX r)) = ∑ i ∈ range 16, ns (fun α => ↑(Pi.single i 1 (RN (QX r) ↑α.fst % 16)) * |wv (QW r) α|) (xv σ (QX r)) ∨ QC r = 0
  simp [ns, sum_comm (s := range 16), Pi.single_apply, Nat.mod_lt]
lemma sig_eq {d n} (h : n < 16 ∨ t < 6) : sig t d n = lf (prb t d) n := by ext; /-> x✝ : I  ⊢ sig t d n x✝ = lf (prb t d) n x✝ -/ simp [sig, h, lf, prb, PRB, PRN]
lemma TE_nn (G : FR) (ht : t < 12) : 0 ≤ TE t := by
  simpa [trq] using many G ht (fun _ => .zero) fun _ _ c _ => by simpa using (G.1.2.2.2.2.2.1.2 (16 * t + c) (by omega)).2.1

theorem frob (G : FR) (ht : t < 6) : trq (fun ω => qv (lf ω) (TR t)) ≤ TE t := by
  have h : t < 12 := by omega
  simp only [trq, qv_sum]; rw [sum_comm]
  --> ⊢ ∑ y ∈ range 16, ∑ x, qc (Pi.single y 1) (lf (Pi.single x 1)) (TR t) ≤ TE t
  exact many G h (fun _ => qv_sos G.1 _ _ (G.1.2.2.2.2.2.1.1 t h).1) fun d p => by simpa only [ht, if_true, show ∀ d, sig t d = lf (prb t d) from fun d => funext fun _ => sig_eq (.inr ht)] using passes G.1 p h

theorem test (G : FR) (h6 : ¬t < 6) (ht : t < 12) {q} (h : Sos q) (k : ∀ ω σ, (∀ n < 16, σ n = lf ω n) → q ω ≤ qv σ (TR t)) : trq q ≤ TE t := by
  refine le_of_eq_of_le ?_ (many G ht (q := fun c => if c = 0 then q else 0) (fun _ => by split; exacts [h, .zero]) fun d p c g => ?_)
  --> ⊢ trq q = ∑ c ∈ range 16, trq (if c = 0 then q else 0)
  · simp [apply_ite trq]; /-> ⊢ trq q = ∑ x ∈ range 16, if x = 0 then trq q else trq 0 -/ simp [trq]
  --> d : Draw;  p : Passes d;  c : ℕ;  g : c < 16
  --> ⊢ ∑ i ∈ range (TN (16 * t + c)), (if c = 0 then q else 0) (prb t (part (part d c) i)) ≤ TV (16 * t + c)
  obtain ⟨a, b, -⟩ := G.1.2.2.2.2.2.1.2 (16 * t + c) (by omega)
  --> a : 16 * t + c < 96 ∨ TN (16 * t + c) = 1;  b : 0 ≤ TV (16 * t + c)
  split_ifs with z; swap; /-> z : ¬c = 0  ⊢ ∑ x ∈ range (TN (16 * t + c)), 0 (prb t (part (part d c) x)) ≤ TV (16 * t + c) -/ simpa
  --> z : c = 0  ⊢ ∑ x ∈ range (TN (16 * t + c)), q (prb t (part (part d c) x)) ≤ TV (16 * t + c)
  grw [a.resolve_left (by omega), z, add_zero, ← (if_neg h6).mp (passes G.1 p ht), ← qv_sum, sum_range_one]
  --> ⊢ q (prb t (part (part d 0) 0)) ≤ qv (sig t (part (part d 0) 0)) (TR t)
  exact k _ _ fun _ h => sig_eq (.inl h)

theorem posd {κ : Type} [Fintype κ] [DecidableEq κ] (G : FR) (h6 : ¬t < 6) (ht : t < 12) {e : κ → Fin 16 × I} (he : e.Injective) {M : Sq κ} (hM : Mᴴ = M)
    (hc : TE t < c) (h : ∀ u (l : ℝ), l ≤ 0 → u ᵥ* M = l • u → ns 1 u = 1 → ∀ σ, c * ‖u ⬝ᵥ fun k => σ (e k).1 (e k).2‖ ^ 2 ≤ qv σ (TR t))
    (x) (hx : x ≠ 0) : 0 < nq M x := by
  replace hM : M.IsHermitian := hM
  open ComplexOrder in refine (hM.posDef_iff_eigenvalues_pos.2 fun i => not_le.1 fun l => ?_).re_dotProduct_pos hx
  --> i : κ;  l : hM.eigenvalues i ≤ 0  ⊢ False
  have n : ns 1 (star ⇑(hM.eigenvectorBasis i)) = 1 := by simp [ns, ← EuclideanSpace.norm_sq_eq]
  replace h := h _ _ l (by simpa [star_mulVec, hM.eq] using congrArg star (hM.mulVec_eigenvectorBasis i)) n
  --> h : ∀ (σ : ℕ → I → ℂ), c * ‖star (hM.eigenvectorBasis i).ofLp ⬝ᵥ fun k => σ (↑(e k).1) (e k).2‖ ^ 2 ≤ qv σ (TR t)
  generalize star ⇑(hM.eigenvectorBasis i) = u at h n
  --> u : (i : κ) → (fun x => ℂ) i
  --> h : ∀ (σ : ℕ → I → ℂ), c * ‖u ⬝ᵥ fun k => σ (↑(e k).1) (e k).2‖ ^ 2 ≤ qv σ (TR t);  n : ns 1 u = 1
  have e0 := TE_nn G ht
  --> e0 : 0 ≤ TE t
  have := test G h6 ht ((Sos.lin (f := fun ω => u ⬝ᵥ fun k => ω (e k)) ⟨by simp [dotProduct, mul_add, sum_add_distrib],
    by simp [dotProduct, Finset.mul_sum, mul_left_comm]⟩).mul (e0.trans_lt hc).le) fun ω σ g => by simpa [g, lf] using h σ
  --> this : (trq fun ω => c * ‖u ⬝ᵥ fun k => ↑(ω (e k))‖ ^ 2) ≤ TE t
  rw [trq, ← Finset.mul_sum, ← Fintype.sum_of_injective e he (‖u ·‖ ^ 2)] at this
  --> this : c * ∑ i, ‖u i‖ ^ 2 ≤ TE t
  · simp [ns] at n; rw [n] at this; /-> this : c * 1 ≤ TE t;  n : ∑ x, ‖u x‖ ^ 2 = 1 -/ linarith
  --> this : c * ∑ i, ‖u ⬝ᵥ fun k => ↑(Pi.single i 1 (e k))‖ ^ 2 ≤ TE t
  --> ⊢ ∀ i ∉ Set.range e, ‖u ⬝ᵥ fun k => ↑(Pi.single i 1 (e k))‖ ^ 2 = 0
  · simp +contextual [Pi.single_apply]
  --> this : c * ∑ i, ‖u ⬝ᵥ fun k => ↑(Pi.single i 1 (e k))‖ ^ 2 ≤ TE t
  --> ⊢ ∀ (i : κ), ‖u i‖ ^ 2 = ‖u ⬝ᵥ fun k => ↑(Pi.single (e i) 1 (e k))‖ ^ 2
  · simp [Pi.single_apply, he.eq_iff, dotProduct, apply_ite Complex.ofReal]

end
end SA
end

section -- S.NV


attribute [irreducible] Numerics.«RAY»
attribute [irreducible] Numerics.«ERR»
def FV : Prop :=
  ((∀ «t» : ℕ, «t» < (12 : ℕ) → (((Numerics.«TR» «t») = (Numerics.«TOP» «t»)) ∧ (((Numerics.«TR» «t») < (65535 : ℕ)) ∧ (((Nat.cast ((Numerics.«TI» «t») + (1 : ℕ)) : ℝ) * (Numerics.«TE» «t»)) < (1 : ℝ))))) ∧ ((Numerics.«TE» (5 : ℕ)) = (0 : ℝ))) ∧
  (∀ «w» : ℕ, «w» < (43 : ℕ) → (∀ … (the rest restates the numerics in Lean)

end

section -- S.Ops



/-! The matrices that the program stores. -/
namespace SA
noncomputable section
open Finset Matrix Numerics

def dgs (s : ℕ) : P := (PB s, PF s)
instance : Gd I := ⟨(dgs ·.1), (·.1.1 % 2 = 1)⟩
def ee (k : Bool) : I := ⟨⟨3 * k.toNat, by cases k <;> simp⟩, 0, by simp [DIM, NBK]⟩
@[simp] lemma fg_ee (k) : fg (ee k) = k := by cases k <;> rfl
lemma eq_ee (α : I) (k) : α = ee k ↔ α.1.1 = 3 * k.toNat ∧ α.2.1 = 0 := by
  refine ⟨by rintro rfl; simp [ee], ?_⟩; obtain ⟨⟨s, _⟩, i, _⟩ := α; rintro ⟨⟨⟩, ⟨⟩⟩; /-> isLt✝¹ : Nat.mul 3 k.toNat < 32;  isLt✝ : 0 < DIM ↑⟨Nat.mul 3 k.toNat, isLt✝¹⟩  ⊢ ⟨⟨Nat.mul 3 k.toNat, isLt✝¹⟩, ⟨0, isLt✝⟩⟩ = ee k -/ rfl
def Dw (w : ℕ) : Sq I := di (wv w)
def Fn (o a : ℕ) : Sq I := if a = 1 then (2 : ℝ) • (Op (o + 2) - Op o) else Op (o + 2 * a)
abbrev Fa (o : ℕ) (a : L) := Fn o a
def Ro (o : ℕ) : Mx I (L × I) := rwm fun a => mu z0 a • Fn o a
def Co (o : ℕ) : Mx (L × I) I := clm fun a => Dw (a / 3) * Fn o a
lemma Op_Fn (o) : Op (o + 2) = Fn o 0 + (2⁻¹ : ℝ) • Fn o 1 ∧ Op (o + 4) = Fn o 2 ∧ Op (o + 6) = Fn o 3 ∧ Op o = Fn o 0 := by simp [Fn]
@[simp] lemma Op0 : Op 0 = 1 := (rfl)
@[simp] lemma wv0 : wv 0 = 1 := (rfl)
lemma wv2 : wv 2 = tv ee := by ext α; simp only [tv, eq_ee, fg, (by decide : ∀ s : Fin 32, s.1 = 3 * (decide (s.1 % 2 = 1)).toNat ↔ s.1 = 0 ∨ s.1 = 3)]; /-> α : I  ⊢ wv 2 α = if (↑α.fst = 0 ∨ ↑α.fst = 3) ∧ ↑α.snd = 0 then 1 else 0 -/ simp [wv, WT, TRV, and_comm]
lemma wv3 : wv 3 = 1 - wv 2 := rfl
lemma wv6 (α) : wv 6 α = (if fg α then 0 else 1) ∧ wv 7 α = if fg α then 1 else 0 := by simp [wv, WT, fg]; /-> ⊢ ((if 0 = ↑α.fst % 2 then 1 else 0) = if ↑α.fst % 2 = 1 then 0 else 1) ∧ (if 1 = ↑α.fst % 2 then 1 else 0) = if ↑α.fst % 2 = 1 then 1 else 0 -/ grind
lemma wv_nn {w} (h : w ≠ 1) (g : w ≠ 5) (α) : 0 ≤ wv w α := by kp; simp only [wv, WT, h, if_false, TRV]; /-> left✝⁶ : 0 < z0;  left✝⁵ : 0 < keta;  left✝⁴ : 0 < kes;  left✝³ : 0 < klam;  left✝² : 1 ≤ tt;  left✝¹ : 1 ≤ ka;  left✝ : 1 ≤ kb;  right✝ : 1 ≤ CC  ⊢ (long) -/ rw [if_neg g] <;> split_ifs <;> first | positivity | simp
@[simp] lemma Dw0 : Dw 0 = 1 := di_one
lemma Dw3 : Dw 3 = 1 - Dw 2 := by simp [Dw, di, wv3, ← diagonal_one]
lemma Dw4 : Dw 4 = Dm (Dw 2) tt := by ext i j; by_cases h : i = j <;> simp [Dw, di, Dm, diagonal, one_apply, h, wv, WT, TRV]; /-> i j : I;  h : i = j  ⊢ ↑(if ↑j.snd = 0 ∧ (¬j.fst = 0 → ↑j.fst = 3) then 1 else tt) = ↑(if ↑j.snd = 0 ∧ (j.fst = 0 ∨ ↑j.fst = 3) then 1 else 0) + ↑tt * (1 - ↑(if ↑j.snd = 0 ∧ (j.fst = 0 ∨ ↑j.fst = 3) then 1 else 0)) -/ split_ifs <;> simp <;> tauto
lemma Dw2 : Dw 2 = em ee * (em ee)ᵀ := by rw [(em_em fg_ee).2, Dw, wv2]
@[simp] lemma Dw_T (w) : (Dw w)ᵀ = Dw w ∧ (Dw w)ᴴ = Dw w := by simp [Dw]
lemma dz_eq {g} (c : ℤ) (w) (h : ∀ s < 32, (w < 2 ∨ w = 5) ∧ g (dgs s + dg (decide (s % 2 = 1))) =
    c * if w = 0 then 1 else if w = 1 then 2 * (PF s : ℤ) - 1 else 1 - 2 * ((PB s + s + PF s) % 2 : ℕ)) : dz g = (c : ℝ) • Dw w := by
  rw [Dw, di, ← diagonal_smul, dz]; congr! with α
  --> α : I  ⊢ ↑(g (ig α)) = (↑c • fun i => ↑(wv w i)) α
  obtain ⟨k, h⟩ := h _ α.1.2
  --> k : w < 2 ∨ w = 5
  --> h : g (dgs ↑α.fst + dg (decide (↑α.fst % 2 = 1))) = c * if w = 0 then 1 else if w = 1 then 2 * ↑(PF ↑α.fst) - 1 else 1 - 2 * ↑((PB ↑α.fst + ↑α.fst + PF ↑α.fst) % 2)
  refine (congrArg Int.cast h).trans ?_
  --> ⊢ ↑(c * if w = 0 then 1 else if w = 1 then 2 * ↑(PF ↑α.fst) - 1 else 1 - 2 * ↑((PB ↑α.fst + ↑α.fst + PF ↑α.fst) % 2)) = (↑c • fun i => ↑(wv w i)) α
  obtain rfl | rfl | rfl : w = 0 ∨ w = 1 ∨ w = 5 := by omega
  --> ⊢ ↑(c * if 0 = 0 then 1 else if 0 = 1 then 2 * ↑(PF ↑α.fst) - 1 else …) = (↑c • fun i => ↑(wv 0 i)) α
  all_goals simp only [Pi.smul_apply, wv, WT]; generalize (_ + _ : ℕ) % 2 = n; simp
@[simp] lemma cu_eq (a : L) : cu a = Dw (a / 3) := (dz_eq 1 (a / 3) (by decide +kernel +revert)).trans (by simp)
@[simp] lemma Dw1 (x) : Dw 1 *ᵥ Dw 1 *ᵥ x = x := by
  simp [← show _ = Dw 1 from cu_eq 3, cu, dz, ← Int.cast_mul, (by decide : ∀ p, cup p 3 * cup p 3 = 1), -cu_eq]
lemma dz_gate (v a b u) : dz (gate · v a b u) = if lok v.1 a.1 b.1 u.1 ≠ 0 then if b = 3 ∧ u = 3 then -Dw 1 else if v = 3 ∧ a = 3 then Dw 1 else 1 else 0 := by
  simp only [(by decide +kernel : ∀ v a b u p, gate p v a b u = if lok v.1 a.1 b.1 u.1 ≠ 0 then if b = 3 ∧ u = 3 then -cup p 3 else if v = 3 ∧ a = 3 then cup p 3 else 1 else 0),
    ← show _ = Dw 1 from cu_eq 3, cu]
  --> ⊢ (dz fun x => if lok ↑v ↑a ↑b ↑u ≠ 0 then if b = 3 ∧ u = 3 then -cup x 3 else if v = 3 ∧ a = 3 then cup x 3 else 1 else 0) = if lok ↑v ↑a ↑b ↑u ≠ 0 then if b = 3 ∧ u = 3 then -dz fun x => cup x 3 else if v = 3 ∧ a = 3 then dz fun x => cup x 3 else 1 else 0
  split_ifs <;> simp [dz]
lemma up_eq (X : Sq I) : up X = Dw 6 * X * Dw 6 + Dw 7 * X * Dw 7 := by
  ext i j; simp [up_apply, Dw, di, wv6]; /-> i j : I  ⊢ (if fg i = fg j then X i j else 0) = ↑(if fg i = true then 0 else 1) * X i j * ↑(if fg j = true then 0 else 1) + ↑(if fg i = true then 1 else 0) * X i j * ↑(if fg j = true then 1 else 0) -/ cases fg i <;> cases fg j <;> simp
lemma gr_ee : Gr 0 (em ee) ∧ Gr 0 (em ee)ᵀ ∧ up (em ee) = em ee ∧ up (em ee)ᵀ = (em ee)ᵀ ∧ (em ee)ᵀ * em ee = 1 := by
  have this (k) : dg (ee k) = dg k := by cases k <;> rfl
  refine ⟨fun i j => ?_, fun i j => ?_, ext fun i j => ?_, ext fun i j => ?_, (em_em fg_ee).1⟩ <;> simp +contextual [em, up_apply, this] <;> grind [fg_ee, show ∀ k : Bool, fg k = k from fun _ => rfl]

class Okay : Prop where
  p : FR
  v : FV
  z : 0 < ZZ0
variable [H : Okay] {o p : ℕ}
@[simp] lemma ZZ0_eq : ZZ0 = z0 := by simp [z0, bound, Real.exp_log H.z]
@[simp] lemma MU_eq (a : L) : MU a = mu z0 a := by rw [MU, ZZ0_eq]; /-> ⊢ (if ↑a = 0 then 1 else if ↑a = 1 then 1 / 2 else z0) = mu z0 a -/ fin_cases a <;> rfl
@[simp] lemma Op_H : (Op o)ᴴ = (Op o)ᵀ := by unfold Op; split_ifs; simp; ext; /-> h✝ : ¬o = 0;  i✝ j✝ : I  ⊢ (of fun α β => ↑(OS o ↑α.fst * ent o α β))ᴴ i✝ j✝ = (of fun α β => ↑(OS o ↑α.fst * ent o α β))ᵀ i✝ j✝ -/ simp
lemma row_ne (g : o < 68) {α β} (h : ent o α β ≠ 0) : ∃ f < 2, SEC o α.1 f = β.1 ∧ HI (RW (RID o α.1 α.2 + f)) ≠ 0 := by
  have := mt (vl0 · _) h
  --> this : ¬HI (WIN o ↑α.fst ↑α.snd ↑β.fst) = 0
  obtain ⟨f, a, k, e⟩ := (win_eq ..).resolve_left this
  --> f : ℕ;  a : f < 2;  k : WIN o ↑α.fst ↑α.snd ↑β.fst = RW (RID o ↑α.fst ↑α.snd + f)
  --> e : SEC o (↑α.fst) f = ↑β.fst
  exact ⟨f, a, e, k ▸ this⟩
@[simp] lemma Op_T (h : 1 < o) (g : o < 68) : (Op o)ᵀ = Op (o + 1 - o % 2 * 2) := by
  rw [Op, Op, if_neg (by omega), if_neg (by omega)]; ext β α; simp [ent_T H.p.1 g, or_iff_not_imp_right]; intro k
  --> β α : I;  k : ¬ent o α β = 0  ⊢ OS o ↑α.fst = OS (o + 1 - o % 2 * 2) ↑β.fst
  obtain ⟨f, a, e, k⟩ := row_ne g k
  --> f : ℕ;  a : f < 2;  e : SEC o (↑α.fst) f = ↑β.fst;  k : HI (RW (RID o ↑α.fst ↑α.snd + f)) ≠ 0
  rw [← e, ((ite1.1 (row_ok H.p.1 g α a)).2.2.resolve_left k).1]
@[simp] lemma Fn_H : (Fn o p)ᴴ = (Fn o p)ᵀ := by unfold Fn; /-> ⊢ (if p = 1 then 2 • (Op (o + 2) - Op o) else Op (o + 2 * p))ᴴ = (if p = 1 then 2 • (Op (o + 2) - Op o) else Op (o + 2 * p))ᵀ -/ split_ifs <;> simp
@[simp] lemma Fn_T (h : 1 < o) (g : o < 42) (k : p < 4) : (Fn o p)ᵀ = Fn (o + 1 - o % 2 * 2) p := by
  have (p) (k : p < 4) : (Op (o + 2 * p))ᵀ = Op (o + 1 - o % 2 * 2 + 2 * p) := by rw [Op_T]; congr 1; /-> ⊢ o + 2 * p + 1 - (o + 2 * p) % 2 * 2 = o + 1 - o % 2 * 2 + 2 * p -/ all_goals omega
  unfold Fn; split_ifs
  --> h✝ : p = 1  ⊢ (2 • (Op (o + 2) - Op o))ᵀ = 2 • (Op (o + 1 - o % 2 * 2 + 2) - Op (o + 1 - o % 2 * 2))
  exacts [congr((2 : ℝ) • ($(this 1 (by simp)) - $(this 0 (by simp)))), this p k]
lemma Op_ne {α β} (h : Op o α β ≠ 0) (g : 1 < o ∧ o < 45 ∧ o % 2 = 0) :
    dg α = (if 40 < o then 1 else pa (.ofNat 4 (o / 2 + 3))) + dg β ∧ (fg α = fg β ∨ o < 42 ∧ (fg β = false ∨ 24 < o)) := by
  rw [Op, if_neg (by omega)] at h
  --> h : of (fun α β => ↑(OS o ↑α.fst * ent o α β)) α β ≠ 0
  obtain ⟨f, a, e, k⟩ := @row_ne _ o (by omega) α β fun k => by simp [k] at h
  --> f : ℕ;  a : f < 2;  e : SEC o (↑α.fst) f = ↑β.fst;  k : HI (RW (RID o ↑α.fst ↑α.snd + f)) ≠ 0
  obtain ⟨x, y⟩ := (((ite1.1 (row_ok H.p.1 (o := o) (by omega) α a)).2.2.resolve_left k).2.resolve_left (by omega)).resolve_left (by omega)
  --> x : SUP (if 40 < o ∨ o % 8 = 6 then 1 else 0) (if 40 < o ∨ o % 8 = 0 then 1 else 0) (↑α.fst) (SEC o (↑α.fst) f) = 1
  --> y : f = ↑α.fst % 2 ∨ o < 42 ∧ (f = 0 ∨ 24 < o)
  rw [e] at x; rw [SEC] at e
  --> e : TG o ↑α.fst % 16 * 2 + f = ↑β.fst
  --> x : SUP (if 40 < o ∨ o % 8 = 6 then 1 else 0) (if 40 < o ∨ o % 8 = 0 then 1 else 0) ↑α.fst ↑β.fst = 1
  refine ⟨?_, by simp [fg]; /-> ⊢ (↑α.fst % 2 = 1 ↔ ↑β.fst % 2 = 1) ∨ o < 42 ∧ (↑β.fst % 2 = 0 ∨ 24 < o) -/ omega⟩
  --> ⊢ dg α = (if 40 < o then 1 else pa (Fin.ofNat 4 (o / 2 + 3))) + dg β
  simp only [dg, dgs, ite1.1 x, ZMod.natCast_mod, Nat.cast_add, ← Prod.mk_add_mk, add_left_inj]
  --> ⊢ (↑(if 40 < o ∨ o % 8 = 6 then 1 else 0), ↑(if 40 < o ∨ o % 8 = 0 then 1 else 0)) = if 40 < o then 1 else pa (Fin.ofNat 4 (o / 2 + 3))
  obtain ⟨-, a, b⟩ := g; clear * - a b; /-> a : o < 45;  b : o % 2 = 0 -/ decide +kernel +revert
lemma gr_F (a : L) (h : o = 2 ∨ o = 10 ∨ o = 18) : Gr (pa a) (Fn o a) := by
  have (a : L) : Gr (pa a) (Op (o + 2 * a)) := fun α β k => (Op_ne k (by omega)).imp (fun e => by
    --> α β : I;  k : Op (o + 2 * ↑a) α β ≠ 0
    --> e : dg α = (if 40 < o + 2 * ↑a then 1 else pa (Fin.ofNat 4 ((o + 2 * ↑a) / 2 + 3))) + dg β
    --> ⊢ dg α = pa a + dg β
    rwa [if_neg (by omega), show Fin.ofNat 4 _ = a by ext; rw [Fin.val_ofNat]; omega] at e) (by rintro (g | ⟨-, g | g⟩) <;> first | omega | simp [g])
  fin_cases a; /-> ⊢ Gr (pa ((fun i => i) ⟨0, ⋯⟩)) (Fn o ↑((fun i => i) ⟨0, ⋯⟩)) -/ exacts [this 0, ((this 1).sub (this 0)).smul (2 : ℝ) , this 2, this 3]
lemma gr_Z (e : Bool) : Hg 1 (Op (42 + 2 * e.toNat)) := fun g => by
  --> ⊢ dz g * Op (42 + 2 * e.toNat) = Op (42 + 2 * e.toNat) * dz fun p => g (1 + p)
  ext i j; simp [dz, mul_comm]
  --> i j : I  ⊢ g (ig i) = g (1 + ig j) ∨ Op (42 + e.toNat * 2) i j = 0
  refine or_iff_not_imp_right.2 fun k => ?_
  --> k : ¬Op (42 + e.toNat * 2) i j = 0  ⊢ g (ig i) = g (1 + ig j)
  have : dg i = 1 + dg j ∧ fg i = fg j := by cases e <;> simpa using Op_ne k (by simp)
  simp only [ig, this, add_assoc]
lemma gr_A (a : L) : Gr (pa a) (Fn 2 a) := gr_F a (.inl rfl)
lemma A_sg (k : p < 4) (x) : Fn 2 p *ᵥ Dw 1 *ᵥ x = (if p = 3 then -1 else 1 : ℝ) • Dw 1 *ᵥ Fn 2 p *ᵥ x ∧
    Fn 3 p *ᵥ Dw 1 *ᵥ x = (if p = 3 then -1 else 1 : ℝ) • Dw 1 *ᵥ Fn 3 p *ᵥ x := by
  have : Fn 2 p * cu 3 = (if p = 3 then -1 else 1 : ℝ) • (cu 3 * Fn 2 p) := by
    ext i j; simp only [cu, dz, Matrix.smul_apply, mul_diagonal, diagonal_mul, cup, ig2]
    --> i j : I
    --> ⊢ Fn 2 p i j * ↑(if True then -sg (dg j).2 else 1) = (if p = 3 then -1 else 1) • (↑(if True then -sg (dg i).2 else 1) * Fn 2 p i j)
    by_cases h : Fn 2 p i j = 0; /-> h : Fn 2 p i j = 0 -/ simp [h]
    --> h : ¬Fn 2 p i j = 0
    rw [(gr_A ⟨p, k⟩ i j h).1, (by decide : ∀ a p, sg (pa a + p).2 = if a.1 = 3 then -sg p.2 else sg p.2)]
    --> ⊢ … = (if p = 3 then -1 else 1) • (↑(if True then -if ↑⟨p, k⟩ = 3 then -sg (dg j).2 else sg (dg j).2 else 1) * Fn 2 p i j)
    split_ifs <;> simp [mul_comm]
  have t := congr($thisᵀ)
  --> t : (Fn 2 p * cu 3)ᵀ = ((if p = 3 then -1 else 1) • (cu 3 * Fn 2 p))ᵀ
  split_ifs at * <;> simp [k] at this t <;> simp [this, t, neg_mulVec]
lemma PM_eq (α β : I) (h : 1 < o ∧ o < 68 ∧ 1 < p ∧ p < 68 ∧ p % 2 = 0) : PM o p α.1 α.2 β.1 β.2 = (Op o * Op p) α β := by
  have := Op_T h.2.2.1 h.2.2.2.1; simp only [h, zero_mul, tsub_zero] at this
  --> this : (Op p)ᵀ = Op (p + 1)
  rw [← transpose_transpose (Op p), this, PM, MM_eq H.p.1 h.2.1 (by omega), Op, Op, if_neg (by omega), if_neg (by omega)]
  --> ⊢ ↑(OS o ↑α.fst * OS (p + 1) ↑β.fst * ∑ β_1, ent o α β_1 * ent (p + 1) β β_1) = ((of fun α β => ↑(OS o ↑α.fst * ent o α β)) * (of fun α β => ↑(OS (p + 1) ↑α.fst * ent (p + 1) α β))ᵀ) α β
  simp [mul_sum, this, mul_apply]; scongr _ _; /-> a✝ : x✝ ∈ univ  ⊢ ↑(OS o ↑α.fst) * ↑(OS (p + 1) ↑β.fst) * (↑(ent o α x✝) * ↑(ent (p + 1) β x✝)) = ↑(OS o ↑α.fst) * ↑(ent o α x✝) * (↑(OS (p + 1) ↑β.fst) * ↑(ent (p + 1) β x✝)) -/ ring
lemma EN_eq (k l : Bool) (h : o ≠ 0) : Op o (ee k) (ee l) = EN o (3 * k.toNat) (3 * l.toNat) := by rw [Op, if_neg h, of_apply, ent, vl, sB_eq PL_ne]; /-> ⊢ ↑(OS o ↑(ee k).fst * ∑ l_1 ∈ range (HI (WIN o ↑(ee k).fst ↑(ee k).snd ↑(ee l).fst) - LO (WIN o ↑(ee k).fst ↑(ee k).snd ↑(ee l).fst)), dr MW 0 (PL (WIN o ↑(ee k).fst ↑(ee k).snd ↑(ee l).fst) (LO (WIN o ↑(ee k).fst ↑(ee k).snd ↑(ee l).fst) + l_1)) ↑(ee l).snd * BP (LO (WIN o ↑(ee k).fst ↑(ee k).snd ↑(ee l).fst) + l_1)) = ↑(EN o (3 * k.toNat) (3 * l.toNat)) -/ rfl
lemma Dw_mul (w) (X : Sq I) (i j) : (Dw w * X) i j = wv w i * X i j := by simp [Dw, di]
lemma NZ_eq {α : I} (h : o ≠ 0) (k : NZ o α.1 α.2 = 0) (β) : Op o α β = 0 := by
  simp [NZ] at k
  --> k : HI (RW (RID o ↑α.fst ↑α.snd)) = 0 ∧ HI (RW (RID o ↑α.fst ↑α.snd + 1)) = 0
  obtain e | ⟨f, a, e, -⟩ := win_eq o α.1 α.2 β.1 <;> simp [Op, h, ent, e, vl0]
  --> f : ℕ;  a : f < 2;  e : WIN o ↑α.fst ↑α.snd ↑β.fst = RW (RID o ↑α.fst ↑α.snd + f)
  --> ⊢ OS o ↑α.fst = 0 ∨ vl MW 0 (RW (RID o ↑α.fst ↑α.snd + f)) ↑β.snd = 0
  interval_cases f <;> simp [vl0, k]
lemma QP_eq (α β : I) (h : o = 18 ∧ p = 10 ∨ o = 34 ∧ p = 26) : QP o p α.1 α.2 β.1 β.2 = (Ro o * Co p) α β := by
  have : Op (o + 6) * cu 3 = -(cu 3 * Op (o + 6)) := by
    ext i j; simp only [cu, dz, Matrix.neg_apply, mul_diagonal, diagonal_mul, cup, ig2]
    --> i j : I
    --> ⊢ Op (o + 6) i j * ↑(if True then -sg (dg j).2 else 1) = -(↑(if True then -sg (dg i).2 else 1) * Op (o + 6) i j)
    by_cases k : Op (o + 6) i j = 0; /-> k : Op (o + 6) i j = 0 -/ simp [k]
    --> k : ¬Op (o + 6) i j = 0
    rw [(Op_ne k (by omega)).1, if_neg (c := 40 < _) (by omega), show Fin.ofNat 4 _ = 3 by ext; rw [Fin.val_ofNat]; omega, (by decide : ∀ p, sg (pa 3 + p).2 = -sg p.2)]
    --> ⊢ … = -(↑(if True then - -sg (dg j).2 else 1) * Op (o + 6) i j)
    simp [mul_comm]
  simp only [QP, ← wv.eq_1]; push_cast; simp (disch := omega) only [PM_eq]
  --> ⊢ 3 * (Op (o + 0) * Op (p + 0)) α β + 2 * ((Op (o + 2) * Op (p + 2)) α β - (Op (o + 0) * Op (p + 2)) α β - (Op (o + 2) * Op (p + 0)) α β) + ↑ZZ0 * ((Op (o + 4) * Op (p + 4)) α β - ↑(wv 1 α) * (Op (o + 6) * Op (p + 6)) α β) = (Ro o * Co p) α β
  simp at this; mxs [Ro, Co, rw_cl, Fin.sum_univ_four, Fn, this, mu]; simp [mul_assoc, Dw_mul]; /-> this : Op (o + 6) * Dw 1 = -(Dw 1 * Op (o + 6))  ⊢ 3 * (Op o * Op p) α β + 2 * ((Op (o + 2) * Op (p + 2)) α β - (Op o * Op (p + 2)) α β - (Op (o + 2) * Op p) α β) + ↑z0 * … = (Op o * Op p) α β + 2 * ((Op (o + 2) * Op (p + 2)) α β - (Op o * Op (p + 2)) α β - ((Op (o + 2) * Op p) α β - (Op o * Op p) α β)) + ↑z0 * (Op (o + 4) * Op (p + 4)) α β + -(↑z0 * (↑(wv 1 α) * (Op (o + 6) * Op (p + 6)) α β)) -/ ring
def mi (α : I) : I := ⟨⟨MS α.1, Nat.mod_lt _ (by simp)⟩, α.2, α.2.2.trans_eq (by dsimp only [DIM, NBK, MS]; congr 3; /-> ⊢ min (↑α.fst) ((35 - ↑α.fst) % 32) = min ((35 - ↑α.fst) % 32) ((35 - (35 - ↑α.fst) % 32) % 32) -/ omega)⟩
@[simp] lemma MS_MS : ∀ s : Fin 32, MS (MS s) = s := by decide
@[simp] lemma mi_mi (α) : mi (mi α) = α := Sigma.ext (by simp [mi]) ((Fin.heq_ext_iff (by simp [mi])).2 rfl)
def mie := Function.Involutive.toPerm mi mi_mi
def mia := reindexAlgEquiv ℝ ℂ mie
lemma mia_eq (A i j) : mia A i j = A (mi i) (mi j) := rfl
def Okay.mir := H.v.2.2.2.2.2.2.2.2.2.1
lemma ent_mi (h : o < 68 ∧ MO o ≠ 0) (α β) : ent (MO o) α β = ent o (mi α) (mi β) := by
  simpa [mi] using! congr(vl MW 0 $(((H.mir.1 o h.1 _ (mi α).1.2 _ (mi α).2.2).resolve_left h.2).2 _ (mi β).1.2) β.2)
lemma Op_mi (h : o < 68) (g : MO o ≠ 0) (k : 1 < o ∧ (o < 10 ∨ 59 < o)) : mia (Op o) = Op (MO o) := by
  ext α β; rw [Op, Op, if_neg g, if_neg (by omega), mia_eq, of_apply, ← ((H.mir.1 o h _ (mi α).1.2 _ (mi α).2.2).resolve_left g).1.resolve_left (by omega), ← ent_mi ⟨h, g⟩]; /-> α β : I  ⊢ ↑(OS (MO o) (MS ↑(mi α).fst) * ent (MO o) α β) = of (fun α β => ↑(OS (MO o) ↑α.fst * ent (MO o) α β)) α β -/ simp [mi]
lemma Dw_mi : mia (Dw 2) = Dw 2 ∧ mia (Dw 4) = Dw 4 ∧ mia (Dw 9) = Dw 8 ∧ mia (Dw 11) = Dw 10 := by
  have a (α) := H.mir.2 _ (mi α).1.2 _ (mi α).2.2
  --> a : ∀ (α : I), WT 8 (MS ↑(mi α).fst) ↑(mi α).snd = WT 9 ↑(mi α).fst ↑(mi α).snd ∧ WT 10 (MS ↑(mi α).fst) ↑(mi α).snd = WT 11 ↑(mi α).fst ↑(mi α).snd
  have b (s : Fin 32) (i) : TRV (MS s) i = TRV s i := if_congr (by unfold MS; omega) rfl rfl
  simp only [mi, MS_MS] at a
  --> a : ∀ (α : I), WT 8 ↑α.fst ↑α.snd = WT 9 (MS ↑α.fst) ↑α.snd ∧ WT 10 ↑α.fst ↑α.snd = WT 11 (MS ↑α.fst) ↑α.snd
  simp [mia, Dw, di, show ∀ a, mie.symm a = mi a from fun _ => rfl, wv, mi, a]; /-> ⊢ (∀ (i : I), WT 2 (MS ↑i.fst) ↑((Equiv.symm mie) i).snd = WT 2 ↑i.fst ↑i.snd) ∧ (∀ (i : I), WT 4 (MS ↑i.fst) ↑((Equiv.symm mie) i).snd = WT 4 ↑i.fst ↑i.snd) ∧ (∀ (i : I), WT 9 (MS ↑i.fst) ↑((Equiv.symm mie) i).snd = WT 9 (MS ↑i.fst) ↑i.snd) ∧ ∀ (i : I), WT 11 (MS ↑i.fst) ↑((Equiv.symm mie) i).snd = WT 11 (MS ↑i.fst) ↑i.snd -/ simp [WT, b, show ∀ a, (mie.symm a).2.1 = a.2 from fun _ => rfl]
lemma pd2 (A : ℕ → Sq I) (h : mia (A 1) = A 0) (k : p < 2) (x) (g : ∀ x, 0 ≤ nq (A 1) x) : 0 ≤ nq (A p) x := by
  interval_cases p; swap; /-> k : 1 < 2  ⊢ 0 ≤ nq (A 1) x -/ apply g
  --> k : 0 < 2  ⊢ 0 ≤ nq (A 0) x
  rw [← h, nq, dp, mia, reindexAlgEquiv_apply, reindex_apply, submatrix_mulVec_equiv, dotProduct_comp_equiv_symm]; /-> ⊢ 0 ≤ (star x ∘ ⇑mie ⬝ᵥ A 1 *ᵥ x ∘ ⇑(Equiv.symm mie).symm).re -/ exact g (x ∘ mi)
def TRM (α β : I) := ∑ k ∈ range 4, ∑ x ∈ range 3, ∑ y ∈ range 3,
  CF0 k x y (wv 1 α) (wv 1 β) * PM (TO k x) (TQ k x - 1) α.1 α.2 β.1 β.2 * PM (MO (TO k y)) (MO (TQ k y) - 1) β.1 β.2 α.1 α.2
lemma TRR_eq : ∑ s ∈ range 32, ∑ b ∈ range (NBK s), TRR s b = ∑ α, ∑ β, TRM α β := by
  have d : ∀ k ∈ range 4, ∀ x ∈ range 3, letI f := fun o => o < 68 ∧ MO o ≠ 0 ∧ MO o < 68 ∧ o - 1 + 1 = o ∧ MO o - 1 + 1 = MO o; f (TO k x) ∧ f (TQ k x) := by decide
  let F (k x s i u j) := MM (TO k x) s i (TQ k x) (MS u) j
  let T (k s i u j) := ∑ x ∈ range 3, ∑ y ∈ range 3, CF k x y s u * F k x s i u j * F k y u j s i
  let w (b c : ℕ) : ℝ := if b < c then 0 else 1 / if b = c then 2 else 1
  trans ∑ s ∈ range 32, ∑ i ∈ range (DIM s), ∑ k ∈ range 4, ∑ u ∈ range 32, ∑ j ∈ range (DIM u), (T k s i u j + T k u j s i) * w (i / 16) (j / 16)
  --> ⊢ … = ∑ s ∈ range 32, ∑ i ∈ range (DIM s), ∑ k ∈ range 4, ∑ u ∈ range 32, ∑ j ∈ range (DIM u), (T k s i u j + T k u j s i) * w (i / 16) (j / 16)
  · scongr s hs; rw [DIM, sum_blk]; scongr b hb; rw [mem_range] at hs hb; rw [TRR, if_pos hb]; simp only [sum_comm (s := range 16)]
    --> s : ℕ;  hs : s < 32;  b : ℕ;  hb : b < NBK s
    --> ⊢ (∑ k ∈ range 4, ∑ u ∈ range 32, if TG (TO k 0) s % 16 ≠ TG (TQ k 0) (MS u) % 16 ∧ TG (TO k 1) s % 16 ≠ TG (TQ k 1) (MS u) % 16 ∧ TG (TO k 2) s % 16 ≠ TG (TQ k 2) (MS u) % 16 then 0 else TRS k s u b) = ∑ x ∈ range 4, ∑ x_1 ∈ range 32, ∑ y ∈ range (DIM x_1), ∑ x_2 ∈ range 16, (T x s (16 * b + x_2) x_1 y + T x x_1 y s (16 * b + x_2)) * w ((16 * b + x_2) / 16) (y / 16)
    scongr k hk; scongr u hu; split_ifs with h
    --> k : ℕ;  hk : k ∈ range 4;  u : ℕ;  hu : u ∈ range 32
    --> h : TG (TO k 0) s % 16 ≠ TG (TQ k 0) (MS u) % 16 ∧ TG (TO k 1) s % 16 ≠ TG (TQ k 1) (MS u) % 16 ∧ TG (TO k 2) s % 16 ≠ TG (TQ k 2) (MS u) % 16
    --> ⊢ 0 = ∑ y ∈ range (DIM u), ∑ x ∈ range 16, (T k s (16 * b + x) u y + T k u y s (16 * b + x)) * w ((16 * b + x) / 16) (y / 16)
    · symm; scongr j hj; scongr l hl; rw [mem_range] at hu hj hl
      --> hu : u < 32;  j : ℕ;  hj : j < DIM u;  l : ℕ;  hl : l < 16
      --> ⊢ (T k s (16 * b + l) u j + T k u j s (16 * b + l)) * w ((16 * b + l) / 16) (j / 16) = 0
      have (x) (hx : x ∈ range 3) : F k x s (16 * b + l) u j = 0 := by
        refine (MM_eq H.p.1 (d k hk x hx).1.1 (d k hk x hx).2.1 ⟨⟨s, hs⟩, 16 * b + l, by simp [DIM]; omega⟩ (mi ⟨⟨u, hu⟩, j, hj⟩)).trans ?_
        --> ⊢ ∑ β, ent (TO k x) ⟨⟨s, hs⟩, ⟨16 * b + l, ⋯⟩⟩ β * ent (TQ k x) (mi ⟨⟨u, hu⟩, ⟨j, hj⟩⟩) β = 0
        scongr β _; dsimp only [ent, mi]; unfold WIN; split_ifs <;> simp [vl0 (w := 0) rfl]
        --> β : I;  a✝ : β ∈ univ;  h✝¹ : TG (TO k x) s % 16 = ↑β.fst / 2
        --> h✝ : TG (TQ k x) (MS u) % 16 = ↑β.fst / 2
        --> ⊢ vl MW 0 (RW (RID (TO k x) s (16 * b + l) + ↑β.fst % 2)) ↑β.snd = 0 ∨ vl MW 0 (RW (RID (TQ k x) (MS u) j + ↑β.fst % 2)) ↑β.snd = 0
        clear d; simp at hx; /-> hx : x < 3 -/ interval_cases x <;> omega
      simp +contextual only [T, this]; /-> ⊢ (∑ x ∈ range 3, ∑ x_1 ∈ range 3, CF k x x_1 s u * 0 * F k x_1 u j s (16 * b + l) + ∑ x ∈ range 3, ∑ x_1 ∈ range 3, CF k x x_1 u s * F k x u j s (16 * b + l) * 0) * w ((16 * b + l) / 16) (j / 16) = 0 -/ simp
    --> k : ℕ;  hk : k ∈ range 4;  u : ℕ;  hu : u ∈ range 32
    --> h : ¬(TG (TO k 0) s % 16 ≠ TG (TQ k 0) (MS u) % 16 ∧ TG (TO k 1) s % 16 ≠ TG (TQ k 1) (MS u) % 16 ∧ TG (TO k 2) s % 16 ≠ TG (TQ k 2) (MS u) % 16)
    --> ⊢ TRS k s u b = ∑ y ∈ range (DIM u), ∑ x ∈ range 16, (T k s (16 * b + x) u y + T k u y s (16 * b + x)) * w ((16 * b + x) / 16) (y / 16)
    scongr j _; rw [sum_congr rfl (g := fun l => (T k s (16 * b + l) u j + T k u j s (16 * b + l)) * w b (j / 16)) (f := fun _ => _ * _) fun l h => by congr 2; simp at h; /-> j : ℕ;  a✝ : j ∈ range (DIM u);  l : ℕ;  h : l < 16  ⊢ (16 * b + l) / 16 = b -/ omega]
    --> j : ℕ;  a✝ : j ∈ range (DIM u)  ⊢ (long)
    simp only [w]; split; /-> h✝ : b < j / 16  ⊢ 0 = ∑ x ∈ range 16, (T k s (16 * b + x) u j + T k u j s (16 * b + x)) * 0 -/ simp
    --> h✝ : ¬b < j / 16  ⊢ (long)
    rw [sum_div]; scongr l _; simp only [T, F, sum_range_succ, sum_range_zero]; push_cast; /-> l : ℕ;  a✝ : l ∈ range 16  ⊢ (long) -/ ring
  --> ⊢ ∑ s ∈ range 32, ∑ i ∈ range (DIM s), ∑ k ∈ range 4, ∑ u ∈ range 32, ∑ j ∈ range (DIM u), (T k s i u j + T k u j s i) * w (i / 16) (j / 16) = ∑ α, ∑ β, TRM α β
  simp only [sum_I, TRM, sum_comm (t := range 4)]; scongr k hk
  --> k : ℕ;  hk : k ∈ range 4
  --> ⊢ ∑ α, ∑ α_1, (T k ↑α.fst ↑α.snd ↑α_1.fst ↑α_1.snd + T k ↑α_1.fst ↑α_1.snd ↑α.fst ↑α.snd) * w (↑α.snd / 16) (↑α_1.snd / 16) = ∑ x, ∑ x_1, ∑ x_2 ∈ range 3, ∑ y ∈ range 3, CF0 k x_2 y (wv 1 x) (wv 1 x_1) * PM (TO k x_2) (TQ k x_2 - 1) ↑x.fst ↑x.snd ↑x_1.fst ↑x_1.snd * PM (MO (TO k y)) (MO (TQ k y) - 1) ↑x_1.fst ↑x_1.snd ↑x.fst ↑x.snd
  simp only [add_mul, sum_add_distrib]; nth_rw 2 [sum_comm]; simp only [← sum_add_distrib, ← mul_add, show ∀ a b, w a b + w b a = 1 by clear * - w; grind, mul_one]
  --> ⊢ ∑ x, ∑ x_1, T k ↑x.fst ↑x.snd ↑x_1.fst ↑x_1.snd = …
  scongr α _; rw [← Equiv.sum_comp mie]; scongr β _; scongr x hx; scongr y hy
  --> α : I;  a✝¹ : α ∈ univ;  β : I;  a✝ : β ∈ univ;  x : ℕ;  hx : x ∈ range 3;  y : ℕ;  hy : y ∈ range 3
  --> ⊢ CF k x y ↑α.fst ↑(mie β).fst * F k x ↑α.fst ↑α.snd ↑(mie β).fst ↑(mie β).snd * F k y ↑(mie β).fst ↑(mie β).snd ↑α.fst ↑α.snd = CF0 k x y (wv 1 α) (wv 1 β) * PM (TO k x) (TQ k x - 1) ↑α.fst ↑α.snd ↑β.fst ↑β.snd * PM (MO (TO k y)) (MO (TQ k y) - 1) ↑β.fst ↑β.snd ↑α.fst ↑α.snd
  have a := d k hk x hx; have b := d k hk y hy
  --> a : (fun o => o < 68 ∧ MO o ≠ 0 ∧ MO o < 68 ∧ o - 1 + 1 = o ∧ MO o - 1 + 1 = MO o) (TO k x) ∧ (fun o => o < 68 ∧ MO o ≠ 0 ∧ MO o < 68 ∧ o - 1 + 1 = o ∧ MO o - 1 + 1 = MO o) (TQ k x)
  --> b : (fun o => o < 68 ∧ MO o ≠ 0 ∧ MO o < 68 ∧ o - 1 + 1 = o ∧ MO o - 1 + 1 = MO o) (TO k y) ∧ (fun o => o < 68 ∧ MO o ≠ 0 ∧ MO o < 68 ∧ o - 1 + 1 = o ∧ MO o - 1 + 1 = MO o) (TQ k y)
  have : F k y (MS β.1) β.2 α.1 α.2 = MM (MO (TO k y)) β.1 β.2 (MO (TQ k y)) α.1 α.2 :=
    (MM_eq H.p.1 b.1.1 b.2.1 (mi β) (mi α)).trans (by rw [← Equiv.sum_comp mie]; simp [MM_eq H.p.1, ent_mi, b]; /-> ⊢ ∑ i, ent (TO k y) (mi β) (mie i) * ent (TQ k y) (mi α) (mie i) = ∑ x, ent (TO k y) (mi β) (mi x) * ent (TQ k y) (mi α) (mi x) -/ rfl)
  show CF k x y α.1 (MS β.1) * MM _ _ _ _ (MS (MS β.1)) β.2 * F k y (MS β.1) β.2 _ _ = _
  --> ⊢ CF k x y (↑α.fst) (MS ↑β.fst) * MM (TO k x) (↑α.fst) (↑α.snd) (TQ k x) (MS (MS ↑β.fst)) ↑β.snd * F k y (MS ↑β.fst) ↑β.snd ↑α.fst ↑α.snd = …
  simp only [this, CF, PM, a, b, MS_MS, show ∀ α : I, WT 1 α.1 0 = wv 1 α from fun _ => rfl]; ring
lemma Qp_eq : Ro 18 * (Co 10 * em ee) = em ee ∧ (em ee)ᵀ * Ro 18 * Co 10 = (em ee)ᵀ := by
  have a (k : Bool) (i : I) : QP 18 10 i.1 i.2 (ee k).1 (ee k).2 = _ ∧ QP 18 10 (ee k).1 (ee k).2 i.1 i.2 = _ := H.v.2.2.2.2.2.2.2.2.1 _ k.toNat_lt _ i.1.2 _ i.2.2
  --> a : ∀ (k : Bool) (i : I), QP 18 10 ↑i.fst ↑i.snd ↑(ee k).fst ↑(ee k).snd = ↑(if ↑i.fst = 3 * k.toNat ∧ ↑i.snd = 0 then 1 else 0) ∧ QP 18 10 ↑(ee k).fst ↑(ee k).snd ↑i.fst ↑i.snd = ↑(if ↑i.fst = 3 * k.toNat ∧ ↑i.snd = 0 then 1 else 0)
  rw [← Matrix.mul_assoc, Matrix.mul_assoc _ᵀ]
  --> ⊢ Ro 18 * Co 10 * em ee = em ee ∧ (em ee)ᵀ * (Ro 18 * Co 10) = (em ee)ᵀ
  constructor <;> ext <;> rw [mul_apply] <;> simp [em] <;> simp [← QP_eq, a, eq_ee, apply_ite Complex.ofReal]

end
end SA
end

section -- S.Prog

/-! What the nodes of each test hold. Instance search does the symbolic execution. -/
namespace SA
noncomputable section
open Finset Matrix Numerics
set_option synthInstance.maxSize 9999
set_option synthInstance.maxHeartbeats 200000

class Rl (σ : ℕ → I → ℂ) (r : ℕ) (v : outParam (I → ℂ)) : Prop where eq : r < 65535 → xv σ r = v
class R4 (σ : ℕ → I → ℂ) (m : ℕ) (v : outParam (L × I → ℂ)) : Prop where eq : ∀ a : L, Rl σ (GET m a) (cp v a)
class Qr (σ : ℕ → I → ℂ) (r : ℕ) (v : outParam ℝ) : Prop where eq : r < 65535 → qv σ r = v
variable {σ : ℕ → I → ℂ} {x y m n w v o p d e t k j : ℕ} {X Y Z W : I → ℂ} {M N : L × I → ℂ} {b c q r : ℝ} {a : L}
def uc (f : L → I → ℂ) (p : L × I) := f p.1 p.2
def dv (M : L × I → ℂ) := uc fun a => (mu z0 a)⁻¹ • cp M a
@[simp] lemma cp_eq : cp (M + N) a = cp M a + cp N a ∧ cp (M - N) a = cp M a - cp N a := ⟨rfl, rfl⟩
@[simp] lemma cp_eq' : cp (0 : L × I → ℂ) a = 0 ∧ (∀ f, cp (uc f) a = f a) ∧ ∀ M, cp (-M) a = -cp M a ∧ cp (dv M) a = (mu z0 a)⁻¹ • cp M a ∧ ∀ c : ℝ, cp (c • M) a = c • cp M a :=
  ⟨rfl, fun _ => rfl, fun _ => ⟨rfl, rfl, fun _ => rfl⟩⟩
@[simp] lemma rw_cp {ω κ} [Fintype ω] (X : ω → Mx κ I) (M) : rwm X *ᵥ M = ∑ a, X a *ᵥ cp M a := by
  ext; simp [mulVec, dotProduct, Fintype.sum_prod_type]; /-> x✝ : κ  ⊢ ∑ x, ∑ y, rwm X x✝ (x, y) * M (x, y) = ∑ c, ∑ x, X c x✝ x * cp M c x -/ rfl
@[simp] lemma cl_H {ι κ ω} (X : ω → Mx ι κ) : (clm X)ᴴ = rwm (fun a => (X a)ᴴ) ∧ (rwm X)ᴴ = clm fun a => (X a)ᴴ := ⟨rfl, rfl⟩
@[simp] lemma mu_eq : mu z0 1 = 2⁻¹ ∧ mu z0 2 = z0 ∧ mu z0 3 = z0 ∧ z0 ≠ 0 ∧ ∀ a, mu z0 a ≠ 0 := by simp [(mu_pos kpos.1 _).ne', kpos.1.ne']; /-> ⊢ mu z0 1 = 2⁻¹ ∧ mu z0 2 = z0 ∧ mu z0 3 = z0 -/ simp [mu]
lemma Rl.of [h : Rl σ x X] (e : X = Y) : Rl σ x Y := e ▸ h
lemma Qr.of [h : Qr σ x q] (e : q = r) : Qr σ x r := e ▸ h
lemma R4.of [h : R4 σ m M] (e : ∀ a, cp M a = cp N a) : R4 σ m N := ⟨fun a => e a ▸ h.1 a⟩
instance : Rl σ 0 0 := ⟨by rw [xv]; /-> ⊢ 0 < 65535 → (if NX 0 < 0 ∧ NY 0 < 0 then if NL 0 ≠ 0 then σ (NL 0 - 1) else NC1 0 • di (wv (NW 0)) *ᵥ Op (NO 0) *ᵥ xv σ (NX 0) + NC2 0 • di (wv (NW2 0)) *ᵥ xv σ (NY 0) else 0) = 0 -/ simp⟩
instance : Qr σ 0 0 := ⟨by rw [qv_eq]; /-> ⊢ 0 < 65535 → (if QY 0 < 0 then (QC 0 * if QW 0 = 1 then if QX 0 < 0 then qv σ (QX 0) else 0 else ns |wv (QW 0)| (xv σ (QX 0))) + qv σ (QY 0) else 0) = 0 -/ simp⟩
instance : R4 σ 0 0 := ⟨fun _ => by simp [GET]; /-> ⊢ Rl σ 0 0 -/ infer_instance⟩
instance iND [h : Rl σ x X] [g : Rl σ y Y] : Rl σ (ND c w o x b v y) (c • Dw w *ᵥ Op o *ᵥ X + b • Dw v *ᵥ Y) := by
  simp only [ND]; split_ifs with k l <;> refine ⟨fun e => ?_⟩
  --> k : x + y = 0;  e : 0 < 65535  ⊢ xv σ 0 = c • Dw w *ᵥ Op o *ᵥ X + b • Dw v *ᵥ Y
  · rw [← h.1 (by omega), ← g.1 (by omega)]; /-> ⊢ xv σ 0 = c • Dw w *ᵥ Op o *ᵥ xv σ x + b • Dw v *ᵥ xv σ y -/ simp [Nat.add_eq_zero_iff.1 k, Rl.eq e]
  --> k : ¬x + y = 0
  --> l : x < FIND c w o x b v y ∧ y < FIND c w o x b v y ∧ NL (FIND c w o x b v y) = 0 ∧ NC1 (FIND c w o x b v y) = c ∧ NW (FIND c w o x b v y) = w ∧ NO (FIND c w o x b v y) = o ∧ NX (FIND c w o x b v y) = x ∧ NC2 (FIND c w o x b v y) = b ∧ NW2 (FIND c w o x b v y) = v ∧ NY (FIND c w o x b v y) = y
  --> e : FIND c w o x b v y < 65535  ⊢ xv σ (FIND c w o x b v y) = c • Dw w *ᵥ Op o *ᵥ X + b • Dw v *ᵥ Y
  · rw [← h.1 (by omega), ← g.1 (by omega), xv]; simp only [l]; /-> ⊢ (if True ∧ True then if 0 ≠ 0 then σ (0 - 1) else c • di (wv w) *ᵥ Op o *ᵥ xv σ x + b • di (wv v) *ᵥ xv σ y else 0) = c • Dw w *ᵥ Op o *ᵥ xv σ x + b • Dw v *ᵥ xv σ y -/ rfl
  --> k : ¬x + y = 0
  --> l : ¬(x < FIND c w o x b v y ∧ y < FIND c w o x b v y ∧ NL (FIND c w o x b v y) = 0 ∧ NC1 (FIND c w o x b v y) = c ∧ NW (FIND c w o x b v y) = w ∧ NO (FIND c w o x b v y) = o ∧ NX (FIND c w o x b v y) = x ∧ NC2 (FIND c w o x b v y) = b ∧ NW2 (FIND c w o x b v y) = v ∧ NY (FIND c w o x b v y) = y)
  --> e : 65535 < 65535  ⊢ xv σ 65535 = c • Dw w *ᵥ Op o *ᵥ X + b • Dw v *ᵥ Y
  omega
instance iSQ [h : Qr σ x q] [g : Qr σ y r] : Qr σ (SQ c 1 x y) (c * q + r) := by
  simp only [SQ, if_true]; split_ifs with k l <;> refine ⟨fun e => ?_⟩
  --> k : x = 0;  e : y < 65535  ⊢ qv σ y = c * q + r
  · rw [← h.1 (by omega), g.1 e, k, qv_eq]; /-> ⊢ r = (c * if QY 0 < 0 then (QC 0 * if QW 0 = 1 then if QX 0 < 0 then qv σ (QX 0) else 0 else ns |wv (QW 0)| (xv σ (QX 0))) + qv σ (QY 0) else 0) + r -/ simp
  --> k : ¬x = 0
  --> l : x < FINDQ c 1 x y ∧ y < FINDQ c 1 x y ∧ QC (FINDQ c 1 x y) = c ∧ QW (FINDQ c 1 x y) = 1 ∧ QX (FINDQ c 1 x y) = x ∧ QY (FINDQ c 1 x y) = y
  --> e : FINDQ c 1 x y < 65535  ⊢ qv σ (FINDQ c 1 x y) = c * q + r
  · rw [← h.1 (by omega), ← g.1 (by omega), qv_eq]; simp only [l]; /-> ⊢ (if True then (c * if True then if True then qv σ x else 0 else ns |wv 1| (xv σ x)) + qv σ y else 0) = c * qv σ x + qv σ y -/ rfl
  --> k : ¬x = 0
  --> l : ¬(x < FINDQ c 1 x y ∧ y < FINDQ c 1 x y ∧ QC (FINDQ c 1 x y) = c ∧ QW (FINDQ c 1 x y) = 1 ∧ QX (FINDQ c 1 x y) = x ∧ QY (FINDQ c 1 x y) = y)
  --> e : 65535 < 65535  ⊢ qv σ 65535 = c * q + r
  omega
lemma SQ_eq [h : Rl σ x X] [g : Qr σ y r] (p : w ≠ 1 ∧ w ≠ 5) : Qr σ (SQ c w x y) (c * ns (wv w) X + r) := by
  simp only [SQ, if_neg p.1]; split_ifs with k l <;> refine ⟨fun e => ?_⟩
  --> k : x = 0;  e : y < 65535  ⊢ qv σ y = c * ns (wv w) X + r
  · rw [← h.1 (by omega), g.1 e, k, xv]; /-> ⊢ r = c * ns (wv w) (if NX 0 < 0 ∧ NY 0 < 0 then if NL 0 ≠ 0 then σ (NL 0 - 1) else NC1 0 • di (wv (NW 0)) *ᵥ Op (NO 0) *ᵥ xv σ (NX 0) + NC2 0 • di (wv (NW2 0)) *ᵥ xv σ (NY 0) else 0) + r -/ simp
  --> k : ¬x = 0
  --> l : x < 65535 ∧ y < FINDQ c w x y ∧ QC (FINDQ c w x y) = c ∧ QW (FINDQ c w x y) = w ∧ QX (FINDQ c w x y) = x ∧ QY (FINDQ c w x y) = y
  --> e : FINDQ c w x y < 65535  ⊢ qv σ (FINDQ c w x y) = c * ns (wv w) X + r
  · rw [← h.1 (by omega), ← g.1 (by omega), qv_eq]; /-> ⊢ (if QY (FINDQ c w x y) < FINDQ c w x y then (QC (FINDQ c w x y) * if QW (FINDQ c w x y) = 1 then if QX (FINDQ c w x y) < FINDQ c w x y then qv σ (QX (FINDQ c w x y)) else 0 else ns |wv (QW (FINDQ c w x y))| (xv σ (QX (FINDQ c w x y)))) + qv σ (QY (FINDQ c w x y)) else 0) = c * ns (wv w) (xv σ x) + qv σ y -/ simp [l, p, abs_of_nonneg (a := wv w) (wv_nn p.1 p.2)]
  --> k : ¬x = 0
  --> l : ¬(x < 65535 ∧ y < FINDQ c w x y ∧ QC (FINDQ c w x y) = c ∧ QW (FINDQ c w x y) = w ∧ QX (FINDQ c w x y) = x ∧ QY (FINDQ c w x y) = y)
  --> e : 65535 < 65535  ⊢ qv σ 65535 = c * ns (wv w) X + r
  omega
instance iS0 [h : Rl σ x X] [Qr σ y r] : Qr σ (SQ c 0 x y) (c * ns 1 X + r) := SQ_eq (by simp)
lemma four {p : L → Prop} (h : p 0 ∧ p 1 ∧ p 2 ∧ p 3) (a) : p a := by fin_cases a <;> simp [h]
instance iPK [h : Rl σ x X] [g : Rl σ y Y] [k : Rl σ m Z] [l : Rl σ n W] : R4 σ (PK x y m n) (uc ![X, Y, Z, W]) := by
  have f {x X y} (h : Rl σ x X) (g : y = min x 65535) : Rl σ y X := ⟨fun k => (by omega : x = y) ▸ h.1 (by omega)⟩
  refine ⟨four ⟨f h ?_, f g ?_, f k ?_, f l ?_⟩⟩ <;> simp [GET, PK] <;> omega
lemma R4.pk (f : ℕ → ℕ) (h : ∀ a : L, Rl σ (f a) (cp M a)) : R4 σ (PK (f 0) (f 1) (f 2) (f 3)) M :=
  (iPK (h := h 0) (g := h 1) (k := h 2) (l := h 3)).of (four (by simp))
instance iG [h : R4 σ m M] : Rl σ (GET m a) (cp M a) := h.1 a
instance iG0 [h : R4 σ m M] : Rl σ (GET m 0) (cp M 0) := h.1 0
instance iG1 [h : R4 σ m M] : Rl σ (GET m 1) (cp M 1) := h.1 1
instance iG2 [h : R4 σ m M] : Rl σ (GET m 2) (cp M 2) := h.1 2
instance iG3 [h : R4 σ m M] : Rl σ (GET m 3) (cp M 3) := h.1 3
instance iL1 : Rl σ (LF1 t k n) (σ (k + n)) := by
  simp only [LF1]; split_ifs with h; /-> h : NL (FINDL t (k + n)) = k + n + 1 ∧ NX (FINDL t (k + n)) < FINDL t (k + n) ∧ NY (FINDL t (k + n)) < FINDL t (k + n)  ⊢ Rl σ (FINDL t (k + n)) (σ (k + n)) -/ exacts [⟨by rw [xv]; simp [h]⟩, ⟨by simp⟩]
instance iLF : R4 σ (LF t k) (uc fun a => σ (k + a)) := .pk _ fun _ => iL1
macro "rl" "[" l:Lean.Parser.Tactic.simpLemma,* "]" : tactic =>
  `(tactic| (simp -failIfUnchanged only [AC, AP, SU, A4, if_true, if_false, $l,*]; first | apply Rl.of | apply Qr.of | apply R4.of))
macro "mod" "[" l:Lean.Parser.Tactic.simpLemma,* "]" : tactic =>
  `(tactic| mvs [Fin.sum_univ_four, Fa, ← Dw.eq_1, $l,*] <;> and_intros <;> try (match_scalars <;> first | ring1 | (have := kpos.1; field_simp <;> ring1)))
instance iFA [Rl σ x X] [Rl σ y Y] : Rl σ (FA c w o n x y) (c • Dw w *ᵥ Fn o n *ᵥ X + Y) := by
  unfold FA Fn; /-> ⊢ Rl σ (if n = 1 then AC (2 * c) w (o + 2) x (AC (-2 * c) w o x y) else AC c w (o + 2 * n) x y) (c • Dw w *ᵥ (if n = 1 then 2 • (Op (o + 2) - Op o) else Op (o + 2 * n)) *ᵥ X + Y) -/ split_ifs <;> rl [] <;> mod []
instance iCL [Rl σ x X] [R4 σ m M] : R4 σ (CL c d o x m) (uc fun a => c • Dw (a / d) *ᵥ Fn o a *ᵥ X + cp M a) := .pk (CL1 c d o x m) fun _ => iFA
instance iCU [R4 σ m M] : R4 σ (CU m) (uc fun a => Dw (a / 3) *ᵥ cp M a) := by rl [CU]; apply four; simp
@[simp] lemma div4 : a.1 / 4 = 0 := by omega
variable [H : Okay]
instance iAX [R4 σ m M] [R4 σ n N] : R4 σ (AX c e w d o m n) (uc fun a => (c * mu z0 a ^ e) • Dw (w + a / d) *ᵥ Op o *ᵥ cp M a + cp N a) :=
  .pk _ fun _ => by rl [AX1]; /-> ⊢ (c * MU ↑x✝ ^ e) • Dw (w + ↑x✝ / d) *ᵥ Op o *ᵥ cp M x✝ + 1 • Dw 0 *ᵥ cp N x✝ = cp (uc fun a => (c * mu z0 a ^ e) • Dw (w + ↑a / d) *ᵥ Op o *ᵥ cp M a + cp N a) x✝ -/ simp
instance iRO [R4 σ m M] : Rl σ (RO w 4 o m) (Dw w *ᵥ Ro o *ᵥ M) := by rl [RO]; /-> ⊢ 1 • Dw w *ᵥ Op o *ᵥ (-1 • Dw 0 *ᵥ Op 0 *ᵥ cp M 1 + 1 • Dw 0 *ᵥ cp M 0) + 1 • Dw 0 *ᵥ (1 • Dw w *ᵥ Op (o + 2) *ᵥ cp M 1 + 1 • Dw 0 *ᵥ (ZZ0 • Dw w *ᵥ Op (o + 4) *ᵥ cp M 2 + 1 • Dw 0 *ᵥ (ZZ0 • Dw (w + 3 / 4) *ᵥ Op (o + 6) *ᵥ cp M 3 + 1 • Dw 0 *ᵥ 0))) = Dw w *ᵥ Ro o *ᵥ M -/ mod [Ro, Op_Fn o]
instance iR3 [R4 σ m M] : Rl σ (RO 0 3 o m) (∑ a, mu z0 a • Dw (a / 3) *ᵥ Fn o a *ᵥ cp M a) := by rl [RO]; /-> ⊢ 1 • Dw 0 *ᵥ Op o *ᵥ (-1 • Dw 0 *ᵥ Op 0 *ᵥ cp M 1 + 1 • Dw 0 *ᵥ cp M 0) + 1 • Dw 0 *ᵥ (1 • Dw 0 *ᵥ Op (o + 2) *ᵥ cp M 1 + 1 • Dw 0 *ᵥ (ZZ0 • Dw 0 *ᵥ Op (o + 4) *ᵥ cp M 2 + 1 • Dw 0 *ᵥ (ZZ0 • Dw (0 + 3 / 3) *ᵥ Op (o + 6) *ᵥ cp M 3 + 1 • Dw 0 *ᵥ 0))) = ∑ a, … -/ mod [Op_Fn o]
def Wm (w d : ℕ) (p : L × I) := mu z0 p.1 * wv (w + p.1 / d) p.2
lemma ns_WW : ns (Wm w d) M = ∑ a, mu z0 a * ns (wv (w + a / d)) (cp M a) := by simp [ns, Fintype.sum_prod_type, Wm, cp, mul_sum, mul_assoc]
lemma S4_eq (w d) (h : ∀ a < 4, w + a / d ≠ 1 ∧ w + a / d ≠ 5) {σ m M y r c} [R4 σ m M] [Qr σ y r] : Qr σ (S4 c w d m y) (c * ns (Wm w d) M + r) := by
  have (a : L) {y r} (_ : Qr σ y r) := SQ_eq (σ := σ) (x := GET m a) (y := y) (c := c * MU a) (h a a.2)
  --> this : ∀ (a : L) {y : ℕ} {r : ℝ}, Qr σ y r → Qr σ (SQ (c * MU ↑a) (w + ↑a / d) (GET m ↑a) y) (c * MU ↑a * ns (wv (w + ↑a / d)) (cp M a) + r)
  refine (this 0 (this 1 (this 2 (this 3 ‹_›)))).of ?_
  --> ⊢ c * MU ↑0 * ns (wv (w + ↑0 / d)) (cp M 0) + (c * MU ↑1 * ns (wv (w + ↑1 / d)) (cp M 1) + (c * MU ↑2 * ns (wv (w + ↑2 / d)) (cp M 2) + (c * MU ↑3 * ns (wv (w + ↑3 / d)) (cp M 3) + r))) = c * ns (Wm w d) M + r
  simp only [MU_eq, ns_WW, Fin.sum_univ_four]; /-> ⊢ c * mu z0 0 * ns (wv (w + ↑0 / d)) (cp M 0) + (c * mu z0 1 * ns (wv (w + ↑1 / d)) (cp M 1) + (c * mu z0 2 * ns (wv (w + ↑2 / d)) (cp M 2) + (c * mu z0 3 * ns (wv (w + ↑3 / d)) (cp M 3) + r))) = c * (mu z0 0 * ns (wv (w + ↑0 / d)) (cp M 0) + mu z0 1 * ns (wv (w + ↑1 / d)) (cp M 1) + mu z0 2 * ns (wv (w + ↑2 / d)) (cp M 2) + mu z0 3 * ns (wv (w + ↑3 / d)) (cp M 3)) + r -/ ring
abbrev MA' := Mm (Fa 2)
lemma Mb_eq (A : L → Sq I) (a v u X) : Mb A a v u *ᵥ X = ∑ b, (mu z0 b * mu z0 u) • dz (gate · v a b u) *ᵥ A b *ᵥ X := by mvs [Mb, sum_mulVec]
lemma Mm_cp (A : L → Sq I) (M) : ∀ a v, cp (Mm A a *ᵥ M) v =
    let f b u := (mu z0 b * mu z0 u) • A b *ᵥ cp M u; let k := f 2 2 - Dw 1 *ᵥ f 3 3; let g s := f 0 s + f 1 s + f s 0 + f s 1; let l := f 0 0 + f 0 1 + f 1 0 + f 1 1
    ![![f 0 0 + k, k, g 2, g 3], ![k, k, g 2, g 3], ![g 2, g 2, l, 0], ![g 3, g 3, 0, Dw 1 *ᵥ l]] a v := by
  apply four; and_intros <;> apply four <;> mod [Mm, Mb_eq, dz_gate, lok]
instance iSK [R4 σ m M] : R4 σ (SK 1 p o m) (uc fun a => Ro p *ᵥ Mm (Fa o) a *ᵥ M) := by
  rl [SK, SP, KV]; apply four; mod [Ro, Mm_cp, Op_Fn o, Op_Fn p]
instance iRE [R4 σ m M] : R4 σ (RE 1 18 2 m) (Rm (Ro 18) MA' (Fa 2) *ᵥ M) := by rl [RE]; /-> ⊢ ∀ (a : L), cp (uc fun a => -1 • Dw (↑a / 4) *ᵥ Fn 2 ↑a *ᵥ Dw 0 *ᵥ Ro 18 *ᵥ M + cp (uc fun a => Ro 18 *ᵥ Mm (Fa 2) a *ᵥ M) a) a = cp (Rm (Ro 18) MA' (Fa 2) *ᵥ M) a -/ mvs [Rm, neg_add_eq_sub]
instance iSL [R4 σ m M] : R4 σ (SK (-1) 2 o m) (uc fun a => Dw (a / 3) *ᵥ cp (∑ b, mu z0 b • MA' b *ᵥ Co o *ᵥ cp M b) a) := by
  rl [SK, SP, KV]; apply four; mod [Co, Mm_cp, Op_Fn o, Op_Fn 2, A_sg]
lemma MA_H (a v) : cp ((MA' a)ᴴ *ᵥ M) v = mu z0 v • Dw (v / 3) *ᵥ cp (Mm (Fa 3) a *ᵥ uc fun b => Dw (b / 3) *ᵥ cp (dv M) b) v := by
  rw [Mm_cp]; revert a v; apply four; and_intros <;> apply four <;> mod [Mm, Mb, dz_gate, lok, A_sg]
instance iST [R4 σ m (dv M)] : R4 σ (RE (-1) 3 19 m) (dv ((Rm (Ro 18) MA' (Fa 2))ᴴ *ᵥ M)) := by
  rl [RE, SK, SP, KV]; apply four; mod [Rm, Ro, MA_H, Mm_cp, Op_Fn 3, Op_Fn 19, A_sg]
instance iMT [R4 σ m M] : R4 σ (MT w m) (dv ((∑ a, mu z0 a • sw (MA' a) (di (Wm w 2))) *ᵥ M)) := by
  have this (M a) : cp (di (Wm w 2) *ᵥ M) a = mu z0 a • Dw (w + a / 2) *ᵥ cp M a := by ext; /-> x✝ : I  ⊢ cp (di (Wm w 2) *ᵥ M) a x✝ = (mu z0 a • Dw (w + ↑a / 2) *ᵥ cp M a) x✝ -/ simp [cp, Wm, Dw, mul_assoc]
  have k (X) : Dw (w + 1) *ᵥ Dw 1 *ᵥ X = Dw 1 *ᵥ Dw (w + 1) *ᵥ X := by simp [Dw, di_mul, mul_comm]
  rl [MT, K0, KC, SP, KV]; apply four; mod [sw, this, k, MA_H, Mm_cp, Op_Fn 3, Op_Fn 2, A_sg]
lemma MA_eq [R4 σ m M] : ∀ a : L, R4 σ (MA m a) (MA' a *ᵥ M) := by
  apply four; simp [MA]; /-> ⊢ R4 σ (PK (K0 m) (KC m 1) (KC m 2) (KC m 3)) (MA' 0 *ᵥ M) ∧ R4 σ (PK (KC m 1) (KC m 1) (KC m 2) (KC m 3)) (MA' 1 *ᵥ M) ∧ R4 σ (PK (KC m 2) (KC m 2) (KC m 0) 0) (MA' 2 *ᵥ M) ∧ R4 σ (PK (KC m 3) (KC m 3) 0 (AP 1 0 (KC m 0))) (MA' 3 *ᵥ M) -/ and_intros <;> rl [K0, KC, KV] <;> apply four <;> mod [Mm_cp, Op_Fn 2]
def pp := Co 10 * em ee
def qq := (em ee)ᵀ * Ro 18
instance iPI [R4 σ m M] : R4 σ (PI m) ((1 - pp * qq) *ᵥ M) := by rl [PI]; /-> ⊢ ∀ (a : L), cp (uc fun a => -1 • Dw (↑a / 3) *ᵥ Fn 10 ↑a *ᵥ Dw 2 *ᵥ Ro 18 *ᵥ M + cp M a) a = cp ((1 - pp * qq) *ᵥ M) a -/ mvs [pp, qq, Co, Dw2, neg_add_eq_sub]

def nu (a : L) := PAR 0 * mu z0 a
def SS (k : ℕ) : Mx I (L × I) := rwm fun a => nu a • ((Op (52 + 8 * k) * Fn (2 + k) a * Dw 4 * Op (54 + 8 * k))ᴴ * Op (52 + 8 * k))
def pj (a : L) : Mx I (L × I) := rwm (Pi.single a 1)
@[simp] lemma pj_eq : pj a *ᵥ M = cp M a := by revert a; apply four; /-> ⊢ pj 0 *ᵥ M = cp M 0 ∧ pj 1 *ᵥ M = cp M 1 ∧ pj 2 *ᵥ M = cp M 2 ∧ pj 3 *ᵥ M = cp M 3 -/ mod [pj]
def Ym (k : ℕ) (f : L → ℝ) (ω : I → ℝ) : Mx (Fin 9 × I) (L × I) := clm fun i =>
  if i = 8 then SS k else f ⟨i % 4, by omega⟩ • ((if i < 4 then Op (52 + 8 * k) else di ω * Op (56 + 8 * k)) * pj ⟨i % 4, by omega⟩)
def Xm (k : ℕ) (ω : I → ℝ) : Mx (Fin 9 × I) I := clm fun i => if i = 0 then Op (52 + 8 * k) else if i = 4 then di ω * Op (56 + 8 * k) else 0
def Gm : Sq (L × I) := ∑ a, nu a • sw (pj a) (sw (Op 52) 1 + (1 + (PAR 3)⁻¹) • sw (Op 56) (Dw 8)) + sw (SS 0) 1
def Yu := Ym 0 (fun a => √(nu a)) fun i => √((1 + (PAR 3)⁻¹) * wv 8 i)
def Yl := Ym 1 (fun a => mu z0 a * PAR (6 + a)) (wv 12)
def Om := Yu * Rm (Ro 18) MA' (Fa 2)
def Okay.par := H.v.2.2.2.2.2.1
lemma nu_nn (a) : 0 ≤ nu a := mul_nonneg H.par.1 (mu_pos kpos.1 a).le
lemma sum9 {R} [AddCommMonoid R] (f : Fin 9 → R) : ∑ i, f i = f 0 + f 1 + f 2 + f 3 + f 4 + f 5 + f 6 + f 7 + f 8 := by
  rw [Fin.sum_univ_castSucc, Fin.sum_univ_eight]; /-> ⊢ f (Fin.castSucc 0) + f (Fin.castSucc 1) + f (Fin.castSucc 2) + f (Fin.castSucc 3) + f (Fin.castSucc 4) + f (Fin.castSucc 5) + f (Fin.castSucc 6) + f (Fin.castSucc 7) + f (Fin.last 8) = … -/ rfl
lemma cp_ext (h : ∀ a, cp M a = cp N a) : M = N := funext fun p => congrFun (h p.1) p.2
instance iRL [R4 σ m (dv M)] : R4 σ (CU (RE (-1) 2 10 m)) ((Rm (Co 10)ᵀ (fun a => (MA' a)ᵀ) fun a => (Fa 2 a)ᵀ)ᵀ *ᵥ M) := by
  rl [RE]; apply four; mod [Rm, Co, Ro, A_sg]
lemma ns_cp {ω} [Fintype ω] (M : ω × I → ℂ) : ns 1 M = ∑ a, ns 1 (cp M a) := Fintype.sum_prod_type _
lemma ns_Y (f ω) : ns 1 (Ym k f ω *ᵥ M) = ∑ a, f a ^ 2 * (ns 1 (Op (52 + 8 * k) *ᵥ cp M a) + ns 1 (di ω *ᵥ Op (56 + 8 * k) *ᵥ cp M a)) + ns 1 (SS k *ᵥ M) := by
  have (c : ℝ) (X : I → ℂ) : ns 1 (c • X) = _ := ns_smul (c : ℂ)
  --> this : ∀ (c : ℝ) (X : I → ℂ), ns 1 (c • X) = ‖↑c‖ ^ 2 * ns 1 X
  rw [ns_cp]; mvs [Ym, sum9, this, Fin.sum_univ_four]; ring
lemma ns_w : ns 1 (di (fun i => √((1 + (PAR 3)⁻¹) * wv 8 i)) *ᵥ X) = (1 + (PAR 3)⁻¹) * ns (wv 8) X := by
  rw [ns_di, ns, ns, mul_sum]; scongr i _
  --> i : I;  a✝ : i ∈ univ
  --> ⊢ 1 i * √((1 + (PAR 3)⁻¹) * wv 8 i) ^ 2 * ‖X i‖ ^ 2 = (1 + (PAR 3)⁻¹) * (wv 8 i * ‖X i‖ ^ 2)
  have := H.par.2.2.2.2.1; have : 0 ≤ wv 8 i := abs_nonneg _
  rw [Real.sq_sqrt (by positivity)]; /-> ⊢ 1 i * ((1 + (PAR 3)⁻¹) * wv 8 i) * ‖X i‖ ^ 2 = (1 + (PAR 3)⁻¹) * (wv 8 i * ‖X i‖ ^ 2) -/ simp [mul_assoc]
lemma nq_Gm : nq Gm M = ns 1 (Yu *ᵥ M) := by mvs [Gm, Yu, ns_Y, ns_w, nu_nn, Dw]
instance iYS [R4 σ m M] : Rl σ (YS m) (SS 0 *ᵥ M) := by rl [YS]; /-> ⊢ (PAR 0 • Dw 0 *ᵥ Op 55 *ᵥ Dw 4 *ᵥ Ro 3 *ᵥ uc fun a => (1 * mu z0 a ^ 0) • Dw (0 + ↑a / 4) *ᵥ Op 53 *ᵥ cp (uc fun a => (1 * mu z0 a ^ 0) • Dw (0 + ↑a / 4) *ᵥ Op 52 *ᵥ cp M a + cp 0 a) a + cp 0 a) + 1 • Dw 0 *ᵥ 0 = SS 0 *ᵥ M -/ mod [SS, Ro, nu]
instance iOM [R4 σ m M] [Qr σ y r] : Qr σ (OM m y) (ns 1 (Yu *ᵥ M) + r) := by
  have := @S4_eq _ 0 4 (by decide); have := @S4_eq _ 8 4 (by decide)
  --> this✝ : ∀ {σ : ℕ → I → ℂ} {m : ℕ} {M : L × I → ℂ} {y : ℕ} {r c : ℝ} [R4 σ m M] [Qr σ y r], Qr σ (S4 c 0 4 m y) (c * ns (Wm 0 4) M + r)
  --> this : ∀ {σ : ℕ → I → ℂ} {m : ℕ} {M : L × I → ℂ} {y : ℕ} {r c : ℝ} [R4 σ m M] [Qr σ y r], Qr σ (S4 c 8 4 m y) (c * ns (Wm 8 4) M + r)
  rl [OM]; simp [← nq_Gm, Gm, ns_WW, Fin.sum_univ_four, nu, Dw]; ring
lemma ns_Dw2 : ns 1 (Dw 2 *ᵥ X) = ns 1 ((em ee)ᵀ *ᵥ X) := by
  rw [Dw, ns_di, wv2]; /-> ⊢ ns (fun i => 1 i * tv ee i ^ 2) X = ns 1 ((em ee)ᵀ *ᵥ X) -/ refine Eq.trans ?_ ((sum_tv fg_ee (‖X ·‖ ^ 2)).trans ?_) <;> simp [ns, tv]
instance iFF [h : R4 σ m M] : Qr σ (FF j m) ((St nu MA' pp qq Om (PAR 1) (PAR 1 * PAR 2))^[j] (ns (Wm 23 2)) M) := by
  induction' j with j ih generalizing m M <;> rw [FF]
  --> ⊢ Qr σ (if 0 = 0 then S4 1 23 2 m 0 else SQ (PAR 1) 1 (SQ (PAR 2) 0 (RO 2 4 18 m) (OM (RE 1 18 2 (PI m)) (SQ (PAR 0 * MU 0) 1 (FF (0 - 1) (MA (PI m) 0)) (SQ (PAR 0 * MU 1) 1 (FF (0 - 1) (MA (PI m) 1)) (SQ (PAR 0 * MU 2) 1 (FF (0 - 1) (MA (PI m) 2)) (SQ (PAR 0 * MU 3) 1 (FF (0 - 1) (MA (PI m) 3)) 0)))))) 0) (…^[0] (ns (Wm 23 2)) M)
  · have := @S4_eq _ 23 2 (by decide); rl [if_true]; /-> this : ∀ {σ : ℕ → I → ℂ} {m : ℕ} {M : L × I → ℂ} {y : ℕ} {r c : ℝ} [R4 σ m M] [Qr σ y r], Qr σ (S4 c 23 2 m y) (c * ns (Wm 23 2) M + r)  ⊢ 1 * ns (Wm 23 2) M + 0 = (St nu MA' pp qq Om (PAR 1) (PAR 1 * PAR 2))^[0] (ns (Wm 23 2)) M -/ simp
  --> ih : ∀ {m : ℕ} {M : L × I → ℂ} [h : R4 σ m M], Qr σ (FF j m) ((St nu MA' pp qq Om (PAR 1) (PAR 1 * PAR 2))^[j] (ns (Wm 23 2)) M)
  --> ⊢ Qr σ (if j + 1 = 0 then S4 1 23 2 m 0 else SQ (PAR 1) 1 (SQ (PAR 2) 0 (RO 2 4 18 m) (OM (RE 1 18 2 (PI m)) (SQ (PAR 0 * MU 0) 1 (FF (j + 1 - 1) (MA (PI m) 0)) (SQ (PAR 0 * MU 1) 1 (FF (j + 1 - 1) (MA (PI m) 1)) (SQ (PAR 0 * MU 2) 1 (FF (j + 1 - 1) (MA (PI m) 2)) (SQ (PAR 0 * MU 3) 1 (FF (j + 1 - 1) (MA (PI m) 3)) 0)))))) 0) (…^[j + 1] (ns (Wm 23 2)) M)
  have (a : L) {y r} (g : Qr σ y r) := iSQ (h := ih (h := MA_eq (m := PI m) a)) (g := g) (c := PAR 0 * MU a)
  --> this : ∀ (a : L) {y : ℕ} {r : ℝ}, Qr σ y r → Qr σ (SQ (PAR 0 * MU ↑a) 1 (FF j (MA (PI m) ↑a)) y) (PAR 0 * MU ↑a * (St nu MA' pp qq Om (PAR 1) (PAR 1 * PAR 2))^[j] (ns (Wm 23 2)) (MA' a *ᵥ (1 - pp * qq) *ᵥ M) + r)
  replace := this 0 (this 1 (this 2 (this 3 (y := 0) inferInstance)))
  simp only [Fin.coe_ofNat_eq_mod, Nat.reduceMod] at this
  rl [if_neg j.succ_ne_zero, Nat.add_sub_cancel]
  rw [Function.iterate_succ_apply', St]; mvs [Fin.sum_univ_four, Om, ns_Dw2, qq, nu, MU]; ring
instance iOO [R4 σ m M] : R4 σ (OQ m) (dv ((Rm (Ro 18) MA' (Fa 2))ᴴ *ᵥ Gm *ᵥ M)) := by
  apply +allowSynthFailures iST
  --> ⊢ R4 σ (PH 0 (A4 0 52 m) (AX (1 + 1 / PAR 3) 0 8 4 56 m 0) (YS m)) (dv (Gm *ᵥ M))
  rl [PH, PH1]; apply four; mod [Gm, sw, pj, SS, nu]
lemma T0_eq : letI X := fun p : Fin 9 × I => σ p.1 p.2; Qr σ (TOP 0) (ns 1 (Om *ᵥ Co 10 *ᵥ (Xm 1 (wv 12))ᵀ *ᵥ X) +
    (St nu MA' pp qq Om (PAR 1) (PAR 1 * PAR 2))^[TI 0] (ns (Wm 23 2)) ((Yl * Rm (Co 10)ᵀ (fun a => (MA' a)ᵀ) fun a => (Fa 2 a)ᵀ)ᵀ *ᵥ X)) := by
  have e (a) : cp (fun p : Fin 9 × I => σ p.1 p.2) a = σ a := rfl
  have : R4 σ (PH 1 (LF 0 0) (AX 1 0 12 4 0 (LF 0 4) 0) (LF1 0 8 0)) (dv (Ylᵀ *ᵥ fun p => σ p.1 p.2)) := by
    rl [PH, PH1]; apply four; mod [Yl, Ym, sum9, e, pj, SS, nu]
  rl [TOP, if_true, T0]; simp only [Om, transpose_mul, ← mulVec_mulVec]; congr 4
  --> ⊢ (uc fun a => 1 • Dw (↑a / 3) *ᵥ Fn 10 ↑a *ᵥ (1 • Dw 0 *ᵥ Op 65 *ᵥ (1 • Dw 12 *ᵥ Op 0 *ᵥ σ (4 + 0) + 1 • Dw 0 *ᵥ 0) + 1 • Dw 0 *ᵥ (1 • Dw 0 *ᵥ Op 61 *ᵥ σ (0 + 0) + 1 • Dw 0 *ᵥ 0)) + cp 0 a) = …
  exact cp_ext fun a => by mod [Co, Xm, sum9, e]

def BB (a : L) := Dw (a / 3) * Fn 3 a
def SV (w : ℕ) (p : L × I) := wv (w + p.1) p.2
def e4 (k : Bool) : L × I := (0, ee k)
@[simp] lemma cp_di : cp (di (tv e4) *ᵥ M) a = (if a = 0 then Dw 2 *ᵥ cp M 0 else 0) ∧ ∀ w, cp (di (SV w) *ᵥ M) a = Dw (w + a) *ᵥ cp M a := by
  split_ifs with h <;> simp [funext_iff, cp, Dw, wv2, tv, e4, SV, h, fg]
instance iT1 [Rl σ x X] : R4 σ (T1 x) ((EE MA' BB (Co 26) - Co 26 - di (tv e4) * ((pj 0)ᵀ * PAR 10 • Dw 7) * Dw 2) *ᵥ X) := by
  rl [T1, CN]; apply four; mod [EE_apply, BB, Co, pj]
instance iT2 [R4 σ m M] : Rl σ (TU3 m) ((EE BB MA' (Ro 34) - Ro 34 - Dw 2 * (PAR 10 • Dw 6 * pj 0) * di (tv e4)) *ᵥ M) := by
  rl [TU3, CN]; /-> ⊢ -PAR 10 • Dw 2 *ᵥ Op 0 *ᵥ (1 • Dw 6 *ᵥ Op 0 *ᵥ (1 • Dw 2 *ᵥ Op 0 *ᵥ cp M 0 + 1 • Dw 0 *ᵥ 0) + 1 • Dw 0 *ᵥ 0) + 1 • Dw 0 *ᵥ (-1 • Dw 0 *ᵥ Op 0 *ᵥ Dw 0 *ᵥ Ro 34 *ᵥ M + 1 • Dw 0 *ᵥ ∑ a, mu z0 a • Dw (↑a / 3) *ᵥ Fn 3 ↑a *ᵥ cp (uc fun a => Ro 34 *ᵥ Mm (Fa 2) a *ᵥ M) a) = … *ᵥ M -/ mod [EE_apply, BB]
instance iT3 [Rl σ x X] : Rl σ (T3 x) ((EE (Fa 2) BB (Op 48) - Op 48 - Dw 2 * PAR 11 • Dw 7 * Dw 2) *ᵥ X) := by rl [T3, CN]; /-> ⊢ -PAR 11 • Dw 2 *ᵥ Op 0 *ᵥ (1 • Dw 7 *ᵥ Op 0 *ᵥ (1 • Dw 2 *ᵥ Op 0 *ᵥ X + 1 • Dw 0 *ᵥ 0) + 1 • Dw 0 *ᵥ 0) + 1 • Dw 0 *ᵥ (-1 • Dw 0 *ᵥ Op 48 *ᵥ X + 1 • Dw 0 *ᵥ Dw 0 *ᵥ Ro 2 *ᵥ uc fun a => (1 * mu z0 a ^ 0) • Dw (0 + ↑a / 4) *ᵥ Op 48 *ᵥ cp (uc fun a => 1 • Dw (↑a / 3) *ᵥ Fn 3 ↑a *ᵥ X + cp 0 a) a + cp 0 a) = … *ᵥ X -/ mod [EE_apply, BB, Ro]
instance iT4 [Rl σ x X] : Rl σ (T4 x) ((EE BB (Fa 2) (Op 50) - Op 50 - Dw 2 * PAR 11 • Dw 6 * Dw 2) *ᵥ X) := by rl [T4, CN]; /-> ⊢ -PAR 11 • Dw 2 *ᵥ Op 0 *ᵥ (1 • Dw 6 *ᵥ Op 0 *ᵥ (1 • Dw 2 *ᵥ Op 0 *ᵥ X + 1 • Dw 0 *ᵥ 0) + 1 • Dw 0 *ᵥ 0) + 1 • Dw 0 *ᵥ (-1 • Dw 0 *ᵥ Op 50 *ᵥ X + 1 • Dw 0 *ᵥ ∑ a, mu z0 a • Dw (↑a / 3) *ᵥ Fn 3 ↑a *ᵥ cp (uc fun a => (1 * mu z0 a ^ 0) • Dw (0 + ↑a / 4) *ᵥ Op 50 *ᵥ cp (uc fun a => 1 • Dw (↑a / 4) *ᵥ Fn 2 ↑a *ᵥ X + cp 0 a) a + cp 0 a) a) = … *ᵥ X -/ mod [EE_apply, BB]
lemma Qr.tr (h : Qr σ (TOP t) r) (k : t < 12) : qv σ (TR t) = r := by obtain ⟨a, b, -⟩ := H.v.1.1 t k; rw [a] at *; /-> a : TOP t = TOP t;  b : TOP t < 65535  ⊢ qv σ (TOP t) = r -/ exact h.1 b
lemma frob' {κ} [Fintype κ] [DecidableEq κ] (t) (e : κ → Fin 16 × I) (he : e.Injective) (F : (κ → ℂ) → ℝ)
    (h : ∀ σ, Qr σ (TOP t) (F fun k => σ (e k).1 (e k).2)) (k : t < 6 := by simp) : ∑ i, F (Pi.single i 1) ≤ TE t := by
  have s := qv_sos H.p.1 1 _ (H.p.1.2.2.2.2.2.1.1 t (by omega)).1
  --> s : Sos fun ω => qc 1 (lf ω) (TR t)
  rw [← qv] at s
  --> s : Sos fun ω => qv (lf ω) (TR t)
  grw [← frob H.p k, trq, ← sum_le_univ_sum_of_nonneg (s := univ.map ⟨e, he⟩) fun _ => s.nn _, sum_map]
  --> ⊢ ∑ i, F (Pi.single i 1) ≤ ∑ x, qv (lf (Pi.single ({ toFun := e, inj' := he } x) 1)) (TR t)
  scongr i _; rw [(h _).tr (by omega)]; refine (congrArg F ?_).le
  --> i : κ;  a✝ : i ∈ univ
  --> ⊢ Pi.single i 1 = fun k => lf (Pi.single ({ toFun := e, inj' := he } i) 1) (↑(e k).1) (e k).2
  ext; /-> ⊢ Pi.single i 1 x✝ = lf (Pi.single ({ toFun := e, inj' := he } i) 1) (↑(e x✝).1) (e x✝).2 -/ simp [lf, Pi.single_apply, he.eq_iff, apply_ite Complex.ofReal]


instance iS1 [R4 σ m M] [Qr σ y r] : Qr σ (S1 m y) (ns 1 M + r) := by rl [S1]; /-> ⊢ 1 * ns 1 (cp M 0) + (1 * ns 1 (cp M 1) + (1 * ns 1 (cp M 2) + (1 * ns 1 (cp M 3) + r))) = ns 1 M + r -/ simp [ns_cp M, Fin.sum_univ_four, add_assoc]
lemma pdchain {κ : Type} [Fintype κ] [DecidableEq κ] (t) (_ : 5 < t) (k : t < 12) (e : κ → L × I) (he : e.Injective ∧ ∀ i, t < 9 ∨ (e i).1 = 0) (A : Sq κ) (hA : Aᴴ = A)
    (h : ∀ σ m M, R4 σ m M → ∃ N, R4 σ (HH t m) N ∧ N ∘ e = A *ᵥ M ∘ e) (x) : 0 ≤ nq A x := by
  by_cases x0 : x = 0; simp [x0]
  --> x0 : ¬x = 0
  refine (posd H.p (by omega) k (e := fun i => ((e i).1.castLE (by simp), (e i).2)) (fun i j h => he.1 (by simpa [Prod.ext_iff] using h)) hA
    ((lt_div_iff₀' (by positivity)).2 (H.v.1.1 t k).2.2) (fun u l l0 a b σ => ?_) x x0).le
  --> u : κ → ℂ;  l : ℝ;  l0 : l ≤ 0;  a : u ᵥ* A = l • u;  b : ns 1 u = 1;  σ : ℕ → I → ℂ
  --> ⊢ 1 / ↑(TI t + 1) * ‖u ⬝ᵥ fun k => σ ↑(Fin.castLE ⋯ (e k).1, (e k).2).1 (Fin.castLE ⋯ (e k).1, (e k).2).2‖ ^ 2 ≤ qv σ (TR t)
  have c (M : L × I → ℂ) : ‖u ⬝ᵥ M ∘ e‖ ^ 2 ≤ ns 1 M := by
    grw [dot_ns (w := 1) (by simp), inv_one, b, one_mul]
    --> ⊢ ns 1 (M ∘ e) ≤ ns 1 M
    exact le_of_eq_of_le (by simp [ns]) (sum_le_univ_sum_of_nonneg (s := univ.map ⟨e, he.1⟩) (by simp))
  have d (j) {m M} (g : R4 σ m M) : ∃ q, Qr σ (CH t j m) q ∧ ‖u ⬝ᵥ M ∘ e‖ ^ 2 ≤ (j + 1) * q := by
    induction' j with j ih generalizing m M <;> rw [CH]
    --> ⊢ ∃ q, Qr σ (if 0 = 0 then S1 m 0 else S1 (AX (-|AL t 0|) 0 0 4 0 (HH t m) (AX (-1) 0 0 4 0 (YY t 0) m)) (CH t (0 - 1) (YY t 0))) q ∧ ‖u ⬝ᵥ M ∘ e‖ ^ 2 ≤ (↑0 + 1) * q
    · exact ⟨_, iS1, by simp [c]⟩
    --> ih : ∀ {m : ℕ} {M : L × I → ℂ}, R4 σ m M → ∃ q, Qr σ (CH t j m) q ∧ ‖u ⬝ᵥ M ∘ e‖ ^ 2 ≤ (↑j + 1) * q
    --> ⊢ ∃ q, Qr σ (if j + 1 = 0 then S1 m 0 else S1 (AX (-|AL t (j + 1)|) 0 0 4 0 (HH t m) (AX (-1) 0 0 4 0 (YY t (j + 1)) m)) (CH t (j + 1 - 1) (YY t (j + 1)))) q ∧ ‖u ⬝ᵥ M ∘ e‖ ^ 2 ≤ (↑(j + 1) + 1) * q
    obtain ⟨V, v⟩ : ∃ V, R4 σ (YY t (j + 1)) V := ⟨uc _, ⟨fun _ => ⟨fun _ => (cp_eq'.2.1 fun a => xv σ (GET _ a)).symm⟩⟩⟩
    obtain ⟨q, _, p⟩ := ih v
    --> q : ℝ;  left✝ : Qr σ (CH t j (YY t (j + 1))) q;  p : ‖u ⬝ᵥ V ∘ e‖ ^ 2 ≤ (↑j + 1) * q
    obtain ⟨N, _, n⟩ := h σ m M g
    --> N : L × I → ℂ;  left✝ : R4 σ (HH t m) N;  n : N ∘ e = A *ᵥ M ∘ e
    simp only [if_neg j.succ_ne_zero, Nat.add_sub_cancel]
    --> ⊢ ∃ q, Qr σ (S1 … (CH t j (YY t (j + 1)))) q ∧ …
    refine ⟨_, inferInstance, ?_⟩
    --> ⊢ ‖u ⬝ᵥ M ∘ e‖ ^ 2 ≤ (↑(j + 1) + 1) * (ns 1 (uc fun a => (-|AL t (j + 1)| * mu z0 a ^ 0) • Dw (0 + ↑a / 4) *ᵥ Op 0 *ᵥ cp N a + cp (uc fun a => (-1 * mu z0 a ^ 0) • Dw (0 + ↑a / 4) *ᵥ Op 0 *ᵥ cp V a + cp M a) a) + q)
    generalize z : uc _ = D
    --> D : L × I → ℂ
    --> z : (uc fun a => (-|AL t (j + 1)| * mu z0 a ^ 0) • Dw (0 + ↑a / 4) *ᵥ Op 0 *ᵥ cp N a + cp (uc fun a => (-1 * mu z0 a ^ 0) • Dw (0 + ↑a / 4) *ᵥ Op 0 *ᵥ cp V a + cp M a) a) = D
    --> ⊢ ‖u ⬝ᵥ M ∘ e‖ ^ 2 ≤ (↑(j + 1) + 1) * (ns 1 D + q)
    have : D = M - V - |AL t (j + 1)| • N := by subst z; ext; simp [uc, cp]; /-> x✝ : L × I  ⊢ -(↑|AL t (j + 1)| * N x✝) + (-V x✝ + M x✝) = M x✝ - V x✝ - ↑|AL t (j + 1)| * N x✝ -/ ring
    trans ‖u ⬝ᵥ D ∘ e + u ⬝ᵥ V ∘ e‖ ^ 2
    --> ⊢ ‖u ⬝ᵥ M ∘ e‖ ^ 2 ≤ ‖u ⬝ᵥ D ∘ e + u ⬝ᵥ V ∘ e‖ ^ 2
    · rw [show u ⬝ᵥ D ∘ e + u ⬝ᵥ V ∘ e = (1 - |AL t (j + 1)| * l) • (u ⬝ᵥ M ∘ e) by simp [this, Pi.sub_comp, Pi.smul_comp, n, dotProduct_mulVec, a]; ring, norm_smul]
      --> ⊢ ‖u ⬝ᵥ M ∘ e‖ ^ 2 ≤ (‖1 - |AL t (j + 1)| * l‖ * ‖u ⬝ᵥ M ∘ e‖) ^ 2
      gcongr; apply le_mul_of_one_le_left (by simp); grw [← Real.le_norm_self, l0]; /-> ⊢ 1 ≤ 1 - |AL t (j + 1)| * 0 -/ simp
    --> ⊢ ‖u ⬝ᵥ D ∘ e + u ⬝ᵥ V ∘ e‖ ^ 2 ≤ (↑(j + 1) + 1) * (ns 1 D + q)
    grw [sq_add (a := j + 2) (b := (j + 2) / (j + 1)) (by linarith [j.cast_nonneg (α := ℝ)]) (by field_simp; linarith), p, c]
    --> ⊢ (↑j + 2) * ns 1 D + (↑j + 2) / (↑j + 1) * ((↑j + 1) * q) ≤ (↑(j + 1) + 1) * (ns 1 D + q)
    push_cast; field_simp; /-> ⊢ (↑j + 2) * (ns 1 D + q) ≤ (ns 1 D + q) * (↑j + 1 + 1) -/ linarith
  obtain ⟨M, g, f⟩ : ∃ M, R4 σ (if t < 9 then LF t 0 else PK (LF1 t 0 0) 0 0 0) M ∧ M ∘ e = fun i => σ (e i).1 (e i).2 := by
    split_ifs with g <;> refine ⟨_, inferInstance, ?_⟩ <;> ext i <;> simp [uc]; /-> g : ¬t < 9;  i : κ  ⊢ vecCons (σ 0 (e i).2) (fun i => vecCons 0 (fun i => vecCons 0 (fun i => 0) i) i) (e i).1 = σ (↑(e i).1) (e i).2 -/ simp [(he.2 i).resolve_left g]
  obtain ⟨q, p, r⟩ := d (TI t) g
  --> q : ℝ;  p : Qr σ (CH t (TI t) (if t < 9 then LF t 0 else PK (LF1 t 0 0) 0 0 0)) q
  --> r : ‖u ⬝ᵥ M ∘ e‖ ^ 2 ≤ (↑(TI t) + 1) * q
  rw [Qr.tr (by simp (disch := omega) only [TOP, if_neg]; exact p) k]
  --> ⊢ 1 / ↑(TI t + 1) * ‖u ⬝ᵥ fun k => σ ↑(Fin.castLE ⋯ (e k).1, (e k).2).1 (Fin.castLE ⋯ (e k).1, (e k).2).2‖ ^ 2 ≤ q
  simpa [f, le_inv_mul_iff₀, inv_mul_le_iff₀, Nat.cast_add_one_pos] using r

end
end SA
end

section -- S.Glue

/-! The tests give the hypotheses of the two estimates. -/
namespace SA
noncomputable section
open Finset Matrix Numerics
set_option synthInstance.maxSize 9999
set_option synthInstance.maxHeartbeats 200000
variable {σ : ℕ → I → ℂ} {x m n w o k : ℕ} {X : I → ℂ} {M N : L × I → ℂ} [H : Okay]

lemma zero_test (k) (e : Bool) (v : L) {A B : Sq I} (h : ∀ σ x X, Rl σ x X → Rl σ (ZE k e.toNat v x) (A *ᵥ X - B *ᵥ X)) (l : k < 6 := by simp) : A = B := by
  have b := e.toNat_le
  --> b : e.toNat ≤ 1
  have a (σ n) : ∃ q ≥ 0, Qr σ (ZT n (LF1 5 0 0)) q ∧ (8 * k + 4 * e.toNat + v < n → ns 1 (A *ᵥ σ 0 - B *ᵥ σ 0) ≤ q) := by
    induction' n with n ih <;> rw [ZT]; /-> ⊢ ∃ q ≥ 0, Qr σ (if 0 = 0 then 0 else SQ 1 0 (ZE ((0 - 1) / 8) ((0 - 1) / 4 % 2) ((0 - 1) % 4) (LF1 5 0 0)) (ZT (0 - 1) (LF1 5 0 0))) q ∧ (8 * k + 4 * e.toNat + ↑v < 0 → ns 1 (A *ᵥ σ 0 - B *ᵥ σ 0) ≤ q) -/ exact ⟨0, le_rfl, by simp; /-> ⊢ Qr σ 0 0 -/ infer_instance⟩
    --> ih : ∃ q ≥ 0, Qr σ (ZT n (LF1 5 0 0)) q ∧ (8 * k + 4 * e.toNat + ↑v < n → ns 1 (A *ᵥ σ 0 - B *ᵥ σ 0) ≤ q)
    --> ⊢ ∃ q ≥ 0, Qr σ (if n + 1 = 0 then 0 else SQ 1 0 (ZE ((n + 1 - 1) / 8) ((n + 1 - 1) / 4 % 2) ((n + 1 - 1) % 4) (LF1 5 0 0)) (ZT (n + 1 - 1) (LF1 5 0 0))) q ∧ (8 * k + 4 * e.toNat + ↑v < n + 1 → ns 1 (A *ᵥ σ 0 - B *ᵥ σ 0) ≤ q)
    obtain ⟨q, a, _, c⟩ := ih
    --> q : ℝ;  a : q ≥ 0;  left✝ : Qr σ (ZT n (LF1 5 0 0)) q
    --> c : 8 * k + 4 * e.toNat + ↑v < n → ns 1 (A *ᵥ σ 0 - B *ᵥ σ 0) ≤ q
    simp only [if_neg n.succ_ne_zero, Nat.add_sub_cancel]
    --> ⊢ ∃ q ≥ 0, Qr σ (SQ 1 0 (ZE (n / 8) (n / 4 % 2) (n % 4) (LF1 5 0 0)) (ZT n (LF1 5 0 0))) q ∧ …
    by_cases g : n / 8 = k ∧ n / 4 % 2 = e.toNat ∧ n % 4 = v
    --> g : n / 8 = k ∧ n / 4 % 2 = e.toNat ∧ n % 4 = ↑v
    · simp only [g]; /-> ⊢ ∃ q ≥ 0, Qr σ (SQ 1 0 (ZE k e.toNat (↑v) (LF1 5 0 0)) (ZT n (LF1 5 0 0))) q ∧ … -/ exact ⟨_, add_nonneg (by simp) a, iS0 (h := h σ _ _ iL1), by simp [a]⟩
    --> g : ¬(n / 8 = k ∧ n / 4 % 2 = e.toNat ∧ n % 4 = ↑v)
    exact ⟨_, add_nonneg (by simp) a, iS0 (h := ⟨fun _ => rfl⟩), fun _ => le_add_of_nonneg_of_le (by simp) (c (by omega))⟩
  have s := qv_sos H.p.1 1 _ (H.p.1.2.2.2.2.2.1.1 5 (by simp)).1
  --> s : Sos fun ω => qc 1 (lf ω) (TR 5)
  rw [← qv] at s
  --> s : Sos fun ω => qv (lf ω) (TR 5)
  have := frob H.p (t := 5) (by simp)
  --> this : (trq fun ω => qv (lf ω) (TR 5)) ≤ TE 5
  ext i j
  --> i j : I  ⊢ A i j = B i j
  obtain ⟨q, -, c, d⟩ := a (lf (Pi.single (0, j) 1)) 48
  --> q : ℝ;  c : Qr (lf (Pi.single (0, j) 1)) (ZT 48 (LF1 5 0 0)) q
  --> d : 8 * k + 4 * e.toNat + ↑v < 48 → ns 1 (A *ᵥ lf (Pi.single (0, j) 1) 0 - B *ᵥ lf (Pi.single (0, j) 1) 0) ≤ q
  grw [H.v.1.2, trq, ← single_le_sum (fun _ _ => s.nn _) (mem_univ (0, j)), Qr.tr (t := 5) c (by simp), ← d (by omega), ← ns_le (by simp) _ i,
    show lf (Pi.single (0, j) 1) 0 = Pi.single j 1 by ext; simp [lf, Pi.single_apply, apply_ite Complex.ofReal]] at this
  --> this : 1 i * ‖(A *ᵥ Pi.single j 1 - B *ᵥ Pi.single j 1) i‖ ^ 2 ≤ 0
  simpa [sub_eq_zero] using this
instance iUP [Rl σ x X] : Rl σ (UP w o n x) (up (Dw w * Fn o n) *ᵥ X) := by rl [UP]; /-> ⊢ 1 • Dw 6 *ᵥ Op 0 *ᵥ (1 • Dw w *ᵥ Fn o n *ᵥ (1 • Dw 6 *ᵥ Op 0 *ᵥ X + 1 • Dw 0 *ᵥ 0) + 0) + 1 • Dw 7 *ᵥ (1 • Dw w *ᵥ Fn o n *ᵥ (1 • Dw 7 *ᵥ Op 0 *ᵥ X + 1 • Dw 0 *ᵥ 0) + 0) = up (Dw w * Fn o n) *ᵥ X -/ mvs [up_eq]
instance iQF [Rl σ x X] {e : Bool} {v : L} : Rl σ (QF e.toNat v x) (dz (qf e · v) *ᵥ X) := by
  rl [QF]; rw [dz_eq ((v / 2 : ℕ) * (-1) ^ (e.toNat * v)) (5 * e.toNat) (by revert e v; decide +kernel)]; generalize v.1 / 2 = n; /-> ⊢ (↑n * (-1) ^ (e.toNat * ↑v)) • Dw (5 * e.toNat) *ᵥ Op 0 *ᵥ X + 1 • Dw 0 *ᵥ 0 = (↑(↑n * (-1) ^ (e.toNat * ↑v)) • Dw (5 * e.toNat)) *ᵥ X -/ mvs []
instance iSG [Rl σ x X] {v : L} : Rl σ (SG v x) (dz (sk · v) *ᵥ X) := by
  rl [SG]; rw [dz_eq ((-1) ^ (v.1 / 2)) (v / 2) (by revert v; decide +kernel)]; /-> ⊢ (-1) ^ (↑v / 2) • Dw (↑v / 2) *ᵥ Op 0 *ᵥ X + 1 • Dw 0 *ᵥ 0 = (↑((-1) ^ (↑v / 2)) • Dw (↑v / 2)) *ᵥ X -/ mvs []
def Zs (e : Bool) := Op 42 + (-1 : ℝ) ^ e.toNat • Op 44
lemma ee_l {κ} {A B : Mx I κ} (h : Dw 2 * A = Dw 2 * B) : (em ee)ᵀ * A = (em ee)ᵀ * B := by
  simpa [Dw2, ← Matrix.mul_assoc, gr_ee] using congr((em ee)ᵀ * $h)
lemma ee_r : Dw 2 * em ee = em ee ∧ (em ee)ᵀ * Dw 2 = (em ee)ᵀ := by simp [Dw2, Matrix.mul_assoc, gr_ee]; /-> ⊢ (em ee)ᵀ * (em ee * (em ee)ᵀ) = (em ee)ᵀ -/ mxs [gr_ee]
lemma triv_row (e : Bool) (v : L) : Dw 2 * Op (if v.1 < 2 then 56 + 8 * e.toNat + v else v) = Dw 2 :=
  zero_test 5 e v fun _ _ _ _ => by simp [ZE]; rl []; /-> ⊢ -1 • Dw 0 *ᵥ Op 0 *ᵥ (1 • Dw 2 *ᵥ Op 0 *ᵥ x✝¹ + 1 • Dw 0 *ᵥ 0) + 1 • Dw 0 *ᵥ (1 • Dw 2 *ᵥ Op (if ↑v ≤ 1 then 56 + 8 * e.toNat + ↑v else ↑v) *ᵥ x✝¹ + 1 • Dw 0 *ᵥ 0) = (Dw 2 * Op (if ↑v ≤ 1 then 56 + 8 * e.toNat + ↑v else ↑v)) *ᵥ x✝¹ - Dw 2 *ᵥ x✝¹ -/ mod []

theorem sym : Sym (Fa 2) Zs (em ee) (fun v => Dw (v / 3) * Fn 10 v * em ee) fun v => (em ee)ᵀ * mu z0 v • Fn 18 v := by
  have fl_eq : ∀ v : L, FL v = fl v := by decide
  have ur (A : Sq I) : up (A * em ee) = up A * em ee := by ext; simp [up_apply, mul_apply, em]; /-> i✝ : I;  j✝ : Bool  ⊢ (if fg i✝ = fg j✝ then A i✝ (ee j✝) else 0) = if fg i✝ = j✝ then A i✝ (ee j✝) else 0 -/ rfl
  have ul (A : Sq I) : up ((em ee)ᵀ * A) = (em ee)ᵀ * up (Dw 2 * A) := by ext; rw [mul_apply, up_apply, mul_apply]; simp [em]; simp [up_apply, Dw_mul, wv2, tv]; /-> i✝ : Bool;  j✝ : I  ⊢ (if fg i✝ = fg j✝ then A (ee i✝) j✝ else 0) = if i✝ = fg j✝ then A (ee i✝) j✝ else 0 -/ rfl
  have z (v : L) := ee_l (zero_test 3 false v (A := Dw 2 * Op (42 + v)) (B := Dw 2 * 0) fun _ _ _ _ => by simp [ZE]; rl []; /-> v : L;  x✝³ : ℕ → I → ℂ;  x✝² : ℕ;  x✝¹ : I → ℂ;  x✝ : Rl x✝³ x✝² x✝¹  ⊢ 1 • Dw 2 *ᵥ Op (42 + ↑v) *ᵥ x✝¹ + 1 • Dw 0 *ᵥ 0 = (Dw 2 * Op (42 + ↑v)) *ᵥ x✝¹ -/ mod [])
  --> z : ∀ (v : L), (em ee)ᵀ * Op (42 + ↑v) = (em ee)ᵀ * 0
  have ex (v : L) (A B : Sq I) (h : A - B = if v = 0 then up (Fn 10 0) - (1 - (2⁻¹ : ℝ) • Dw 7) else up (Fn (if v = 1 then 10 else 2) 1)) : Ex Zs (A * em ee) (B * em ee) := by
    have : (A - B) * Dw 2 = Zs false * Op 46 * (A - B) * Dw 2 := zero_test 3 true v fun _ _ _ _ => by rw [h]; /-> x✝³ : ℕ → I → ℂ;  x✝² : ℕ;  x✝¹ : I → ℂ;  x✝ : Rl x✝³ x✝² x✝¹  ⊢ Rl x✝³ (ZE 3 true.toNat (↑v) x✝²) (((if v = 0 then up (Fn 10 0) - (1 - 2⁻¹ • Dw 7) else up (Fn (if v = 1 then 10 else 2) 1)) * Dw 2) *ᵥ x✝¹ - ((Zs false * Op 46 * if v = 0 then up (Fn 10 0) - (1 - 2⁻¹ • Dw 7) else up (Fn (if v = 1 then 10 else 2) 1)) * Dw 2) *ᵥ x✝¹) -/ fin_cases v <;> simp [ZE] <;> rl [EXA, PV, ZA] <;> mod [Zs]
    intro c k; replace := congr(c * ($this * em ee))
    --> c : Mx Bool I;  k : c * Zs false = 0
    --> this : c * ((A - B) * Dw 2 * em ee) = c * (Zs false * Op 46 * (A - B) * Dw 2 * em ee)
    --> ⊢ c * (A * em ee) = c * (B * em ee)
    simp only [Matrix.mul_assoc, ee_r] at this
    --> this : c * ((A - B) * em ee) = c * (Zs false * (Op 46 * ((A - B) * em ee)))
    simpa [← Matrix.mul_assoc c (Zs _), k, Matrix.sub_mul, Matrix.mul_sub, sub_eq_zero] using this
  have a0 : Fn 2 0 * em ee = em ee := by simpa [Fn] using congr($(ee_l ((triv_row true 3).trans (mul_one _).symm))ᵀ)
  refine ⟨⟨gr_A, fun e a => zero_test 0 e a fun _ _ _ _ => ?_, four ?_⟩, fun f => ⟨fun g => ?_, ?_⟩, gr_ee, ⟨a0, ?_, ?_⟩,
    fun v => ⟨((Gr.diag _).mul (gr_F v (by simp)) (zero_add _)).mul gr_ee.1, fun f => ?_⟩,
    fun v => ⟨gr_ee.2.1.mul ((gr_F v (by simp)).smul (mu z0 v)), fun f => ?_⟩, ⟨?_, ?_⟩, ?_⟩
  --> e : Bool;  a : L;  x✝³ : ℕ → I → ℂ;  x✝² : ℕ;  x✝¹ : I → ℂ;  x✝ : Rl x✝³ x✝² x✝¹
  --> ⊢ Rl x✝³ (ZE 0 e.toNat (↑a) x✝²) ((Zs e * (fun a => up (Fa 2 a)) a) *ᵥ x✝¹ - (((fun a => up (Fa 2 a)) (fl a) * dz fun x => qf e x a) + (fun a => up (Fa 2 a)) a * Zs e * dz fun x => qk x a) *ᵥ x✝¹)
  · rl [ZE, ZA, fl_eq]; rw [dz_eq (g := (qk · a)) ((-1) ^ (a.1 / 3)) (a / 2) (by revert a; decide +kernel)]; mod [Zs]
  --> ⊢ (st 0 = false → Ex Zs (up (Fa 2 0) * em ee) (if 0 = 0 then em ee else 0)) ∧ (st 1 = false → Ex Zs (up (Fa 2 1) * em ee) (if 1 = 0 then em ee else 0)) ∧ (st 2 = false → Ex Zs (up (Fa 2 2) * em ee) (if 2 = 0 then em ee else 0)) ∧ (st 3 = false → Ex Zs (up (Fa 2 3) * em ee) (if 3 = 0 then em ee else 0))
  · simp [Fa]; /-> ⊢ Ex Zs (up (Fn 2 0) * em ee) (em ee) ∧ Ex Zs (up (Fn 2 1) * em ee) 0 -/ exact ⟨by simp [← ur, a0, gr_ee, Ex], by simpa using ex 2 _ 0 (sub_zero _)⟩
  --> f : Bool;  g : P → ℤ  ⊢ dz g * Zs f = Zs f * dz fun p => g (1 + p)
  · simpa [Zs, mul_add, add_mul] using congr($(gr_Z false g) + (-1 : ℝ) ^ f.toNat • $(gr_Z true g))
  --> f : Bool  ⊢ Zs f * em ee = 0 ∧ (em ee)ᵀ * Zs f = 0
  · have a : ∀ v : L, _ := fun v => congr($(z v)ᵀ)
    --> a : ∀ (v : L), ((em ee)ᵀ * Op (42 + ↑v))ᵀ = ((em ee)ᵀ * 0)ᵀ
    simp [Fin.forall_fin_succ] at a z; /-> a : Op 43 * em ee = 0 ∧ Op 42 * em ee = 0 ∧ Op 45 * em ee = 0 ∧ Op 44 * em ee = 0;  z : (em ee)ᵀ * Op 42 = 0 ∧ (em ee)ᵀ * Op 43 = 0 ∧ (em ee)ᵀ * Op 44 = 0 ∧ (em ee)ᵀ * Op 45 = 0 -/ mxs [Zs, a, z]
  --> ⊢ (em ee)ᵀ * Fa 2 0 = (em ee)ᵀ
  · simpa using! ee_l ((triv_row true 2).trans (mul_one _).symm)
  --> ⊢ ((em ee)ᵀ * Fa 2 2 * em ee) true false = 1
  · simp [mul_apply, em, Fa, Fn, EN_eq, H.v.2.2.2.2.2.2.2.1.1]
  --> v : L;  f : Bool
  --> ⊢ Zs f * up (Dw (↑v / 3) * Fn 10 ↑v * em ee) = (dz fun x => qf f x (fl v)) * up (Dw (↑(fl v) / 3) * Fn 10 ↑(fl v) * em ee)
  · have : Zs f * up (Dw (v / 3) * Fn 10 v) * Dw 2 = dz (qf f · (fl v)) * up (Dw (fl v / 3) * Fn 10 (fl v)) * Dw 2 :=
      zero_test 1 f v fun _ _ _ _ => by simp [ZE, ZA, fl_eq]; rl [PV]; /-> x✝³ : ℕ → I → ℂ;  x✝² : ℕ;  x✝¹ : I → ℂ;  x✝ : Rl x✝³ x✝² x✝¹  ⊢ (long) -/ mod [Zs]
    simpa only [ur, Matrix.mul_assoc (_ * _ : Sq I), ee_r, ← Matrix.mul_assoc _ (up _)] using congr($this * em ee)
  --> v : L;  f : Bool
  --> ⊢ up ((em ee)ᵀ * mu z0 v • Fn 18 ↑v) * ((dz fun x => sk x v) * Zs f) = up ((em ee)ᵀ * mu z0 (fl v) • Fn 18 ↑(fl v)) * ((dz fun x => sk x (fl v)) * dz fun x => qf f x v)
  · have : up (Dw 2 * Fn 18 v) * (dz (sk · v) * Zs f) = up (Dw 2 * Fn 18 (fl v)) * (dz (sk · (fl v)) * dz (qf f · v)) :=
      zero_test 2 f v fun _ _ _ _ => by simp [ZE, ZA, fl_eq]; rl []; mod [Zs]
    simp [ul, Matrix.mul_assoc, this, show mu z0 (fl v) = mu z0 v by rw [← mu_sh, sh_fl, mu_sh]]
  --> ⊢ Ex Zs (up (Dw (↑0 / 3) * Fn 10 ↑0 * em ee)) (em ee * hv)
  · convert! ex 0 _ _ rfl using 1; /-> ⊢ up (Dw (↑0 / 3) * Fn 10 ↑0 * em ee) = up (Fn 10 0) * em ee -/ simp [ur]
    --> ⊢ em ee * hv = (1 - 2⁻¹ • Dw 7) * em ee
    ext i k; by_cases h : i = ee k <;> simp [Matrix.sub_mul, hv, Dw, di, wv6, em, h]; /-> i : I;  k : Bool;  h : i = ee k  ⊢ (if k = true then 2⁻¹ else 1) = 1 - 2⁻¹ * ↑(if k = true then 1 else 0) -/ split_ifs <;> norm_num
  --> ⊢ Ex Zs (up (Dw (↑1 / 3) * Fn 10 ↑1 * em ee)) 0
  · simpa [ur] using ex 1 _ 0 (sub_zero _)
  --> ⊢ ((rwm fun v => (em ee)ᵀ * mu z0 v • Fn 18 ↑v) * clm fun v => Dw (↑v / 3) * Fn 10 ↑v * em ee) = 1
  · exact (Matrix.mul_assoc (em ee)ᵀ (Ro 18) pp).trans (by rw [pp, Qp_eq.1, gr_ee.2.2.2.2])

lemma wv_pos (w) (α) (h : 8 ≤ w ∧ w < 43 := by omega) : 0 < wv w α := (H.v.2.1 w h.2 _ α.1.2 _ α.2.2).resolve_left (by omega)
lemma Wm_pos (w) (α) (h : 8 ≤ w ∧ w < 40 := by omega) : 0 < Wm w 2 α ∧ 0 < SV w α := ⟨mul_pos (mu_pos kpos.1 _) (wv_pos _ _), wv_pos _ _⟩
instance iPT [R4 σ m (dv M)] [Rl σ x X] : R4 σ (PT m x) (dv ((1 - pp * qq)ᴴ *ᵥ M + PAR 2 • (Ro 18)ᴴ *ᵥ X)) := by
  rw [show pp * qq = Co 10 * Dw 2 * Ro 18 by mxs [pp, qq, Dw2]]; rl [PT]; apply four; mod [Ro, Co]
lemma pd4 (t) (A : Sq (L × I)) (hA : Aᴴ = A) (h : ∀ σ m M, R4 σ m M → R4 σ (if t = 6 then H6 m else if t = 7 then PT (MT 23 (PI m)) 0 else MT 29 m) (dv (A *ᵥ M)))
    (x) (k : 5 < t ∧ t < 9 := by simp) : (if t = 6 then PAR 1 else if t = 7 then PAR 1 * PAR 0 else 1) * nq A (di (SV (6 * t - 23)) *ᵥ x) ≤ ns 1 x := by
  generalize e : ite (t = 6) (PAR 1) _ = c
  --> c : ℝ;  e : (if t = 6 then PAR 1 else if t = 7 then PAR 1 * PAR 0 else 1) = c
  --> ⊢ c * nq A (di (SV (6 * t - 23)) *ᵥ x) ≤ ns 1 x
  suffices 0 ≤ nq (1 - c • sw (di (SV (6 * t - 23))) A) x by simpa
  refine pdchain t k.1 (by omega) id ⟨fun _ _ => id, by simp [k]⟩ _ (by simp [hA]) (fun σ m M _ => ?_) x
  --> σ : ℕ → I → ℂ;  m : ℕ;  M : L × I → ℂ;  x✝ : R4 σ m M
  --> ⊢ ∃ N, R4 σ (HH t m) N ∧ N ∘ id = (1 - c • sw (di (SV (6 * t - 23))) A) *ᵥ M ∘ id
  simp only [HH, if_pos k.2, e]; generalize 6 * t - 23 = w
  --> w : ℕ
  --> ⊢ ∃ N, R4 σ (AX (-c) 1 w 1 0 (if t = 6 then H6 (AX 1 0 w 1 0 m 0) else if t = 7 then PT (MT 23 (PI (AX 1 0 w 1 0 m 0))) 0 else MT 29 (AX 1 0 w 1 0 m 0)) m) N ∧ N ∘ id = (1 - c • sw (di (SV w)) A) *ᵥ M ∘ id
  have := h σ (AX 1 0 w 1 0 m 0) (di (SV w) *ᵥ M) (.of (by simp))
  --> this : R4 σ (if t = 6 then H6 (AX 1 0 w 1 0 m 0) else if t = 7 then PT (MT 23 (PI (AX 1 0 w 1 0 m 0))) 0 else MT 29 (AX 1 0 w 1 0 m 0)) (dv (A *ᵥ di (SV w) *ᵥ M))
  exact ⟨_, inferInstance, cp_ext fun a => by mvs [sw, smul_smul, neg_add_eq_sub]⟩
lemma pd1 (t) (A : Sq I) (hA : Aᴴ = A) (h : ∀ σ m M, R4 σ m M → ∃ N, R4 σ (HH t m) N ∧ cp N 0 = A *ᵥ cp M 0) (x) (k : 8 < t ∧ t < 12 := by omega) : 0 ≤ nq A x :=
  pdchain t (by omega) k.2 (0, ·) ⟨Prod.mk_right_injective _, by simp⟩ A hA h x
lemma ctM : Ct MA' (Wm 29 2) (SV 25) := ⟨fun _ => (Wm_pos _ _).1, fun _ => (Wm_pos _ _).2, fun x => by simpa using pd4 8 _ (by simp [conjTranspose_sum]) (fun _ _ _ _ => iMT (w := 29)) x⟩
lemma ctA (k) (h : k < 2) : Ct (Fa (2 + k)) (wv (35 + 6 * k)) (wv (31 + 6 * k)) := ⟨fun _ => wv_pos _ _, fun _ => wv_pos _ _, fun x => by
  --> ⊢ ∑ a, mu z0 a * ns (wv (35 + 6 * k)) (Fa (2 + k) a *ᵥ di (wv (31 + 6 * k)) *ᵥ x) ≤ ns 1 x
  simpa [Dw] using pd1 (9 + k) (1 - sw (Dw (31 + 6 * k)) (∑ a, mu z0 a • sw (Fa (2 + k) a) (Dw (35 + 6 * k)))) (by simp [conjTranspose_sum])
    (fun _ _ _ _ => by interval_cases k <;> simp [HH, AC, A4] <;> refine ⟨_, inferInstance, ?_⟩ <;> mod [sw, Ro]) x⟩

lemma St_le (m) : St nu MA' pp qq Om (PAR 1) (PAR 1 * PAR 2) (ns (Wm 23 2)) m + ns (fun i => Wm 23 2 i - (1 / SV 13 i ^ 2 + 1 / SV 19 i ^ 2)) m ≤ ns (Wm 23 2) m := by
  have a := pd4 6 (sw (1 - pp * qq) (sw (Rm (Ro 18) MA' (Fa 2)) Gm) + PAR 2 • sw (Ro 18) (Dw 2)) (by simp [Gm, conjTranspose_sum])
    (fun _ _ _ _ => by rl [H6]; simp only [sw, add_mulVec, smul_mulVec, ← mulVec_mulVec, implies_true]) (di (SV 13)⁻¹ *ᵥ m)
  --> a : (if 6 = 6 then PAR 1 else if 6 = 7 then PAR 1 * PAR 0 else 1) * nq (sw (1 - pp * qq) (sw (Rm (Ro 18) MA' (Fa 2)) Gm) + PAR 2 • sw (Ro 18) (Dw 2)) (di (SV (6 * 6 - 23)) *ᵥ di (SV 13)⁻¹ *ᵥ m) ≤ ns 1 (di (SV 13)⁻¹ *ᵥ m)
  have b := pd4 7 (sw (1 - pp * qq) (∑ a, mu z0 a • sw (MA' a) (di (Wm 23 2)))) (by simp [conjTranspose_sum])
    (fun _ _ _ _ => by rl [Nat.reduceEqDiff]; simp only [sw, mulVec_zero, smul_zero, add_zero, ← mulVec_mulVec, implies_true]) (di (SV 19)⁻¹ *ᵥ m)
  --> b : (if 7 = 6 then PAR 1 else if 7 = 7 then PAR 1 * PAR 0 else 1) * nq (sw (1 - pp * qq) (∑ a, mu z0 a • sw (MA' a) (di (Wm 23 2)))) (di (SV (6 * 7 - 23)) *ᵥ di (SV 19)⁻¹ *ᵥ m) ≤ ns 1 (di (SV 19)⁻¹ *ᵥ m)
  have c (w) (h : 8 ≤ w ∧ w < 40) : di (SV w) *ᵥ di (SV w)⁻¹ *ᵥ m = m := by ext; /-> x✝ : L × I  ⊢ (di (SV w) *ᵥ di (SV w)⁻¹ *ᵥ m) x✝ = m x✝ -/ mvs [(Wm_pos w _ h).2.ne']
  have d (X) : nq (Dw 2) X = ns 1 ((em ee)ᵀ *ᵥ X) := by simp [Dw, ns, wv2, sum_tv]
  have e : ns (fun i => Wm 23 2 i - (1 / SV 13 i ^ 2 + 1 / SV 19 i ^ 2)) m = ns (Wm 23 2) m - (ns 1 (di (SV 13)⁻¹ *ᵥ m) + ns 1 (di (SV 19)⁻¹ *ᵥ m)) := by
    simp [ns, sub_mul, add_mul, sum_add_distrib, mul_pow]
  grw [e, ← a, ← b]
  --> ⊢ … + (ns (Wm 23 2) m - ((if 6 = 6 then PAR 1 else if 6 = 7 then PAR 1 * PAR 0 else 1) * nq (sw (1 - pp * qq) (sw (Rm (Ro 18) MA' (Fa 2)) Gm) + PAR 2 • sw (Ro 18) (Dw 2)) (di (SV (6 * 6 - 23)) *ᵥ di (SV 13)⁻¹ *ᵥ m) + (if 7 = 6 then PAR 1 else if 7 = 7 then PAR 1 * PAR 0 else 1) * nq (sw (1 - pp * qq) (∑ a, mu z0 a • sw (MA' a) (di (Wm 23 2)))) (di (SV (6 * 7 - 23)) *ᵥ di (SV 19)⁻¹ *ᵥ m))) ≤ ns (Wm 23 2) m
  simp [← mulVec_mulVec, c, d, St, Om, nq_Gm, Fin.sum_univ_four, nu, qq]; linarith

lemma shift (h : k < 2) (g) : ∑ j, 2 * ‖g (ee (fg j))‖ * ‖(Op (58 + 8 * k) *ᵥ g) j‖ ≤ Xc ee g (Op (56 + 8 * k) *ᵥ g) := by
  simp only [Xc, Fintype.sum_sigma]; scongr s _
  --> s : Fin 32;  a✝ : s ∈ univ
  --> ⊢ ∑ y, 2 * ‖g (ee (fg ⟨s, y⟩))‖ * ‖(Op (58 + 8 * k) *ᵥ g) ⟨s, y⟩‖ ≤ ∑ y, 2 * ‖g (ee (fg ⟨s, y⟩))‖ * ((1 - tv ee ⟨s, y⟩) * ‖(Op (56 + 8 * k) *ᵥ g) ⟨s, y⟩‖)
  obtain ⟨a, b, c⟩ := H.v.2.2.2.2.2.2.1 k h s s.2
  --> a : OS (58 + 8 * k) ↑s = OS (56 + 8 * k) ↑s ∧ TG (58 + 8 * k) ↑s = TG (56 + 8 * k) ↑s
  --> b : NZ (58 + 8 * k) (↑s) (DIM ↑s - 1) = 0
  --> c : ∀ i < DIM ↑s - 1, RID (58 + 8 * k) (↑s) i = RID (56 + 8 * k) (↑s) (i + 1)
  refine (Fin.sum_univ_castSucc (n := 16 * SZ (min s (MS s)) + 15) _).trans_le (le_of_le_of_eq ?_ (Fin.sum_univ_succ (n := 16 * SZ (min s (MS s)) + 15) _).symm)
  --> ⊢ ∑ i, 2 * ‖g (ee (fg ⟨s, i.castSucc⟩))‖ * ‖(Op (58 + 8 * k) *ᵥ g) ⟨s, i.castSucc⟩‖ + 2 * ‖g (ee (fg ⟨s, Fin.last (16 * SZ (min (↑s) (MS ↑s)) + 15)⟩))‖ * ‖(Op (58 + 8 * k) *ᵥ g) ⟨s, Fin.last (16 * SZ (min (↑s) (MS ↑s)) + 15)⟩‖ ≤ 2 * ‖g (ee (fg ⟨s, 0⟩))‖ * ((1 - tv ee ⟨s, 0⟩) * ‖(Op (56 + 8 * k) *ᵥ g) ⟨s, 0⟩‖) + ∑ i, 2 * ‖g (ee (fg ⟨s, i.succ⟩))‖ * ((1 - tv ee ⟨s, i.succ⟩) * ‖(Op (56 + 8 * k) *ᵥ g) ⟨s, i.succ⟩‖)
  refine (add_comm ..).trans_le (add_le_add (le_of_eq_of_le (b := 0) ?_ ?_) (sum_le_sum fun i _ => le_of_eq (congrArg _ ?_)))
  --> ⊢ 2 * ‖g (ee (fg ⟨s, Fin.last (16 * SZ (min (↑s) (MS ↑s)) + 15)⟩))‖ * ‖(Op (58 + 8 * k) *ᵥ g) ⟨s, Fin.last (16 * SZ (min (↑s) (MS ↑s)) + 15)⟩‖ = 0
  · simp [mulVec, dotProduct, NZ_eq (α := ⟨s, .last (16 * SZ (min s (MS s)) + 15)⟩) (by simp) b]
  --> ⊢ 0 ≤ 2 * ‖g (ee (fg ⟨s, 0⟩))‖ * ((1 - tv ee ⟨s, 0⟩) * ‖(Op (56 + 8 * k) *ᵥ g) ⟨s, 0⟩‖)
  · unfold tv; split_ifs <;> simp; /-> h✝ : ¬⟨s, 0⟩ = ee (fg ⟨s, 0⟩)  ⊢ 0 ≤ 2 * ‖g (ee (fg ⟨s, 0⟩))‖ * ‖(Op (56 + 8 * k) *ᵥ g) ⟨s, 0⟩‖ -/ positivity
  --> i : Fin (16 * SZ (min (↑s) (MS ↑s)) + 15);  x✝ : i ∈ univ
  --> ⊢ ‖(Op (58 + 8 * k) *ᵥ g) ⟨s, i.castSucc⟩‖ = (1 - tv ee ⟨s, i.succ⟩) * ‖(Op (56 + 8 * k) *ᵥ g) ⟨s, i.succ⟩‖
  rw [← wv2, show wv 2 ⟨s, i.succ⟩ = 0 by simp [wv, WT, TRV], sub_zero, one_mul, Op, Op, if_neg (by omega), if_neg (by omega),
    ]
  --> ⊢ ‖((of fun α β => ↑(OS (58 + 8 * k) ↑α.fst * ent (58 + 8 * k) α β)) *ᵥ g) ⟨s, i.castSucc⟩‖ = ‖((of fun α β => ↑(OS (56 + 8 * k) ↑α.fst * ent (56 + 8 * k) α β)) *ᵥ g) ⟨s, i.succ⟩‖
  simp only [mulVec, of_apply, ent, WIN, a, Fin.val_succ, Fin.val_castSucc, c i i.2]
lemma sides (k) (h : k < 2) {f : L → ℝ} {ω : I → ℝ} (hf : ∀ a, nu a ≤ f a ^ 2) (hω : ∀ i, (1 + (PAR 3)⁻¹) * wv (8 + k) i ≤ ω i ^ 2) :
    Sd nu tt (Fa (2 + k)) (em ee) (Ym k f ω) (Xm k ω) := by
  have e0 := H.par.2.2.2.2.1
  --> e0 : 0 < PAR 3
  have W (w) (h : w < 4) : Wok ee (wv (8 + w)) := ⟨fun _ => wv_pos _ _, fun b => le_of_eq_of_le (by
    --> w : ℕ;  h : w < 4;  b : Bool
    --> ⊢ (∑ j, if fg j = b then (1 - tv ee j) / wv (8 + w) j else 0) = ∑ s ∈ range 32, ∑ i ∈ range (DIM s), if s % 2 = b.toNat then WT 3 s i / WT (8 + w) s i else 0
    rw [sum_I, ← wv2]; scongr _ _; exact if_congr (by cases b <;> simp [fg]) rfl rfl) (H.v.2.2.1 w h _ b.toNat_lt)⟩
  have O (g) : (1 + (PAR 3)⁻¹) * ns (wv (8 + k)) g ≤ ns 1 (di ω *ᵥ g) := by
    rw [ns_di, ns, mul_sum]; scongr _ _; grw [← mul_assoc, hω]; /-> i✝ : I;  a✝ : i✝ ∈ univ  ⊢ ω i✝ ^ 2 * ‖g i✝‖ ^ 2 ≤ (fun i => 1 i * ω i ^ 2) i✝ * ‖g i✝‖ ^ 2 -/ simp
  obtain ⟨e, g⟩ : ∃ e : Bool, e.toNat = k := by interval_cases k <;> simp
  have C (v : L) : Dw 2 * Op (52 + 8 * k + v % 2) = Dw 2 * Op (52 + 8 * k + v % 2) * Dw 2 := zero_test 4 e v fun _ _ _ _ => by simp [ZE, g]; rl []; /-> v : L;  x✝³ : ℕ → I → ℂ;  x✝¹ : I → ℂ;  x✝ : Rl x✝³ x✝² x✝¹  ⊢ 1 • Dw 2 *ᵥ Op (52 + 8 * k + ↑v % 2) *ᵥ (1 • Dw 3 *ᵥ Op 0 *ᵥ x✝¹ + 1 • Dw 0 *ᵥ 0) + 1 • Dw 0 *ᵥ 0 = (Dw 2 * Op (52 + 8 * k + ↑v % 2)) *ᵥ x✝¹ - (Dw 2 * Op (52 + 8 * k + ↑v % 2) * Dw 2) *ᵥ x✝¹ -/ mod [Dw3]
  have T := g ▸ triv_row e
  --> T : ∀ (v : L), Dw 2 * Op (if ↑v < 2 then 56 + 8 * k + ↑v else ↑v) = Dw 2
  refine side fg_ee (C := Op (52 + 8 * k)) (J := Op (54 + 8 * k)) (D := Dw 4) (one_pos.trans_le kpos.2.2.2.2.1) nu_nn e0 (W k (by omega)) (W (2 + k) (by omega))
    ?_ ?_ ?_ ?_ ?_ rfl (shift h) ?_ (fun g => ?_) fun r => ?_ <;> try simp only [← wv2, ← Dw.eq_1]
  --> ⊢ Dw 2 * Op (52 + 8 * k) = Op (52 + 8 * k) * Dw 2
  · refine (C 0).trans (transpose_injective ?_); /-> ⊢ (Dw 2 * Op (52 + 8 * k + ↑0 % 2) * Dw 2)ᵀ = (Op (52 + 8 * k) * Dw 2)ᵀ -/ interval_cases k <;> simpa [mul_assoc] using (C 1).symm
  --> ⊢ Dw 2 * Op (56 + 8 * k) = Dw 2
  · exact T 0
  --> ⊢ Op (56 + 8 * k) * Dw 2 = Dw 2
  · interval_cases k <;> simpa using congr($(T 1)ᵀ)
  --> ⊢ Dw 2 * Fa (2 + k) 0 = Dw 2
  · interval_cases k; /-> h : 0 < 2;  hω : ∀ (i : I), (1 + (PAR 3)⁻¹) * wv (8 + 0) i ≤ ω i ^ 2;  O : ∀ (g : I → ℂ), (1 + (PAR 3)⁻¹) * ns (wv (8 + 0)) g ≤ ns 1 (di ω *ᵥ g);  g : e.toNat = 0;  C : ∀ (v : L), Dw 2 * Op (52 + 8 * 0 + ↑v % 2) = Dw 2 * Op (52 + 8 * 0 + ↑v % 2) * Dw 2;  T : ∀ (v : L), Dw 2 * Op (if ↑v < 2 then 56 + 8 * 0 + ↑v else ↑v) = Dw 2  ⊢ Dw 2 * Fa (2 + 0) 0 = Dw 2 -/ exacts [T 2, T 3]
  --> ⊢ Dw 4 = Dm (Dw 2) ↑tt
  · exact Dw4
  --> ⊢ ∀ (y g : I → ℂ), Op (54 + 8 * k) *ᵥ y = g → ns 1 y + ns (wv 2) g + ∑ a, nu a * (ns 1 (Op (52 + 8 * k) *ᵥ Fa (2 + k) a *ᵥ Dw 4 *ᵥ g) + (↑(min (↑a) 1) + PAR 3) * ns (wv (8 + k)) (Op (56 + 8 * k) *ᵥ Fa (2 + k) a *ᵥ Dw 4 *ᵥ g)) + ns (wv (8 + (2 + k))) ((Dw 2 + (1 - Dw 2) * (nu 0 • (Op (56 + 8 * k) * Fa (2 + k) 0 * Dw 4) - Op (58 + 8 * k))) *ᵥ g) ≤ ns 1 (Op (52 + 8 * k) *ᵥ g) + 2 * nq (Dw 2 * Op (58 + 8 * k)) g
  · rintro y _ rfl
    --> y : I → ℂ
    --> ⊢ ns 1 y + ns (wv 2) (Op (54 + 8 * k) *ᵥ y) + ∑ a, nu a * (ns 1 (Op (52 + 8 * k) *ᵥ Fa (2 + k) a *ᵥ Dw 4 *ᵥ Op (54 + 8 * k) *ᵥ y) + (↑(min (↑a) 1) + PAR 3) * ns (wv (8 + k)) (Op (56 + 8 * k) *ᵥ Fa (2 + k) a *ᵥ Dw 4 *ᵥ Op (54 + 8 * k) *ᵥ y)) + ns (wv (8 + (2 + k))) (… *ᵥ Op (54 + 8 * k) *ᵥ y) ≤ ns 1 (Op (52 + 8 * k) *ᵥ Op (54 + 8 * k) *ᵥ y) + 2 * nq (Dw 2 * Op (58 + 8 * k)) (Op (54 + 8 * k) *ᵥ y)
    have := pd2 (fun k => sw (Op (54 + 8 * k)) (sw (Op (52 + 8 * k)) 1 + (Dw 2 * Op (58 + 8 * k) + (Dw 2 * Op (58 + 8 * k))ᴴ) - Dw 2 -
      ∑ a, nu a • sw (Fa (2 + k) a * Dw 4) (sw (Op (52 + 8 * k)) 1 + (min a.1 1 + PAR 3) • sw (Op (56 + 8 * k)) (Dw (8 + k))) -
      sw (Dw 2 + (1 - Dw 2) * (nu 0 • (Op (56 + 8 * k) * Fa (2 + k) 0 * Dw 4) - Op (58 + 8 * k))) (Dw (8 + (2 + k)))) - 1)
      (by simp only [sw, map_sub, map_add, map_mul, map_sum, map_smul, map_one, show ∀ A, mia Aᴴ = (mia A)ᴴ from fun _ => rfl,
        show ∀ a, mia (Fa (2 + 1) a) = Fa 2 a from four (by simp [Fa, Fn, Op_mi, MO]), Dw_mi]; simp [Op_mi, MO, Fa, Dw_mi]) h y fun y =>
      pd1 11 _ (by simp [conjTranspose_sum, -conjTranspose_mul, add_comm (_ᴴ)]) (fun _ _ _ _ => by
        --> x✝³ : ℕ → I → ℂ;  x✝¹ : L × I → ℂ;  x✝ : R4 x✝³ x✝² x✝¹
        --> ⊢ ∃ N, R4 x✝³ (HH 11 x✝²) N ∧ cp N 0 = (sw (Op (54 + 8 * 1)) (sw (Op (52 + 8 * 1)) 1 + (Dw 2 * Op (58 + 8 * 1) + (Dw 2 * Op (58 + 8 * 1))ᴴ) - Dw 2 - ∑ a, nu a • sw (Fa (2 + 1) a * Dw 4) (sw (Op (52 + 8 * 1)) 1 + (↑(min (↑a) 1) + PAR 3) • sw (Op (56 + 8 * 1)) (Dw (8 + 1))) - sw (Dw 2 + (1 - Dw 2) * (nu 0 • (Op (56 + 8 * 1) * Fa (2 + 1) 0 * Dw 4) - Op (58 + 8 * 1))) (Dw (8 + (2 + 1)))) - 1) *ᵥ cp x✝¹ 0
        simp [HH, GR, GG, GG1, AP, AC, -conjTranspose_mul] <;> refine ⟨_, inferInstance, ?_⟩ <;>
          mod [sw, Ro, Dw3, nu, (Op_Fn 2).2.2.2, (Op_Fn 3).2.2.2]) y
    --> this : 0 ≤ nq (sw (Op (54 + 8 * k)) (sw (Op (52 + 8 * k)) 1 + (Dw 2 * Op (58 + 8 * k) + (Dw 2 * Op (58 + 8 * k))ᴴ) - Dw 2 - ∑ a, nu a • sw (Fa (2 + k) a * Dw 4) (sw (Op (52 + 8 * k)) 1 + (↑(min (↑a) 1) + PAR 3) • sw (Op (56 + 8 * k)) (Dw (8 + k))) - sw (Dw 2 + (1 - Dw 2) * (nu 0 • (Op (56 + 8 * k) * Fa (2 + k) 0 * Dw 4) - Op (58 + 8 * k))) (Dw (8 + (2 + k)))) - 1) y
    have a (A : Sq I) (x) : nq Aᴴ x = nq A x := (dp_H ..).trans (dp_comm ..)
    simp only [nq_sub, nq_add, nq_sw, nq_sum, nq_smul, nq_one, a, ← mulVec_mulVec, show ∀ w x, nq (Dw w) x = _ from fun _ _ => nq_di] at this
    linarith
  --> g : I → ℂ
  --> ⊢ ns 1 (Op (52 + 8 * k) *ᵥ g) + ns (wv (8 + k)) (Op (56 + 8 * k) *ᵥ g) ≤ ns 1 (Xm k ω *ᵥ g)
  · rw [ns_cp]; mvs [Xm, sum9]; grw [← O]; /-> ⊢ ns (wv (8 + k)) (Op (56 + 8 * k) *ᵥ g) ≤ (1 + (PAR 3)⁻¹) * ns (wv (8 + k)) (Op (56 + 8 * k) *ᵥ g) -/ exact le_mul_of_one_le_left (ns_nn (fun _ => (wv_pos _ _).le) _) (by simp [e0.le])
  --> r : L × I → ℂ
  --> ⊢ ∑ a, nu a * (ns 1 (Op (52 + 8 * k) *ᵥ cp r a) + (1 + (PAR 3)⁻¹) * ns (wv (8 + k)) (Op (56 + 8 * k) *ᵥ cp r a)) + ns 1 (∑ a, nu a • (Op (52 + 8 * k) * Fa (2 + k) a * Dw 4 * Op (54 + 8 * k))ᴴ *ᵥ Op (52 + 8 * k) *ᵥ cp r a) ≤ ns 1 (Ym k f ω *ᵥ r)
  rw [ns_Y]; refine add_le_add (sum_le_sum fun a _ => ?_) (by simp only [SS, rw_cp, smul_mulVec, mulVec_mulVec, le_rfl])
  --> a : L;  x✝ : a ∈ univ
  --> ⊢ … ≤ f a ^ 2 * (ns 1 (Op (52 + 8 * k) *ᵥ cp r a) + ns 1 (di ω *ᵥ Op (56 + 8 * k) *ᵥ cp r a))
  grw [O, hf]; /-> ⊢ 0 ≤ ns 1 (Op (52 + 8 * k) *ᵥ cp r a) + ns 1 (di ω *ᵥ Op (56 + 8 * k) *ᵥ cp r a) -/ exacts [add_nonneg (ns1 _) (ns1 _), nu_nn _]

theorem goods : (∃ A, Good z0 tt (PAR 0) A (psi (Fa 2) (em ee))) ∧ Good z0 tt (PAR 0) (TE 0) ((2 : ℂ) • T z0 1 (psi (Fa 2) (em ee)) - psi (Fa 2) (em ee)) := by
  obtain ⟨a, -, b, c, -, -, -, d⟩ := H.par
  --> a : 0 ≤ PAR 0;  b : 1.002 * tt ^ 2 ≤ PAR 1;  c : 501 * TE 0 ≤ PAR 1 * PAR 2
  --> d : ∀ a < 4, PAR 0 * MU a ≤ (MU a * PAR (6 + a)) ^ 2
  have v (i : I) := H.v.2.2.2.1 _ i.1.2 _ i.2.2
  obtain ⟨x, ⟨B, y⟩, z⟩ := resid (ν := nu) (P := (Co 10)ᵀ) (p := pp) (q := qq) (O := Om) (Y := Yu) (Y' := Yl) (X' := Xm 1 (wv 12)) (j := TI 0) a rfl
    (sides 0 two_pos (by simp [Real.sq_sqrt']) (by simp only [Real.sq_sqrt']; /-> ⊢ ∀ (i : I), (1 + (PAR 3)⁻¹) * wv (8 + 0) i ≤ max ((1 + (PAR 3)⁻¹) * wv 8 i) 0 -/ simp))
    (by simpa [Fa] using! sides 1 one_lt_two (fun a => by simpa using! d a a.2) fun i => by simpa using! (v i).1) gr_ee.2.2.2.2 rfl rfl Qp_eq.1 Qp_eq.2 rfl b c
    (TE_nn H.p (t := 0) (by simp)) (fun _ => (Wm_pos 23 _).1.le) (fun i => by simpa [Wm] using! ((v i.2).2.1 _ i.1.2).1) St_le ((by
      --> ⊢ ∑ i, (ns 1 (Om *ᵥ (Co 10)ᵀᵀ *ᵥ Xm 1 (wv 12) i) + (St nu MA' pp qq Om (PAR 1) (PAR 1 * PAR 2))^[TI 0] (ns fun x => Wm 23 2 x) ((Yl * Rm (Co 10)ᵀ (fun a => (MA' a)ᵀ) fun a => (Fa (2 + 0) a)ᵀ) i)) ≤ TE 0
      simpa only [mulVec_single_one] using! frob' 0 (fun p : Fin 9 × I => (p.1.castLE (by simp), p.2)) (by simp [Function.Injective]) (fun X => ns 1 (_ *ᵥ _ *ᵥ _ *ᵥ X) + (_^[_] _ : _ → ℝ) (_ *ᵥ X)) fun _ => T0_eq))
  --> x : Bd z0 tt (PAR 0) (fa MA' (pp * qq) qq pp - fa (Fa (2 + 0)) (em ee * (em ee)ᵀ) (em ee)ᵀ (em ee)) (TE 0)
  --> z : ∀ (c : Mx Bool (L × I)) (b : Mx (L × I) Bool), ∃ B, Bd z0 tt (PAR 0) (fa MA' (pp * qq) c b) B
  --> B : ℝ;  y : Bd z0 tt (PAR 0) (fa (Fa (2 + 0)) (em ee * (em ee)ᵀ) (em ee)ᵀ (em ee)) B
  exact ⟨⟨B, by convert! Good.base (sym.ad sym.kb.1 sym.kb.2 sym.kb.1 sym.kb.2) y; ext; /-> x✝ : List L  ⊢ psi (Fa 2) (em ee) x✝ = fa (Fa 2) (em ee * (em ee)ᵀ) (em ee)ᵀ (em ee) 1 x✝ -/ simp [fa, psi]⟩,
    sym.good (fun c b d e => ⟨_, (z c b).choose_spec.sub a (z d e).choose_spec⟩) x⟩

lemma RAY_eq : RAY = 2 * trace (Ro 34 * (EE MA' BB (Co 26) - Co 26)) - trace (Op 50 * (EE (Fa 2) BB (Op 48) - Op 48)) := by
  have t (X Y : Sq I) : trace (X * Y) = ∑ p : I × I, X p.2 p.1 * Y p.1 p.2 := by rw [Fintype.sum_prod_type_right]; /-> ⊢ (X * Y).trace = ∑ y, ∑ x, X (x, y).2 (x, y).1 * Y (x, y).1 (x, y).2 -/ rfl
  suffices 2 * ∑ a, mu z0 a • ∑ v, trace ((BB a * mu z0 v • Fn 34 v) * ∑ u, Mb (Fa 2) a v u * (Dw (u / 3) * Fn 26 u)) -
      ∑ a, mu z0 a • trace (BB a * Op 50 * (Fn 2 a * Op 48)) = ∑ p : I × I, (TRM p.1 p.2 : ℂ) by
    --> this : 2 * ∑ a, mu z0 a • ∑ v, (BB a * mu z0 v • Fn 34 ↑v * ∑ u, Mb (Fa 2) a v u * (Dw (↑u / 3) * Fn 26 ↑u)).trace - ∑ a, mu z0 a • (BB a * Op 50 * (Fn 2 ↑a * Op 48)).trace = ∑ p, ↑(TRM p.1 p.2)
    simp only [RAY, sum_I, TRR_eq]
    --> ⊢ ↑(∑ α, ∑ β, TRM α β - ∑ α, (2 * QP 34 26 ↑α.fst ↑α.snd ↑α.fst ↑α.snd - PM 50 48 ↑α.fst ↑α.snd ↑α.fst ↑α.snd)) = …
    rw [Fintype.sum_prod_type] at this
    --> this : … = ∑ x, ∑ y, ↑(TRM (x, y).1 (x, y).2)
    simp [← this, QP_eq, PM_eq, Matrix.mul_sub, EE_apply, Matrix.mul_sum, ← Matrix.mul_assoc _ _ (BB _), trace_mul_comm _ (BB _)]
    have d (X : Sq I) : ∑ i, X i i = trace X := rfl
    rw [← mul_sum, d (Ro 34 * Co 26), d (Op 50 * Op 48)]; simp only [MA', Mm, Co, Ro, cl_mul, rw_cl]
    simp [Fin.sum_univ_four, mul_add, mul_assoc, Fa]; ring
  have s (p) (k : p < 4) (X : Sq I) : Fn 2 p * (Dw 1 * X) = (if p = 3 then -1 else 1 : ℝ) • (Dw 1 * (Fn 2 p * X)) :=
    ext_iff_mulVec.2 fun _ => by simp only [← mulVec_mulVec, smul_mulVec, A_sg k]
  simp only [t, smul_sum, mul_sum _ _ (2 : ℂ), sum_comm (γ := L) (α := I × I), ← sum_sub_distrib]
  --> ⊢ ∑ x, ∑ x_1, (∑ i, 2 * mu z0 x_1 • ((BB x_1 * mu z0 i • Fn 34 ↑i) x.2 x.1 * (∑ u, Mb (Fa 2) x_1 i u * (Dw (↑u / 3) * Fn 26 ↑u)) x.1 x.2) - mu z0 x_1 • ((BB x_1 * Op 50) x.2 x.1 * (Fn 2 ↑x_1 * Op 48) x.1 x.2)) = ∑ p, ↑(TRM p.1 p.2)
  scongr ⟨α, β⟩ _
  --> α β : I;  a✝ : (α, β) ∈ univ
  --> ⊢ ∑ x, (∑ i, 2 * mu z0 x • ((BB x * mu z0 i • Fn 34 ↑i) (α, β).2 (α, β).1 * (∑ u, Mb (Fa 2) x i u * (Dw (↑u / 3) * Fn 26 ↑u)) (α, β).1 (α, β).2) - mu z0 x • ((BB x * Op 50) (α, β).2 (α, β).1 * (Fn 2 ↑x * Op 48) (α, β).1 (α, β).2)) = ↑(TRM (α, β).1 (α, β).2)
  have : wv 1 α = 1 ∨ wv 1 α = -1 := by rcases Nat.mod_two_eq_zero_or_one (α.1 / 4) with h | h <;> norm_num [wv, WT, PF, h]
  simp [TRM, sum_range_succ, CF0, TO, TQ, MO, Fin.sum_univ_four, Mb, dz_gate, lok, BB, PM_eq, mul_assoc, add_mul, s, Fa, Dw_mul]
  rcases this with h | h <;> mxs [Fn, h] <;> ring

theorem final (K : FK) (G : FLd) : |z0 * (∑' l, wI l) - z0 - RAY| ≤ ERR := by
  obtain ⟨-, a, -, -, -, t0, t1, -⟩ := H.par
  --> a : CC < PAR 0 * tt;  t0 : 0 ≤ PAR 5;  t1 : PAR 5 < 1
  have v (i : I) := (H.v.2.2.2.1 _ i.1.2 _ i.2.2).2
  --> v : ∀ (i : I), (∀ v < 4, 1 / WT (13 + v) ↑i.fst ↑i.snd ^ 2 + 1 / WT (19 + v) ↑i.fst ↑i.snd ^ 2 < MU v * WT (23 + v / 2) ↑i.fst ↑i.snd ∧ PAR (16 + (TRV ↑i.fst ↑i.snd - v)) ≤ MU v * WT (29 + v / 2) ↑i.fst ↑i.snd * WT (25 + v) ↑i.fst ↑i.snd ^ 2) ∧ PAR (16 + TRV ↑i.fst ↑i.snd) ≤ WT 35 ↑i.fst ↑i.snd * WT 31 ↑i.fst ↑i.snd ^ 2 ∧ PAR (18 + TRV ↑i.fst ↑i.snd) ≤ WT 41 ↑i.fst ↑i.snd * WT 37 ↑i.fst ↑i.snd ^ 2
  have th (i j : I) (n) {x} (h : PAR (16 + (TRV i.1 i.2 - n)) ≤ x) (g : n = 0 → tv ee i * tv ee j = 0) : 1 ≤ PAR 5 ^ 2 * x * (wv 41 j * wv 37 j ^ 2) := by
    have this (s i) : TRV s i < 2 := by unfold TRV; /-> ⊢ (if i = 0 ∧ (s = 0 ∨ s = 3) then 1 else 0) < 2 -/ split_ifs <;> simp
    obtain ⟨a, b, c⟩ := H.v.2.2.2.2.1 _ ((Nat.sub_le _ n).trans_lt (this i.1 i.2)) _ (this j.1 j.2)
    --> a : 0 ≤ PAR (16 + (TRV ↑i.fst ↑i.snd - n));  b : 0 ≤ PAR (18 + TRV ↑j.fst ↑j.snd)
    --> c : (TRV ↑i.fst ↑i.snd - n) * TRV ↑j.fst ↑j.snd = 1 ∨ 1 ≤ PAR 5 ^ 2 * PAR (16 + (TRV ↑i.fst ↑i.snd - n)) * PAR (18 + TRV ↑j.fst ↑j.snd)
    grw [← h, wv, wv, ← (v j).2.2]; swap; /-> ⊢ 0 ≤ wv 41 j * wv 37 j ^ 2 -/ exact b.trans (v j).2.2
    --> ⊢ 1 ≤ PAR 5 ^ 2 * PAR (16 + (TRV ↑i.fst ↑i.snd - n)) * PAR (18 + TRV ↑j.fst ↑j.snd)
    refine c.resolve_left fun k => ?_
    --> k : (TRV ↑i.fst ↑i.snd - n) * TRV ↑j.fst ↑j.snd = 1  ⊢ False
    simp [← wv2, wv, WT] at g k; have := this i.1 i.2; /-> g : n = 0 → TRV ↑i.fst ↑i.snd = 0 ∨ TRV ↑j.fst ↑j.snd = 0;  k : TRV ↑i.fst ↑i.snd - n = 1 ∧ TRV ↑j.fst ↑j.snd = 1;  this : TRV ↑i.fst ↑i.snd < 2 -/ omega
  have f1 (t F h) (k : t < 6) := (frob' t (0, ·) (Prod.mk_right_injective _) F h k)
  --> f1 : ∀ (t : ℕ) (F : (I → ℂ) → ℝ), (∀ (σ : ℕ → I → ℂ), Qr σ (TOP t) (F fun k => σ ↑(0, k).1 (0, k).2)) → t < 6 → ∑ i, F (Pi.single i 1) ≤ TE t
  have e : em e4 = clm (Pi.single (0 : L) (em ee)) := by ext ⟨a, i⟩; /-> a : L;  i : I;  j✝ : Bool  ⊢ em e4 (a, i) j✝ = clm (Pi.single 0 (em ee)) (a, i) j✝ -/ by_cases h : a = 0 <;> simp [em, e4, clm, h]
  have e' : (em e4)ᵀ = rwm (Pi.single (0 : L) (em ee)ᵀ) := by ext _ ⟨a, i⟩; /-> i✝ : Bool;  a : L;  i : I  ⊢ (em e4)ᵀ i✝ (a, i) = rwm (Pi.single 0 (em ee)ᵀ) i✝ (a, i) -/ by_cases h : a = 0 <;> simp [em, e4, rwm, h]
  have m := sym.M (f := fun _ => 1) (g := fun _ => 1) (by simp)
  --> m : Sy (Mm (Fa 2)) (ZM Zs) (clm (Pi.single 0 (em ee * diagonal fun x => 1))) ∧ Kv (ZM Zs) (clm (Pi.single 0 (em ee * diagonal fun x => 1))) (clm (Pi.single 0 (em ee * diagonal fun x => 1))) ∧ Bv (ZM Zs) (clm (Pi.single 0 (em ee * diagonal fun x => 1))) (rwm (Pi.single 0 ((diagonal fun x => 1) * (em ee)ᵀ)))
  simp only [diagonal_one, Matrix.mul_one, Matrix.one_mul, ← e, ← e'] at m
  --> m : Sy (Mm (Fa 2)) (ZM Zs) (em e4) ∧ Kv (ZM Zs) (em e4) (em e4) ∧ Bv (ZM Zs) (em e4) (em e4)ᵀ
  have c : Ct (fun a => (Fa 2 a)ᵀ) (wv 41) (wv 37) := by simpa [Fa] using ctA 1 one_lt_two
  have b : BB = fun a => cu a * (Fa 2 a)ᵀ := by simp [Fa]; /-> ⊢ BB = fun a => Dw (↑a / 3) * Fn 3 ↑a -/ rfl
  have n (n) (h : n < 2) : (∀ k l, Op (26 + 22 * n) (ee k) (ee l) = single false false 1 k l) ∧ Op (34 + 16 * n) (ee true) (ee true) = 1 := by
    have := H.v.2.2.2.2.2.2.2.1.2 n h
    --> this : EN (34 + 16 * n) 3 3 = 1 ∧ ∀ k < 2, ∀ l < 2, EN (26 + 22 * n) (3 * k) (3 * l) = ↑(1 - (k + l))
    simp (disch := simp) only [EN_eq, this.2 _ (Bool.toNat_lt _) _ (Bool.toNat_lt _)]; /-> ⊢ (∀ (k l : Bool), ↑↑(1 - (k.toNat + l.toNat)) = single false false 1 k l) ∧ ↑(EN (34 + 16 * n) (3 * true.toNat) (3 * true.toNat)) = 1 -/ simp [this.1]
  obtain ⟨x, x1, x2⟩ := ray (o := e4) (K := Co 26) (U := Ro 34) fg_ee fg_ee (m.1.t2 m.2) (sym.t2 sym.kb) gr_A gr_ee.1 ctM c b t0 t1
    (fun i j h => th i.2 j i.1 (by simpa [Wm] using! ((v i.2).1 _ i.1.2).2) fun k => by obtain ⟨a, i⟩ := i; simp at k; /-> j : I;  a : L;  i : I;  h : tv e4 (a, i) * tv ee j = 0;  k : a = 0  ⊢ tv ee (a, i).2 * tv ee j = 0 -/ simpa [tv, e4, k] using! h)
    (by simpa [Co, clm, e4, Fn] using (n 0 two_pos).1) (by simpa [Ro, rwm, e4, Fn] using (n 0 two_pos).2)
    (f1 1 (fun X => ns _ (_ *ᵥ _ *ᵥ X)) (fun σ => by have := @S4_eq _ 29 2 (by decide); rl [TOP, Nat.reduceEqDiff]; rw [← wv2]; simp [-mulVec_mulVec, Dw]) (by simp))
    ((frob' 2 (fun p : L × I => (p.1.castLE (by simp), p.2)) (by simp [Function.Injective]) (fun X => ns _ (_ *ᵥ _ *ᵥ X)) fun σ => by
      --> σ : ℕ → I → ℂ
      --> ⊢ Qr σ (TOP 2) (ns (wv 41) (((EE BB (Mm (Fa 2))) (Ro 34) - Ro 34 - di (tv ee) * (PAR 10 • Dw 6 * pj 0) * di (tv e4)) *ᵥ di (SV 25) *ᵥ fun k => σ ↑(Fin.castLE ⋯ k.1, k.2).1 (Fin.castLE ⋯ k.1, k.2).2))
      have : R4 σ (AX 1 0 25 1 0 (LF 2 0) 0) (di (SV 25) *ᵥ fun p => σ p.1 p.2) := .of fun _ => by simp; /-> x✝ : L  ⊢ Dw (25 + ↑x✝) *ᵥ σ ↑x✝ = Dw (25 + ↑x✝) *ᵥ cp (fun p => σ (↑p.1) p.2) x✝ -/ rfl
      exact (SQ_eq (x := TU3 (AX 1 0 25 1 0 (LF 2 0) 0)) (y := 0) (w := 41) (by simp)).of (by rw [one_mul, add_zero, ← wv2]; /-> ⊢ ns (wv 41) (((EE BB MA') (Ro 34) - Ro 34 - Dw 2 * (PAR 10 • Dw 6 * pj 0) * di (tv e4)) *ᵥ di (SV 25) *ᵥ fun p => σ (↑p.1) p.2) = ns (wv 41) (((EE BB (Mm (Fa 2))) (Ro 34) - Ro 34 - di (wv 2) * (PAR 10 • Dw 6 * pj 0) * di (tv e4)) *ᵥ …) -/ rfl)))
    (K' := (pj 0)ᵀ * PAR 10 • Dw 7) (U' := PAR 10 • Dw 6 * pj 0)
  --> x : ℂ;  x1 : Lim (fun x => pr z0 x (psi (Fa 2) (em ee)) (psi (Mm (Fa 2)) (em e4))) x
  --> x2 : ‖x - (Ro 34 * ((EE (Mm (Fa 2)) BB) (Co 26) - Co 26)).trace‖ ≤ √(TE 2) * (PAR 5 * (√(TE 1) / (1 - PAR 5)))
  obtain ⟨y, y1, y2⟩ := ray (K := Op 48) (U := Op 50) (K' := PAR 11 • Dw 7) (U' := PAR 11 • Dw 6) fg_ee fg_ee (sym.t2 sym.kb) (sym.t2 sym.kb) gr_A gr_ee.1 (ctA 0 two_pos) c b t0 t1
    (fun i j h => th i j 0 (v i).2.1 fun _ => h) (n 1 one_lt_two).1 (n 1 one_lt_two).2
    (f1 3 (fun X => ns _ (_ *ᵥ _ *ᵥ X)) (fun σ => (SQ_eq (x := T3 (ND 1 37 0 (LF1 3 0 0) 1 0 0)) (y := 0) (w := 35) (by simp)).of (by simp [Dw, wv2])) (by simp))
    (f1 4 (fun X => ns _ (_ *ᵥ _ *ᵥ X)) (fun σ => (SQ_eq (x := T4 (ND 1 31 0 (LF1 4 0 0) 1 0 0)) (y := 0) (w := 41) (by simp)).of (by simp [Dw, wv2])) (by simp))
  --> y : ℂ;  y1 : Lim (fun x => pr z0 x (psi (Fa 2) (em ee)) (psi (Fa 2) (em ee))) y
  --> y2 : ‖y - (Op 50 * ((EE (Fa 2) BB) (Op 48) - Op 48)).trace‖ ≤ √(TE 4) * (PAR 5 * (√(TE 3) / (1 - PAR 5)))
  have := key K G a sym.bare rfl (TE_nn H.p (t := 0) (by simp)) goods.1.choose_spec goods.2 (R := 2 * x - y)
    (by simp only [pr_sub, pr_smul, sym.T, ← e, ← e']; /-> ⊢ Lim (fun x => (2 * pr z0 x (psi (Fa 2) (em ee)) fun w => ((em e4)ᵀ * pd (Mm (Fa 2)) w * em e4) true false) - pr z0 x (psi (Fa 2) (em ee)) (psi (Fa 2) (em ee))) (2 * x - y) -/ exact (x1.mul 2).sub y1)
  --> this : ‖↑z0 * ↑(∑' (l : List L), wI l) - ↑z0 - (2 * x - y)‖ ≤ (tt ^ 2 - 1) ^ 2 / tt ^ 3 * TE 0 * Kt
  rw [← Real.norm_eq_abs, ← Complex.norm_real]; push_cast at this ⊢
  --> this : ‖↑z0 * ∑' (a : List L), ↑(wI a) - ↑z0 - (2 * x - y)‖ ≤ (tt ^ 2 - 1) ^ 2 / tt ^ 3 * TE 0 * Kt
  --> ⊢ ‖↑z0 * ∑' (a : List L), ↑(wI a) - ↑z0 - ↑RAY‖ ≤ ERR
  grw [norm_sub_le_norm_sub_add_norm_sub, this, RAY_eq, sub_sub_sub_comm, norm_sub_le, ← mul_sub, norm_mul, x2, y2]
  --> ⊢ (tt ^ 2 - 1) ^ 2 / tt ^ 3 * TE 0 * Kt + (‖2‖ * (√(TE 2) * (PAR 5 * (√(TE 1) / (1 - PAR 5)))) + √(TE 4) * (PAR 5 * (√(TE 3) / (1 - PAR 5)))) ≤ ERR
  simp [ERR]; apply le_of_eq; /-> ⊢ 2 * … + … = (2 * √(TE 2) * √(TE 1) + √(TE 4) * √(TE 3)) * PAR 5 / (1 - PAR 5) -/ ring

theorem lower' (K : FK) (G : FLd) (h : ERR ≤ RAY) {b} (g : b ≤ bound) : Lower b :=
  g.trans (lower K (by nlinarith [abs_le.1 (final K G), kpos.1]))
theorem upper' (K : FK) (G : FLd) (h : RAY + ERR < 0) {b} (g : bound ≤ b) : Upper b :=
  le_trans (upper K (by nlinarith [abs_le.1 (final K G), kpos.1])) g

end
end SA
end

section -- S.NZ


def FZ : Prop :=
  (((0 : ℝ) < Numerics.«ZZ0») ∧ ((Numerics.«ERR» ≤ Numerics.«RAY») ∧ ((1.3258244521101712884713199477089583015223204197444622308 : ℝ) ≤ Numerics.«bound»))) ∧
  True

end

section -- S.Main



theorem main : Facts → Lower (1.3258244521101712884713199477089583015223204197444622308) := fun ⟨a, b, c, d, e, f, g, h, i, j, v, w, k, l, m, n, o, p, q, r, s, x, t, u, _⟩ =>
  @SA.lower' ⟨⟨⟨g, h, i, j, v, w, ⟨⟩⟩, u⟩, ⟨k, l, m, n, o, p, q, r, s, x, ⟨⟩⟩, t.1⟩ ⟨a, b, c, ⟨⟩⟩ ⟨d, e, f, ⟨⟩⟩ t.2.1 _ t.2.2

end
```

## Numerical facts for the upper bound

The proof assumes some finite numerical facts, as the proposition `Facts`, with their definitions in the namespace `Numerics`. They were checked in ball arithmetic by a generated program, which isn't shown.

Some assertions are random. `Passes d` says that those hold for a draw `d` of independent uniform numbers, whose law is `Chance.law`. Of them, `Facts` says only that they hold with probability above 10⁻⁹.

## Proof for the upper bound

What is the same as in the lower bound's proof, or nearly so, is left out.

```lean
-- Left out here: 996 repetitive declarations (L, P, Vec, …, FZ).
section



theorem main : Facts → Upper (1.3258244521101712884713199477089583015223204250645524038) := fun ⟨a, b, c, d, e, f, g, h, i, j, v, w, k, l, m, n, o, p, q, r, s, x, t, u, _⟩ =>
  @SA.upper' ⟨⟨⟨g, h, i, j, v, w, ⟨⟩⟩, u⟩, ⟨k, l, m, n, o, p, q, r, s, x, ⟨⟩⟩, t.1⟩ ⟨a, b, c, ⟨⟩⟩ ⟨d, e, f, ⟨⟩⟩ t.2.1 _ t.2.2

end
```
